# Spin gap of a spin-1 chain: bounds proved in Lean

## Problem

Spins 1 on a ring of L sites have the Hamiltonian

H = Σ over x of [ S(x)·S(x+1) + (1/5) (S(x)·S(x+1))² ].

Let E(L, M) be the lowest energy with total Sz equal to M. The number is the spin gap: the limit superior of E(L, 1) − E(L, 0) over even L.

## Result

The exact value is between 0.57515671511417412058777458135613904112523427396449438133 and 0.57515671511417412058777458135613904112531743453579374424. The gap is 1.4e-40 of its size. This result is probabilistic: some of the numerical facts use random numbers, and the proof shows that the chance of a false bound passing is at most 10⁻⁹.

## The claim in Lean 4

```lean
import Mathlib

namespace Problem

noncomputable section

open Matrix Kronecker

/-- The labels 0, 1 and 2 stand for `Sz` = -1, 0 and 1. -/
def Sz : Matrix (Fin 3) (Fin 3) ℝ := !![-1, 0, 0; 0, 0, 0; 0, 0, 1]

def raise : Matrix (Fin 3) (Fin 3) ℝ := !![0, 0, 0; √2, 0, 0; 0, √2, 0]

/-- The scalar product of two spins. -/
def exchange : Matrix (Fin 3 × Fin 3) (Fin 3 × Fin 3) ℝ :=
  Sz ⊗ₖ Sz + (1 / 2 : ℝ) • (raise ⊗ₖ raiseᵀ + raiseᵀ ⊗ₖ raise)

def bond : Matrix (Fin 3 × Fin 3) (Fin 3 × Fin 3) ℝ :=
  exchange + (1 / 5 : ℝ) • (exchange * exchange)

variable (L : ℕ) [NeZero L]

/-- The Hamiltonian is real, so real amplitudes suffice. -/
def energy (ψ : (ZMod L → Fin 3) → ℝ) : ℝ :=
  ∑ x : ZMod L, ∑ s, ∑ a, ∑ b,
    ψ s * bond (s x, s (x + 1)) (a, b) * ψ (Function.update (Function.update s x a) (x + 1) b)

def lowest (M : ℕ) : ℝ :=
  sInf (energy L '' {ψ | ∑ s, ψ s ^ 2 = 1 ∧ ∀ s, ψ s ≠ 0 → ∑ x, (s x).val = L + M})

end

end Problem

noncomputable def value : ℝ :=
  Filter.limsup (fun n : ℕ => Problem.lowest (2 * n + 2) 1 - Problem.lowest (2 * n + 2) 0)
    Filter.atTop

def Lower (b : ℝ) : Prop := b ≤ value

def Upper (b : ℝ) : Prop := value ≤ b
```

## Numerical facts for the lower bound

The proof assumes some finite numerical facts, as the proposition `Facts`, with their definitions in the namespace `Numerics`. They were checked in ball arithmetic by a generated program, which isn't shown.

Some assertions are random. `Passes d` says that those hold for a draw `d` of independent uniform numbers, whose law is `Chance.law`. Of them, `Facts` says only that they hold with probability above 10⁻⁹.

## Proof for the lower bound

Comments that start with `-->` or `/->` are Lean's own output: what is new in the first goal and its hypotheses before the next tactic, apart from very long entries. In them, … is a subterm that hasn't changed since that goal or hypothesis was last shown.

```lean
run_cmd Lean.Elab.Command.lintersRef.set #[]
run_cmd Lean.modifyEnv <| open Lean in fun e =>
  let k := Std.HashSet.ofList (("… (257030 characters of data)".splitOn " ").map String.toName)
  let core (n) := (e.getModuleIdxFor? n).all fun i => let m := e.header.modules[i.toNat]!.module; m.getRoot != `Mathlib || (`Mathlib.Tactic).isPrefixOf m
  Meta.instanceExtension.modifyState (Meta.simpExtension.modifyState e fun s =>
    let f (t : Meta.SimpTheorem) := t.rfl || t.backwardRfl || core t.origin.key || k.contains t.proof.getAppFn.constName
    {s with post := s.post.mapArrays (·.filter f)}) fun s =>
    {s with discrTree := s.discrTree.mapArrays (·.filter fun t => core t.val.constName || k.contains t.val.constName ||
      if let .const c _ := t.keys[0]! then c.getRoot == `Lean || c == ``Trans || c.toString.startsWith "Coe" || c == ``CanLift || c == ``UsesSetNotationForOrder else true)}
section
set_option hygiene false
macro:max "fact%" n:num : term => do `(($(← n.getNat.foldM (fun _ _ t => `(($t).2)) (← `((Fact.out : Facts))))).1)
macro "nn" : tactic => `(tactic| (rw [← NNReal.coe_le_coe]; norm_num [-NNReal.coe_le_coe, -NNReal.coe_le_one]))
macro "cd!" : term => `((421/500))
macro "cE!" : term => `((329/2000))
macro "cb!" : term => `(54)
macro "c46!" : term => `(0.002)
macro "c47!" : term => `(6)
macro "cD!" : term => `(0.844)
macro "cB!" : term => `(60)
macro "cA!" : term => `(1.005)
macro "cQ!" : term => `(0.9187)
macro "cP!" : term => `(13.42)
macro "cK!" : term => `(0.95548)
macro "c1!" : term => `(1.0936)
macro "c2!" : term => `(2.5)
macro "cS!" : term => `(0.9565)
macro "maj" : tactic => `(tactic| (rw [Maj.le_def]; norm_num [pow_succ, -NNReal.coe_le_coe]))
macro "isn" : tactic => `(tactic| (intro i _; interval_cases i <;> exact ⟨rfl, rfl⟩))
macro "den" : tactic => `(tactic| (refine cp_ext fun k => ?_; cases k <;>
  simp [den, one, ap, leg, sw, ket, om, spin, push, pop, env, TA, TY, cp_mul, cp_cs, cp_SW, cp_SC, cp_H, cp_smul, Jet.two, th, apply_ite (cp _)] <;>
  (try simp [Fin.sum_univ_three, sg, add_mul, M0, Mp, Mz]) <;> module))
macro "mask" : tactic => `(tactic| ((conv_lhs => simp only [gx, k2, xgx, hph, xx, vdv, ww, k3, w5]); symm; apply sumS; grind [kq]; intro j h; simp [kx, gg, gx, k2, hp, w3, k3, wm, w5, c1, c2, c3, up2, up3, wq, show kq 3 = 1 from rfl] at h ⊢; grind))
macro "ent" : tactic => `(tactic| simp [form, lmi, gx_eq, k2_eq, k3_eq, xgx_eq, hph_eq, xx_eq, vdv_eq, Matrix.mul_apply, Matrix.sum_apply, Matrix.one_apply, Matrix.diagonal_apply,
  sum_range, dd, X, G, up, up2, kr, ka, Fin.val_inj, Prod.ext_iff, Fintype.sum_prod_type])
macro "evalX" e:term : tactic => `(tactic| (simp only [vX, mX, muO, muX, muB, rX, oX, oo, varB, Maj.size, Maj.le_def, ← NNReal.coe_le_coe, Numerics.gapR]; simp
  [-NNReal.coe_le_coe, -NNReal.coe_le_one, $e:term]; try norm_num only [true_and, and_true]))
end
-- END
section -- G.Mod

set_option maxHeartbeats 400000
set_option synthInstance.maxHeartbeats 200000
set_option autoImplicit false
set_option maxSynthPendingDepth 3
set_option exponentiation.threshold 10000
noncomputable section
namespace Sg
open Finset Function
open scoped ComplexInnerProductSpace ComplexConjugate

export Numerics (pw bigm fac big cnt mant code deg cof flat dim lo len off stp idx fan cap fld dep sec ok amp cg met omg legs ina outa bop lop lcf shape mat
  poly adr ocf omat wired blk base plus src ecf emat prog nins start nvec mid lev expo duo nterm wt cert pick roll ctr grp wr ck ba bb)
set_option allowUnsafeReducibility true
attribute [irreducible] Numerics.test Numerics.trial pw bigm fac big cnt mant code deg cof flat dim lo len off stp fan cap cg met omg lcf mat
  Numerics.adr0 blk base plus src ecf emat start nvec mid lev wt cert pick roll grp
variable {R : Type} [CommRing R] (w : ℕ) (q u x : R)

def bigN (c : ℕ) : ℕ := ∏ i ∈ range 96, fac c i
lemma big_eq (c) : big c = bigN c := by rw [big, bigN, Nat.cast_prod]
lemma bigm_cast (c p) : (bigm c 96 p : ZMod p) = bigN c := by
  rw [bigN]; /-> ⊢ ↑(bigm c 96 p) = ↑(∏ i ∈ range 96, fac c i) -/ induction 96 <;> rw [bigm] <;> simp [prod_range_succ, *]
attribute [irreducible] bigN
lemma pw_cast (x n p) : (pw x n p : ZMod p) = x ^ n := by
  fun_induction pw <;> simp [*]; /-> h✝ : ¬n✝ = 0;  ih1✝ : ↑(pw (x✝ * x✝ % p) (n✝ / 2) p) = ↑(x✝ * x✝ % p) ^ (n✝ / 2)  ⊢ (↑x✝ * ↑x✝) ^ (n✝ / 2) * ↑x✝ ^ (n✝ % 2) = ↑x✝ ^ n✝ -/ simp [← sq, ← pow_mul, ← pow_add, Nat.div_add_mod]
def num (k : ℕ) : R := ∑ e ∈ range (cnt k), mant k e * (bigN (code k e / 2 % 2048) * q * (-1) ^ (code k e % 2) * u ^ deg (code k e))
def row (M : ℕ) (x : ℕ → R) (i : ℕ) : R := ∑ j ∈ range (len M i), num q ((-1) ^ M * u) (off M i + stp M * j) * x (lo M i + j)
def gate (b i : ℕ) (g : ℕ → R) : R := g (plus b + i) + ∑ e ∈ range (fan b), num q u (ecf b e) * row q u (emat b e) (fun j => g (src b e + j)) i
def VV (x : ℕ → R) (r : ℕ) : R := if r < 8192 then if 4096 ≤ r then x (r - 4096) else 0 else
  gate q u (blk w r) (r - base (blk w r)) fun a => if a < r ∧ a < cap w (blk w r) then VV x a else 0
def inp (z j : ℕ) : R := if j % nvec w = z / 2 then x ^ expo w z j else 0
def ipV (c : ℕ) (x y : ℕ → R) : R := ∑ t ∈ range 10, ∑ π ∈ range (3 ^ dep c), (2 * t : ℕ) * num q u (omg (dep c) t π) *
  ∑ i ∈ range (dim w (sec (dep c) t π)), VV w q (-u) x (adr w (fld c 0) t π + i) * VV w q u y (adr w (fld c 1) t π + i)
def termV (c : ℕ) : R := ∑ z ∈ range (nvec w), ipV w q u c (inp w x (2 * z + 1)) (inp w x (2 * z))
def check (g : ℕ) : R := ∑ n ∈ range (nterm w), num q u (wt w g n) * ∑ e ∈ range 4, termV w q u x (duo (4 * n + e)) -
  ∑ d ∈ range 8192, num q u (cert w g d) * x ^ d

variable [Fact Facts] {w}
open Numerics (mix twin)
lemma mix_twin {p} (h : p ≠ 0 ∧ p < 4294967296) (m v) : (mix m (twin p v) : ZMod p) = m * v := by
  have a := (v.mod_lt (by omega)).trans h.2
  --> a : v % p < 4294967296
  rw [mix, twin, Nat.add_mul_mod_self_right, Nat.mod_eq_of_lt a, Nat.add_mul_div_right _ _ (by simp), Nat.div_eq_of_lt a]
  --> ⊢ ↑(m % 65536 * (v % p) + m / 65536 * (0 + v % p * 65536 % p)) = ↑m * ↑v
  nth_rw 3 [← m.mod_add_div 65536]; generalize 65536 = c; simp; /-> c : ℕ  ⊢ ↑(m % c) * ↑v + ↑(m / c) * (↑v * ↑c) = (↑(m % c) + ↑c * ↑(m / c)) * ↑v -/ ring
lemma dead (j n : ℕ) (h : 4096 ≤ n) : ¬n < j % 4096 := by omega
lemma val_cast {p x z Z res} {q u : ZMod p} (hp : p ≠ 0 ∧ p < 4294967296) (h : ∀ s k, (res ((1 + w) * k + s % 2 * w) : ℕ) = num q ((-1) ^ s * u) k) (hz : z < Z) (r m) :
    (mix m (Numerics.trial.val w p x res Z (Z * r + z)) : ZMod p) = m * VV w q ((-1) ^ z * u) (inp w x z) r := by
  induction r using Nat.strong_induction_on generalizing m with | _ r ih
  --> ih : ∀ m < r, ∀ (m_1 : ℕ), ↑(mix m_1 (Numerics.trial.val w p x res Z (Z * m + z))) = ↑m_1 * VV w q ((-1) ^ z * u) (inp w (↑x) z) m
  have Z0 : 0 < Z := by omega
  rw [Numerics.trial.val, VV]
  have mx (r v) : r % 65536 * (v % 4294967296) + r / 65536 * (v / 4294967296) = mix r v := by rw [mix]
  have gd (n l v : ℕ) : (if n ≤ l ∧ n / 2 ≤ l ∧ n / 4 ≤ l ∧ n / 8 ≤ l then 0 else v) = if l < n then v else 0 := by clear * -; split_ifs <;> omega
  simp only [mix_twin hp, mx, gd, Nat.mul_add_mod, Nat.mul_add_div Z0, Nat.mod_eq_of_lt hz, Nat.div_eq_of_lt hz, add_zero]; congr 1; clear mx gd
  by_cases e : r < 8192
  --> e : r < 8192  ⊢ (long)
  · rw [if_pos e, if_pos e]; generalize r - 4096 = j; /-> j : ℕ  ⊢ ↑(if 4096 ≤ r ∧ j % nvec w = z / 2 then pw x (expo w z j) p else 0) = if 4096 ≤ r then inp w (↑x) z j else 0 -/ simp [inp, ite_and, pw_cast]
  --> e : ¬r < 8192  ⊢ (long)
  have a (n c a) (f : ℕ → ZMod p) : ∑ j ∈ range (min n (c - a)), f j = ∑ j ∈ range n, if a + j < c then f j else 0 := by
    rw [← sum_filter]; congr 1; ext; simp; /-> ⊢ a✝ < n → (a✝ < c - a ↔ a + a✝ < c) -/ omega
  have b (a b c d : ℕ) : a * b + c + a * d = a * (b + d) + c := by ring
  simp +contextual [e, gate, row, h, ih, pow_add, mul_assoc, a, b, dead, Z0]
  simp only [add_assoc]
  refine sum_congr rfl fun _ _ => ite_eq_iff'.2 ⟨fun h => by simp [h, num, (fact% 13).2.2.1], fun _ => congrArg _ <| sum_congr rfl fun j h => ?_⟩
  --> x✝¹ : x✝² ∈ range (fan (blk w r));  x✝ : ¬ecf (blk w r) x✝² = 0;  j : ℕ
  --> h : j ∈ range (len (emat (blk w r) x✝²) (r - base (blk w r)))  ⊢ (long)
  rw [Nat.mod_eq_of_lt (a := j) ((mem_range.1 h).trans (by rw [len]; omega))]; simp +contextual [*, pow_add, mul_assoc]
attribute [irreducible] mix twin Numerics.cnt0 Numerics.head Numerics.mono
lemma trial_cast {p q u x} (hw : w < 2) (h : Numerics.trial w p q (w * u) x = 1) :
    (∀ i < 65536, p % (i + 2) ≠ 0) ∧ (bigN 0 * q : ZMod p) = 1 ∧ ∀ g < 32, check w (q : ZMod p) (w * u) x g = 0 := by
  unfold Numerics.trial at h; extract_lets bq unit one res at h
  --> bq : ℕ → ℕ;  unit one : ℕ → ℕ → ℕ;  res : ℕ → ℕ;  inner✝ : ℕ → ℕ → ℕ → ℕ → ℕ;  both✝ : ℕ → ℕ → ℕ → ℕ
  --> term✝ : ℕ → ℕ
  --> h : (if (∀ i < 65536, p % (i + 2) ≠ 0) ∧ p < 4294967296 ∧ bq 0 = 1 ∧ ∀ g < 32, (∑ n ∈ range (nterm w), res ((1 + w) * wt w g n + 0 * w) * term✝ n % p) % p = (∑ d ∈ range 8192, res ((1 + w) * cert w g d + 0 * w) * pw x d p % p) % p then 1 else 0) = 1
  have a (s k) : res ((1 + w) * k + s % 2 * w) = num (q : ZMod p) ((-1) ^ s * (w * u)) k ∨ p = 0 := or_iff_not_imp_right.2 fun h => by
    --> s k : ℕ;  h : ¬p = 0  ⊢ ↑(res ((1 + w) * k + s % 2 * w)) = num (↑q) ((-1) ^ s * (↑w * ↑u)) k
    clear * - hw h; obtain rfl | rfl := (by omega : w = 0 ∨ w = 1) <;>
      simp [res, one, unit, bq, num, cnt, mant, code, Nat.mul_add_div, bigm_cast, pw_cast, Nat.cast_pred (Nat.pos_of_ne_zero h), ← neg_one_pow_eq_pow_mod_two]
  clear_value res
  simp +zetaDelta only [ite_eq_left_iff, zero_ne_one, imp_false, not_not] at h
  have p0 : p ≠ 0 := fun e => h.1 0 (by simp) (by simp [e])
  replace a (s k) := (a s k).resolve_right p0
  --> a : ∀ (s k : ℕ), ↑(res ((1 + w) * k + s % 2 * w)) = num (↑q) ((-1) ^ s * (↑w * ↑u)) k
  have b := a 0; simp at b
  --> b : ∀ (k : ℕ), ↑(res ((1 + w) * k)) = num (↑q) (↑w * ↑u) k
  refine ⟨h.1, by simpa [bigm_cast] using congrArg (Nat.cast (R := ZMod p)) h.2.2.1, fun g hg => sub_eq_zero.2 ?_⟩
  --> g : ℕ;  hg : g < 32
  --> ⊢ ∑ n ∈ range (nterm w), num (↑q) (↑w * ↑u) (wt w g n) * ∑ e ∈ range 4, termV w (↑q) (↑w * ↑u) (↑x) (duo (4 * n + e)) = ∑ d ∈ range 8192, num (↑q) (↑w * ↑u) (cert w g d) * ↑x ^ d
  have c (z n) (l : z ∈ range n) := And.intro (val_cast (x := x) ⟨p0, h.2.1⟩ a (by grind : 2 * z < 2 * n)) (val_cast (x := x) ⟨p0, h.2.1⟩ a (by grind : 2 * z + 1 < 2 * n))
  --> c : ∀ (z n : ℕ), z ∈ range n → (∀ (r m : ℕ), ↑(mix m (Numerics.trial.val w p x res (2 * n) (2 * n * r + 2 * z))) = ↑m * VV w (↑q) ((-1) ^ (2 * z) * (↑w * ↑u)) (inp w (↑x) (2 * z)) r) ∧ ∀ (r m : ℕ), ↑(mix m (Numerics.trial.val w p x res (2 * n) (2 * n * r + (2 * z + 1)))) = ↑m * VV w (↑q) ((-1) ^ (2 * z + 1) * (↑w * ↑u)) (inp w (↑x) (2 * z + 1)) r
  have := congrArg (Nat.cast (R := ZMod p)) (h.2.2.2 g hg)
  generalize 8192 = D at this ⊢
  --> D : ℕ  ⊢ … = ∑ d ∈ range D, …
  simpa +contextual [-mem_range, c, b, pw_cast, termV, ipV, pow_succ] using this

structure Pt where
  R : Type
  [i : CommRing R]
  (q : R) (z : Fin 2 → R) (h : bigN 0 * q = 1)
attribute [instance] Pt.i
open MvPolynomial hiding funext_iff
/-- `f` is a polynomial of bounded height over a power of the denominator. -/
def Ht (e b : ℕ) (f : ∀ K : Pt, K.R) : Prop := ∃ F : MvPolynomial (Fin 2) ℤ, F.totalDegree ≤ b ∧
  (∀ z, (∀ i, |z i| ≤ 2 ^ 20) → |F.eval z| ≤ 2 ^ (b + 2450 * e)) ∧ ∀ K : Pt, aeval K.z F = bigN 0 ^ e * f K
variable {e e' b b' : ℕ} {f g U : ∀ K : Pt, K.R} {v : ∀ K : Pt, ℕ → K.R}
lemma bigN_le (c) (h : c < 2048) : (bigN c : ℤ) ≤ 2 ^ 2450 := (Int.cast_le (R := ℝ)).1 (by rw [Int.cast_natCast, ← big_eq, Int.cast_pow, Int.cast_ofNat]; /-> ⊢ big c ≤ 2 ^ 2450 -/ exact (fact% 0).2 c h)

namespace Ht
lemma nat (b) {n : ℕ} (h : n ≤ 2 ^ b) : Ht 0 b fun _ => n := ⟨C n, (totalDegree_C _).trans_le b.zero_le, fun _ _ => by simp; exact mod_cast h, by simp⟩
lemma zero : Ht e b fun _ => 0 := ⟨0, by simp⟩
lemma var (i) : Ht 0 20 (·.z i) := ⟨X i, by simp, fun _ h => by simpa using h i, by simp⟩
lemma neg : Ht e b f → Ht e b (-f ·) | ⟨F, h⟩ => ⟨-F, by simpa using h⟩
lemma mul : Ht e b f → Ht e' b' g → Ht (e + e') (b + b') fun K => f K * g K
  | ⟨F, a, b, c⟩, ⟨G, a', b', c'⟩ => ⟨F * G, by grw [totalDegree_mul, a, a'],
    fun z h => by grw [map_mul, abs_mul, b z h, b' z h, ← pow_add]; gcongr _ ^ ?_ <;> omega, fun K => by rw [map_mul, c, c']; /-> ⊢ ↑(bigN 0) ^ e * f K * (↑(bigN 0) ^ e' * g K) = ↑(bigN 0) ^ (e + e') * (fun K => f K * g K) K -/ ring⟩
lemma unit (c) : Ht 1 0 (bigN (c % 2048) * ·.q) := ⟨C (bigN (c % 2048)), (totalDegree_C _).le,
  fun _ _ => by rw [eval_C, Nat.abs_cast]; exact bigN_le _ (by omega), fun K => by rw [pow_one, mul_left_comm, K.h]; /-> ⊢ (aeval K.z) (C ↑(bigN (c % 2048))) = ↑(bigN (c % 2048)) * 1 -/ simp⟩
lemma mono (h : Ht e b f) (l : e ≤ e' ∧ b ≤ b' := by omega) : Ht e' b' f := by
  obtain ⟨F, x, y, z⟩ : Ht e' b f := Nat.le_induction h (fun _ _ h => by simpa [Pt.h] using h.mul (unit 0)) e' l.1
  exact ⟨F, by omega, fun z h => by grw [y z h, l.2]; simp, z⟩
lemma sum (c) {n} (hn : n ≤ 2 ^ c) (h : ∀ i < n, Ht e b (v · i)) : Ht e (c + b) fun K => ∑ i ∈ range n, v K i := by
  simp only [← mem_range] at h; choose! F x y z using h
  --> F : ℕ → MvPolynomial (Fin 2) ℤ;  x : ∀ i ∈ range n, (F i).totalDegree ≤ b
  --> y : ∀ i ∈ range n, ∀ (z : Fin 2 → ℤ), (∀ (i : Fin 2), |z i| ≤ 2 ^ 20) → |(MvPolynomial.eval z) (F i)| ≤ 2 ^ (b + 2450 * e)
  --> z : ∀ i ∈ range n, ∀ (K : Pt), (aeval K.z) (F i) = ↑(bigN 0) ^ e * (fun x => v x i) K
  refine ⟨∑ i ∈ range n, F i, le_add_left (totalDegree_finsetSum_le x), fun z h => ?_, fun K => by rw [map_sum, mul_sum]; /-> K : Pt  ⊢ ∑ x ∈ range n, (aeval K.z) (F x) = ∑ i ∈ range n, ↑(bigN 0) ^ e * v K i -/ exact sum_congr rfl (z · · K)⟩
  --> z : Fin 2 → ℤ;  h : ∀ (i : Fin 2), |z i| ≤ 2 ^ 20
  --> ⊢ |(MvPolynomial.eval z) (∑ i ∈ range n, F i)| ≤ 2 ^ (c + b + 2450 * e)
  grw [map_sum, abs_sum_le_sum_abs, sum_le_sum (y · · z h), sum_const, card_range, nsmul_eq_mul, hn]; /-> ⊢ ↑(2 ^ c) * 2 ^ (b + 2450 * e) ≤ 2 ^ (c + b + 2450 * e) -/ simp [pow_add, mul_assoc]
lemma add (h : Ht e b f) (h' : Ht e b g) : Ht e (1 + b) fun K => f K + g K := by
  simpa [sum_range_succ] using sum (v := fun K i => if i = 0 then f K else g K) (e := e) (b := b) 1 le_rfl fun i _ => by split_ifs <;> assumption
lemma pow (h : Ht 0 b f) (n) : Ht 0 (b * n) (f · ^ n) := by
  induction n with
  --> ⊢ Ht 0 (b * 0) fun x => f x ^ 0
  | zero => simpa using nat 0 le_rfl
  --> ih : Ht 0 (b * n) fun x => f x ^ n  ⊢ Ht 0 (b * (n + 1)) fun x => f x ^ (n + 1)
  | succ n ih => simpa [pow_succ, mul_add] using ih.mul h
lemma sign (n) : Ht 0 0 fun _ => (-1) ^ (n : ℕ) := by simpa using (nat 0 le_rfl).neg.pow n
lemma num (h : Ht 0 20 U) (k) : Ht 1 5199 fun K => num K.q (U K) k := sum 16 (b := 5183) (by rw [cnt]; omega) fun _ _ =>
  ((nat 63 (by rw [mant]; omega)).mul (((unit _).mul (sign _)).mul (h.pow _))).mono (by rw [deg, code]; /-> ⊢ 0 + (1 + 0 + 0) ≤ 1 ∧ 63 + (0 + 0 + 20 * (Numerics.mono (Numerics.head k) x✝¹ % 1048576 / 4096)) ≤ 5183 -/ omega)
lemma gate (h : Ht 0 20 U) (h' : ∀ i, Ht e b (v · i)) (c i) : Ht (e + 2) (b + 10416) fun K => gate K.q (U K) c i (v K) :=
  mono (add (e := e + 2) (b := b + 10415) (h' _).mono (sum 5 (by rw [fan]; omega) fun _ _ => (h.num _).mul <|
    sum 12 (by rw [len]; omega) fun _ _ => (((sign _).mul h).num _).mul (h' _)).mono)
lemma val (hw : w < 2) (h : Ht 0 20 U) (z r) : Ht 48 331904 fun K => VV w K.q (U K) (inp w (K.z 1) z) r := by
  have ⟨a, _, _, m, _, s⟩ := fact% 10 w hw
  --> a : start w 0 = 8192;  left✝² : 0 < nvec w;  left✝¹ : nvec w < 4096;  m : mid w < 4096
  --> left✝ : ∀ t < 10, dim w t / nvec w ≤ mid w
  --> s : ∀ l < 24, ∀ r < start w (l + 1) - start w l, lev (blk w (start w l + r)) = l
  have base (l r) (hr : r < 8192) : Ht (2 * l) (81920 + 10416 * l) fun K => VV w K.q (U K) (inp w (K.z 1) z) r := by
    unfold VV inp; simp only [if_pos hr]; split_ifs <;> try exact zero
    --> h✝¹ : 4096 ≤ r;  h✝ : (r - 4096) % nvec w = z / 2
    --> ⊢ Ht (2 * l) (81920 + 10416 * l) fun K => K.z 1 ^ expo w z (r - 4096)
    exact ((var 1).pow _).mono (by have := (r - 4096).div_le_self (nvec w); rw [expo]; generalize _ / nvec w = j at this; /-> j : ℕ;  this : j ≤ r - 4096  ⊢ 0 ≤ 2 * l ∧ (20 * if z % 2 = 0 then j else mid w - j) ≤ 81920 + 10416 * l -/ split_ifs <;> omega)
  suffices ∀ l ≤ 24, ∀ r, r < 8192 ∨ lev (blk w r) % 24 < l → Ht (2 * l) (81920 + 10416 * l) fun K => VV w K.q (U K) (inp w (K.z 1) z) r from
    this 24 le_rfl r (by omega)
  have d (l) (hl : l ≤ 24) (r) (h : r < start w l) : r < 8192 ∨ lev (blk w r) % 24 < l := by
    induction l with
    --> hl : 0 ≤ 24;  h : r < start w 0  ⊢ r < 8192 ∨ lev (blk w r) % 24 < 0
    | zero => omega
    | succ l ih =>
      --> ih : l ≤ 24 → r < start w l → r < 8192 ∨ lev (blk w r) % 24 < l;  hl : l + 1 ≤ 24
      --> h : r < start w (l + 1)  ⊢ r < 8192 ∨ lev (blk w r) % 24 < l + 1
      obtain h' | h' := lt_or_ge r (start w l)
      --> h' : r < start w l
      · have := ih (by omega) h'; /-> this : r < 8192 ∨ lev (blk w r) % 24 < l -/ omega
      --> h' : start w l ≤ r
      have := s l hl (r - start w l) (by omega); rw [Nat.add_sub_cancel' h'] at this; /-> this : lev (blk w r) = l -/ omega
  intro l; induction l with
  --> ⊢ 0 ≤ 24 → ∀ (r : ℕ), r < 8192 ∨ lev (blk w r) % 24 < 0 → Ht (2 * 0) (81920 + 10416 * 0) …
  | zero => exact fun _ r h => base _ _ (by omega)
  | succ l ih =>
    --> l : ℕ
    --> ih : l ≤ 24 → ∀ (r : ℕ), r < 8192 ∨ lev (blk w r) % 24 < l → Ht (2 * l) (81920 + 10416 * l) fun K => VV w K.q (U K) (inp w (K.z 1) z) r
    --> ⊢ l + 1 ≤ 24 → ∀ (r : ℕ), r < 8192 ∨ lev (blk w r) % 24 < l + 1 → Ht (2 * (l + 1)) (81920 + 10416 * (l + 1)) …
    refine fun hl r hr => if e : r < 8192 then base _ _ e else ?_
    --> hl : l + 1 ≤ 24;  hr : r < 8192 ∨ lev (blk w r) % 24 < l + 1;  e : ¬r < 8192
    unfold VV; simp only [if_neg e]
    --> ⊢ Ht (2 * (l + 1)) (81920 + 10416 * (l + 1)) fun K => Sg.gate K.q (U K) (blk w r) (r - Numerics.base (blk w r)) fun a => if a < r ∧ a < cap w (blk w r) then VV w K.q (U K) (inp w (K.z 1) z) a else 0
    refine (h.gate (e := 2 * l) (b := 81920 + 10416 * l) (fun a => ?_) _ _).mono
    --> a : ℕ
    --> ⊢ Ht (2 * l) (81920 + 10416 * l) fun x => if a < r ∧ a < cap w (blk w r) then VV w x.q (U x) (inp w (x.z 1) z) a else 0
    split_ifs with c; /-> c : a < r ∧ a < cap w (blk w r)  ⊢ Ht (2 * l) (81920 + 10416 * l) fun x => VV w x.q (U x) (inp w (x.z 1) z) a -/ exacts [ih (by omega) a (by rw [cap] at c; have := d _ (by omega) a c.2; omega), zero]
lemma check (hw : w < 2) (g) : Ht 98 680000 fun K => check w K.q (w * K.z 0) (K.z 1) g := by
  have h : Ht 0 20 _ := (nat 0 (n := w) (by omega)).mul (var 0)
  --> h : Ht 0 20 fun K => ↑w * K.z 0
  have t (c) : Ht 97 670000 fun K => termV w K.q (w * K.z 0) (K.z 1) c :=
    (sum 12 (fact% 10 w hw).2.2.1.le fun _ _ => sum 4 (by omega) fun _ _ => sum 5 (by grw [show dep c ≤ 3 by rw [dep]; omega] <;> simp) fun _ _ =>
      ((nat 5 (by omega)).mul (h.num _)).mul <| sum 12 (by rw [dim]; omega) fun _ _ => (h.neg.val hw ..).mul (h.val hw ..)).mono
  simp only [Sg.check, sub_eq_add_neg]
  --> ⊢ Ht 98 680000 fun K => ∑ n ∈ range (nterm w), Sg.num K.q (↑w * K.z 0) (wt w g n) * ∑ e ∈ range 4, termV w K.q (↑w * K.z 0) (K.z 1) (duo (4 * n + e)) + -∑ d ∈ range 8192, Sg.num K.q (↑w * K.z 0) (cert w g d) * K.z 1 ^ d
  exact (add (e := 98) (b := 679999) (sum 8 ((fact% 13).2.2.2.1 w hw) fun _ _ => (h.num _).mul (sum 2 le_rfl fun _ _ => t _)).mono
    (sum 13 le_rfl fun _ _ => (h.num _).mul (((var 1).pow _).mono (e' := 0) (b' := 200000))).neg.mono).mono
end Ht

lemma test_card {M} (hM : M = 2147480000) (hw : w < 2) {g} (hg : g < 32) (K : Pt) (h : check w K.q (w * K.z 0) (K.z 1) g ≠ 0) :
    #{v ∈ Fintype.piFinset fun _ : Fin 3 => range M | Numerics.test w (v 0) (v 1) (v 2) = 1} ≤ 33000 * 300 * M ^ 2 + M * (680000 * 2 ^ 32) := by
  obtain ⟨B, hB⟩ : ∃ B, 680000 + 2450 * 98 = B := ⟨_, rfl⟩
  obtain ⟨F, f1, f2, f3⟩ := Ht.check hw g
  --> F : MvPolynomial (Fin 2) ℤ;  f1 : F.totalDegree ≤ 680000
  --> f2 : ∀ (z : Fin 2 → ℤ), (∀ (i : Fin 2), |z i| ≤ 2 ^ 20) → |(MvPolynomial.eval z) F| ≤ 2 ^ (680000 + 2450 * 98)
  --> f3 : ∀ (K : Pt), (aeval K.z) F = ↑(bigN 0) ^ 98 * (fun K => check w K.q (↑w * K.z 0) (K.z 1) g) K
  rw [hB] at f2
  --> f2 : ∀ (z : Fin 2 → ℤ), (∀ (i : Fin 2), |z i| ≤ 2 ^ 20) → |(MvPolynomial.eval z) F| ≤ 2 ^ B
  obtain ⟨c, c0, c1, z, hz⟩ : ∃ c, c ≠ 0 ∧ c ≤ 2 ^ B ∧ ∃ z, (F.eval z).natAbs = c := by
    contrapose! h
    --> h : ∀ (c : ℕ), c ≠ 0 → c ≤ 2 ^ B → ∀ (z : Fin 2 → ℤ), ((MvPolynomial.eval z) F).natAbs ≠ c
    --> ⊢ check w K.q (↑w * K.z 0) (K.z 1) g = 0
    have := F.eq_zero_of_eval_zero_at_prod_finset (fun _ => Icc 0 B) (fun _ => by grw [degreeOf_le_totalDegree, f1, Int.card_Icc]; /-> x✝ : Fin 2  ⊢ 680000 < (↑B + 1 - 0).toNat -/ omega)
      fun z hz => by_contra fun e => h _ (by simpa) (by zify; exact f2 z fun i => abs_le.2 (by have := mem_Icc.1 (hz i); omega)) z rfl
    --> this : F = 0
    exact ((IsUnit.of_mul_eq_one _ K.h).pow 98).mul_left_cancel (by simp [← f3, this])
  set P := {p ∈ c.primeFactors | 2 ^ 31 ≤ p}
  have hP : #P ≤ 33000 := by
    have := (pow_card_le_prod P id _ fun _ h => (mem_filter.1 h).2).trans <| (Nat.le_of_dvd (by omega)
      ((prod_dvd_prod_of_subset _ _ _ (filter_subset ..)).trans c.prod_primeFactors_dvd)).trans c1
    --> this : (2 ^ 31) ^ #P ≤ 2 ^ B
    rw [← pow_mul, Nat.pow_le_pow_iff_right (by simp)] at this; /-> this : 31 * #P ≤ B -/ omega
  obtain ⟨D, d1, d2⟩ : ∃ D : Finset ℕ, #D ≤ 33000 * 300 ∧ ∀ y, 2147483648 + y + pick y % 300 ∈ P → y ∈ D :=
    ⟨image₂ (· - · - 2147483648) P (range 300), by grw [card_image₂_le, hP, card_range], fun y h =>
      mem_image₂.2 ⟨_, h, pick y % 300, mem_range.2 (by omega), by omega⟩⟩
  rw [card_eq_sum_card_fiberwise (f := (· 0)) (t := range M) (by intro; /-> x✝ : Fin 3 → ℕ  ⊢ x✝ ∈ ↑… → (fun x => x 0) x✝ ∈ ↑(range M) -/ simp +contextual)]
  --> ⊢ ∑ b ∈ range M, #({a ∈ {v ∈ Fintype.piFinset fun x => range M | …} | a 0 = b}) ≤ …
  refine (sum_le_sum (g := fun y => (if y ∈ D then M ^ 2 else 0) + 680000 * 2 ^ 32) fun y hy => ?_).trans (by
    --> ⊢ ∑ i ∈ range M, ((if i ∈ D then M ^ 2 else 0) + 680000 * 2 ^ 32) ≤ 33000 * 300 * M ^ 2 + M * (680000 * 2 ^ 32)
    grw [sum_add_distrib, sum_ite_mem, sum_const, sum_const, card_range, smul_eq_mul, smul_eq_mul, inter_subset_right, d1])
  --> y : ℕ;  hy : y ∈ range M  ⊢ #({a ∈ … | a 0 = y}) ≤ (if y ∈ D then M ^ 2 else 0) + 680000 * 2 ^ 32
  split_ifs with e
  --> e : y ∈ D  ⊢ … ≤ M ^ 2 + 680000 * 2 ^ 32
  · exact le_add_right ((card_le_card_of_injOn (t := range M ×ˢ range M) (fun v => (v 1, v 2)) (by intro; /-> x✝ : Fin 3 → ℕ  ⊢ x✝ ∈ ↑… → (fun v => (v 1, v 2)) x✝ ∈ ↑(range M ×ˢ range M) -/ simp +contextual)
      (by simp +contextual [Set.InjOn, funext_iff, Fin.forall_fin_succ])).trans (by simp [sq]))
  --> e : y ∉ D  ⊢ … ≤ 0 + 680000 * 2 ^ 32
  replace e := mt (d2 y) e; rw [mem_range] at hy
  --> hy : y < M;  e : 2147483648 + y + pick y % 300 ∉ P
  generalize hp : 2147483648 + y + pick y % 300 = p at e
  --> p : ℕ;  hp : 2147483648 + y + pick y % 300 = p;  e : p ∉ P
  refine (eq_empty_or_nonempty _).elim (fun h => (card_eq_zero.2 h).trans_le (Nat.zero_le _)) fun ⟨v, hv⟩ => ?_
  --> x✝ : {a ∈ {v ∈ Fintype.piFinset fun x => range M | Numerics.test w (v 0) (v 1) (v 2) = 1} | a 0 = y}.Nonempty
  --> v : Fin 3 → ℕ
  --> hv : v ∈ {a ∈ {v ∈ Fintype.piFinset fun x => range M | Numerics.test w (v 0) (v 1) (v 2) = 1} | a 0 = y}
  have t {a u x} (h : Numerics.test w a u x = 1) (e : a = y) := trial_cast (p := p) (q := pw (bigm 0 96 p) (p - 2) p) (u := u) (x := x) hw (by simpa only [Numerics.test, e, hp] using h)
  --> t : ∀ {a u x : ℕ}, Numerics.test w a u x = 1 → a = y → (∀ i < 65536, p % (i + 2) ≠ 0) ∧ ↑(bigN 0) * ↑(pw (bigm 0 96 p) (p - 2) p) = 1 ∧ ∀ g < 32, check w (↑(pw (bigm 0 96 p) (p - 2) p)) (↑w * ↑u) (↑x) g = 0
  simp only [mem_filter] at hv
  --> hv : ((v ∈ Fintype.piFinset fun x => range M) ∧ Numerics.test w (v 0) (v 1) (v 2) = 1) ∧ v 0 = y
  have pr : Fact p.Prime := ⟨Nat.prime_def_le_sqrt.2 ⟨by omega, fun m a b c => (t hv.1.2 hv.2).1 (m - 2)
    (by have := b.trans_lt (Nat.sqrt_lt.2 (show p < 65537 * 65537 by omega)); omega) (by rwa [Nat.sub_add_cancel a, ← Nat.dvd_iff_mod_eq_zero])⟩⟩
  have ev (z) : (F.map (algebraMap ℤ (ZMod p))).eval z = aeval z F := eval_map ..
  have s := schwartz_zippel_totalDegree (p := F.map (algebraMap ℤ (ZMod p))) (fun h => e <| mem_filter.2 ⟨Nat.mem_primeFactors.2 ⟨pr.1, by
    --> h : (MvPolynomial.map (algebraMap ℤ (ZMod p))) F = 0  ⊢ p ∣ c
    have := map_eval (algebraMap ℤ (ZMod p)) z F
    --> this : (algebraMap ℤ (ZMod p)) ((MvPolynomial.eval z) F) = (MvPolynomial.eval (⇑(algebraMap ℤ (ZMod p)) ∘ z)) ((MvPolynomial.map (algebraMap ℤ (ZMod p))) F)
    rw [h] at this; simpa [ZMod.intCast_zmod_eq_zero_iff_dvd, Int.natCast_dvd, hz] using this, c0⟩, by omega⟩) univ
  --> s : ↑(#({f ∈ Fintype.piFinset fun x => univ | (MvPolynomial.eval f) ((MvPolynomial.map (algebraMap ℤ (ZMod p))) F) = 0})) / ↑(#univ) ^ 2 ≤ ↑((MvPolynomial.map (algebraMap ℤ (ZMod p))) F).totalDegree / ↑(#univ)
  have p0 := pr.1.pos
  --> p0 : 0 < p
  grw [card_univ, ZMod.card, sq, ← div_div, div_le_div_iff_of_pos_right (by simpa), div_le_iff₀ (by simpa),
    show (F.map _).totalDegree ≤ 680000 from le_trans (sup_mono (support_map_subset ..)) f1, ← Nat.cast_mul, Nat.cast_le] at s
  --> s : #… ≤ 680000 * p
  refine (card_le_card_of_injOn (fun v => ![v 1, v 2]) (fun v hv => ?_) fun v hv v' hv' h => ?_).trans (s.trans (by omega))
  --> hv✝ : ((v✝ ∈ Fintype.piFinset fun x => range M) ∧ Numerics.test w (v✝ 0) (v✝ 1) (v✝ 2) = 1) ∧ v✝ 0 = y
  --> hv : v ∈ ↑({a ∈ {v ∈ Fintype.piFinset fun x => range M | Numerics.test w (v 0) (v 1) (v 2) = 1} | a 0 = y})
  --> ⊢ (fun v => ![↑(v 1), ↑(v 2)]) v ∈ ↑({f ∈ Fintype.piFinset fun x => univ | (MvPolynomial.eval f) ((MvPolynomial.map (algebraMap ℤ (ZMod p))) F) = 0})
  · simp only [mem_coe, mem_filter] at hv
    --> hv : ((v ∈ Fintype.piFinset fun x => range M) ∧ Numerics.test w (v 0) (v 1) (v 2) = 1) ∧ v 0 = y
    have ⟨_, a, b⟩ := t hv.1.2 hv.2
    --> left✝ : ∀ i < 65536, p % (i + 2) ≠ 0;  a : ↑(bigN 0) * ↑(pw (bigm 0 96 p) (p - 2) p) = 1
    --> b : ∀ g < 32, check w (↑(pw (bigm 0 96 p) (p - 2) p)) (↑w * ↑(v 1)) (↑(v 2)) g = 0
    simpa [-eval_map, -algebraMap_int_eq, ev, b g hg] using f3 ⟨ZMod p, _, ![v 1, v 2], a⟩
  --> hv✝ : ((v✝ ∈ Fintype.piFinset fun x => range M) ∧ Numerics.test w (v✝ 0) (v✝ 1) (v✝ 2) = 1) ∧ v✝ 0 = y
  --> hv : v ∈ ↑({a ∈ {v ∈ Fintype.piFinset fun x => range M | Numerics.test w (v 0) (v 1) (v 2) = 1} | a 0 = y})
  --> v' : Fin 3 → ℕ
  --> hv' : v' ∈ ↑({a ∈ {v ∈ Fintype.piFinset fun x => range M | Numerics.test w (v 0) (v 1) (v 2) = 1} | a 0 = y})
  --> h : (fun v => ![↑(v 1), ↑(v 2)]) v = (fun v => ![↑(v 1), ↑(v 2)]) v'  ⊢ v = v'
  have l (a) (h : a < M) : a % p = a := Nat.mod_eq_of_lt (by omega)
  simp at hv hv'; simp [ZMod.natCast_eq_natCast_iff', l, hv, hv'] at h; /-> hv : ((∀ (a : Fin 3), v a < M) ∧ Numerics.test w (v 0) (v 1) (v 2) = 1) ∧ v 0 = y;  hv' : ((∀ (a : Fin 3), v' a < M) ∧ Numerics.test w (v' 0) (v' 1) (v' 2) = 1) ∧ v' 0 = y;  h : v 1 = v' 1 ∧ v 2 = v' 2 -/ simp [funext_iff, Fin.forall_fin_succ, h, hv, hv']

open Chance in
lemma trials_le {M} (hM : 0 < M) (f : (Fin 3 → ℕ) → ℕ) (s : Finset (Fin 3 → ℕ)) (hs : s = {v ∈ Fintype.piFinset fun _ : Fin 3 => range M | f v = 1})
    (c : #s • (1 / M : ℝ) ^ 3 ≤ 0.0056) : law.real (⋂ i : Fin 4, (part · i) ⁻¹' {d | f (randint d · M) = 1}) ≤ 1 / 10 ^ 9 := by
  have ind {β : Type} [MeasurableSpace β] {f : ℕ → Draw → β} (h : ProbabilityTheory.iIndepFun f law) {n} (s : Fin n → Set β)
      (m : ∀ i, MeasurableSet (s i)) : law.real (⋂ i : Fin n, f i ⁻¹' s i) = ∏ i : Fin n, law.real (f i ⁻¹' s i) :=
    (congrArg _ ((h.precomp Fin.val_injective).meas_iInter fun i => ⟨_, m i, rfl⟩)).trans (ENNReal.toReal_prod ..)
  have m : MeasurableSet {d | f (randint d · M) = 1} := (measurable_of_countable f).comp (by fun_prop) (measurableSet_singleton 1)
  have a : law.real {d | f (randint d · M) = 1} ≤ 0.0056 := by
    refine (MeasureTheory.measureReal_mono (fun d (h : _ = _) => ?_) (MeasureTheory.measure_ne_top _ _)).trans <| (MeasureTheory.measureReal_biUnion_finset_le s _).trans <|
      (sum_le_card_nsmul _ _ ((1 / M : ℝ) ^ 3) fun v hv => (ind indep_uniform (fun i => {u : ℝ | ⌊M * u⌋₊ % M = v i}) fun i =>
      by exact (measurable_from_nat (f := … (left out)
    --> d : Draw;  h : (f fun x => randint d (↑x) M) = 1
    --> c : #({v ∈ Fintype.piFinset fun x => range M | f v = 1}) • (1 / ↑M) ^ 3 ≤ 56e-4
    · exact Set.mem_biUnion (x := fun i : Fin 3 => randint d i M) (mem_filter.2 ⟨Fintype.mem_piFinset.2 fun _ => mem_range.2 (randint_lt _ _ (by omega)), h⟩)
        (Set.mem_iInter.2 fun _ => rfl)
    --> v : Fin 3 → ℕ;  c : #({v ∈ Fintype.piFinset fun x => range M | f v = 1}) • (1 / ↑M) ^ 3 ≤ 56e-4
    --> hv : v ∈ {v ∈ Fintype.piFinset fun x => range M | f v = 1}
    · exact (Fintype.prod_congr _ _ fun i : Fin 3 => law_randint i (mem_range.1 (Fintype.mem_piFinset.1 (mem_filter.1 hv).1 i))).trans_le (by simp)
  rw [ind indep_part _ fun _ => m]
  --> ⊢ ∏ i, law.real ((fun d => part d ↑i) ⁻¹' {d | (f fun x => randint d (↑x) M) = 1}) ≤ 1 / 10 ^ 9
  simp only [(law_part _).measureReal_preimage m.nullMeasurableSet, prod_const]; grw [a]; /-> ⊢ 56e-4 ^ #univ ≤ 1 / 10 ^ 9 -/ norm_num

theorem check_zero (hw : w < 2) {g} (hg : g < 32) (K : Pt) : check w K.q (w * K.z 0) (K.z 1) g = 0 := by
  by_contra h
  --> h : ¬check w K.q (↑w * K.z 0) (K.z 1) g = 0  ⊢ False
  obtain ⟨M, hM⟩ : ∃ M, M = 2147480000 := ⟨_, rfl⟩
  refine (fact% 19).not_ge ((MeasureTheory.measureReal_mono fun d h => Set.mem_iInter.2 fun i : Fin 4 => ?_).trans
    (trials_le (M := M) (by omega) (fun v => Numerics.test w (v 0) (v 1) (v 2)) _ rfl (by grw [nsmul_eq_mul, test_card hM hw hg K h, hM]; /-> ⊢ ↑(33000 * 300 * 2147480000 ^ 2 + 2147480000 * (680000 * 2 ^ 32)) * (1 / ↑2147480000) ^ 3 ≤ 56e-4 -/ norm_num)))
  --> d : Chance.Draw;  h : d ∈ {d | Passes d};  i : Fin 4
  --> ⊢ d ∈ (fun x => Chance.part x ↑i) ⁻¹' {d | Numerics.test w ((fun x => Chance.randint d (↑x) M) 0) ((fun x => Chance.randint d (↑x) M) 1) ((fun x => Chance.randint d (↑x) M) 2) = 1}
  simpa [roll, hM, show (4 * w + i) / 4 = w by omega, Nat.mod_eq_of_lt] using h.1 (4 * w + i) (by omega)

end Sg
end
end

section -- G.Base

set_option maxHeartbeats 400000
set_option synthInstance.maxHeartbeats 200000
set_option autoImplicit false
set_option maxSynthPendingDepth 3
noncomputable section
namespace Sg
open Finset Function
open scoped ComplexInnerProductSpace ComplexConjugate

variable {E : Type*} [NormedAddCommGroup E] [InnerProductSpace ℂ E]

/-- The expectation value. -/
def ev (A : E →L[ℂ] E) (ψ : E) : ℝ := (⟪ψ, A ψ⟫).re

def Eig (H : E →L[ℂ] E) (ω : ℝ) (ψ : E) : Prop := H ψ = (ω : ℂ) • ψ

variable {H A B : E →L[ℂ] E} {ψ φ χ : E} {ω e c Δ : ℝ} {g g' : ℝ → ℝ}

lemma inner_self' (ψ : E) : ⟪ψ, ψ⟫ = ((‖ψ‖ ^ 2 : ℝ) : ℂ) := by simp
lemma re_self (ψ : E) : (⟪ψ, ψ⟫).re = ‖ψ‖ ^ 2 := by rw [inner_self', Complex.ofReal_re]
lemma re_symm (ψ φ : E) : (⟪ψ, φ⟫).re = (⟪φ, ψ⟫).re := inner_re_symm (𝕜 := ℂ) ψ φ
lemma abs_re_le (ψ φ : E) : |(⟪ψ, φ⟫).re| ≤ ‖ψ‖ * ‖φ‖ :=
  (Complex.abs_re_le_norm _).trans (norm_inner_le_norm _ _)
lemma sq_add (ψ φ : E) : ‖ψ + φ‖ ^ 2 = ‖ψ‖ ^ 2 + 2 * (⟪ψ, φ⟫).re + ‖φ‖ ^ 2 := norm_add_sq (𝕜 := ℂ) ψ φ
lemma sq_sub (ψ φ : E) : ‖ψ - φ‖ ^ 2 = ‖ψ‖ ^ 2 - 2 * (⟪ψ, φ⟫).re + ‖φ‖ ^ 2 := norm_sub_sq (𝕜 := ℂ) ψ φ
lemma sq_smul (c : ℝ) (ψ : E) : ‖(c : ℂ) • ψ‖ ^ 2 = c ^ 2 * ‖ψ‖ ^ 2 := by
  rw [norm_smul, mul_pow]; /-> ⊢ ‖↑c‖ ^ 2 * ‖ψ‖ ^ 2 = c ^ 2 * ‖ψ‖ ^ 2 -/ simp
lemma ev_add : ev (A + B) ψ = ev A ψ + ev B ψ := by simp [ev]
lemma ev_sub : ev (A - B) ψ = ev A ψ - ev B ψ := by simp [ev]
lemma ev_smul : ev ((c : ℂ) • A) ψ = c * ev A ψ := by
  simp only [ev, ContinuousLinearMap.smul_apply, inner_smul_right, Complex.re_ofReal_mul]
lemma ev_one : ev 1 ψ = ‖ψ‖ ^ 2 := re_self ψ
lemma ev_sum {ι} (s : Finset ι) (A : ι → E →L[ℂ] E) : ev (∑ i ∈ s, A i) ψ = ∑ i ∈ s, ev (A i) ψ := by
  simp [ev, inner_sum]
lemma ev_scale (z : ℂ) : ev A (z • ψ) = ‖z‖ ^ 2 * ev A ψ := by
  rw [ev, map_smul, inner_smul_right, inner_smul_left, ← mul_assoc, Complex.mul_conj', ← Complex.ofReal_pow,
    Complex.re_ofReal_mul, ev]
lemma app_le {a b : ℝ} (h : ‖A‖ ≤ a) (h' : ‖ψ‖ ≤ b) : ‖A ψ‖ ≤ a * b := A.le_of_opNorm_le_of_le h h'
lemma abs_ev_le (h : ‖A‖ ≤ c) (ψ : E) : |ev A ψ| ≤ c * ‖ψ‖ ^ 2 :=
  (abs_re_le _ _).trans (by nlinarith [app_le h (le_refl ‖ψ‖), norm_nonneg ψ])
lemma Eig.ev (h : Eig H ω ψ) : ev H ψ = ω * ‖ψ‖ ^ 2 := by
  rw [Sg.ev, h, inner_smul_right, Complex.re_ofReal_mul, re_self]
lemma Eig.smul (h : Eig H ω ψ) (z : ℂ) : Eig H ω (z • ψ) := by rw [Eig, map_smul, h, smul_comm]
lemma comm_app (h : Commute A B) (ψ : E) : A (B ψ) = B (A ψ) := DFunLike.congr_fun h.eq ψ
lemma Eig.map (h : Eig H ω ψ) (hA : Commute A H) : Eig H ω (A ψ) := by rw [Eig, ← comm_app hA, h, map_smul]
lemma unit_smul (h : ψ ≠ 0) : ∃ z : ℂ, ‖z • ψ‖ = 1 := ⟨_, norm_smul_inv_norm h⟩

variable [CompleteSpace E]

lemma star_left (A : E →L[ℂ] E) (ψ φ : E) : ⟪star A ψ, φ⟫ = ⟪ψ, A φ⟫ := A.adjoint_inner_left _ _
lemma star_right (A : E →L[ℂ] E) (ψ φ : E) : ⟪ψ, star A φ⟫ = ⟪A ψ, φ⟫ := A.adjoint_inner_right _ _
lemma sa_inner (h : IsSelfAdjoint H) (ψ φ : E) : ⟪H ψ, φ⟫ = ⟪ψ, H φ⟫ := h.isSymmetric ψ φ
lemma sa_smul (h : IsSelfAdjoint H) (c : ℝ) : IsSelfAdjoint ((c : ℂ) • H) := .smul (Complex.conj_ofReal _) h
lemma sa_add (h : IsSelfAdjoint A) (h' : IsSelfAdjoint B) : IsSelfAdjoint (A + B) := h.add h'
lemma sa_sub (h : IsSelfAdjoint A) (h' : IsSelfAdjoint B) : IsSelfAdjoint (A - B) := h.sub h'
lemma sa_one : IsSelfAdjoint (1 : E →L[ℂ] E) := .one _
lemma sa_sum {ι} (s : Finset ι) {A : ι → E →L[ℂ] E} (h : ∀ i, IsSelfAdjoint (A i)) :
    IsSelfAdjoint (∑ i ∈ s, A i) := isSelfAdjoint_sum _ fun i _ => h i
lemma ev_star_mul : ev (star A * A) ψ = ‖A ψ‖ ^ 2 := by
  rw [ev, ContinuousLinearMap.mul_apply, star_right, re_self]
lemma ev_conj : ev (star A * H * A) ψ = ev H (A ψ) := by
  simp only [ev, ContinuousLinearMap.mul_apply, star_right]
lemma Eig.inner (h : Eig H ω χ) (hH : IsSelfAdjoint H) (ψ : E) : ⟪χ, H ψ⟫ = ω * ⟪χ, ψ⟫ := by
  rw [← sa_inner hH, h, inner_smul_left, Complex.conj_ofReal]
lemma Eig.orth (h : Eig H ω χ) (hH : IsSelfAdjoint H) (h' : Eig H e ψ) (hne : ω ≠ e) : ⟪χ, ψ⟫ = 0 := by
  have := h.inner hH ψ
  --> this : ⟪χ, H ψ⟫ = ↑ω * ⟪χ, ψ⟫
  rw [h', inner_smul_right] at this
  --> this : ↑e * ⟪χ, ψ⟫ = ↑ω * ⟪χ, ψ⟫
  simpa [hne.symm] using this

variable [FiniteDimensional ℂ E]

open Classical in
def spec (H : E →L[ℂ] E) : Finset ℝ :=
  if h : IsSelfAdjoint H then univ.image (h.isSymmetric.eigenvalues rfl) else ∅
def Pr (H : E →L[ℂ] E) (ω : ℝ) : E →L[ℂ] E := (Module.End.eigenspace H.toLinearMap ω).starProjection
def fn (H : E →L[ℂ] E) (g : ℝ → ℝ) : E →L[ℂ] E := ∑ ω ∈ spec H, (g ω : ℂ) • Pr H ω
/-- The integral against the spectral measure. -/
def mu (H : E →L[ℂ] E) (ψ : E) (g : ℝ → ℝ) : ℝ := ∑ ω ∈ spec H, g ω * ‖Pr H ω ψ‖ ^ 2

lemma Pr_eig (H : E →L[ℂ] E) (ω : ℝ) (ψ : E) : Eig H ω (Pr H ω ψ) :=
  Module.End.mem_eigenspace_iff.1 (Submodule.starProjection_apply_mem _ ψ)
lemma Pr_sa (H : E →L[ℂ] E) (ω : ℝ) : IsSelfAdjoint (Pr H ω) := isSelfAdjoint_starProjection _
lemma Pr_le (H : E →L[ℂ] E) (ω : ℝ) (ψ : E) : ‖Pr H ω ψ‖ ≤ ‖ψ‖ := Submodule.norm_starProjection_apply_le _ ψ
lemma Eig.pr (h : Eig H ω ψ) : Pr H ω ψ = ψ :=
  Submodule.starProjection_eq_self_iff.2 (Module.End.mem_eigenspace_iff.2 h)
lemma fn_sa (H : E →L[ℂ] E) (g : ℝ → ℝ) : IsSelfAdjoint (fn H g) :=
  isSelfAdjoint_sum _ fun ω _ => IsSelfAdjoint.smul (Complex.conj_ofReal _) (Pr_sa H ω)
lemma mu_mono (h : ∀ ω, Pr H ω ψ ≠ 0 → g ω ≤ g' ω) : mu H ψ g ≤ mu H ψ g' := by
  refine sum_le_sum fun ω _ => ?_
  --> ω : ℝ;  x✝ : ω ∈ spec H  ⊢ g ω * ‖(Pr H ω) ψ‖ ^ 2 ≤ g' ω * ‖(Pr H ω) ψ‖ ^ 2
  by_cases h0 : Pr H ω ψ = 0
  --> h0 : (Pr H ω) ψ = 0
  · simp [h0]
  --> h0 : ¬(Pr H ω) ψ = 0
  · gcongr; /-> ⊢ g ω ≤ g' ω -/ exact h ω h0
lemma mu_add : mu H ψ (fun ω => g ω + g' ω) = mu H ψ g + mu H ψ g' := by simp [mu, add_mul, sum_add_distrib]
lemma mu_sub : mu H ψ (fun ω => g ω - g' ω) = mu H ψ g - mu H ψ g' := by simp [mu, sub_mul]
lemma mu_mul : mu H ψ (fun ω => c * g ω) = c * mu H ψ g := by simp [mu, mul_sum, mul_assoc]
lemma mu_nonneg (h : ∀ ω, Pr H ω ψ ≠ 0 → 0 ≤ g ω) : 0 ≤ mu H ψ g := le_trans (by simp [mu]) (mu_mono h)

section
variable (hH : IsSelfAdjoint H)
include hH

lemma eig_ext (h : ∀ ω ∈ spec H, ∀ χ, Eig H ω χ → ⟪χ, ψ⟫ = ⟪χ, φ⟫) : ψ = φ := by
  refine InnerProductSpace.ext_inner_left_basis (hH.isSymmetric.eigenvectorBasis rfl).toBasis fun i => ?_
  --> i : Fin (Module.finrank ℂ E)
  --> ⊢ ⟪(⋯.eigenvectorBasis ⋯).toBasis i, ψ⟫ = ⟪(⋯.eigenvectorBasis ⋯).toBasis i, φ⟫
  exact h _ (by simp [spec, hH]) _ (hH.isSymmetric.apply_eigenvectorBasis rfl i)
lemma Eig.inner_pr (h : Eig H e χ) : ⟪χ, Pr H ω ψ⟫ = if e = ω then ⟪χ, ψ⟫ else 0 := by
  split_ifs with he
  --> he : e = ω  ⊢ ⟪χ, (Pr H ω) ψ⟫ = ⟪χ, ψ⟫
  · rw [← sa_inner (Pr_sa _ _), ← he, h.pr]
  --> he : ¬e = ω  ⊢ ⟪χ, (Pr H ω) ψ⟫ = 0
  · exact h.orth hH (Pr_eig ..) he
lemma sum_Pr (ψ : E) : ∑ ω ∈ spec H, Pr H ω ψ = ψ :=
  eig_ext hH fun ω hω χ h => by simp [inner_sum, h.inner_pr hH, hω]
lemma Eig.mem (h : Eig H ω ψ) (h0 : ψ ≠ 0) : ω ∈ spec H := by
  by_contra hn
  --> hn : ω ∉ spec H  ⊢ False
  have := congrArg (⟪ψ, ·⟫) (sum_Pr hH ψ)
  --> this : ⟪ψ, ∑ ω ∈ spec H, (Pr H ω) ψ⟫ = ⟪ψ, ψ⟫
  simp only [inner_sum, h.inner_pr hH, sum_ite_eq, hn, if_false] at this
  --> this : 0 = ⟪ψ, ψ⟫
  exact h0 (inner_self_eq_zero.1 this.symm)
lemma Eig.inner_fn (h : Eig H ω χ) : ⟪χ, fn H g ψ⟫ = g ω * ⟪χ, ψ⟫ := by
  by_cases h0 : χ = 0
  --> h0 : χ = 0
  · simp [h0]
  --> h0 : ¬χ = 0
  simp only [fn, ContinuousLinearMap.sum_apply, ContinuousLinearMap.smul_apply, inner_sum, inner_smul_right]
  --> ⊢ ∑ x ∈ spec H, ↑(g x) * ⟪χ, (Pr H x) ψ⟫ = ↑(g ω) * ⟪χ, ψ⟫
  simp [h.inner_pr hH, h.mem hH h0]
lemma Eig.fn (h : Eig H ω χ) : Eig (fn H g) (g ω) χ := ext_inner_right ℂ fun ψ => by
  --> ⊢ ⟪(Sg.fn H g) χ, ψ⟫ = ⟪↑(g ω) • χ, ψ⟫
  rw [sa_inner (fn_sa _ _), h.inner_fn hH, inner_smul_left, Complex.conj_ofReal]
lemma Pr_comm (hA : Commute A H) (ψ : E) : A (Pr H ω ψ) = Pr H ω (A ψ) := eig_ext hH fun e _ χ h => by
  --> ⊢ ⟪χ, A ((Pr H ω) ψ)⟫ = ⟪χ, (Pr H ω) (A ψ)⟫
  have := h.map (A := star A) (by simpa only [hH.star_eq] using hA.star_star)
  --> this : Eig H e ((star A) χ)
  rw [← star_left, this.inner_pr hH, h.inner_pr hH, star_left]
lemma Pr_fn : Pr H ω (fn H g ψ) = (g ω : ℂ) • Pr H ω ψ := eig_ext hH fun e _ χ h => by
  --> ⊢ ⟪χ, (Pr H ω) ((fn H g) ψ)⟫ = ⟪χ, ↑(g ω) • (Pr H ω) ψ⟫
  simp only [inner_smul_right, h.inner_pr hH, h.inner_fn hH]
  --> ⊢ (if e = ω then ↑(g e) * ⟪χ, ψ⟫ else 0) = ↑(g ω) * if e = ω then ⟪χ, ψ⟫ else 0
  split_ifs with he <;> simp [he]
omit hH in
lemma ev_fn : ev (fn H g) ψ = mu H ψ g := by
  simp only [fn, ev_sum, ev_smul, mu]
  --> ⊢ ∑ x ∈ spec H, g x * ev (Pr H x) ψ = ∑ ω ∈ spec H, g ω * ‖(Pr H ω) ψ‖ ^ 2
  refine sum_congr rfl fun ω _ => ?_
  --> ω : ℝ;  x✝ : ω ∈ spec H  ⊢ g ω * ev (Pr H ω) ψ = g ω * ‖(Pr H ω) ψ‖ ^ 2
  rw [← re_self, sa_inner (Pr_sa _ _), (Pr_eig ..).pr, ev]
lemma mu_const : mu H ψ (fun _ => c) = c * ‖ψ‖ ^ 2 :=
  ev_fn.symm.trans <| Eig.ev <| eig_ext hH fun e _ χ h => by rw [h.inner_fn hH, inner_smul_right]
lemma mu_id : mu H ψ (fun ω => ω) = ev H ψ := by
  rw [← ev_fn, ev, ev]; congr 2
  --> ⊢ (fn H fun ω => ω) ψ = H ψ
  exact eig_ext hH fun e _ χ h => by rw [h.inner_fn hH, h.inner hH]
lemma norm_fn : ‖fn H g ψ‖ ^ 2 = mu H ψ fun ω => g ω ^ 2 := by
  rw [← one_mul (_ ^ 2), ← mu_const hH]; /-> ⊢ (mu H ((fn H g) ψ) fun x => 1) = mu H ψ fun ω => g ω ^ 2 -/ simp only [mu, Pr_fn hH, sq_smul, one_mul]
lemma norm_res : ‖H ψ - (c : ℂ) • ψ‖ ^ 2 = mu H ψ fun ω => (ω - c) ^ 2 := by
  rw [← norm_fn hH]; congr 2
  --> ⊢ H ψ - ↑c • ψ = (fn H fun ω => ω - c) ψ
  exact eig_ext hH fun e _ χ h => by
    --> e : ℝ;  x✝ : e ∈ spec H;  χ : E;  h : Eig H e χ  ⊢ ⟪χ, H ψ - ↑c • ψ⟫ = ⟪χ, (fn H fun ω => ω - c) ψ⟫
    rw [h.inner_fn hH, inner_sub_right, h.inner hH, inner_smul_right]; push_cast; /-> ⊢ ↑e * ⟪χ, ψ⟫ - ↑c * ⟪χ, ψ⟫ = (↑e - ↑c) * ⟪χ, ψ⟫ -/ ring
lemma fn_sub : fn H g ψ - fn H g' ψ = fn H (fun ω => g ω - g' ω) ψ := eig_ext hH fun e _ χ h => by
  --> ⊢ ⟪χ, (fn H g) ψ - (fn H g') ψ⟫ = ⟪χ, (fn H fun ω => g ω - g' ω) ψ⟫
  simp [h.inner_fn hH, sub_mul]
lemma fn_le (hc : 0 ≤ c) (h : ∀ ω, Pr H ω ψ ≠ 0 → |g ω| ≤ c) : ‖fn H g ψ‖ ≤ c * ‖ψ‖ := by
  refine le_of_sq_le_sq ?_ (by positivity)
  --> ⊢ ‖(fn H g) ψ‖ ^ 2 ≤ (c * ‖ψ‖) ^ 2
  rw [norm_fn hH, mul_pow, ← mu_const hH]
  --> ⊢ (mu H ψ fun ω => g ω ^ 2) ≤ mu H ψ fun x => c ^ 2
  exact mu_mono fun ω h0 => sq_le_sq.2 ((h ω h0).trans (le_abs_self _))
lemma mu_single (h : ∀ e, Pr H e ψ ≠ 0 → 0 ≤ g e) (ω : ℝ) : g ω * ‖Pr H ω ψ‖ ^ 2 ≤ mu H ψ g := by
  by_cases h0 : Pr H ω ψ = 0
  --> h0 : (Pr H ω) ψ = 0
  · simpa [h0] using mu_nonneg h
  --> h0 : ¬(Pr H ω) ψ = 0
  refine single_le_sum (f := fun ω => g ω * ‖Pr H ω ψ‖ ^ 2) (fun e _ => ?_) ((Pr_eig ..).mem hH h0)
  --> e : ℝ;  x✝ : e ∈ spec H  ⊢ 0 ≤ g e * ‖(Pr H e) ψ‖ ^ 2
  by_cases h1 : Pr H e ψ = 0
  --> h1 : (Pr H e) ψ = 0
  · simp [h1]
  --> h1 : ¬(Pr H e) ψ = 0
  · exact mul_nonneg (h e h1) (sq_nonneg _)
end

structure Ground (H : E →L[ℂ] E) (e : ℝ) (φ : E) : Prop where
  sa : IsSelfAdjoint H
  unit : ‖φ‖ = 1
  eig : Eig H e φ
  le : ∀ ψ, e * ‖ψ‖ ^ 2 ≤ ev H ψ

structure Gapped (H : E →L[ℂ] E) (e : ℝ) (φ : E) (Δ : ℝ) : Prop extends Ground H e φ where
  gap : ∀ ω ψ, Eig H ω ψ → ‖ψ‖ = 1 → ⟪φ, ψ⟫ = 0 → e + Δ ≤ ω

lemma exists_ground [Nontrivial E] (hH : IsSelfAdjoint H) : ∃ e φ, Ground H e φ := by
  classical
  obtain ⟨v, hv⟩ := exists_ne (0 : E)
  --> v : E;  hv : v ≠ 0
  obtain ⟨ω, h1, h2⟩ := exists_ne_zero_of_sum_ne_zero ((sum_Pr hH v).trans_ne hv)
  --> ω : ℝ;  h1 : ω ∈ spec H;  h2 : (Pr H ω) v ≠ 0
  obtain ⟨e, h3, h4⟩ := exists_min_image ((spec H).filter fun ω => ∃ v, Pr H ω v ≠ 0) id
    ⟨ω, mem_filter.2 ⟨h1, v, h2⟩⟩
  --> e : ℝ;  h3 : e ∈ {ω ∈ spec H | ∃ v, (Pr H ω) v ≠ 0}
  --> h4 : ∀ x' ∈ {ω ∈ spec H | ∃ v, (Pr H ω) v ≠ 0}, id e ≤ id x'
  obtain ⟨u, hu⟩ := (mem_filter.1 h3).2
  --> u : E;  hu : (Pr H e) u ≠ 0
  obtain ⟨z, hz⟩ := unit_smul hu
  --> z : ℂ;  hz : ‖z • (Pr H e) u‖ = 1
  refine ⟨e, _, hH, hz, (Pr_eig ..).smul z, fun ψ => ?_⟩
  --> ψ : E  ⊢ e * ‖ψ‖ ^ 2 ≤ ev H ψ
  rw [← mu_const hH, ← mu_id hH]
  --> ⊢ (mu H ψ fun x => e) ≤ mu H ψ fun ω => ω
  exact mu_mono fun ω h => h4 ω (mem_filter.2 ⟨(Pr_eig ..).mem hH h, ψ, h⟩)

lemma Ground.le_eig (G : Ground H e φ) (h : Eig H ω ψ) (h0 : ψ ≠ 0) : e ≤ ω :=
  le_of_mul_le_mul_right (h.ev ▸ G.le ψ) (by positivity)
lemma Gapped.mono (G : Gapped H e φ Δ) (h : c ≤ Δ) : Gapped H e φ c :=
  ⟨G.1, fun ω ψ a b d => by linarith [G.gap ω ψ a b d]⟩
lemma Gapped.gap' (G : Gapped H e φ Δ) (h : Eig H ω ψ) (h0 : ψ ≠ 0) (ho : ⟪φ, ψ⟫ = 0) : e + Δ ≤ ω := by
  obtain ⟨z, hz⟩ := unit_smul h0
  --> z : ℂ;  hz : ‖z • ψ‖ = 1
  exact G.gap ω _ (h.smul z) hz (by simp [ho])
lemma Gapped.pr (G : Gapped H e φ Δ) (ho : ⟪φ, ψ⟫ = 0) (h0 : Pr H ω ψ ≠ 0) : e + Δ ≤ ω :=
  G.gap' (Pr_eig ..) h0 (by simp [G.eig.inner_pr G.sa, ho])
lemma perp_inner (h : ‖φ‖ = 1) (ψ : E) : ⟪φ, ψ - ⟪φ, ψ⟫ • φ⟫ = 0 := by simp [h]
lemma perp_norm (h : ‖φ‖ = 1) (ψ : E) : ‖ψ - ⟪φ, ψ⟫ • φ‖ ^ 2 = ‖ψ‖ ^ 2 - ‖⟪φ, ψ⟫‖ ^ 2 := by
  rw [sq_sub, inner_smul_right, ← inner_conj_symm ψ φ, Complex.mul_conj', ← Complex.ofReal_pow,
    Complex.ofReal_re, norm_smul, h]; /-> ⊢ ‖ψ‖ ^ 2 - 2 * ‖⟪φ, ψ⟫‖ ^ 2 + (‖⟪φ, ψ⟫‖ * 1) ^ 2 = ‖ψ‖ ^ 2 - ‖⟪φ, ψ⟫‖ ^ 2 -/ ring
lemma Gapped.form (G : Gapped H e φ Δ) (ψ : E) : (e + Δ) * ‖ψ‖ ^ 2 - Δ * ‖⟪φ, ψ⟫‖ ^ 2 ≤ ev H ψ := by
  have := mu_mono fun ω => G.pr (perp_inner G.unit ψ)
  --> this : (mu H (ψ - ⟪φ, ψ⟫ • φ) fun ω => e + Δ) ≤ mu H (ψ - ⟪φ, ψ⟫ • φ) fun ω => ω
  rw [mu_const G.sa, mu_id G.sa, perp_norm G.unit, ev, inner_sub_left, inner_smul_left, G.eig.inner G.sa,
    perp_inner G.unit, mul_zero, mul_zero, sub_zero, map_sub, G.eig.smul _, inner_sub_right, inner_smul_right,
    inner_smul_right, ← inner_conj_symm ψ φ, Complex.mul_conj', ← Complex.ofReal_pow, Complex.sub_re,
    Complex.re_ofReal_mul, Complex.ofReal_re] at this
  --> this : (e + Δ) * (‖ψ‖ ^ 2 - ‖⟪φ, ψ⟫‖ ^ 2) ≤ ⟪ψ, H ψ⟫.re - e * ‖⟪φ, ψ⟫‖ ^ 2
  rw [ev]; /-> ⊢ (e + Δ) * ‖ψ‖ ^ 2 - Δ * ‖⟪φ, ψ⟫‖ ^ 2 ≤ ⟪ψ, H ψ⟫.re -/ linarith

/-- The easy half of the min-max principle. -/
lemma Ground.gapped (G : Ground H e φ)
    (h : ∀ ω ψ, ‖ψ‖ = 1 → Eig H ω ψ → ω < e + Δ → ∃ f : E →ₗ[ℂ] ℂ, ∀ α β : ℂ, f (α • φ + β • ψ) = 0 →
      ‖α • φ + β • ψ‖ ^ 2 = ‖α • φ‖ ^ 2 + ‖β • ψ‖ ^ 2 → (e + Δ) * ‖α • φ + β • ψ‖ ^ 2 ≤ ev H (α • φ + β • ψ)) :
    Gapped H e φ Δ := by
  refine ⟨G, fun ω ψ h1 h2 h3 => ?_⟩
  --> ω : ℝ;  ψ : E;  h1 : Eig H ω ψ;  h2 : ‖ψ‖ = 1;  h3 : ⟪φ, ψ⟫ = 0  ⊢ e + Δ ≤ ω
  by_contra! hc
  --> hc : ω < e + Δ  ⊢ False
  obtain ⟨f, hf⟩ := h ω ψ h2 h1 hc
  --> f : E →ₗ[ℂ] ℂ
  --> hf : ∀ (α β : ℂ), f (α • φ + β • ψ) = 0 → ‖α • φ + β • ψ‖ ^ 2 = ‖α • φ‖ ^ 2 + ‖β • ψ‖ ^ 2 → (e + Δ) * ‖α • φ + β • ψ‖ ^ 2 ≤ ev H (α • φ + β • ψ)
  obtain ⟨α, β, h4, h5⟩ : ∃ α β : ℂ, f (α • φ + β • ψ) = 0 ∧ 0 < ‖α‖ ^ 2 + ‖β‖ ^ 2 := by
    by_cases h0 : f φ = 0
    --> h0 : f φ = 0
    · exact ⟨1, 0, by simp [h0]⟩
    --> h0 : ¬f φ = 0
    · exact ⟨-f ψ, f φ, by simp [mul_comm], by positivity⟩
  have ho : ⟪α • φ, β • ψ⟫ = 0 := by simp [h3]
  have hn : ‖α • φ + β • ψ‖ ^ 2 = ‖α • φ‖ ^ 2 + ‖β • ψ‖ ^ 2 := by rw [sq_add, ho]; /-> ⊢ ‖α • φ‖ ^ 2 + 2 * Complex.re 0 + ‖β • ψ‖ ^ 2 = ‖α • φ‖ ^ 2 + ‖β • ψ‖ ^ 2 -/ simp
  have := hf α β h4 hn
  --> this : (e + Δ) * ‖α • φ + β • ψ‖ ^ 2 ≤ ev H (α • φ + β • ψ)
  rw [hn, ev, map_add, G.eig.smul α, h1.smul β] at this
  --> this : (e + Δ) * (‖α • φ‖ ^ 2 + ‖β • ψ‖ ^ 2) ≤ ⟪α • φ + β • ψ, ↑e • α • φ + ↑ω • β • ψ⟫.re
  simp only [inner_add_left, inner_add_right, inner_smul_right _ (_ • _), ho, inner_eq_zero_symm.1 ho, add_zero,
    zero_add, Complex.add_re, Complex.re_ofReal_mul, re_self, norm_smul, G.unit, h2, mul_one] at this
  --> this : (e + Δ) * (‖α‖ ^ 2 + ‖β‖ ^ 2) ≤ e * ‖α‖ ^ 2 + ω * ‖β‖ ^ 2
  nlinarith [G.le_eig h1 (by rintro rfl; simp at h2), sq_nonneg ‖α‖]

lemma le_iff_ev (hA : IsSelfAdjoint A) (hB : IsSelfAdjoint B) : A ≤ B ↔ ∀ ψ, ev A ψ ≤ ev B ψ := by
  rw [ContinuousLinearMap.le_def, ContinuousLinearMap.isPositive_def', and_iff_right (hB.sub hA)]
  --> ⊢ (∀ (x : E), 0 ≤ (B - A).reApplyInnerSelf x) ↔ ∀ (ψ : E), ev A ψ ≤ ev B ψ
  refine forall_congr' fun ψ => ?_
  --> ψ : E  ⊢ 0 ≤ (B - A).reApplyInnerSelf ψ ↔ ev A ψ ≤ ev B ψ
  rw [← sub_nonneg (a := ev B ψ), ← ev_sub, ev, re_symm]; /-> ⊢ 0 ≤ (B - A).reApplyInnerSelf ψ ↔ 0 ≤ ⟪(B - A) ψ, ψ⟫.re -/ rfl

end Sg
end
end

section -- G.Emb

set_option maxHeartbeats 400000
set_option synthInstance.maxHeartbeats 200000
set_option autoImplicit false
set_option maxSynthPendingDepth 3
noncomputable section
namespace Sg
open Finset Function
open scoped ComplexInnerProductSpace ComplexConjugate

abbrev S := Fin 3
def Vec (V : Type) := EuclideanSpace ℂ (V → S)

namespace Vec
variable {V : Type}
def mk (f : (V → S) → ℂ) : Vec V := WithLp.toLp 2 f
@[coe] def get (ψ : Vec V) : (V → S) → ℂ := WithLp.ofLp ψ
instance : CoeFun (Vec V) fun _ => (V → S) → ℂ := ⟨get⟩
@[simp] lemma mk_apply (f : (V → S) → ℂ) (s) : mk f s = f s := rfl
@[ext] lemma ext {ψ φ : Vec V} (h : ∀ s, ψ s = φ s) : ψ = φ := PiLp.ext h
@[simp] lemma eta (ψ : Vec V) : mk (fun s => ψ s) = ψ := rfl
variable [Fintype V] [DecidableEq V] (ψ φ : Vec V) (s : V → S)
instance : NormedAddCommGroup (Vec V) := inferInstanceAs (NormedAddCommGroup (EuclideanSpace ℂ (V → S)))
instance : InnerProductSpace ℂ (Vec V) := inferInstanceAs (InnerProductSpace ℂ (EuclideanSpace ℂ (V → S)))
instance : FiniteDimensional ℂ (Vec V) := inferInstanceAs (FiniteDimensional ℂ (EuclideanSpace ℂ (V → S)))
instance : CompleteSpace (Vec V) := FiniteDimensional.complete ℂ _
instance : Nontrivial (Vec V) := inferInstanceAs (Nontrivial (EuclideanSpace ℂ (V → S)))
@[simp] lemma add_apply : (ψ + φ) s = ψ s + φ s := rfl
@[simp] lemma sub_apply : (ψ - φ) s = ψ s - φ s := rfl
@[simp] lemma zero_apply : (0 : Vec V) s = 0 := rfl
@[simp] lemma smul_apply (c : ℂ) : (c • ψ) s = c * ψ s := rfl
def eval : Vec V →ₗ[ℂ] ℂ := ⟨⟨fun ψ => ψ s, fun _ _ => rfl⟩, fun _ _ => rfl⟩
@[simp] lemma sum_apply {ι} (t : Finset ι) (ψ : ι → Vec V) : (∑ i ∈ t, ψ i) s = ∑ i ∈ t, ψ i s := map_sum (eval s) ..
lemma inner_eq : ⟪ψ, φ⟫ = ∑ s, ⟪ψ s, φ s⟫ := rfl
lemma norm_sq : ‖ψ‖ ^ 2 = ∑ s, ‖ψ s‖ ^ 2 := EuclideanSpace.norm_sq_eq ψ
end Vec

abbrev Op (V : Type) [Fintype V] [DecidableEq V] := Vec V →L[ℂ] Vec V

variable {V W X : Type} [Fintype V] [DecidableEq V] [Fintype W] [DecidableEq W] [Fintype X] [DecidableEq X]
  {f : W → V}

def slice (f : W → V) (s : V → S) : Vec V →ₗ[ℂ] Vec W where
  toFun ψ := Vec.mk fun t => ψ (extend f t s)
  map_add' _ _ := rfl
  map_smul' _ _ := rfl
lemma slice_apply (s : V → S) (ψ : Vec V) (t) : slice f s ψ t = ψ (extend f t s) := rfl

lemma extend_eq (hf : Injective f) {t : W → S} {s r : V → S} (h : ∀ w, r (f w) = t w)
    (h' : ∀ v, (¬∃ w, f w = v) → r v = s v) : extend f t s = r := by
  funext v
  --> v : V  ⊢ extend f t s v = r v
  by_cases hv : ∃ w, f w = v
  --> hv : ∃ w, f w = v
  · obtain ⟨w, rfl⟩ := hv; /-> w : W  ⊢ extend f t s (f w) = r (f w) -/ rw [hf.extend_apply, h]
  --> hv : ¬∃ w, f w = v
  · rw [extend_apply' _ _ _ hv, h' v hv]
lemma extend_self (hf : Injective f) (s : V → S) : extend f (s ∘ f) s = s :=
  extend_eq hf (fun _ => rfl) fun _ _ => rfl
lemma extend_twice (hf : Injective f) (s : V → S) (t t') : extend f t' (extend f t s) = extend f t' s :=
  extend_eq hf (hf.extend_apply _ _) fun v hv => by simp only [extend_apply' _ _ _ hv]

def lift (f : W → V) (A : Op W) : Op V := LinearMap.toContinuousLinearMap
  { toFun := fun ψ => Vec.mk fun s => A (slice f s ψ) (s ∘ f)
    map_add' := fun _ _ => by ext; /-> s✝ : V → S  ⊢ ↑(Vec.mk fun s => ↑(A ((slice f s) (x✝¹ + x✝))) (s ∘ f)) s✝ = ↑((Vec.mk fun s => ↑(A ((slice f s) x✝¹)) (s ∘ f)) + Vec.mk fun s => ↑(A ((slice f s) x✝)) (s ∘ f)) s✝ -/ simp
    map_smul' := fun _ _ => by ext; simp }
lemma lift_apply (A : Op W) (ψ s) : lift f A ψ s = A (slice f s ψ) (s ∘ f) := rfl
lemma slice_lift (hf : Injective f) (A : Op W) (ψ s) : slice f s (lift f A ψ) = A (slice f s ψ) := by
  ext t
  --> t : W → S  ⊢ ↑((slice f s) ((lift f A) ψ)) t = ↑(A ((slice f s) ψ)) t
  have : slice f (extend f t s) ψ = slice f s ψ := by ext; /-> ⊢ ↑((slice f (extend f t s)) ψ) s✝ = ↑((slice f s) ψ) s✝ -/ simp only [slice_apply, extend_twice hf]
  rw [slice_apply, lift_apply, extend_comp hf, this]
lemma sum_slice (hf : Injective f) (ψ φ : Vec V) :
    ∑ s, ⟪slice f s ψ, slice f s φ⟫ = Fintype.card (W → S) * ⟪ψ, φ⟫ := by
  have : Involutive fun p : (V → S) × (W → S) => (extend f p.2 p.1, p.1 ∘ f) := fun p => by
    --> p : (V → S) × (W → S)
    --> ⊢ (fun p => (extend f p.2 p.1, p.1 ∘ f)) ((fun p => (extend f p.2 p.1, p.1 ∘ f)) p) = p
    simp only [extend_twice hf, extend_self hf, extend_comp hf]
  have := this.bijective.sum_comp fun p => ⟪ψ p.1, φ p.1⟫
  --> this : ∑ i, ⟪↑ψ (extend f i.2 i.1, i.1 ∘ f).1, ↑φ (extend f i.2 i.1, i.1 ∘ f).1⟫ = ∑ i, ⟪↑ψ i.1, ↑φ i.1⟫
  simpa only [Fintype.sum_prod_type, Vec.inner_eq, slice_apply, sum_const, card_univ, nsmul_eq_mul, mul_sum]
    using this

/-- An operator on the sites `W`, put on the sites `f w`. -/
@[irreducible] def emb (f : W → V) : Op W →⋆ₙₐ[ℂ] Op V := if hf : Injective f then
  { toFun := lift f
    map_smul' := fun _ _ => rfl
    map_zero' := rfl
    map_add' := fun _ _ => rfl
    map_mul' := fun A B => by ext; /-> x✝ : Vec V;  s✝ : V → S  ⊢ ↑((lift f (A * B)) x✝) s✝ = ↑((lift f A * lift f B) x✝) s✝ -/ simp only [ContinuousLinearMap.mul_apply, lift_apply, slice_lift hf]
    map_star' := fun A => (ContinuousLinearMap.eq_adjoint_iff _ _).2 fun ψ φ => by
      --> ⊢ ⟪(lift f (star A)) ψ, φ⟫ = ⟪ψ, (lift f A) φ⟫
      apply mul_left_cancel₀ (Nat.cast_ne_zero.2 (Fintype.card_ne_zero (α := W → S)))
      --> ⊢ ↑(Fintype.card (W → S)) * ⟪(lift f (star A)) ψ, φ⟫ = ↑(Fintype.card (W → S)) * ⟪ψ, (lift f A) φ⟫
      simp only [← sum_slice hf, slice_lift hf, star_left] } else 0

lemma emb_eq (hf : Injective f) (A : Op W) : emb f A = lift f A := by rw [emb, dif_pos hf]; /-> ⊢ { toFun := lift f, map_smul' := ⋯, map_zero' := ⋯, map_add' := ⋯, map_mul' := ⋯, map_star' := ⋯ } A = lift f A -/ rfl
lemma emb_bad (hf : ¬Injective f) (A : Op W) : emb f A = 0 := by rw [emb, dif_neg hf]; /-> ⊢ 0 A = 0 -/ rfl
lemma emb_one (hf : Injective f) : emb f 1 = 1 := by
  ext; /-> x✝ : Vec V;  s✝ : V → S  ⊢ ↑(((emb f) 1) x✝) s✝ = ↑(1 x✝) s✝ -/ simp [emb_eq hf, lift_apply, slice_apply, extend_self hf]
lemma emb_id (A : Op V) : emb id A = A := by
  ext ψ s; rw [emb_eq injective_id, lift_apply]; /-> ψ : Vec V;  s : V → S  ⊢ ↑(A ((slice id s) ψ)) (s ∘ id) = ↑(A ψ) s -/ simp [slice]
lemma emb_le (f : W → V) (A : Op W) : ‖emb f A‖ ≤ ‖A‖ := NonUnitalStarAlgHom.norm_apply_le _ _
lemma emb_norm (hf : Injective f) (A : Op W) : ‖emb f A‖ = ‖A‖ := by
  refine NonUnitalStarAlgHom.norm_map _ (fun A B h => ?_) _
  --> B : Op W;  h : (emb f) A = (emb f) B  ⊢ A = B
  ext1 ψ
  --> ψ : Vec W  ⊢ A ψ = B ψ
  have h1 : slice f 0 (Vec.mk fun s => ψ (s ∘ f)) = ψ := by ext; /-> s✝ : W → S  ⊢ ↑((slice f 0) (Vec.mk fun s => ↑ψ (s ∘ f))) s✝ = ↑ψ s✝ -/ simp [slice_apply, extend_comp hf]
  rw [← h1, ← slice_lift hf, ← slice_lift hf, ← emb_eq hf, h, emb_eq hf]
lemma emb_comp (hf : Injective f) (g : X → W) (A : Op X) : emb f (emb g A) = emb (f ∘ g) A := by
  by_cases hg : Injective g
  swap
  --> hg : ¬Injective g
  · rw [emb_bad hg, emb_bad (mt Injective.of_comp hg), map_zero]
  --> hg : Injective g
  ext ψ s
  --> ψ : Vec V;  s : V → S  ⊢ ↑(((emb f) ((emb g) A)) ψ) s = ↑(((emb (f ∘ g)) A) ψ) s
  simp only [emb_eq hf, emb_eq hg, emb_eq (hf.comp hg), lift_apply]
  --> ⊢ ↑(A ((slice g (s ∘ f)) ((slice f s) ψ))) ((s ∘ f) ∘ g) = ↑(A ((slice (f ∘ g) s) ψ)) (s ∘ f ∘ g)
  refine congrArg (A · _) ?_; ext t; skip
  --> t : X → S  ⊢ ↑((slice g (s ∘ f)) ((slice f s) ψ)) t = ↑((slice (f ∘ g) s) ψ) t
  refine congrArg ψ (extend_eq (hf.comp hg) (fun x => by simp [hf.extend_apply, hg.extend_apply]) fun v hv => ?_).symm
  --> v : V;  hv : ¬∃ w, (f ∘ g) w = v  ⊢ extend f (extend g t (s ∘ f)) s v = s v
  by_cases h : ∃ w, f w = v
  --> h : ∃ w, f w = v
  · obtain ⟨w, rfl⟩ := h
    --> w : W;  hv : ¬∃ w_1, (f ∘ g) w_1 = f w  ⊢ extend f (extend g t (s ∘ f)) s (f w) = s (f w)
    rw [hf.extend_apply, extend_apply' _ _ _ fun ⟨x, h⟩ => hv ⟨x, congrArg f h⟩]; /-> ⊢ (s ∘ f) w = s (f w) -/ rfl
  --> h : ¬∃ w, f w = v
  · exact extend_apply' _ _ _ h

def ket (s : V → S) : Vec V := .mk fun t => if t = s then 1 else 0
lemma ket_apply (s t : V → S) : ket s t = if t = s then 1 else 0 := by simp [ket]
lemma ket_inner (s : V → S) (ψ : Vec V) : ⟪ket s, ψ⟫ = ψ s := by simp [ket, Vec.inner_eq]
lemma op_apply (A : Op V) (ψ : Vec V) (s) : A ψ s = ∑ t, A (ket t) s * ψ t := by
  have : ψ = ∑ t, ψ t • ket t := by ext; /-> ⊢ ↑ψ s✝ = ↑(∑ t, ↑ψ t • ket t) s✝ -/ simp [ket_apply]
  conv_lhs => rw [this]
  --> ⊢ ↑(A (∑ t, ↑ψ t • ket t)) s = ∑ t, ↑(A (ket t)) s * ↑ψ t
  simp [mul_comm]
def ofMat (M : (V → S) → (V → S) → ℂ) : Op V := LinearMap.toContinuousLinearMap
  { toFun := fun ψ => .mk fun s => ∑ t, M s t * ψ t
    map_add' := fun _ _ => by ext; /-> s✝ : V → S  ⊢ ↑(Vec.mk fun s => ∑ t, M s t * ↑(x✝¹ + x✝) t) s✝ = ↑((Vec.mk fun s => ∑ t, M s t * ↑x✝¹ t) + Vec.mk fun s => ∑ t, M s t * ↑x✝ t) s✝ -/ simp [mul_add, sum_add_distrib]
    map_smul' := fun _ _ => by ext; simp [mul_sum, mul_left_comm] }
lemma ofMat_apply (M) (ψ : Vec V) (s) : ofMat M ψ s = ∑ t, M s t * ψ t := rfl
lemma ofMat_star (M) : star (ofMat M : Op V) = ofMat fun s t => conj (M t s) := by
  refine ((ContinuousLinearMap.eq_adjoint_iff _ _).2 fun ψ φ => ?_).symm
  --> ψ φ : Vec V  ⊢ ⟪(ofMat fun s t => (starRingEnd ℂ) (M t s)) ψ, φ⟫ = ⟪ψ, (ofMat M) φ⟫
  simp only [Vec.inner_eq, ofMat_apply, inner_sum, sum_inner]
  --> ⊢ ∑ s, ∑ i, ⟪(starRingEnd ℂ) (M i s) * ↑ψ i, ↑φ s⟫ = ∑ s, ∑ i, ⟪↑ψ s, M s i * ↑φ i⟫
  rw [sum_comm]; congr! 2; simp; /-> x✝¹ : V → S;  a✝¹ : x✝¹ ∈ univ;  x✝ : V → S;  a✝ : x✝ ∈ univ  ⊢ ↑φ x✝ * (M x✝¹ x✝ * (starRingEnd ℂ) (↑ψ x✝¹)) = M x✝¹ x✝ * ↑φ x✝ * (starRingEnd ℂ) (↑ψ x✝¹) -/ ring
lemma emb_apply (hf : Injective f) (A : Op W) (ψ s) :
    emb f A ψ s = ∑ t, A (ket t) (s ∘ f) * ψ (extend f t s) := by
  rw [emb_eq hf, lift_apply, op_apply]; /-> ⊢ ∑ t, ↑(A (ket t)) (s ∘ f) * ↑((slice f s) ψ) t = ∑ t, ↑(A (ket t)) (s ∘ f) * ↑ψ (extend f t s) -/ rfl

lemma extend_other {g : X → V} (h : ∀ w x, f w ≠ g x) (t) (s : V → S) : extend f t s ∘ g = s ∘ g :=
  funext fun x => extend_apply' _ _ _ (by simp [h])
lemma emb_comm {g : X → V} (h : ∀ w x, f w ≠ g x) (A : Op W) (B : Op X) : Commute (emb f A) (emb g B) := by
  by_cases hf : Injective f
  swap
  --> hf : ¬Injective f
  · rw [emb_bad hf]; /-> ⊢ Commute 0 ((emb g) B) -/ exact Commute.zero_left _
  --> hf : Injective f
  by_cases hg : Injective g
  swap
  --> hg : ¬Injective g
  · rw [emb_bad hg]; /-> ⊢ Commute ((emb f) A) 0 -/ exact Commute.zero_right _
  --> hg : Injective g
  have h' := fun x w => (h w x).symm
  --> h' : ∀ (x : X) (w : W), g x ≠ f w
  refine ContinuousLinearMap.ext fun ψ => ?_
  --> ψ : Vec V  ⊢ ((emb f) A * (emb g) B) ψ = ((emb g) B * (emb f) A) ψ
  ext s
  --> s : V → S  ⊢ ↑(((emb f) A * (emb g) B) ψ) s = ↑(((emb g) B * (emb f) A) ψ) s
  simp only [ContinuousLinearMap.mul_apply, emb_apply hf, emb_apply hg, extend_other h, extend_other h', mul_sum]
  --> ⊢ ∑ x, ∑ i, ↑(A (ket x)) (s ∘ f) * (↑(B (ket i)) (s ∘ g) * ↑ψ (extend g i (extend f x s))) = ∑ x, ∑ i, ↑(B (ket x)) (s ∘ g) * (↑(A (ket i)) (s ∘ f) * ↑ψ (extend f i (extend g x s)))
  rw [sum_comm]
  --> ⊢ ∑ y, ∑ x, ↑(A (ket x)) (s ∘ f) * (↑(B (ket y)) (s ∘ g) * ↑ψ (extend g y (extend f x s))) = …
  refine sum_congr rfl fun t _ => sum_congr rfl fun u _ => ?_
  --> t : X → S;  x✝¹ : t ∈ univ;  u : W → S;  x✝ : u ∈ univ
  --> ⊢ ↑(A (ket u)) (s ∘ f) * (↑(B (ket t)) (s ∘ g) * ↑ψ (extend g t (extend f u s))) = ↑(B (ket t)) (s ∘ g) * (↑(A (ket u)) (s ∘ f) * ↑ψ (extend f u (extend g t s)))
  rw [mul_left_comm]; refine congrArg (fun s => _ * (_ * ψ s)) ?_
  --> ⊢ extend g t (extend f u s) = extend f u (extend g t s)
  refine extend_eq hg (fun x => by rw [extend_apply' _ _ _ (by simp [h]), hg.extend_apply]) fun v hv => ?_
  --> v : V;  hv : ¬∃ w, g w = v  ⊢ extend f u (extend g t s) v = extend f u s v
  rw [extend_def, extend_def f, extend_apply' _ _ _ hv]

open Classical in
/-- The operators supported in a set of sites. -/
def Loc (R : Set V) : StarSubalgebra ℂ (Op V) :=
  (NonUnitalStarAlgHom.range (emb (Subtype.val : R → V))).toStarSubalgebra ⟨1, emb_one Subtype.val_injective⟩

variable {R R' : Set V} {A B : Op V}

open Classical in
lemma emb_mem (h : ∀ w, f w ∈ R) (A : Op W) : emb f A ∈ Loc R :=
  ⟨emb (fun w => ⟨f w, h w⟩) A, emb_comp Subtype.val_injective _ _⟩
open Classical in
lemma loc_mono (hA : A ∈ Loc R) (h : R ⊆ R') : A ∈ Loc R' := by
  obtain ⟨A, rfl⟩ := hA
  --> A : Op { x // x ∈ R }  ⊢ ↑(NonUnitalAlgHomClass.toNonUnitalAlgHom (emb Subtype.val)) A ∈ Loc R'
  exact emb_mem (fun w => h w.2) _
open Classical in
lemma loc_comm (hA : A ∈ Loc R) (hB : B ∈ Loc R') (h : ∀ x ∈ R, x ∉ R') : Commute A B := by
  obtain ⟨A, rfl⟩ := hA
  --> A : Op { x // x ∈ R }  ⊢ Commute (↑(NonUnitalAlgHomClass.toNonUnitalAlgHom (emb Subtype.val)) A) B
  obtain ⟨B, rfl⟩ := hB
  --> B : Op { x // x ∈ R' }  ⊢ Commute … (↑(NonUnitalAlgHomClass.toNonUnitalAlgHom (emb Subtype.val)) B)
  exact emb_comm (fun w x e => h _ w.2 (e ▸ x.2)) _ _
open Classical in
lemma loc_range (hA : A ∈ Loc R) (hf : Injective f) (h : R ⊆ Set.range f) : ∃ B, emb f B = A := by
  obtain ⟨A, rfl⟩ := hA
  --> A : Op { x // x ∈ R }
  --> ⊢ ∃ B, (emb f) B = ↑(NonUnitalAlgHomClass.toNonUnitalAlgHom (emb Subtype.val)) A
  choose g hg using fun x : R => h x.2
  --> g : ↑R → W;  hg : ∀ (x : ↑R), f (g x) = ↑x
  exact ⟨emb g A, by rw [emb_comp hf, show f ∘ g = Subtype.val from funext hg]; /-> ⊢ (emb Subtype.val) A = ↑(NonUnitalAlgHomClass.toNonUnitalAlgHom (emb Subtype.val)) A -/ rfl⟩

attribute [irreducible] Loc

def kb (ψ φ : Vec V) : Op V := InnerProductSpace.rankOne ℂ ψ φ
lemma kb_apply (ψ φ χ : Vec V) : kb ψ φ χ = ⟪φ, χ⟫ • ψ := rfl
lemma kb_star (ψ φ : Vec V) : star (kb ψ φ) = kb φ ψ := InnerProductSpace.adjoint_rankOne _ _
lemma kb_norm (ψ φ : Vec V) : ‖kb ψ φ‖ = ‖ψ‖ * ‖φ‖ := InnerProductSpace.norm_rankOne _ _
lemma kb_mul (ψ φ χ η : Vec V) : kb ψ φ * kb χ η = ⟪φ, χ⟫ • kb ψ η := by
  ext1 v; /-> v : Vec V  ⊢ (kb ψ φ * kb χ η) v = (⟪φ, χ⟫ • kb ψ η) v -/ simp [kb_apply, smul_smul, mul_comm]
lemma mul_kb (A : Op V) (ψ φ : Vec V) : A * kb ψ φ = kb (A ψ) φ := by ext1 v; /-> v : Vec V  ⊢ (A * kb ψ φ) v = (kb (A ψ) φ) v -/ simp [kb_apply]
lemma sum_kb : ∑ s : V → S, kb (ket s) (ket s) = 1 := by ext; /-> x✝ : Vec V;  s✝ : V → S  ⊢ ↑((∑ s, kb (ket s) (ket s)) x✝) s✝ = ↑(1 x✝) s✝ -/ simp [kb_apply, ket_inner, ket_apply]

def relabel (π : W ≃ V) : Vec V ≃ₗᵢ[ℂ] Vec W :=
  LinearIsometryEquiv.piLpCongrLeft 2 ℂ ℂ (π.symm.arrowCongr (.refl S))
lemma relabel_apply (π : W ≃ V) (ψ : Vec V) (t) : relabel π ψ t = ψ (t ∘ π.symm) := rfl
lemma relabel_emb (π : W ≃ V) (A : Op W) (ψ : Vec V) : relabel π (emb π A ψ) = A (relabel π ψ) := by
  have (ψ : Vec V) : relabel π ψ = slice π 0 ψ := by
    ext t
    --> t : W → S  ⊢ ↑((relabel π) ψ) t = ↑((slice (⇑π) 0) ψ) t
    exact congrArg ψ (extend_eq π.injective (by simp) fun v h => (h (π.surjective v)).elim).symm
  rw [this, this, emb_eq π.injective, slice_lift π.injective]
lemma ev_relabel (π : W ≃ V) (A : Op W) (ψ : Vec V) : ev A (relabel π ψ) = ev (emb π A) ψ := by
  rw [ev, ← relabel_emb, LinearIsometryEquiv.inner_map_map, ev]

/-- A factorisation of the Hilbert space. -/
structure Split (V W X : Type) [Fintype V] [DecidableEq V] [Fintype W] [DecidableEq W] [Fintype X]
    [DecidableEq X] where
  j : Op W →⋆ₙₐ[ℂ] Op V
  k : Op X →⋆ₙₐ[ℂ] Op V
  t : Vec W → Vec X →ₗ[ℂ] Vec V
  j1 : j 1 = 1
  k1 : k 1 = 1
  inner : ∀ u v u' v', ⟪t u v, t u' v'⟫ = ⟪u, u'⟫ * ⟪v, v'⟫
  jt : ∀ A u v, j A (t u v) = t (A u) v
  kt : ∀ A u v, k A (t u v) = t u (A v)
  onto : ∀ ψ v w, ∃ u, k (kb v w) ψ = t u v
  comm : ∀ A B, Commute (j A) (k B)

def Split.of (π : W ⊕ X ≃ V) : Split V W X :=
  have hf : Injective (π ∘ .inl) := π.injective.comp Sum.inl_injective
  have hg : Injective (π ∘ .inr) := π.injective.comp Sum.inr_injective
  have h : ∀ w x, (π ∘ .inl) w ≠ (π ∘ .inr) x := by simp
  { j := emb (π ∘ .inl)
    k := emb (π ∘ .inr)
    t := fun u =>
      { toFun := fun v => Vec.mk fun s => u (s ∘ π ∘ .inl) * v (s ∘ π ∘ .inr)
        map_add' := fun _ _ => by ext; /-> s✝ : V → S  ⊢ ↑(Vec.mk fun s => ↑u (s ∘ ⇑π ∘ Sum.inl) * ↑(x✝¹ + x✝) (s ∘ ⇑π ∘ Sum.inr)) s✝ = ↑((Vec.mk fun s => ↑u (s ∘ ⇑π ∘ Sum.inl) * ↑x✝¹ (s ∘ ⇑π ∘ Sum.inr)) + Vec.mk fun s => ↑u (s ∘ ⇑π ∘ Sum.inl) * ↑x✝ (s ∘ ⇑π ∘ Sum.inr)) s✝ -/ simp [mul_add]
        map_smul' := fun _ _ => by ext; simp [mul_left_comm] }
    j1 := emb_one hf
    k1 := emb_one hg
    inner := fun u v u' v' => by
      --> ⊢ ⟪{ toFun := fun v => Vec.mk fun s => ↑u (s ∘ ⇑π ∘ Sum.inl) * ↑v (s ∘ ⇑π ∘ Sum.inr), map_add' := ⋯, map_smul' := ⋯ } v, { toFun := fun v => Vec.mk fun s => ↑u' (s ∘ ⇑π ∘ Sum.inl) * ↑v (s ∘ ⇑π ∘ Sum.inr), map_add' := ⋯, map_smul' := ⋯ } v'⟫ = ⟪u, u'⟫ * ⟪v, v'⟫
      simp only [Vec.inner_eq, sum_mul_sum, ← Fintype.sum_prod_type']
      --> ⊢ ∑ s, ⟪↑(… v) s, ↑(… v') s⟫ = ∑ x, ⟪↑u x.1, ↑u' x.1⟫ * ⟪↑v x.2, ↑v' x.2⟫
      refine Fintype.sum_equiv ((π.symm.arrowCongr (.refl S)).trans (Equiv.sumArrowEquivProdArrow ..)) _ _ fun s => ?_
      --> s : V → S
      --> ⊢ … = ⟪↑u (((π.symm.arrowCongr (Equiv.refl S)).trans (Equiv.sumArrowEquivProdArrow W X S)) s).1, ↑u' (((π.symm.arrowCongr (Equiv.refl S)).trans (Equiv.sumArrowEquivProdArrow W X S)) s).1⟫ * ⟪↑v (((π.symm.arrowCongr (Equiv.refl S)).trans (Equiv.sumArrowEquivProdArrow W X S)) s).2, ↑v' (((π.symm.arrowCongr (Equiv.refl S)).trans (Equiv.sumArrowEquivProdArrow W X S)) s).2⟫
      change ⟪u _ * v _, u' _ * v' _⟫ = ⟪u (s ∘ π ∘ .inl), u' (s ∘ π ∘ .inl)⟫ * ⟪v (s ∘ π ∘ .inr), v' (s ∘ π ∘ .inr)⟫
      --> ⊢ ⟪…, ↑u' (s ∘ ⇑π ∘ Sum.inl) * ↑v' (s ∘ ⇑π ∘ Sum.inr)⟫ = ⟪↑u (s ∘ ⇑π ∘ Sum.inl), ↑u' (s ∘ ⇑π ∘ Sum.inl)⟫ * ⟪↑v (s ∘ ⇑π ∘ Sum.inr), ↑v' (s ∘ ⇑π ∘ Sum.inr)⟫
      simp; /-> ⊢ … * ((starRingEnd ℂ) (↑u (s ∘ ⇑π ∘ Sum.inl)) * (starRingEnd ℂ) (↑v (s ∘ ⇑π ∘ Sum.inr))) = ↑u' (s ∘ ⇑π ∘ Sum.inl) * (starRingEnd ℂ) (↑u (s ∘ ⇑π ∘ Sum.inl)) * (↑v' (s ∘ ⇑π ∘ Sum.inr) * (starRingEnd ℂ) (↑v (s ∘ ⇑π ∘ Sum.inr))) -/ ring
    jt := fun A u v => by
      --> ⊢ ((emb (⇑π ∘ Sum.inl)) A) ({ toFun := fun v => Vec.mk fun s => ↑u (s ∘ ⇑π ∘ Sum.inl) * ↑v (s ∘ ⇑π ∘ Sum.inr), map_add' := ⋯, map_smul' := ⋯ } v) = { toFun := fun v => Vec.mk fun s => ↑(A u) (s ∘ ⇑π ∘ Sum.inl) * ↑v (s ∘ ⇑π ∘ Sum.inr), map_add' := ⋯, map_smul' := ⋯ } v
      ext s; simp only [emb_apply hf, Vec.mk_apply, LinearMap.coe_mk, AddHom.coe_mk, extend_comp hf, extend_other h, op_apply A u,
        sum_mul, mul_assoc]
    kt := fun A u v => by
      --> ⊢ ((emb (⇑π ∘ Sum.inr)) A) ({ toFun := fun v => Vec.mk fun s => ↑u (s ∘ ⇑π ∘ Sum.inl) * ↑v (s ∘ ⇑π ∘ Sum.inr), map_add' := ⋯, map_smul' := ⋯ } v) = { toFun := fun v => Vec.mk fun s => ↑u (s ∘ ⇑π ∘ Sum.inl) * ↑v (s ∘ ⇑π ∘ Sum.inr), map_add' := ⋯, map_smul' := ⋯ } (A v)
      ext s; simp only [emb_apply hg, Vec.mk_apply, LinearMap.coe_mk, AddHom.coe_mk, extend_comp hg,
        extend_other fun x w => (h w x).symm, op_apply A v, mul_sum, mul_left_comm]
    onto := fun ψ v w => ⟨Vec.mk fun r => ⟪w, Vec.mk fun t => ψ (Sum.elim r t ∘ π.symm)⟫, by
      --> ⊢ ((emb (⇑π ∘ Sum.inr)) (kb v w)) ψ = { toFun := fun v => Vec.mk fun s => ↑(Vec.mk fun r => ⟪w, Vec.mk fun t => ↑ψ (Sum.elim r t ∘ ⇑π.symm)⟫) (s ∘ ⇑π ∘ Sum.inl) * ↑v (s ∘ ⇑π ∘ Sum.inr), map_add' := ⋯, map_smul' := ⋯ } v
      ext s
      --> s : V → S  ⊢ ↑(((emb (⇑π ∘ Sum.inr)) (kb v w)) ψ) s = ↑(… v) s
      rw [emb_eq hg, lift_apply, kb_apply]
      --> ⊢ ↑(⟪w, (slice (⇑π ∘ Sum.inr) s) ψ⟫ • v) (s ∘ ⇑π ∘ Sum.inr) = …
      refine congrArg (⟪w, ·⟫ * v _) ?_
      --> ⊢ (slice (⇑π ∘ Sum.inr) s) ψ = Vec.mk fun t => ↑ψ (Sum.elim (s ∘ ⇑π ∘ Sum.inl) t ∘ ⇑π.symm)
      ext t
      --> t : X → S
      --> ⊢ ↑((slice (⇑π ∘ Sum.inr) s) ψ) t = ↑(Vec.mk fun t => ↑ψ (Sum.elim (s ∘ ⇑π ∘ Sum.inl) t ∘ ⇑π.symm)) t
      refine congrArg ψ (extend_eq hg (by simp) fun v hv => ?_)
      --> v : V;  hv : ¬∃ w, (⇑π ∘ Sum.inr) w = v  ⊢ (Sum.elim (s ∘ ⇑π ∘ Sum.inl) t ∘ ⇑π.symm) v = s v
      obtain ⟨y | y, rfl⟩ := π.surjective v <;> simp at hv ⊢⟩
    comm := emb_comm h }

def adU (U : unitary (Op V)) : Op V →⋆ₙₐ[ℂ] Op V :=
  NonUnitalStarAlgHomClass.toNonUnitalStarAlgHom (Unitary.conjStarAlgAut ℂ (Op V) U)
lemma adU_apply (U : unitary (Op V)) (A : Op V) : adU U A = U * A * star (U : Op V) := rfl
lemma adU_app (U : unitary (Op V)) (A : Op V) (ψ) : adU U A (U.1 ψ) = U.1 (A ψ) := by
  rw [← ContinuousLinearMap.mul_apply, adU_apply, mul_assoc, U.2.1, mul_one]; /-> ⊢ (↑U * A) ψ = ↑U (A ψ) -/ rfl
lemma adU_comm {U : unitary (Op V)} (h : Commute U.1 A) : adU U A = A := by
  rw [adU_apply, h.eq, mul_assoc, U.2.2, mul_one]

def Split.rot (s : Split V W X) (U : unitary (Op V)) : Split V W X where
  j := (adU U).comp s.j
  k := (adU U).comp s.k
  t u := U.1.toLinearMap.comp (s.t u)
  j1 := (congrArg (adU U) s.j1).trans (adU_comm (.one_right _))
  k1 := (congrArg (adU U) s.k1).trans (adU_comm (.one_right _))
  inner _ _ _ _ := (Unitary.inner_map_map U _ _).trans (s.inner ..)
  jt _ _ _ := (adU_app U _ _).trans (congrArg U.1 (s.jt ..))
  kt _ _ _ := (adU_app U _ _).trans (congrArg U.1 (s.kt ..))
  onto ψ v w := (s.onto (star U.1 ψ) v w).imp fun _ h => congrArg U.1 h
  comm A B := (s.comm A B).map (adU U)

lemma hom_le (j : Op W →⋆ₙₐ[ℂ] Op V) {A B : Op W} (hA : IsSelfAdjoint A) (hB : IsSelfAdjoint B)
    (h : ∀ ψ, ev A ψ ≤ ev B ψ) (ψ : Vec V) : ev (j A) ψ ≤ ev (j B) ψ :=
  (le_iff_ev (hA.map j) (hB.map j)).1 (OrderHomClass.mono j ((le_iff_ev hA hB).2 h)) ψ
lemma ev_proj (j : Op W →⋆ₙₐ[ℂ] Op V) {φ : Vec W} (h : ‖φ‖ = 1) (ψ : Vec V) :
    ev (j (kb φ φ)) ψ = ‖j (kb φ φ) ψ‖ ^ 2 := by
  rw [← ev_star_mul, ← map_star, ← map_mul, kb_star, kb_mul]; /-> ⊢ ev (j (kb φ φ)) ψ = ev (j (⟪φ, φ⟫ • kb φ φ)) ψ -/ simp [h]
lemma Gapped.hom {H : Op W} {e Δ : ℝ} {φ} (G : Gapped H e φ Δ) (j : Op W →⋆ₙₐ[ℂ] Op V) (h : j 1 = 1) (ψ : Vec V) :
    (e + Δ) * ‖ψ‖ ^ 2 - Δ * ‖j (kb φ φ) ψ‖ ^ 2 ≤ ev (j H) ψ := by
  have := hom_le j (A := ((e + Δ : ℝ) : ℂ) • 1 - (Δ : ℂ) • kb φ φ)
    (sa_sub (sa_smul sa_one _) (sa_smul (kb_star φ φ) _)) G.sa (fun χ => by
      --> χ : Vec W  ⊢ ev (↑(e + Δ) • 1 - ↑Δ • kb φ φ) χ ≤ ev H χ
      rw [ev_sub, ev_smul, ev_smul, ev_one, show ev (kb φ φ) χ = _ from ev_proj (.id ℂ _) G.unit χ]
      --> ⊢ (e + Δ) * ‖χ‖ ^ 2 - Δ * ‖((NonUnitalStarAlgHom.id ℂ (Op W)) (kb φ φ)) χ‖ ^ 2 ≤ ev H χ
      simpa [kb_apply, norm_smul, G.unit] using G.form χ) ψ
  --> this : ev (j (↑(e + Δ) • 1 - ↑Δ • kb φ φ)) ψ ≤ ev (j H) ψ
  rwa [map_sub, map_smul, map_smul, h, ev_sub, ev_smul, ev_smul, ev_one, ev_proj j G.unit] at this
lemma Ground.zero {H : Op W} {e : ℝ} {φ} (G : Ground H e φ) : Gapped H e φ 0 :=
  ⟨G, fun ω ψ h h1 _ => by simpa [h.ev, h1] using G.le ψ⟩

end Sg
end
end

section -- G.Trig

set_option maxHeartbeats 400000
set_option synthInstance.maxHeartbeats 200000
set_option autoImplicit false
set_option maxSynthPendingDepth 3
set_option exponentiation.threshold 10000
noncomputable section
namespace Sg
open Finset Function
open scoped ComplexInnerProductSpace ComplexConjugate

open Real (cos sin pi)

def cis (k : ℝ) : ℂ := Complex.exp (k * Complex.I)
variable {a b k M M' : ℝ} {f g : ℝ → ℝ} {N N' G : ℕ}

lemma cis_add : cis (a + b) = cis a * cis b := by simp [cis, add_mul, Complex.exp_add]
@[simp] lemma cis_zero : cis 0 = 1 := by simp [cis]
@[simp] lemma cis_pi : cis pi = -1 := Complex.exp_pi_mul_I
@[simp] lemma cis_norm : ‖cis a‖ = 1 := by simp [cis]
@[simp] lemma cis_re : (cis a).re = cos a := by simp [cis]
lemma cis_conj : conj (cis a) = cis (-a) := by simp [cis, ← Complex.exp_conj]
lemma cis_zpow (d : ℤ) : cis (d * a) = cis a ^ d := by simp [cis, ← Complex.exp_int_mul, mul_assoc]
lemma cis_pow (d : ℕ) : cis (d * a) = cis a ^ d := cis_zpow d
@[simp] lemma cis_turn (d : ℤ) : cis (d * (2 * pi)) = 1 := by rw [cis_zpow]; simp [cis]
lemma exists_cis {z : ℂ} (h : ‖z‖ = 1) : ∃ k, cis k = z := (Complex.norm_eq_one_iff z).1 h
lemma sum_cis (d : ℤ) (h : |d| < G) (a : ℝ) : ∑ m ∈ range G, cis (d * (a + m * (2 * pi / G))) = if d = 0 then (G : ℂ) else 0 := by
  split_ifs with h0
  --> h0 : d = 0  ⊢ ∑ m ∈ range G, cis (↑d * (a + ↑m * (2 * Real.pi / ↑G))) = ↑G
  · simp [h0]
  --> h0 : ¬d = 0  ⊢ ∑ m ∈ range G, cis (↑d * (a + ↑m * (2 * Real.pi / ↑G))) = 0
  have P : IsPrimitiveRoot (cis (2 * pi / G)) G := by
    simpa [cis, div_mul_eq_mul_div] using Complex.isPrimitiveRoot_exp G (by grind)
  simp only [mul_add, cis_add, ← mul_sum, mul_left_comm (d : ℝ), cis_pow, cis_zpow]
  --> ⊢ cis a ^ d * ∑ i ∈ range G, (cis (2 * Real.pi / ↑G) ^ d) ^ i = 0
  rw [geom_sum_eq fun e => h0 (Int.eq_zero_of_abs_lt_dvd ((P.zpow_eq_one_iff_dvd d).1 e) h), ← zpow_natCast, zpow_comm,
    P.zpow_eq_one]; /-> ⊢ cis a ^ d * ((1 ^ d - 1) / (cis (2 * Real.pi / ↑G) ^ d - 1)) = 0 -/ simp

def Trig (f : ℝ → ℝ) (N : ℕ) (M : ℝ) : Prop := ∃ (ι : Type) (_ : Fintype ι) (c : ι → ℝ) (d : ι → ℤ),
  (∀ i, |d i| ≤ N) ∧ ∑ i, |c i| ≤ M ∧ ∀ k, f k = ∑ i, c i * cis (d i * k)

lemma Trig.mono (h : Trig f N M) (h1 : N ≤ N' := by norm_num) (h2 : M ≤ M' := by norm_num) : Trig f N' M' :=
  have ⟨ι, _, c, d, a, b, e⟩ := h; ⟨ι, _, c, d, fun i => (a i).trans (by simpa), b.trans h2, e⟩
lemma Trig.const (c : ℝ) (N := 0) : Trig (fun _ => c) N |c| := ⟨Unit, inferInstance, fun _ => c, 0, by simp⟩
lemma Trig.wave (d : ℤ) (h : |d| ≤ N) : Trig (fun k => cos (d * k)) N 1 :=
  ⟨Fin 2, inferInstance, fun _ => 1 / 2, ![d, -d], by simpa, by simp, fun k => by simp [cis, Complex.cos]; /-> ⊢ (Complex.exp (↑d * ↑k * Complex.I) + Complex.exp (-(↑d * ↑k * Complex.I))) / 2 = 2⁻¹ * Complex.exp (↑d * ↑k * Complex.I) + 2⁻¹ * Complex.exp (-(↑d * ↑k * Complex.I)) -/ ring⟩
lemma Trig.add : Trig f N M → Trig g N M' → Trig (fun k => f k + g k) N (M + M')
  | ⟨ι, _, c, d, a, b, e⟩, ⟨ι', _, c', d', a', b', e'⟩ =>
    ⟨ι ⊕ ι', inferInstance, Sum.elim c c', Sum.elim d d', by simp [a, a'], by simpa using add_le_add b b', by simp [e, e']⟩
lemma Trig.mul : Trig f N M → Trig g N' M' → Trig (fun k => f k * g k) (N + N') (M * M')
  | ⟨ι, _, c, d, a, b, e⟩, ⟨ι', _, c', d', a', b', e'⟩ => by
    --> ⊢ Trig (fun k => f k * g k) (N + N') (M * M')
    refine ⟨ι × ι', inferInstance, fun i => c i.1 * c' i.2, fun i => d i.1 + d' i.2,
      fun i => (abs_add_le ..).trans (add_le_add (a _) (a' _)), ?_, ?_⟩
    --> ⊢ ∑ i, |(fun i => c i.1 * c' i.2) i| ≤ M * M'
    · simpa [Fintype.sum_prod_type, sum_mul_sum] using mul_le_mul b b' (by positivity) (le_trans (by positivity) b)
    --> ⊢ ∀ (k : ℝ), ↑((fun k => f k * g k) k) = ∑ i, ↑((fun i => c i.1 * c' i.2) i) * cis (↑((fun i => d i.1 + d' i.2) i) * k)
    · simp [e, e', Fintype.sum_prod_type, sum_mul_sum, add_mul, cis_add, mul_mul_mul_comm]
lemma Trig.pow (h : Trig f N 1) (n : ℕ) : Trig (f · ^ n) (N * n) 1 := by
  induction n with
  --> ⊢ Trig (fun x => f x ^ 0) (N * 0) 1
  | zero => simpa using Trig.const 1
  --> ih : Trig (fun x => f x ^ n) (N * n) 1  ⊢ Trig (fun x => f x ^ (n + 1)) (N * (n + 1)) 1
  | succ n ih => simpa [pow_succ, mul_add] using ih.mul h
lemma Trig.sum {ι} (s : Finset ι) {f : ι → ℝ → ℝ} (c : ι → ℝ) (h : ∀ i ∈ s, Trig (f i) N 1) :
    Trig (∑ i ∈ s, c i * f i ·) N (∑ i ∈ s, |c i|) := by
  induction s using Finset.cons_induction with
  --> h : ∀ i ∈ ∅, Trig (f i) N 1  ⊢ Trig (fun x => ∑ i ∈ ∅, c i * f i x) N (∑ i ∈ ∅, |c i|)
  | empty => simpa using Trig.const 0 N
  --> i : ι;  h✝ : i ∉ s
  --> ih : (∀ i ∈ s, Trig (f i) N 1) → Trig (fun x => ∑ i ∈ s, c i * f i x) N (∑ i ∈ s, |c i|)
  --> h : ∀ i_1 ∈ cons i s h✝, Trig (f i_1) N 1
  --> ⊢ Trig (fun x => ∑ i ∈ cons i s h✝, c i * f i x) N (∑ i ∈ cons i s h✝, |c i|)
  | cons i s _ ih => simp at h; /-> h : Trig (f i) N 1 ∧ ∀ a ∈ s, Trig (f a) N 1 -/ simpa only [sum_cons] using Trig.add (((Trig.const (c i)).mul h.1).mono (M' := |c i|)) (ih h.2)
lemma Trig.half (s : ℝ) (h : |s| = 1) : Trig (fun k => (1 + cos k * s) * 2⁻¹) 1 1 := by
  simpa [h, one_add_one_eq_two] using ((Trig.const 1 1).add ((Trig.wave (N := 1) 1 le_rfl).mul (.const s))).mul (.const 2⁻¹)

lemma fejer {ι} [Fintype ι] {c : ι → ℝ} {d : ι → ℤ} (hd : ∀ i, |d i| ≤ N) (hG : 4 * N < G)
    (h : ∀ m : ℕ, ‖∑ i, c i * cis (d i * (a + m * (2 * pi / G)))‖ ≤ M) (k : ℝ) :
    ‖∑ i, c i * cis (d i * k) * (N - d i)‖ ≤ 2 * N * M := by
  let t (m : ℕ) := a - k + m * (2 * pi / G)
  let K (m : ℕ) := ‖∑ x ∈ Ico (0 : ℤ) (2 * N), cis (x * t m)‖ ^ 2
  have key (D : ℤ) (h : |D| ≤ N) : ∑ m ∈ range G, K m * cis ((N + D) * t m) = (N - D) * G := by
    rw [abs_le] at h
    --> h : -↑N ≤ D ∧ D ≤ ↑N
    trans ∑ x ∈ Ico (0 : ℤ) (2 * N), ∑ y ∈ Ico (0 : ℤ) (2 * N), if x + N + D - y = 0 then (G : ℂ) else 0
    --> ⊢ … = ∑ x ∈ Ico 0 (2 * ↑N), ∑ y ∈ Ico 0 (2 * ↑N), if x + ↑N + D - y = 0 then ↑G else 0
    · simp only [K, Complex.ofReal_pow, ← Complex.mul_conj', map_sum, sum_mul_sum]
      --> ⊢ ∑ x ∈ range G, (∑ i ∈ Ico 0 (2 * ↑N), ∑ j ∈ Ico 0 (2 * ↑N), cis (↑i * t x) * (starRingEnd ℂ) (cis (↑j * t x))) * cis ((↑N + ↑D) * t x) = …
      simp only [sum_mul, sum_comm (γ := ℕ), cis_conj, ← cis_add]
      --> ⊢ ∑ x ∈ Ico 0 (2 * ↑N), ∑ y ∈ Ico 0 (2 * ↑N), ∑ x_1 ∈ range G, cis (↑x * t x_1 + -(↑y * t x_1) + (↑N + ↑D) * t x_1) = …
      congr! 2 with x hx y hy
      --> x : ℤ;  hx : x ∈ Ico 0 (2 * ↑N);  y : ℤ;  hy : y ∈ Ico 0 (2 * ↑N)
      --> ⊢ ∑ x_1 ∈ range G, cis (↑x * t x_1 + -(↑y * t x_1) + (↑N + ↑D) * t x_1) = if x + ↑N + D - y = 0 then ↑G else 0
      rw [← sum_cis _ (by grind) (a - k)]; congr! 2; push_cast [t]; /-> a✝ : x✝ ∈ range G  ⊢ ↑x * (a - k + ↑x✝ * (2 * Real.pi / ↑G)) + -(↑y * (a - k + ↑x✝ * (2 * Real.pi / ↑G))) + (↑N + ↑D) * (a - k + ↑x✝ * (2 * Real.pi / ↑G)) = (↑x + ↑N + ↑D - ↑y) * (a - k + ↑x✝ * (2 * Real.pi / ↑G)) -/ ring
    --> ⊢ (∑ x ∈ Ico 0 (2 * ↑N), ∑ y ∈ Ico 0 (2 * ↑N), if x + ↑N + D - y = 0 then ↑G else 0) = (↑N - ↑D) * ↑G
    simp only [sub_eq_zero, sum_ite_eq]
    --> ⊢ (∑ x ∈ Ico 0 (2 * ↑N), if x + ↑N + D ∈ Ico 0 (2 * ↑N) then ↑G else 0) = (↑N - ↑D) * ↑G
    rw [← sum_filter, show Finset.filter _ _ = Ico 0 (N - D) by ext; simp; omega, sum_const, nsmul_eq_mul,
      ← Int.cast_natCast, Int.card_Ico_of_le _ _ (by omega)]; /-> ⊢ ↑(↑N - D - 0) * ↑G = (↑N - ↑D) * ↑G -/ simp
  have k0 : ∑ m ∈ range G, K m = 2 * N * G := Complex.ofReal_injective (by simpa [two_mul] using key (-N) (by simp))
  have e : (∑ i, c i * cis (d i * k) * (N - d i)) * G =
      ∑ m ∈ range G, K m * cis (N * t m) * ∑ i, c i * cis (d i * (a + m * (2 * pi / G))) := by
    simp only [sum_mul, mul_assoc, ← key _ (hd _), mul_sum]; rw [sum_comm]
    --> ⊢ ∑ y ∈ range G, ∑ x, ↑(c x) * (cis (↑(d x) * k) * (↑(K y) * cis ((↑N + ↑(d x)) * t y))) = ∑ x ∈ range G, ∑ x_1, ↑(K x) * (cis (↑N * t x) * (↑(c x_1) * cis (↑(d x_1) * (a + ↑x * (2 * Real.pi / ↑G)))))
    congr! 2 with m
    --> m : ℕ;  a✝¹ : m ∈ range G;  x✝ : ι;  a✝ : x✝ ∈ univ
    --> ⊢ ↑(c x✝) * (cis (↑(d x✝) * k) * (↑(K m) * cis ((↑N + ↑(d x✝)) * t m))) = ↑(K m) * (cis (↑N * t m) * (↑(c x✝) * cis (↑(d x✝) * (a + ↑m * (2 * Real.pi / ↑G)))))
    rw [show a + m * (2 * pi / G) = k + t m by simp only [t]; ring, mul_add _ k, add_mul, cis_add, cis_add]; /-> ⊢ ↑(c x✝) * (cis (↑(d x✝) * k) * (↑(K m) * (cis (↑N * t m) * cis (↑(d x✝) * t m)))) = ↑(K m) * (cis (↑N * t m) * (↑(c x✝) * (cis (↑(d x✝) * k) * cis (↑(d x✝) * t m)))) -/ ring
  refine le_of_mul_le_mul_right ?_ (Nat.cast_pos.2 hG.pos)
  --> ⊢ ‖∑ i, ↑(c i) * cis (↑(d i) * k) * (↑N - ↑(d i))‖ * ↑G ≤ 2 * ↑N * M * ↑G
  rw [mul_right_comm, ← k0, sum_mul, ← Complex.norm_natCast G, ← norm_mul, e]
  --> ⊢ ‖∑ m ∈ range G, ↑(K m) * cis (↑N * t m) * ∑ i, ↑(c i) * cis (↑(d i) * (a + ↑m * (2 * Real.pi / ↑G)))‖ ≤ ∑ i ∈ range G, K i * M
  exact norm_sum_le_of_le _ fun m _ => norm_mul_le_of_le (by simp [K]) (h m)

lemma bernstein {ι} [Fintype ι] {c : ι → ℝ} {d : ι → ℤ} (hd : ∀ i, |d i| ≤ N) (hG : 4 * N < G)
    (h : ∀ m : ℕ, ‖∑ i, c i * cis (d i * (a + m * (2 * pi / G)))‖ ≤ M) (k : ℝ) :
    ‖∑ i, (c i * d i : ℝ) * cis (d i * k)‖ ≤ 2 * N * M := by
  have := fejer (c := c) (d := -d) (a := a) (M := M) (by simpa) hG (fun m => by
    --> m : ℕ  ⊢ ‖∑ i, ↑(c i) * cis (↑((-d) i) * (a + ↑m * (2 * Real.pi / ↑G)))‖ ≤ M
    rw [← Complex.norm_conj, map_sum]; simpa [cis_conj] using h m) (-k)
  --> this : ‖∑ i, ↑(c i) * cis (↑((-d) i) * -k) * (↑N - ↑((-d) i))‖ ≤ 2 * ↑N * M
  have := norm_mul_le_of_le (le_refl ‖(2⁻¹ : ℂ)‖) (norm_sub_le_of_le this (fejer hd hG h k))
  --> this : ‖2⁻¹ * (… - ∑ i, ↑(c i) * cis (↑(d i) * k) * (↑N - ↑(d i)))‖ ≤ ‖2⁻¹‖ * (2 * ↑N * M + 2 * ↑N * M)
  rw [← sum_sub_distrib, mul_sum] at this
  --> this : ‖∑ i, 2⁻¹ * (… - …)‖ ≤ ‖2⁻¹‖ * (2 * ↑N * M + 2 * ↑N * M)
  refine le_trans (le_of_eq ?_) (this.trans (by simp; /-> ⊢ 2⁻¹ * (2 * ↑N * M + 2 * ↑N * M) ≤ 2 * ↑N * M -/ linarith))
  --> ⊢ … = ‖∑ i, 2⁻¹ * (↑(c i) * cis (↑((-d) i) * -k) * (↑N - ↑((-d) i)) - ↑(c i) * cis (↑(d i) * k) * (↑N - ↑(d i)))‖
  congr! 2; simp; /-> x✝ : ι;  a✝ : x✝ ∈ univ  ⊢ ↑(c x✝) * ↑(d x✝) * cis (↑(d x✝) * k) = 2⁻¹ * (↑(c x✝) * cis (↑(d x✝) * k) * (↑N + ↑(d x✝)) - ↑(c x✝) * cis (↑(d x✝) * k) * (↑N - ↑(d x✝))) -/ ring

lemma off_grid {p : Polynomial ℝ} (hp : p.natDegree ≤ 56000)
    (h : ∀ k, cis k ^ 2 ^ 26 = -1 → |p.eval (cos k)| ≤ 330 ∧ (1 + cos k ≤ 0.00101 → 0.006 ≤ p.eval (cos k)))
    (hk : 1 + cos k ≤ 0.001) : 0.001 ≤ p.eval (cos k) := by
  obtain ⟨ι, _, c, d, hd, -, e⟩ := Trig.sum (N := 56000) (range (p.natDegree + 1)) p.coeff fun i hi =>
    ((Trig.wave (N := 1) 1 le_rfl).pow i).mono (by grind)
  --> ι : Type;  w✝ : Fintype ι;  c : ι → ℝ;  d : ι → ℤ;  hd : ∀ (i : ι), |d i| ≤ ↑56000
  --> e : ∀ (k : ℝ), ↑((fun x => ∑ i ∈ range (p.natDegree + 1), p.coeff i * cos (↑1 * x) ^ i) k) = ∑ i, ↑(c i) * cis (↑(d i) * k)
  simp only [← p.eval_eq_sum_range, Int.cast_one, one_mul] at e
  --> e : ∀ (k : ℝ), ↑(Polynomial.eval (cos k) p) = ∑ i, ↑(c i) * cis (↑(d i) * k)
  generalize hG : 2 ^ 26 = G at h
  --> G : ℕ;  hG : 2 ^ 26 = G;  h : ∀ (k : ℝ), cis k ^ G = -1 → …
  have hG' : (G : ℝ) = 2 ^ 26 := by norm_num [← hG]
  replace h (m : ℤ) := h (pi / G + m * (2 * pi / G)) (by
    --> m : ℤ  ⊢ cis (Real.pi / ↑G + ↑m * (2 * Real.pi / ↑G)) ^ G = -1
    rw [← cis_pow, show G * _ = pi + m * (2 * pi) by rw [hG']; ring, cis_add]; /-> ⊢ cis Real.pi * cis (↑m * (2 * Real.pi)) = -1 -/ simp)
  --> h : ∀ (m : ℤ), |Polynomial.eval (cos (Real.pi / ↑G + ↑m * (2 * Real.pi / ↑G))) p| ≤ 330 ∧ (1 + cos (Real.pi / ↑G + ↑m * (2 * Real.pi / ↑G)) ≤ 101e-5 → 6e-3 ≤ Polynomial.eval (cos (Real.pi / ↑G + ↑m * (2 * Real.pi / ↑G))) p)
  have b (k) := (Complex.abs_re_le_norm _).trans (bernstein (a := 0) (G := G) hd (by omega) (fun _ =>
    bernstein (c := c) (a := pi / G) (G := G) (M := 330) hd (by omega) (fun m => by simpa [← e] using (h m).1) _) k)
  --> b : ∀ (k : ℝ), |(∑ i, ↑(c i * ↑(d i) * ↑(d i)) * cis (↑(d i) * k)).re| ≤ 2 * ↑56000 * (2 * ↑56000 * 330)
  replace e (k) := congrArg Complex.re (e k)
  --> e : ∀ (k : ℝ), (↑(Polynomial.eval (cos k) p)).re = (∑ i, ↑(c i) * cis (↑(d i) * k)).re
  simp only [Complex.re_sum, Complex.re_ofReal_mul, cis_re, Complex.ofReal_re] at e b
  --> e : ∀ (k : ℝ), Polynomial.eval (cos k) p = ∑ x, c x * cos (↑(d x) * k)
  --> b : ∀ (k : ℝ), |∑ x, c x * ↑(d x) * ↑(d x) * cos (↑(d x) * k)| ≤ 2 * ↑56000 * (2 * ↑56000 * 330)
  have p0 : 0 < pi / G := by rw [hG']; /-> ⊢ 0 < Real.pi / 2 ^ 26 -/ positivity
  have p1 : pi / G ≤ 4.7e-8 := by rw [hG']; /-> ⊢ Real.pi / 2 ^ 26 ≤ 47e-9 -/ linarith [Real.pi_lt_d2]
  simp only [mul_div_assoc] at h
  --> h : ∀ (m : ℤ), |Polynomial.eval (cos (Real.pi / ↑G + ↑m * (2 * (Real.pi / ↑G)))) p| ≤ 330 ∧ (1 + cos (Real.pi / ↑G + ↑m * (2 * (Real.pi / ↑G))) ≤ 101e-5 → 6e-3 ≤ Polynomial.eval (cos (Real.pi / ↑G + ↑m * (2 * (Real.pi / ↑G)))) p)
  generalize pi / G = δ at h p0 p1
  --> δ : ℝ
  --> h : ∀ (m : ℤ), |Polynomial.eval (cos (δ + ↑m * (2 * δ))) p| ≤ 330 ∧ (1 + cos (δ + ↑m * (2 * δ)) ≤ 101e-5 → 6e-3 ≤ Polynomial.eval (cos (δ + ↑m * (2 * δ))) p)
  --> p0 : 0 < δ;  p1 : δ ≤ 47e-9
  obtain ⟨m, ⟨m1, m2⟩, -⟩ := existsUnique_zsmul_near_of_pos (mul_pos two_pos p0) (k - δ)
  --> m : ℤ;  m1 : m • (2 * δ) ≤ k - δ;  m2 : k - δ < (m + 1) • (2 * δ)
  rw [zsmul_eq_mul] at m1 m2
  --> m1 : ↑m * (2 * δ) ≤ k - δ;  m2 : k - δ < ↑(m + 1) * (2 * δ)
  have l (i x) := hasDerivAt_const_mul (d i : ℝ) (x := x)
  --> l : ∀ (i : ι) (x : ℝ), HasDerivAt (fun y => ↑(d i) * y) (↑(d i)) x
  have l' (x) := (hasDerivAt_id' x).sub_const ((m + 1) * (2 * δ))
  --> l' : ∀ (x : ℝ), HasDerivAt (fun x => x - (↑m + 1) * (2 * δ)) 1 x
  have := (concaveOn_of_hasDerivWithinAt2_nonpos convex_univ
    (f := fun x => ∑ i, c i * cos (d i * x) - 2.1e12 * ((x - (m + 1) * (2 * δ)) * (x - (m + 1) * (2 * δ)))) (by fun_prop)
    (fun x _ => ((HasDerivAt.fun_sum fun i _ => (l i x).cos.const_mul _).sub (((l' x).mul (l' x)).const_mul _)).hasDerivWithinAt)
    (fun x _ => ((HasDerivAt.fun_sum fun i _ => ((l i x).sin.neg.mul_const _).const_mul _).sub
      ((((l' x).const_mul 1).add ((l' x).mul_const 1)).const_mul _)).hasDerivWithinAt) fun x _ => by
      --> x : ℝ;  x✝ : x ∈ interior Set.univ
      --> ⊢ ∑ i, c i * (-(cos (↑(d i) * x) * ↑(d i)) * ↑(d i)) - 21e11 * (1 * 1 + 1 * 1) ≤ 0
      have := (abs_le.1 (b x)).1
      --> this : -(2 * ↑56000 * (2 * ↑56000 * 330)) ≤ ∑ x_1, c x_1 * ↑(d x_1) * ↑(d x_1) * cos (↑(d x_1) * x)
      simp only [show ∀ a b c : ℝ, a * (-(c * b) * b) = -(a * b * b * c) by grind, sum_neg_distrib]; push_cast at this
      --> this : -(2 * 56000 * (2 * 56000 * 330)) ≤ ∑ x_1, c x_1 * ↑(d x_1) * ↑(d x_1) * cos (↑(d x_1) * x)
      --> ⊢ -∑ x_1, c x_1 * ↑(d x_1) * ↑(d x_1) * cos (↑(d x_1) * x) - 21e11 * (1 * 1 + 1 * 1) ≤ 0
      linarith).min_le_of_mem_Icc (x := δ + m * (2 * δ)) (y := δ + (m + 1 : ℤ) * (2 * δ)) (z := k) trivial trivial ⟨by linarith, by linarith⟩
  --> this : min (∑ i, c i * cos (↑(d i) * (δ + ↑m * (2 * δ))) - 21e11 * ((δ + ↑m * (2 * δ) - (↑m + 1) * (2 * δ)) * (δ + ↑m * (2 * δ) - (↑m + 1) * (2 * δ)))) (∑ i, c i * cos (↑(d i) * (δ + ↑(m + 1) * (2 * δ))) - 21e11 * ((δ + ↑(m + 1) * (2 * δ) - (↑m + 1) * (2 * δ)) * (δ + ↑(m + 1) * (2 * δ) - (↑m + 1) * (2 * δ)))) ≤ ∑ i, c i * cos (↑(d i) * k) - 21e11 * ((k - (↑m + 1) * (2 * δ)) * (k - (↑m + 1) * (2 * δ)))
  have near (x) (h : |x - k| ≤ 1e-5) : 1 + cos x ≤ 0.00101 := by linarith [abs_le.1 ((Real.abs_cos_sub_cos_le x k).trans h)]
  push_cast at m2
  --> m2 : k - δ < (↑m + 1) * (2 * δ)
  have h1 := (h m).2 (near _ (abs_le.2 ⟨by linarith, by linarith⟩))
  --> h1 : 6e-3 ≤ Polynomial.eval (cos (δ + ↑m * (2 * δ))) p
  have h2 := (h (m + 1)).2 (near _ (by push_cast; /-> ⊢ |δ + (↑m + 1) * (2 * δ) - k| ≤ 1e-5 -/ exact abs_le.2 ⟨by linarith, by linarith⟩))
  --> h2 : 6e-3 ≤ Polynomial.eval (cos (δ + ↑(m + 1) * (2 * δ))) p
  simp only [← e] at this; push_cast at this h2
  --> this : min (Polynomial.eval (cos (δ + ↑m * (2 * δ))) p - …) (Polynomial.eval (cos (δ + (↑m + 1) * (2 * δ))) p - 21e11 * ((δ + (↑m + 1) * (2 * δ) - (↑m + 1) * (2 * δ)) * (δ + (↑m + 1) * (2 * δ) - (↑m + 1) * (2 * δ)))) ≤ Polynomial.eval (cos k) p - …
  --> h2 : 6e-3 ≤ Polynomial.eval (cos (δ + (↑m + 1) * (2 * δ))) p
  rcases min_le_iff.1 this with h | h <;> nlinarith only [h, h1, h2, p0, p1]

lemma grid_ge (h : cis k ^ 2 ^ 26 = -1) : 4e-16 ≤ 1 + cos k := by
  have this (n : ℕ) : ‖1 - (-cis k) ^ n‖ ≤ n * ‖1 + cis k‖ := by
    grw [← geom_sum_mul_neg, norm_mul, norm_sum_le]; /-> ⊢ (∑ i ∈ range n, ‖(-cis k) ^ i‖) * ‖1 - -cis k‖ ≤ ↑n * ‖1 + cis k‖ -/ simp
  have := pow_le_pow_left₀ (norm_nonneg _) (this (2 ^ 26)) 2
  --> this : ‖1 - (-cis k) ^ 2 ^ 26‖ ^ 2 ≤ (↑(2 ^ 26) * ‖1 + cis k‖) ^ 2
  rw [Even.neg_pow (by decide), h, mul_pow, sq_add] at this
  --> this : ‖1 - -1‖ ^ 2 ≤ ↑(2 ^ 26) ^ 2 * (‖1‖ ^ 2 + 2 * ⟪1, cis k⟫.re + ‖cis k‖ ^ 2)
  norm_num at this; /-> this : 4 ≤ 4503599627370496 * (1 + 2 * cos k + 1) -/ linarith

end Sg
end
end

section -- G.Jet


set_option maxHeartbeats 400000
set_option synthInstance.maxHeartbeats 200000
set_option autoImplicit false
set_option maxSynthPendingDepth 3
set_option exponentiation.threshold 10000
noncomputable section
namespace Sg
open Finset Function
open scoped ComplexInnerProductSpace ComplexConjugate

open scoped NNReal

inductive Ix | o | p (m : S) | q (m : S) | w
  deriving DecidableEq, Fintype

def sg : S → ℂ := ![-1, 1, -1]
@[simp] lemma sg_rev (s : S) : sg s.rev = sg s := by fin_cases s <;> rfl
@[simp] lemma sg_mul (s : S) : sg s * sg s = 1 := by fin_cases s <;> simp [sg]
@[simp] lemma sg_mul' (s : S) (x) : sg s * (sg s * x) = x := by simp [← mul_assoc]
@[simp] lemma sg_conj (s : S) : conj (sg s) = sg s := by fin_cases s <;> simp [sg]
@[simp] lemma sg_norm (s : S) : ‖sg s‖₊ = 1 := by fin_cases s <;> simp [sg]
@[simp] lemma cis_nnnorm (t) : ‖cis t‖₊ = 1 := NNReal.eq cis_norm
lemma sum_rev {M} [AddCommMonoid M] (f : S → M) : ∑ s, f s = ∑ s : S, f s.rev := (Fin.rev_bijective.sum_comp f).symm

def conv {M} [AddCommMonoid M] (f g : Ix → Ix → M) : Ix → M
  | .o => f .o .o
  | .p m => f .o (.p m) + f (.p m) .o
  | .q m => f .o (.q m) + f (.q m) .o
  | .w => f .o .w + f .w .o + ∑ m, g (.p m) (.q m.rev) + ∑ m, g (.q m) (.p m.rev)
def Ix.sg : Ix → ℂ | .p m | .q m => Sg.sg m | .o | .w => 1
def Ix.bar : Ix → Ix | .p m => .q m.rev | .q m => .p m.rev | .o => .o | .w => .w
def Ix.sw : Ix → Ix | .p m => .q m | .q m => .p m | .o => .o | .w => .w
def Ix.sc (a b : ℂ) : Ix → ℂ | .o => 1 | .p _ => a | .q _ => b | .w => a * b
attribute [simp] conv.eq_1 conv.eq_2 conv.eq_3 conv.eq_4 Ix.sg.eq_1 Ix.sg.eq_2 Ix.sg.eq_3 Ix.sg.eq_4 Ix.bar.eq_1 Ix.bar.eq_2 Ix.bar.eq_3 Ix.bar.eq_4 Ix.sw.eq_1 Ix.sw.eq_2 Ix.sw.eq_3 Ix.sw.eq_4 Ix.sc.eq_1 Ix.sc.eq_2 Ix.sc.eq_3 Ix.sc.eq_4
@[simp] lemma Ix.sg_norm (k : Ix) : ‖k.sg‖₊ = 1 := by cases k <;> simp

/-- Amplitudes to first order in a magnon in the ket (`p`) and one in the bra (`q`). -/
def Jet := Ix → ℂ

namespace Jet
def mk (f : Ix → ℂ) : Jet := f
@[coe] def get (x : Jet) : Ix → ℂ := x
instance : CoeFun Jet fun _ => Ix → ℂ := ⟨get⟩
instance : AddCommGroup Jet := inferInstanceAs (AddCommGroup (Ix → ℂ))
instance : Module ℂ Jet := inferInstanceAs (Module ℂ (Ix → ℂ))
instance : FiniteDimensional ℂ Jet := inferInstanceAs (FiniteDimensional ℂ (Ix → ℂ))
instance : Mul Jet := ⟨fun x y => mk (conv (fun i j => x.get i * y.get j) fun i j => i.sg * (x.get i * y.get j))⟩
instance : One Jet := ⟨mk (Ix.sc 0 0)⟩
instance : Star Jet := ⟨fun x => mk fun k => k.sg * conj (x.get k.bar)⟩
variable (x y : Jet) (k : Ix)
@[simp] lemma mk_apply (f) : (mk f).get k = f k := rfl
@[simp] lemma add_apply : (x + y).get k = x.get k + y.get k := rfl
@[simp] lemma sub_apply : (x - y).get k = x.get k - y.get k := rfl
@[simp] lemma neg_apply : (-x).get k = -x.get k := rfl
@[simp] lemma zero_apply : (0 : Jet).get k = 0 := rfl
@[simp] lemma one_apply : (1 : Jet).get k = k.sc 0 0 := rfl
@[simp] lemma smul_apply (c : ℂ) : (c • x).get k = c * x.get k := rfl
@[simp] lemma mul_apply : (x * y).get k = conv (fun i j => x.get i * y.get j) (fun i j => i.sg * (x.get i * y.get j)) k := rfl
@[simp] lemma star_apply : (star x).get k = k.sg * conj (x.get k.bar) := rfl
@[simp] lemma sum_apply {ι} (s : Finset ι) (x : ι → Jet) : (∑ i ∈ s, x i).get k = ∑ i ∈ s, (x i).get k := Finset.sum_apply ..
@[ext] lemma ext {x y : Jet} (h : ∀ k, x.get k = y.get k) : x = y := funext h
instance : CommRing Jet where
  __ := (inferInstance : AddCommGroup Jet)
  left_distrib _ _ _ := by ext ⟨⟩ <;> simp [Fin.sum_univ_three] <;> ring
  right_distrib _ _ _ := by ext ⟨⟩ <;> simp [Fin.sum_univ_three] <;> ring
  zero_mul _ := by ext ⟨⟩ <;> simp
  mul_zero _ := by ext ⟨⟩ <;> simp
  mul_assoc _ _ _ := by ext ⟨⟩ <;> simp [Fin.sum_univ_three] <;> ring
  one_mul _ := by ext ⟨⟩ <;> simp
  mul_one _ := by ext ⟨⟩ <;> simp
  mul_comm _ _ := by ext ⟨⟩ <;> simp [Fin.sum_univ_three, sg] <;> ring
instance : Algebra ℂ Jet := .ofModule (fun _ _ _ => by ext ⟨⟩ <;> simp [Fin.sum_univ_three] <;> ring)
  fun _ _ _ => by ext ⟨⟩ <;> simp [Fin.sum_univ_three] <;> ring
instance : StarRing Jet where
  star_involutive _ := by ext ⟨⟩ <;> simp
  star_mul _ _ := by ext ⟨⟩ <;> simp <;> simp [Fin.sum_univ_three, sg, mul_comm] <;> ring
  star_add _ _ := by ext; /-> ⊢ ↑(star (x✝¹ + x✝)) k✝ = ↑(star x✝¹ + star x✝) k✝ -/ simp [mul_add]
instance : StarModule ℂ Jet := ⟨fun _ _ => by ext; /-> ⊢ ↑(star (x✝¹ • x✝)) k✝ = ↑(star x✝¹ • star x✝) k✝ -/ simp [mul_left_comm]⟩

def sc (a b : ℂ) : Jet →ₐ[ℂ] Jet := .ofLinearMap ⟨⟨fun x => mk fun k => k.sc a b * x.get k, fun _ _ => by ext; /-> ⊢ ↑(mk fun k => Ix.sc a b k * ↑(x✝¹ + x✝) k) k✝ = ↑((mk fun k => Ix.sc a b k * ↑x✝¹ k) + mk fun k => Ix.sc a b k * ↑x✝ k) k✝ -/ simp [mul_add]⟩,
  fun _ _ => by ext; simp [mul_left_comm]⟩ (by ext ⟨⟩ <;> simp) fun _ _ => by ext ⟨⟩ <;> simp [Fin.sum_univ_three] <;> ring
def sw : Jet →ₐ[ℂ] Jet := .ofLinearMap ⟨⟨fun x => mk fun k => x.get k.sw, fun _ _ => by ext; simp⟩, fun _ _ => by ext; /-> ⊢ ↑({ toFun := fun x => mk fun k => ↑x k.sw, map_add' := ⋯ }.toFun (x✝¹ • x✝)) k✝ = ↑((RingHom.id ℂ) x✝¹ • { toFun := fun x => mk fun k => ↑x k.sw, map_add' := ⋯ }.toFun x✝) k✝ -/ simp⟩
  (by ext ⟨⟩ <;> simp) fun _ _ => by ext ⟨⟩ <;> simp; /-> ⊢ ↑x✝¹ Ix.o * ↑x✝ Ix.w + ↑x✝¹ Ix.w * ↑x✝ Ix.o + ∑ x, sg x * (↑x✝¹ (Ix.p x) * ↑x✝ (Ix.q (Fin.rev x))) + ∑ x, sg x * (↑x✝¹ (Ix.q x) * ↑x✝ (Ix.p (Fin.rev x))) = ↑x✝¹ Ix.o * ↑x✝ Ix.w + ↑x✝¹ Ix.w * ↑x✝ Ix.o + ∑ x, sg x * (↑x✝¹ (Ix.q x) * ↑x✝ (Ix.p (Fin.rev x))) + ∑ x, sg x * (↑x✝¹ (Ix.p x) * ↑x✝ (Ix.q (Fin.rev x))) -/ ring
@[simp] lemma sc_apply (a b) : (sc a b x).get k = k.sc a b * x.get k := rfl
@[simp] lemma sw_apply : (sw x).get k = x.get k.sw := rfl
abbrev tw (t : ℝ) := sc (cis t) (cis (-t))
def two (a b : ℂ) : Jet := mk fun | .o => a | .w => b | _ => 0
def Even : Prop := ∀ m, x.get (.p m) = 0 ∧ x.get (.q m) = 0
def lg : ℂ := x.get .w / x.get .o - (∑ m, sg m * (x.get (.p m) * x.get (.q m.rev))) / x.get .o ^ 2
@[simp] lemma tw_tw (s t) : tw s (tw t x) = tw (s + t) x := by ext ⟨⟩ <;> simp [cis_add] <;> ring
@[simp] lemma tw_zero : tw 0 x = x := by ext ⟨⟩ <;> simp
@[simp] lemma tw_o (t) : (tw t x).get .o = x.get .o := by simp
@[simp high] lemma tw_w (t) : (tw t x).get .w = x.get .w := by simp [← cis_add]
lemma tw_star (t) : tw t (star x) = star (tw t x) := by ext ⟨⟩ <;> simp [cis_conj, mul_left_comm]
@[simp] lemma sw_sw : sw (sw x) = x := by ext ⟨⟩ <;> simp
lemma sw_star : sw (star x) = star (sw x) := by ext ⟨⟩ <;> simp
lemma sw_tw (t) : sw (tw t x) = tw (-t) (sw x) := by ext ⟨⟩ <;> simp
variable {x y}
lemma lg_tw (t) : lg (tw t x) = lg x := by simp [lg, mul_mul_mul_comm (cis t), ← cis_add]
lemma lg_mul (h : x.get .o ≠ 0) (h' : y.get .o ≠ 0) : lg (x * y) = lg x + lg y := by
  simp [lg, Fin.sum_univ_three, sg]; field_simp; ring
lemma unit (h : x.get .o ≠ 0) : IsUnit x := by
  have : IsNilpotent (x - x.get .o • 1) := ⟨3, by ext ⟨⟩ <;> simp [pow_succ]⟩
  simpa [Algebra.smul_def] using this.isUnit_add_left_of_commute (h.isUnit.map (algebraMap ℂ Jet)) (.all _ _)
attribute [irreducible] Jet sc sw get mk
end Jet

/-- Majorants of jets. -/
@[ext] structure Maj where (o p q w : ℝ≥0)

namespace Maj
@[simps] instance : Zero Maj := ⟨⟨0, 0, 0, 0⟩⟩
@[simps] instance : One Maj := ⟨⟨1, 0, 0, 0⟩⟩
@[simps] instance : Add Maj := ⟨fun x y => ⟨x.o + y.o, x.p + y.p, x.q + y.q, x.w + y.w⟩⟩
@[simps] instance : Mul Maj :=
  ⟨fun x y => ⟨x.o * y.o, x.o * y.p + x.p * y.o, x.o * y.q + x.q * y.o, x.o * y.w + x.w * y.o + x.p * y.q + x.q * y.p⟩⟩
instance : CommSemiring Maj := by
  refine' { nsmul := nsmulRec, natCast := Nat.unaryCast, npow := npowRec, .. } <;> intros <;> first | rfl | ext1 <;> simp <;> ring
instance : PartialOrder Maj := .lift (fun x => (x.o, x.p, x.q, x.w)) fun _ _ => by simp [Maj.ext_iff]
variable {x y s b : Maj}
lemma le_def : x ≤ y ↔ (x.o : ℝ) ≤ y.o ∧ (x.p : ℝ) ≤ y.p ∧ (x.q : ℝ) ≤ y.q ∧ (x.w : ℝ) ≤ y.w := .rfl
lemma le_iff : x ≤ y ↔ x.o ≤ y.o ∧ x.p ≤ y.p ∧ x.q ≤ y.q ∧ x.w ≤ y.w := .rfl
instance : IsOrderedAddMonoid Maj where add_le_add_left := by simp [le_iff]
instance : IsOrderedMonoid Maj where
  mul_le_mul_left _ _ h _ := by obtain ⟨_, _, _, _⟩ := le_iff.1 h; simp [le_iff]; /-> left✝² : x✝².o ≤ x✝¹.o;  left✝¹ : x✝².p ≤ x✝¹.p;  left✝ : x✝².q ≤ x✝¹.q;  right✝ : x✝².w ≤ x✝¹.w  ⊢ x✝².o * x✝.o ≤ x✝¹.o * x✝.o ∧ x✝².o * x✝.p + x✝².p * x✝.o ≤ x✝¹.o * x✝.p + x✝¹.p * x✝.o ∧ x✝².o * x✝.q + x✝².q * x✝.o ≤ x✝¹.o * x✝.q + x✝¹.q * x✝.o ∧ x✝².o * x✝.w + x✝².w * x✝.o + x✝².p * x✝.q + x✝².q * x✝.p ≤ x✝¹.o * x✝.w + x✝¹.w * x✝.o + x✝¹.p * x✝.q + x✝¹.q * x✝.p -/ and_intros <;> gcongr
@[simp] lemma zero_le : 0 ≤ x := by simp [le_iff]
@[simps] def sw (x : Maj) : Maj := ⟨x.o, x.q, x.p, x.w⟩
@[simps] def C (a : ℝ≥0) : Maj := ⟨a, 0, 0, 0⟩
@[simps] def ev (x : Maj) : Maj := ⟨x.o, 0, 0, x.w⟩
@[simp] lemma C_one : C 1 = 1 := rfl
@[simps] def nil (x : Maj) : Maj := ⟨0, x.p, x.q, x.w⟩
def size (x : Maj) : ℝ := x.o + 1e-5 * (x.p + x.q) + 1e-10 * x.w
@[gcongr] lemma sw_mono (h : x ≤ y) : x.sw ≤ y.sw := ⟨h.1, h.2.2.1, h.2.1, h.2.2.2⟩
@[gcongr] lemma ev_mono (h : x ≤ y) : x.ev ≤ y.ev := ⟨h.1, le_rfl, le_rfl, h.2.2.2⟩
@[gcongr] lemma nil_mono (h : x ≤ y) : x.nil ≤ y.nil := ⟨le_rfl, h.2⟩
@[gcongr] lemma size_mono (h : x ≤ y) : x.size ≤ y.size := by unfold size; /-> ⊢ ↑x.o + 1e-5 * (↑x.p + ↑x.q) + 1e-10 * ↑x.w ≤ ↑y.o + 1e-5 * (↑y.p + ↑y.q) + 1e-10 * ↑y.w -/ linarith [le_def.1 h]
lemma ev_le : x.ev ≤ x := by simp [le_iff]
@[simp] lemma sw_sw : x.sw.sw = x := rfl
lemma sw_mul : (x * y).sw = x.sw * y.sw := by ext1 <;> simp; /-> ⊢ x.o * y.w + x.w * y.o + x.p * y.q + x.q * y.p = x.o * y.w + x.w * y.o + x.q * y.p + x.p * y.q -/ ring
lemma size_nonneg : 0 ≤ x.size := by unfold size; /-> ⊢ 0 ≤ ↑x.o + 1e-5 * (↑x.p + ↑x.q) + 1e-10 * ↑x.w -/ positivity
lemma size_sw : x.sw.size = x.size := by simp [size, add_comm]
lemma size_add : (x + y).size = x.size + y.size := by simp [size]; /-> ⊢ ↑x.o + ↑y.o + 1e-5 * (↑x.p + ↑y.p + (↑x.q + ↑y.q)) + 1e-10 * (↑x.w + ↑y.w) = ↑x.o + 1e-5 * (↑x.p + ↑x.q) + 1e-10 * ↑x.w + (↑y.o + 1e-5 * (↑y.p + ↑y.q) + 1e-10 * ↑y.w) -/ ring
lemma size_mul {a b} (h : x.size ≤ a) (h' : y.size ≤ b) : (x * y).size ≤ a * b := by
  refine le_trans (sub_nonneg.1 ?_) (mul_le_mul h h' size_nonneg (size_nonneg.trans h))
  --> ⊢ 0 ≤ x.size * y.size - (x * y).size
  simp only [size, mul_o, mul_p, mul_q, mul_w]; push_cast; ring_nf; /-> ⊢ 0 ≤ ↑x.p * ↑y.p * (1 / 10000000000) + ↑x.p * ↑y.w * (1 / 1000000000000000) + ↑x.q * ↑y.q * (1 / 10000000000) + ↑x.q * ↑y.w * (1 / 1000000000000000) + ↑x.w * ↑y.p * (1 / 1000000000000000) + ↑x.w * ↑y.q * (1 / 1000000000000000) + ↑x.w * ↑y.w * (1 / 100000000000000000000) -/ positivity
def all (a : ℝ≥0) : Maj := ⟨a, a, a, a⟩
lemma le_all {a : ℝ≥0} (h : x.size ≤ a * 1e-10) : x ≤ all a := by
  simp only [le_def, all, size] at h ⊢
  --> h : ↑x.o + 1e-5 * (↑x.p + ↑x.q) + 1e-10 * ↑x.w ≤ ↑a * 1e-10
  --> ⊢ ↑x.o ≤ ↑a ∧ ↑x.p ≤ ↑a ∧ ↑x.q ≤ ↑a ∧ ↑x.w ≤ ↑a
  and_intros <;> linarith [x.o.coe_nonneg, x.p.coe_nonneg, x.q.coe_nonneg, x.w.coe_nonneg]
lemma geom (h : 1 + s * b ≤ b) (n) : ∑ i ∈ range n, s ^ i ≤ b := by
  induction n with
  --> ⊢ ∑ i ∈ range 0, s ^ i ≤ b
  | zero => simp
  --> ih : ∑ i ∈ range n, s ^ i ≤ b  ⊢ ∑ i ∈ range (n + 1), s ^ i ≤ b
  | succ n ih => grw [geom_sum_succ, ih, add_comm, h]
lemma solve (h : 1 + s * b ≤ b) (h' : y ≤ x + s * y) : y ≤ b * x := by
  have : (1 + s * b) * y ≤ b * (x + s * y) := mul_le_mul' h h'
  rw [add_mul, mul_add, one_mul, mul_left_comm, mul_assoc] at this
  --> this : y + s * (b * y) ≤ b * x + s * (b * y)
  simpa only [le_iff, add_o, add_p, add_q, add_w, add_le_add_iff_right] using this
lemma size_pow {a} (h : s.size ≤ a) (n : ℕ) : (s ^ n).size ≤ a ^ n := by
  induction n with
  --> ⊢ (s ^ 0).size ≤ a ^ 0
  | zero => simp [size]
  --> ih : (s ^ n).size ≤ a ^ n  ⊢ (s ^ (n + 1)).size ≤ a ^ (n + 1)
  | succ n ih => rw [pow_succ, pow_succ]; /-> ⊢ (s ^ n * s).size ≤ a ^ n * a -/ exact size_mul ih h
end Maj

def l2 {P} [Fintype P] (f : P → ℝ≥0) : ℝ≥0 := NNReal.sqrt (∑ m, f m ^ 2)
section
variable {P : Type} [Fintype P] {f g : P → ℝ≥0}
@[simp] lemma l2_sq : l2 f ^ 2 = ∑ m, f m ^ 2 := NNReal.sq_sqrt _
@[simp] lemma l2_zero : l2 (fun _ : P => 0) = 0 := by simp [l2]
@[gcongr] lemma l2_mono (h : ∀ m, f m ≤ g m) : l2 f ≤ l2 g := by unfold l2; gcongr; /-> m : P;  a✝ : m ∈ univ  ⊢ f m ≤ g m -/ apply h
lemma l2_mul : ∑ m, f m * g m ≤ l2 f * l2 g := NNReal.sum_mul_le_sqrt_mul_sqrt ..
lemma l2_smul (c) : l2 (c * f ·) = c * l2 f := by simp [l2, mul_pow, ← mul_sum, NNReal.sqrt_mul]
lemma l2_add : l2 (fun m => f m + g m) ≤ l2 f + l2 g := by
  rw [l2, NNReal.sqrt_le_iff_le_sq]; simp only [add_sq, sum_add_distrib, mul_assoc, ← mul_sum, l2_sq]; /-> ⊢ ∑ x, f x ^ 2 + 2 * ∑ i, f i * g i + ∑ x, g x ^ 2 ≤ ∑ m, f m ^ 2 + 2 * (l2 f * l2 g) + ∑ m, g m ^ 2 -/ grw [l2_mul]
lemma l2_comp {π : P → P} (h : Involutive π) (f : P → ℝ≥0) : l2 (fun m => f (π m)) = l2 f :=
  congrArg NNReal.sqrt (h.bijective.sum_comp (f · ^ 2))
end

@[simps] def nm (f : Ix → ℝ≥0) : Maj := ⟨f .o, l2 fun m => f (.p m), l2 fun m => f (.q m), f .w⟩
variable {f g h : Ix → ℝ≥0}

lemma nm_mono (h : ∀ k, f k ≤ g k) : nm f ≤ nm g := ⟨h _, l2_mono fun _ => h _, l2_mono fun _ => h _, h _⟩
lemma nm_add (e : ∀ k, h k ≤ f k + g k) : nm h ≤ nm f + nm g := (nm_mono e).trans ⟨le_rfl, l2_add, l2_add, le_rfl⟩
lemma nm_smul (c) : nm (c * f ·) = .C c * nm f := by ext1 <;> simp [l2_smul]
@[simp] lemma nm_zero : nm (fun _ => 0) = 0 := by ext1 <;> simp
lemma nm_bar (f : Ix → ℝ≥0) : nm (f ·.bar) = (nm f).sw :=
  Maj.ext rfl (l2_comp Fin.rev_involutive fun m => f (.q m)) (l2_comp Fin.rev_involutive fun m => f (.p m)) rfl
lemma nm_conv {E} [NormedAddCommGroup E] [NormedSpace ℂ E] {F : Ix → Ix → E} (h : ∀ i j, ‖F i j‖₊ ≤ f i * g j) :
    nm (‖conv F (fun i j => i.sg • F i j) ·‖₊) ≤ nm f * nm g := by
  have this (a b : S → Ix) : ‖∑ m, sg m • F (a m) (b m.rev)‖₊ ≤ (l2 fun m => f (a m)) * l2 fun m => g (b m) := by
    grw [nnnorm_sum_le, ← l2_comp Fin.rev_involutive fun m => g (b m), ← l2_mul]; gcongr; /-> a : S;  a✝ : a ∈ univ  ⊢ ‖sg a • F (a✝¹ a) (b (Fin.rev a))‖₊ ≤ f (a✝¹ a) * g (b (Fin.rev a)) -/ simp [nnnorm_smul, h]
  have e (a : S → Ix) : (l2 fun m => ‖F .o (a m) + F (a m) .o‖₊) ≤ (f .o * l2 fun m => g (a m)) + (l2 fun m => f (a m)) * g .o := by
    grw [mul_comm _ (g _), ← l2_smul, ← l2_smul, ← l2_add]; gcongr; /-> m : S  ⊢ ‖F Ix.o (a m) + F (a m) Ix.o‖₊ ≤ f Ix.o * g (a m) + g Ix.o * f (a m) -/ grw [nnnorm_add_le, h, h, mul_comm (g _)]
  refine ⟨h _ _, e _, e _, ?_⟩
  --> ⊢ ((fun x => (x.o, x.p, x.q, x.w)) …).2.2.2 ≤ ((fun x => (x.o, x.p, x.q, x.w)) (nm f * nm g)).2.2.2
  repeat' first | apply h | apply this | refine (nnnorm_add_le ..).trans (add_le_add ?_ ?_)
lemma nm_eq_zero (h : nm f ≤ 0) (k) : f k = 0 := by
  simp [Maj.le_iff, l2] at h; /-> h : f Ix.o = 0 ∧ (∀ (i : S), f (Ix.p i) = 0) ∧ (∀ (i : S), f (Ix.q i) = 0) ∧ f Ix.w = 0 -/ cases k <;> simp [h]
lemma nm_closed {X} [TopologicalSpace X] {f : X → Ix → ℝ≥0} (h : ∀ k, Continuous (f · k)) (b) : IsClosed {x | nm (f x) ≤ b} := by
  have this (a : S → Ix) : Continuous fun x => l2 fun m => f x (a m) :=
    NNReal.continuous_sqrt.comp (continuous_finset_sum _ fun _ _ => (h _).pow 2)
  refine .and ?_ (.and ?_ (.and ?_ ?_)) <;> refine isClosed_le ?_ continuous_const <;> first | apply h | apply this

def ab (x : Jet) : Maj := nm (‖x ·‖₊)
variable {x y : Jet}
lemma ab_add : ab (x + y) ≤ ab x + ab y := nm_add (by simp [nnnorm_add_le])
lemma ab_mul : ab (x * y) ≤ ab x * ab y := by simpa [ab] using nm_conv fun i j => nnnorm_mul_le (x i) (y j)
@[simp] lemma ab_zero : ab 0 = 0 := by simp [ab]
@[simp] lemma ab_one : ab 1 = 1 := by ext1 <;> simp [ab, Ix.sc]
@[simp] lemma ab_neg : ab (-x) = ab x := by simp [ab]
lemma ab_sub : ab (x - y) ≤ ab x + ab y := by grw [sub_eq_add_neg, ab_add, ab_neg]
lemma ab_star : ab (star x) = (ab x).sw := by simp [ab, ← nm_bar]
@[simp] lemma Ix.sc_norm (k : Ix) (s t) : ‖k.sc (cis s) (cis t)‖₊ = 1 := by cases k <;> simp [sc]
@[simp] lemma ab_tw (t) : ab (Jet.tw t x) = ab x := by simp [ab]
lemma ab_sum {ι} (s : Finset ι) (x : ι → Jet) : ab (∑ i ∈ s, x i) ≤ ∑ i ∈ s, ab (x i) :=
  le_sum_of_subadditive _ ab_zero.le (fun _ _ => ab_add) ..
lemma ab_two (a b) : ab (.two a b) = ⟨‖a‖₊, 0, 0, ‖b‖₊⟩ := by simp [ab, nm, Jet.two]
lemma nm_sw (f : Ix → ℝ≥0) : nm (f ·.sw) = (nm f).sw := rfl
lemma ab_sw : ab (Jet.sw x) = (ab x).sw := by simp [ab, ← nm_sw]
lemma ab_smul (c : ℂ) : ab (c • x) = .C ‖c‖₊ * ab x := by simp [ab, nm_smul]
lemma ab_inv {s b} (h : ab (x - 1) ≤ s) (hb : 1 + s * b ≤ b) :
    Ring.inverse x * x = 1 ∧ ab (Ring.inverse x) ≤ b ∧ ab (Ring.inverse x - 1) ≤ s * b := by
  have e := Ring.inverse_mul_cancel x <| Jet.unit fun e => by
    --> e : ↑x Ix.o = 0  ⊢ False
    have a := (Maj.le_def.1 h).1; have c := (Maj.le_def.1 hb).1
    --> a : ↑(ab (x - 1)).o ≤ ↑s.o;  c : ↑(1 + s * b).o ≤ ↑b.o
    simp only [ab, nm_o, Jet.sub_apply, e, coe_nnnorm] at a; norm_num at a c; rify at a c; /-> c : 1 + ↑s.o * ↑b.o ≤ ↑b.o;  a : 1 ≤ ↑s.o -/ nlinarith [b.o.coe_nonneg]
  --> e : Ring.inverse x * x = 1
  generalize Ring.inverse x = y at e
  --> y : Jet;  e : y * x = 1  ⊢ y * x = 1 ∧ ab y ≤ b ∧ ab (y - 1) ≤ s * b
  have a : ab (y - 1) ≤ s * ab y := by grw [← h, ← ab_mul, ← ab_neg]; /-> ⊢ ab (-(y - 1)) ≤ ab ((x - 1) * y) -/ exact (congrArg ab (by grind)).le
  have c := Maj.solve (y := ab y) (x := 1) hb (by grw [← a, ← ab_one, ← ab_add]; /-> ⊢ ab y ≤ ab (1 + (y - 1)) -/ simp)
  --> c : ab y ≤ b * 1
  rw [mul_one] at c
  --> c : ab y ≤ b
  exact ⟨e, c, by grw [a, c]⟩

end Sg
end
end

section -- G.Norms

set_option maxHeartbeats 400000
set_option synthInstance.maxHeartbeats 200000
set_option autoImplicit false
set_option maxSynthPendingDepth 3
set_option exponentiation.threshold 10000
noncomputable section
namespace Sg
open Finset Function
open scoped ComplexInnerProductSpace ComplexConjugate

open scoped NNReal Matrix Matrix.Norms.L2Operator
open Jet (tw sw)

abbrev CM (m n) := Matrix m n ℂ
abbrev JM (m n) := Matrix m n Jet
variable {l m n P R : Type} [Fintype l] [Fintype m] [Fintype n] [Fintype P] [DecidableEq l] [DecidableEq m] [DecidableEq n] [DecidableEq P]

def stk (X : P → Matrix m n R) : Matrix (P × m) n R := .of fun x => X x.1 x.2
lemma stk_mul [Ring R] (X : P → Matrix l m R) (M : Matrix m n R) : stk X * M = stk (X · * M) := rfl
lemma stk_H [Ring R] [StarRing R] (X Y : P → Matrix m n R) : (stk X)ᴴ * stk Y = ∑ s, (X s)ᴴ * Y s := by
  ext; /-> i✝ j✝ : n  ⊢ ((stk X)ᴴ * stk Y) i✝ j✝ = (∑ s, (X s)ᴴ * Y s) i✝ j✝ -/ simp [stk, Matrix.mul_apply, Matrix.sum_apply, Fintype.sum_prod_type]

section
def vc (M : CM m n) : EuclideanSpace ℂ (m × n) := WithLp.toLp 2 fun x => M x.1 x.2
def fr (M : CM m n) : ℝ≥0 := ‖vc M‖₊
def ns (M : CM m n) : ℝ := fr M ^ 2
variable {M M' : CM m n} {N : CM n l} {c : ℝ≥0}
lemma ns_eq : ns M = ∑ i, ∑ j, ‖M i j‖ ^ 2 := (EuclideanSpace.norm_sq_eq _).trans (Fintype.sum_prod_type _)
lemma vc_inner : ⟪vc M, vc M'⟫ = (Mᴴ * M').trace := by
  simp [vc, PiLp.inner_apply, Fintype.sum_prod_type_right, Matrix.trace, Matrix.mul_apply, mul_comm]
lemma ns_tr : (Mᴴ * M).trace = ns M := vc_inner.symm.trans (inner_self' _)
lemma fr_add : fr (M + M') ≤ fr M + fr M' := nnnorm_add_le (vc M) (vc M')
@[simp] lemma fr_smul (c : ℂ) : fr (c • M) = ‖c‖₊ * fr M := nnnorm_smul c (vc M)
@[simp] lemma fr_zero : fr (0 : CM m n) = 0 := nnnorm_zero
@[simp] lemma fr_neg : fr (-M) = fr M := nnnorm_neg (vc M)
lemma fr_conv {F : Ix → Ix → CM m n} {f g} (h : ∀ i j, fr (F i j) ≤ f i * g j) :
    nm (fun k => fr (conv F (fun i j => i.sg • F i j) k)) ≤ nm f * nm g :=
  (nm_mono fun k => by cases k <;> exact le_rfl).trans (nm_conv (F := fun i j => vc (F i j)) h)
lemma le_fr (i j) : ‖M i j‖₊ ≤ fr M := PiLp.nnnorm_apply_le (vc M) (i, j)
attribute [irreducible] fr
lemma ns_nonneg (M : CM m n) : 0 ≤ ns M := sq_nonneg _
lemma fr_le (h : ns M ≤ c ^ 2) : fr M ≤ c := le_of_sq_le_sq (α := ℝ) h c.2
lemma fr_eq {N : CM l P} (h : ns M = ns N) : fr M = fr N := (fr_le h.le).antisymm (fr_le h.ge)
@[simp] lemma ns_H : ns Mᴴ = ns M := by rw [ns_eq, sum_comm]; /-> ⊢ ∑ y, ∑ x, ‖Mᴴ x y‖ ^ 2 = ns M -/ simp [ns_eq]
@[simp] lemma fr_H : fr Mᴴ = fr M := fr_eq ns_H
lemma ns_smul (c : ℂ) : ns (c • M) = ‖c‖ ^ 2 * ns M := by simp [ns, mul_pow]
lemma ns_stk (X : P → CM m n) : ns (stk X) = ∑ s, ns (X s) := by simp [ns_eq, stk, Fintype.sum_prod_type]
lemma tr_le {N : CM n m} : ‖(M * N).trace‖₊ ≤ fr M * fr N := by
  simpa [vc_inner, ← fr.eq_1] using nnnorm_inner_le_nnnorm (𝕜 := ℂ) (vc Mᴴ) (vc N)
lemma tr_re (M : CM m n) (N : CM n m) : |(M * N).trace.re| ≤ fr M * fr N := (Complex.abs_re_le_norm _).trans tr_le
lemma tr_amgm (c : ℝ) (M : CM m n) (N : CM n m) : 2 * c * (M * N).trace.re ≤ c ^ 2 * ns M + ns N := by
  grw [mul_assoc, le_abs_self (c * _), abs_mul, tr_re, ns, ns, ← sq_abs c]; /-> ⊢ 2 * (|c| * (↑(fr M) * ↑(fr N))) ≤ |c| ^ 2 * ↑(fr M) ^ 2 + ↑(fr N) ^ 2 -/ linarith [sq_nonneg (|c| * fr M - fr N)]
lemma ns_mul : ns (M * N) ≤ ‖M‖ ^ 2 * ns N := by
  rw [ns_eq, sum_comm, ns_eq, sum_comm (γ := n), mul_sum]; gcongr with j
  --> j : l;  a✝ : j ∈ univ  ⊢ ∑ x, ‖(M * N) x j‖ ^ 2 ≤ ‖M‖ ^ 2 * ∑ x, ‖N x j‖ ^ 2
  simpa [mul_pow, EuclideanSpace.norm_sq_eq, Matrix.mulVec, dotProduct, Matrix.mul_apply] using
    pow_le_pow_left₀ (norm_nonneg _) (M.l2_opNorm_mulVec (WithLp.toLp 2 (N · j))) 2
lemma fr_mul : fr (M * N) ≤ ‖M‖₊ * fr N := fr_le (ns_mul.trans (mul_pow ..).ge)
lemma fr_mul' : fr (M * N) ≤ fr M * ‖N‖₊ := by
  grw [← fr_H, M.conjTranspose_mul, fr_mul, fr_H, N.l2_opNNNorm_conjTranspose, mul_comm]
lemma op_le (h : ∀ N : CM n Unit, ns (M * N) ≤ c ^ 2 * ns N) : ‖M‖₊ ≤ c :=
  ContinuousLinearMap.opNorm_le_bound _ c.2 fun x => le_of_sq_le_sq (by
    --> ⊢ ‖((Matrix.toEuclideanLin.trans LinearMap.toContinuousLinearMap) M) x‖ ^ 2 ≤ (↑c * ‖x‖) ^ 2
    simpa [ns_eq, mul_pow, EuclideanSpace.norm_sq_eq, Matrix.mulVec, dotProduct, Matrix.mul_apply] using h (.of fun i _ => x i))
    (mul_nonneg c.2 (norm_nonneg _))
lemma op_le_fr : ‖M‖₊ ≤ fr M := op_le fun N => by
  --> ⊢ ns (M * N) ≤ ↑(fr M) ^ 2 * ns N
  simp only [← ns.eq_1, ns_eq, Fintype.sum_unique, sum_mul, Matrix.mul_apply]; gcongr
  --> i : m;  a✝ : i ∈ univ
  --> ⊢ ‖∑ j, M i j * N j default‖ ^ 2 ≤ ∑ i_1, ‖M i i_1‖ ^ 2 * ∑ x, ‖N x default‖ ^ 2
  grw [norm_sum_le]; simp only [norm_mul, ← sum_mul]; /-> ⊢ (∑ x, ‖M i x‖ * ‖N x default‖) ^ 2 ≤ (∑ i_1, ‖M i i_1‖ ^ 2) * ∑ x, ‖N x default‖ ^ 2 -/ apply sum_mul_sq_le_sq_mul_sq
lemma ns_mul' : ns (M * N) ≤ ns M * ns N := by grw [ns_mul, ← coe_nnnorm, op_le_fr]; rfl; /-> ⊢ 0 ≤ ns N -/ apply ns_nonneg
lemma ns_re : ns M = (Mᴴ * M).trace.re := by simp [ns_tr]
lemma witness {F D : CM n n} (h : fr (Mᴴ * M + Fᴴ * F - D) ≤ c) (U : CM n l) : ns (M * U) ≤ (Uᴴ * (D * U)).trace.re + c * ns U := by
  have := (le_abs_self _).trans (tr_re Uᴴ ((Mᴴ * M + Fᴴ * F - D) * U))
  --> this : (Uᴴ * ((Mᴴ * M + Fᴴ * F - D) * U)).trace.re ≤ ↑(fr Uᴴ) * ↑(fr ((Mᴴ * M + Fᴴ * F - D) * U))
  grw [fr_mul, op_le_fr, h] at this
  --> this : (Uᴴ * ((Mᴴ * M + Fᴴ * F - D) * U)).trace.re ≤ ↑(fr Uᴴ) * ↑(c * fr U)
  have f := ns_nonneg (F * U)
  --> f : 0 ≤ ns (F * U)
  rw [ns_re, ns]; simp [ns_re, Matrix.mul_sub, Matrix.sub_mul, Matrix.mul_add, Matrix.add_mul, Matrix.mul_assoc] at this f ⊢; /-> this : (Uᴴ * (Mᴴ * (M * U))).trace.re + (Uᴴ * (Fᴴ * (F * U))).trace.re ≤ ↑(fr U) * (↑c * ↑(fr U)) + (Uᴴ * (D * U)).trace.re;  f : 0 ≤ (Uᴴ * (Fᴴ * (F * U))).trace.re  ⊢ (Uᴴ * (Mᴴ * (M * U))).trace.re ≤ (Uᴴ * (D * U)).trace.re + ↑c * ↑(fr U) ^ 2 -/ linarith
end

def cp (k : Ix) : JM m n →ₗ[ℂ] CM m n := ⟨⟨fun Z => Z.map (·.get k), fun _ _ => by ext; simp⟩, fun _ _ => by ext; /-> i✝ : m;  j✝ : n  ⊢ { toFun := fun Z => Matrix.map Z fun x => ↑x k, map_add' := ⋯ }.toFun (x✝¹ • x✝) i✝ j✝ = ((RingHom.id ℂ) x✝¹ • { toFun := fun Z => Matrix.map Z fun x => ↑x k, map_add' := ⋯ }.toFun x✝) i✝ j✝ -/ simp⟩
def Fr (Z : JM m n) : Maj := nm fun k => fr (cp k Z)
def On (Z : JM m n) : Maj := nm fun k => ‖cp k Z‖₊
def TW (t : ℝ) : JM n n →ₐ[ℂ] JM n n := (tw t).mapMatrix
def SW : JM n n →ₐ[ℂ] JM n n := sw.mapMatrix
def cs : CM n n →ₐ[ℂ] JM n n := (Algebra.ofId ℂ Jet).mapMatrix
lemma cp_apply (k i j) (Z : JM m n) : cp k Z i j = (Z i j).get k := by simp [cp]
lemma TW_apply (t i j) (Z : JM n n) : TW t Z i j = tw t (Z i j) := rfl
lemma SW_apply (i j) (Z : JM n n) : SW Z i j = sw (Z i j) := rfl
lemma cs_apply (i j) (M : CM n n) : cs M i j = M i j • 1 := by simp [cs, Algebra.algebraMap_eq_smul_one]
attribute [irreducible] cp TW SW cs

section
variable {X X' : JM m n} {Y : JM n l}
lemma cp_ext (h : ∀ k, cp k X = cp k X') : X = X' := by ext; /-> i✝ : m;  j✝ : n;  k✝ : Ix  ⊢ ↑(X i✝ j✝) k✝ = ↑(X' i✝ j✝) k✝ -/ simp only [← cp_apply, h]
lemma cp_mul (k) : cp k (X * Y) = conv (fun i j => cp i X * cp j Y) (fun i j => i.sg • (cp i X * cp j Y)) k := by
  ext; /-> i✝ : m;  j✝ : l  ⊢ (cp k) (X * Y) i✝ j✝ = conv (fun i j => (cp i) X * (cp j) Y) (fun i j => i.sg • ((cp i) X * (cp j) Y)) k i✝ j✝ -/ cases k <;> simp [cp_apply, Matrix.mul_apply, Fin.sum_univ_three, sum_add_distrib, mul_sum]
lemma cp_smul (k) (c : Jet) : cp k (c • X) = conv (fun i j => c.get i • cp j X) (fun i j => i.sg • c.get i • cp j X) k := by
  ext; /-> i✝ : m;  j✝ : n  ⊢ (cp k) (c • X) i✝ j✝ = conv (fun i j => ↑c i • (cp j) X) (fun i j => i.sg • ↑c i • (cp j) X) k i✝ j✝ -/ cases k <;> simp [cp_apply, Fin.sum_univ_three]
lemma cp_H (k) : cp k Xᴴ = k.sg • (cp k.bar X)ᴴ := by ext; /-> i✝ : n;  j✝ : m  ⊢ (cp k) Xᴴ i✝ j✝ = (k.sg • ((cp k.bar) X)ᴴ) i✝ j✝ -/ simp [cp_apply]
lemma cp_tr (k) (Z : JM n n) : Z.trace.get k = (cp k Z).trace := by simp [Matrix.trace, cp_apply]
lemma cp_stk (k) (X : P → JM m n) : cp k (stk X) = stk fun s => cp k (X s) := by ext; /-> i✝ : P × m;  j✝ : n  ⊢ (cp k) (stk X) i✝ j✝ = stk (fun s => (cp k) (X s)) i✝ j✝ -/ simp [cp_apply, stk]
lemma Fr_add : Fr (X + X') ≤ Fr X + Fr X' := nm_add (by simp [fr_add])
lemma On_add : On (X + X') ≤ On X + On X' := nm_add (by simp [nnnorm_add_le])
@[simp] lemma Fr_neg : Fr (-X) = Fr X := by simp [Fr]
@[simp] lemma Fr_zero : Fr (0 : JM m n) = 0 := by simp [Fr]
lemma Fr_sub : Fr (X - X') ≤ Fr X + Fr X' := by grw [sub_eq_add_neg, Fr_add, Fr_neg]
lemma Fr_mul : Fr (X * Y) ≤ On X * Fr Y := by simp only [Fr, cp_mul]; /-> ⊢ (nm fun k => fr (conv (fun i j => (cp i) X * (cp j) Y) (fun i j => i.sg • ((cp i) X * (cp j) Y)) k)) ≤ On X * nm fun k => fr ((cp k) Y) -/ exact fr_conv fun _ _ => fr_mul
lemma Fr_mul' : Fr (X * Y) ≤ Fr X * On Y := by simp only [Fr, cp_mul]; /-> ⊢ (nm fun k => fr (conv (fun i j => (cp i) X * (cp j) Y) (fun i j => i.sg • ((cp i) X * (cp j) Y)) k)) ≤ (nm fun k => fr ((cp k) X)) * On Y -/ exact fr_conv fun _ _ => fr_mul'
lemma On_mul : On (X * Y) ≤ On X * On Y := by simp only [On, cp_mul]; /-> ⊢ (nm fun k => ‖conv (fun i j => (cp i) X * (cp j) Y) (fun i j => i.sg • ((cp i) X * (cp j) Y)) k‖₊) ≤ (nm fun k => ‖(cp k) X‖₊) * nm fun k => ‖(cp k) Y‖₊ -/ exact nm_conv fun _ _ => Matrix.l2_opNNNorm_mul ..
lemma Fr_smul {c : Jet} : Fr (c • X) ≤ ab c * Fr X := by simp only [Fr, cp_smul]; /-> ⊢ (nm fun k => fr (conv (fun i j => ↑c i • (cp j) X) (fun i j => i.sg • ↑c i • (cp j) X) k)) ≤ ab c * nm fun k => fr ((cp k) X) -/ exact fr_conv (by simp)
lemma On_smul {c : Jet} : On (c • X) ≤ ab c * On X := by simp only [On, cp_smul]; /-> ⊢ (nm fun k => ‖conv (fun i j => ↑c i • (cp j) X) (fun i j => i.sg • ↑c i • (cp j) X) k‖₊) ≤ ab c * nm fun k => ‖(cp k) X‖₊ -/ exact nm_conv (by simp [nnnorm_smul])
lemma Fr_csmul {c : ℂ} : Fr (c • X) = .C ‖c‖₊ * Fr X := by simp [Fr, nm_smul]
lemma On_le : On X ≤ Fr X := nm_mono fun _ => op_le_fr
lemma ab_le (i j) : ab (X i j) ≤ Fr X := nm_mono fun _ => by rw [← cp_apply]; /-> ⊢ ‖(cp x✝) X i j‖₊ ≤ fr ((cp x✝) X) -/ apply le_fr
lemma ab_tr {Y : JM n m} : ab (X * Y).trace ≤ Fr X * Fr Y := by
  refine (nm_mono fun k => ?_).trans (nm_conv fun _ _ => tr_le)
  --> k : Ix
  --> ⊢ ‖↑(X * Y).trace k‖₊ ≤ ‖conv (fun x x_1 => ((cp x) X * (cp x_1) Y).trace) (fun i j => i.sg • ((cp i) X * (cp j) Y).trace) k‖₊
  cases k <;> simp [cp_tr, cp_mul]
lemma Fr_H : Fr Xᴴ = (Fr X).sw := by simp [Fr, cp_H, ← nm_bar]
lemma On_H : On Xᴴ = (On X).sw := by simp [On, cp_H, ← nm_bar, nnnorm_smul, Matrix.l2_opNNNorm_conjTranspose]
lemma Fr_eq_zero (h : Fr X ≤ 0) : X = 0 := by ext i j k; /-> i : m;  j : n;  k : Ix  ⊢ ↑(X i j) k = ↑(0 i j) k -/ simpa using nm_eq_zero ((ab_le i j).trans h) k
end

variable {Z Z' : JM n n} {M : CM n n} {t : ℝ} {c : Jet} {k : Ix}
lemma cp_TW : cp k (TW t Z) = k.sc (cis t) (cis (-t)) • cp k Z := by ext; /-> i✝ j✝ : n  ⊢ (cp k) ((TW t) Z) i✝ j✝ = (Ix.sc (cis t) (cis (-t)) k • (cp k) Z) i✝ j✝ -/ simp [cp_apply, TW_apply]
lemma cp_SW : cp k (SW Z) = cp k.sw Z := by ext; /-> i✝ j✝ : n  ⊢ (cp k) (SW Z) i✝ j✝ = (cp k.sw) Z i✝ j✝ -/ simp [cp_apply, SW_apply]
lemma cp_cs : cp k (cs M) = k.sc 0 0 • M := by ext; /-> i✝ j✝ : n  ⊢ (cp k) (cs M) i✝ j✝ = (Ix.sc 0 0 k • M) i✝ j✝ -/ simp [cp_apply, cs_apply, mul_comm]
lemma cp_cs_mul : cp k (cs M * Z) = M * cp k Z := by cases k <;> simp [cp_mul, cp_cs]
lemma cp_mul_cs : cp k (Z * cs M) = cp k Z * M := by cases k <;> simp [cp_mul, cp_cs]
@[simp] lemma TW_TW (s) : TW s (TW t Z) = TW (s + t) Z := by ext1; /-> i✝ j✝ : n  ⊢ (TW s) ((TW t) Z) i✝ j✝ = (TW (s + t)) Z i✝ j✝ -/ simp [TW_apply]
@[simp] lemma TW_zero : TW 0 Z = Z := by ext1; /-> i✝ j✝ : n  ⊢ (TW 0) Z i✝ j✝ = Z i✝ j✝ -/ simp [TW_apply]
@[simp] lemma SW_SW : SW (SW Z) = Z := by ext1; /-> i✝ j✝ : n  ⊢ SW (SW Z) i✝ j✝ = Z i✝ j✝ -/ simp [SW_apply]
@[simp] lemma TW_cs : TW t (cs M) = cs M := by ext1; /-> i✝ j✝ : n  ⊢ (TW t) (cs M) i✝ j✝ = cs M i✝ j✝ -/ simp [TW_apply, cs_apply]
@[simp] lemma SW_cs : SW (cs M) = cs M := by ext1; /-> i✝ j✝ : n  ⊢ SW (cs M) i✝ j✝ = cs M i✝ j✝ -/ simp [SW_apply, cs_apply]
@[simp] lemma cs_H : (cs M)ᴴ = cs Mᴴ := by ext1; /-> i✝ j✝ : n  ⊢ (cs M)ᴴ i✝ j✝ = cs Mᴴ i✝ j✝ -/ simp [cs_apply]
@[simp] lemma TW_H : (TW t Z)ᴴ = TW t Zᴴ := by ext1; /-> i✝ j✝ : n  ⊢ ((TW t) Z)ᴴ i✝ j✝ = (TW t) Zᴴ i✝ j✝ -/ simp [TW_apply, Jet.tw_star]
@[simp] lemma SW_H : (SW Z)ᴴ = SW Zᴴ := by ext1; /-> i✝ j✝ : n  ⊢ (SW Z)ᴴ i✝ j✝ = SW Zᴴ i✝ j✝ -/ simp [SW_apply, Jet.sw_star]
@[simp] lemma SW_TW : SW (TW t Z) = TW (-t) (SW Z) := by ext1; /-> i✝ j✝ : n  ⊢ SW ((TW t) Z) i✝ j✝ = (TW (-t)) (SW Z) i✝ j✝ -/ simp [SW_apply, TW_apply, Jet.sw_tw]
@[simp] lemma TW_smul : TW t (c • Z) = tw t c • TW t Z := by ext1; /-> i✝ j✝ : n  ⊢ (TW t) (c • Z) i✝ j✝ = ((tw t) c • (TW t) Z) i✝ j✝ -/ simp [TW_apply]
@[simp] lemma SW_smul : SW (c • Z) = sw c • SW Z := by ext1; /-> i✝ j✝ : n  ⊢ SW (c • Z) i✝ j✝ = (sw c • SW Z) i✝ j✝ -/ simp [SW_apply]
lemma tw_tr : tw t Z.trace = (TW t Z).trace := by simp [Matrix.trace, TW_apply]
lemma sw_tr : sw Z.trace = (SW Z).trace := by simp [Matrix.trace, SW_apply]
@[simp] lemma Fr_TW : Fr (TW t Z) = Fr Z := by simp [Fr, cp_TW]
@[simp] lemma On_TW : On (TW t Z) = On Z := by simp [On, cp_TW, nnnorm_smul]
lemma Fr_SW : Fr (SW Z) = (Fr Z).sw := by simp [Fr, cp_SW, ← nm_sw]
lemma Fr_cs : Fr (cs M) = .C (fr M) := by simp [Fr, nm, cp_cs, Maj.C]
lemma On_cs : On (cs M) = .C ‖M‖₊ := by simp [On, nm, cp_cs, Maj.C]
lemma Fr_nil : Fr (Z - cs (cp .o Z)) = (Fr (Z - cs M)).nil := by simp [Fr, nm, cp_cs, Maj.nil]

class Legs (P : Type) where
  rv : P → P
  sn : P → ℂ
  inv : Involutive rv
  sign : ∀ s, sn (rv s) = sn s ∧ (sn s = 1 ∨ sn s = -1)
export Legs (rv sn)
instance : Legs S := ⟨Fin.rev, sg, Fin.rev_rev, by simp [Fin.forall_fin_succ, sg]⟩
instance : Legs (S × S) := ⟨fun x => (x.2.rev, x.1.rev), fun x => sg x.1 * sg x.2, fun _ => by simp, by simp [Fin.forall_fin_succ, sg]⟩
def mir {E} [Legs P] [SMul ℂ E] (X : P → E) (s : P) : E := sn s • X (rv s)

section
variable [Legs P] (s : P)
@[simp] lemma rv_rv : rv (rv s) = s := Legs.inv s
@[simp] lemma sn_rv : sn (rv s) = sn s := (Legs.sign s).1
@[simp] lemma sn_simp : sn s * sn s = 1 ∧ conj (sn s) = sn s ∧ ‖sn s‖ = 1 := by rcases (Legs.sign s).2 with h | h <;> simp [h]
lemma sum_rv {E} [AddCommMonoid E] (f : P → E) : ∑ s, f s = ∑ s, f (rv s) := (Legs.inv.bijective.sum_comp f).symm
lemma ns_mir (X : P → CM m n) : ∑ s, ns (mir X s) = ∑ s, ns (X s) := by rw [sum_rv]; /-> ⊢ ∑ s, ns (mir X (rv s)) = ∑ s, ns (X s) -/ simp [mir, ns_smul]
end

def Fs (X : P → JM n n) : Maj := Fr (stk X)
def Os (X : P → JM n n) : Maj := On (stk X)
variable {X Y : P → JM n n}
lemma stk_smul (c : ℂ) (X : P → CM m n) : stk (c • X ·) = c • stk X := rfl
lemma Fs_H : Fs (fun s => (X s)ᴴ) = (Fs X).sw := by
  simp only [Fs, Fr, ← nm_bar, cp_stk, cp_H, stk_smul, fr_smul, Ix.sg_norm, one_mul]
  --> ⊢ (nm fun k => fr (stk fun x => ((cp k.bar) (X x))ᴴ)) = nm fun x => fr (stk fun s => (cp x.bar) (X s))
  exact congrArg nm (funext fun _ => fr_eq (by simp [ns_stk]))
lemma Fs_SW : Fs (fun s => SW (X s)) = (Fs X).sw := by simp only [Fs, Fr, ← nm_sw, cp_stk, cp_SW]
lemma Fs_TW : Fs (fun s => TW t (X s)) = Fs X := by simp [Fs, Fr, cp_stk, cp_TW, stk_smul]
lemma Os_TW : Os (fun s => TW t (X s)) = Os X := by simp [Os, On, cp_stk, cp_TW, stk_smul, nnnorm_smul]
lemma Fs_mir [Legs P] : Fs (mir X) = Fs X := by
  unfold Fs Fr; refine congrArg nm (funext fun _ => fr_eq ?_)
  --> x✝ : Ix  ⊢ ns ((cp x✝) (stk (mir X))) = ns ((cp x✝) (stk X))
  simp only [cp_stk, ns_stk]; rw [sum_rv]; /-> ⊢ ∑ s, ns ((cp x✝) (mir X (rv s))) = ∑ s, ns ((cp x✝) (X s)) -/ simp [mir, ns_smul]
lemma Fs_add : Fs (fun s => X s + Y s) ≤ Fs X + Fs Y := Fr_add (X := stk X)
lemma Fs_mul : Fs (X · * Z) ≤ Os X * Fr Z := Fr_mul (X := stk X)
lemma Os_mul : Os (X · * Z) ≤ Os X * On Z := On_mul (X := stk X)
lemma Fs_pop : Fr (∑ s, (X s)ᴴ * Y s) ≤ (Os X).sw * Fs Y := by grw [← stk_H, Fr_mul, On_H]; /-> ⊢ (On (stk X)).sw * Fr (stk Y) ≤ (Os X).sw * Fs Y -/ rfl
lemma Fs_tr : ab (∑ s, (X s * Y s).trace) ≤ Fs X * Fs Y := by
  simpa [stk_H, Fr_H, ← Fs.eq_1, Fs_H] using ab_tr (X := (stk fun s => (X s)ᴴ)ᴴ) (Y := stk Y)
lemma Fs_left (Z : JM n m) (X : P → JM m n) : Fs (Z * X ·) ≤ On Z * Fr (stk X) := by
  refine (nm_mono fun k => ?_).trans (nm_conv (F := fun i j => vc (stk fun s => cp i Z * cp j (X s))) fun i j => ?_)
  --> k : Ix
  --> ⊢ fr ((cp k) (stk fun x => Z * X x)) ≤ ‖conv (fun i j => vc (stk fun s => (cp i) Z * (cp j) (X s))) (fun i j => i.sg • vc (stk fun s => (cp i) Z * (cp j) (X s))) k‖₊
  · simp only [cp_stk, cp_mul, fr]; /-> ⊢ ‖vc (stk fun s => conv (fun i j => (cp i) Z * (cp j) (X s)) (fun i j => i.sg • ((cp i) Z * (cp j) (X s))) k)‖₊ ≤ … -/ cases k <;> exact le_rfl
  --> i j : Ix  ⊢ ‖vc (stk fun s => (cp i) Z * (cp j) (X s))‖₊ ≤ ‖(cp i) Z‖₊ * fr ((cp j) (stk X))
  · rw [← fr]; apply fr_le
    --> ⊢ ns (stk fun s => (cp i) Z * (cp j) (X s)) ≤ ↑(‖(cp i) Z‖₊ * fr ((cp j) (stk X))) ^ 2
    rw [NNReal.coe_mul, mul_pow, ← ns, cp_stk, ns_stk, ns_stk, mul_sum]; /-> ⊢ ∑ s, ns ((cp i) Z * (cp j) (X s)) ≤ ∑ i_1, ↑‖(cp i) Z‖₊ ^ 2 * ns ((cp j) (X i_1)) -/ exact sum_le_sum fun _ _ => ns_mul
lemma Fs_pop' {Y : P × S → JM n n} : Fs (fun t => ∑ s, (X s)ᴴ * Y (s, t)) ≤ (Os X).sw * Fs Y := by
  simp only [← stk_H]; grw [Fs_left, On_H]
  --> ⊢ (On (stk X)).sw * Fr (stk fun t => stk fun s => Y (s, t)) ≤ (Os X).sw * Fs Y
  exact mul_le_mul' le_rfl (nm_mono fun _ => (fr_eq (by simp only [cp_stk, ns_stk, Fintype.sum_prod_type_right])).le)
lemma Fr_le_Fs (s) : Fr (X s) ≤ Fs X := nm_mono fun k => fr_le <| by
  --> ⊢ ns ((cp k) (X s)) ≤ ↑(fr ((cp k) (stk X))) ^ 2
  rw [← ns, cp_stk, ns_stk]; /-> ⊢ ns ((cp k) (X s)) ≤ ∑ s, ns ((cp k) (X s)) -/ exact single_le_sum (fun s _ => ns_nonneg (cp k (X s))) (mem_univ s)
lemma Os_left : Os (Z * X ·) ≤ On Z * Os X := by
  refine (nm_mono fun k => ?_).trans (nm_conv (F := fun i j => stk fun s => cp i Z * cp j (X s)) fun i j => op_le fun N => ?_)
  --> k : Ix
  --> ⊢ ‖(cp k) (stk fun x => Z * X x)‖₊ ≤ ‖conv (fun i j => stk fun s => (cp i) Z * (cp j) (X s)) (fun i j => i.sg • stk fun s => (cp i) Z * (cp j) (X s)) k‖₊
  · simp only [cp_stk, cp_mul]; /-> ⊢ ‖stk fun s => conv (fun i j => (cp i) Z * (cp j) (X s)) (fun i j => i.sg • ((cp i) Z * (cp j) (X s))) k‖₊ ≤ … -/ cases k <;> exact le_rfl
  --> i j : Ix;  N : CM n Unit
  --> ⊢ ns ((stk fun s => (cp i) Z * (cp j) (X s)) * N) ≤ ↑(‖(cp i) Z‖₊ * ‖(cp j) (stk X)‖₊) ^ 2 * ns N
  · grw [NNReal.coe_mul, mul_pow, mul_assoc, coe_nnnorm, coe_nnnorm, ← ns_mul, cp_stk, stk_mul, stk_mul, ns_stk, ns_stk, mul_sum]
    --> ⊢ ∑ s, ns ((cp i) Z * (cp j) (X s) * N) ≤ ∑ i_1, ‖(cp i) Z‖ ^ 2 * ns ((cp j) (X i_1) * N)
    gcongr; /-> s : P;  a✝ : s ∈ univ  ⊢ ns ((cp i) Z * (cp j) (X s) * N) ≤ ‖(cp i) Z‖ ^ 2 * ns ((cp j) (X s) * N) -/ grw [Matrix.mul_assoc, ns_mul]
lemma Os_nil : Os (fun s => X s - cs (cp .o (X s))) = (Os X).nil ∧ Os (fun s => cs (cp .o (X s))) = .C (Os X).o := by
  simp [Os, On, nm, cp_stk, cp_cs, Maj.nil, Maj.C, show stk (fun _ : P => (0 : CM n n)) = 0 from rfl]

def EE (X Y : P → JM n n) : JM n n →ₗ[Jet] JM n n := ∑ s, .mulLeftRight Jet ((X s)ᴴ, Y s)
lemma EE_apply : EE X Y Z = ∑ s, (X s)ᴴ * (Z * Y s) := by simp [EE, mul_assoc]
attribute [irreducible] EE
lemma EE_H : (EE X Y Z)ᴴ = EE Y X Zᴴ := by simp [EE_apply, Matrix.conjTranspose_sum, mul_assoc]
lemma EE_mir [Legs P] : EE (mir X) (mir Y) Z = EE X Y Z := by rw [EE_apply, sum_rv]; /-> ⊢ ∑ s, (mir X (rv s))ᴴ * (Z * mir Y (rv s)) = (EE X Y) Z -/ simp [EE_apply, mir, smul_smul]
lemma EE_TW : TW t (EE X Y Z) = EE (fun s => TW t (X s)) (fun s => TW t (Y s)) (TW t Z) := by simp [EE_apply]
lemma On_EE : On (EE X Y Z) ≤ (Os X).sw * (On Z * Os Y) := by grw [EE_apply, ← stk_H, On_mul, On_H, ← Os_left]; /-> ⊢ (On (stk X)).sw * On (stk fun s => Z * Y s) ≤ (Os X).sw * Os fun x => Z * Y x -/ rfl

end Sg
end
end

section -- G.Prog

set_option maxHeartbeats 400000
set_option synthInstance.maxHeartbeats 200000
set_option autoImplicit false
set_option maxSynthPendingDepth 3
set_option exponentiation.threshold 10000
noncomputable section
namespace Sg
open Finset Function
open scoped ComplexInnerProductSpace ComplexConjugate

/-- Operations 0-4 are identity, swap, cup, cap and spin, 5-9 the same below one leg, `2 * l` pushes a letter and `2 * l + 1` pops it. -/
inductive Ex | zero | one | node (o : ℕ) (a b : Ex)
def Ex.ap (o : ℕ) : Ex → Ex | zero => zero | e => node o e zero
def Ex.add : Ex → Ex → Ex | zero, b => b | a, zero => a | a, b => node 0 a b
instance : Add Ex := ⟨.add⟩
scoped infixr:70 " ▹ " => Ex.ap
structure JE where (o p q w : Ex)

namespace JE
@[simps] instance : Add JE := ⟨fun a b => ⟨a.o + b.o, a.p + b.p, a.q + b.q, a.w + b.w⟩⟩
variable (o c a : ℕ) (J K : JE)
def one : JE := ⟨.one, .zero, .zero, .zero⟩
def ap : JE := ⟨o ▹ J.o, o ▹ J.p, o ▹ J.q, o ▹ J.w⟩
def leg : JE := ⟨o ▹ J.o, (o + 5) ▹ J.p, (o + 5) ▹ J.q, o ▹ J.w⟩
def sw : JE := ⟨J.o, J.q, J.p, J.w⟩
def ket : JE := ⟨.zero, J.p, .zero, J.w⟩
def om : JE := ⟨J.o, J.p, J.q, J.w + J.o⟩
def spin : JE := ⟨.zero, 4 ▹ J.o, .zero, 3 ▹ 9 ▹ J.q⟩
def push : JE := ⟨(50 + c) ▹ J.o, 1 ▹ (50 + c) ▹ J.p + a ▹ (54 + c) ▹ J.o, 1 ▹ (50 + c) ▹ J.q, (50 + c) ▹ J.w + a ▹ 8 ▹ 1 ▹ (54 + c) ▹ J.q⟩
def pop : JE := ⟨(51 + c) ▹ J.o, (51 + c) ▹ 1 ▹ J.p, (51 + c) ▹ 1 ▹ J.q + (a + 1) ▹ (55 + c) ▹ 1 ▹ 7 ▹ J.o, (51 + c) ▹ J.w + (a + 1) ▹ (55 + c) ▹ J.p⟩
def env : JE := ⟨44 ▹ J.o + 45 ▹ J.o, 44 ▹ J.p + 45 ▹ J.p + a ▹ 48 ▹ J.o, 44 ▹ J.q + 45 ▹ J.q + (a + 1) ▹ 49 ▹ 2 ▹ J.o,
  44 ▹ J.w + 45 ▹ J.w + (46 ▹ J.o + 47 ▹ J.o) + a ▹ 3 ▹ 48 ▹ J.q + (a + 1) ▹ 49 ▹ J.p⟩
def AA := push 0 14 (push 0 16 J)
def Res := leg 1 J.AA + leg 2 (ap 18 (leg 3 J.AA)) + (ap 32 J.AA + (ap 30 J.AA.ket + ap 34 J.AA.ket)) +
  (push 0 14 (push 2 16 J) + ap 12 (push 2 14 (push 0 16 J)))
def Rf := ap 14 J.AA.spin + push 0 14 (ap 16 (push 0 16 J).spin)
def res := pop 0 14 (env 14 (push 0 14 J)) + ap 12 (env 16 J).om
def p1 := pop 0 14 (env 14 J)
def p2 := pop 0 16 J.p1
def W := ap 36 one
def dev := env 16 W + ap 20 (ap 10 one)
def sym := ap 36 (pop c 16 (leg 2 one))
def lft := ap 36 (env 14 one).sw
def nE (d : ℕ) (e : Ex) := [(d, e, e)]
def nT (d : ℕ) := [nE d J.o, nE (d + 1) J.p, nE (d + 1) J.q, nE d J.w]
def tT := [[(0, J.o, K.o)], [(0, J.o, K.w), (0, J.w, K.o), (1, J.p, K.p), (1, J.q, K.q)]]
def terms := List.flatten [(env 14 W.Res).nT 2, W.Res.p1.nT 1, W.Res.p2.nT 0, W.Res.nT 2, W.res.nT 0, one.res.nT 0, (env 16 one).nT 0, dev.nT 0,
  (sym 0 + ap 12 (push 0 14 W).sw).nT 1, (sym 2 + (push 2 14 W).sw).nT 1,
  [nE 0 (36 ▹ 38 ▹ .one + 12 ▹ .one), nE 0 (37 ▹ .one + 12 ▹ 36 ▹ .one), nE 0 (36 ▹ .one), nE 0 (38 ▹ .one),
    nE 0 (38 ▹ 10 ▹ .one + 26 ▹ 10 ▹ .one), nE 1 (50 ▹ 10 ▹ .one + 12 ▹ 10 ▹ 50 ▹ 10 ▹ .one),
    nE 0 (51 ▹ 50 ▹ .one + 41 ▹ 40 ▹ .one + (22 ▹ .one + 24 ▹ 10 ▹ .one)), nE 0 (17 ▹ 55 ▹ 16 ▹ 54 ▹ .one + 43 ▹ 42 ▹ .one + 28 ▹ .one)],
  tT (ap 10 one) dev, tT lft W.Res.p2, W.Rf.nT 2, W.Rf.p2.nT 0, tT lft W.Rf.p2]
def T (n e : ℕ) := (terms.getD n []).getD e (0, .zero, .zero)
end JE

end Sg
end
end

section -- G.Su2



set_option maxHeartbeats 400000
set_option synthInstance.maxHeartbeats 200000
set_option autoImplicit false
set_option maxSynthPendingDepth 3
set_option exponentiation.threshold 10000
noncomputable section
namespace Sg
open Finset Function
open scoped ComplexInnerProductSpace ComplexConjugate

open scoped Matrix ComplexOrder
@[local congr high] lemma range_congr {E} [AddCommMonoid E] {n m} {f g : ℕ → E} (h : n = m) (h' : ∀ i < m, f i = g i) : (range n).sum f = (range m).sum g :=
  sum_congr (by rw [h]) (by simpa)
variable {w t m d a e s π σ k l o n i j M N : ℕ} {u : ℂ} {x y : ℕ → ℂ}

abbrev Ok (t m : ℕ) : Prop := ¬ok t m = 0
lemma Ok.lt (h : Ok t m) : t < 10 ∧ m < 25 := by simp [Ok, ok] at h; /-> h : t < 10 ∧ 16 ≤ m + t ∧ m < 16 + t -/ omega
@[ext] structure Ind (w : ℕ) where (t m i : ℕ) (ok : Ok t m) (lt : i < dim w t)
instance : Finite (Ind w) := .of_injective (β := Fin 10 × Fin 25 × Fin 4096)
  (fun a => (⟨_, a.ok.lt.1⟩, ⟨_, a.ok.lt.2⟩, ⟨_, a.lt.trans (by rw [dim]; omega)⟩)) fun _ _ => by simp [Ind.ext_iff]
instance : Fintype (Ind w) := .ofFinite _
instance : DecidableEq (Ind w) := Classical.decEq _
abbrev IM (w) := CM (Ind w) (Ind w)
lemma sum_at (h : Ok t m) (f : ℕ → ℂ) : ∑ a : Ind w, (if a.t = t ∧ a.m = m then f a.i else 0) = ∑ i ∈ range (dim w t), f i := by
  rw [← sum_filter]
  --> ⊢ ∑ a with a.t = t ∧ a.m = m, f a.i = ∑ i ∈ range (dim w t), f i
  exact sum_nbij (·.i) (fun a => by grind [a.lt]) (by simp +contextual [Set.InjOn, Ind.ext_iff]) (fun i hi => ⟨⟨t, m, i, h, mem_range.1 hi⟩, by simp⟩) (by simp)
def rt (t m : ℕ) : ℂ := √(met t m)
def el (w t m : ℕ) (x : ℕ → ℂ) (a : Ind w) : ℂ := if a.t = t ∧ a.m = m then rt t m * x a.i else 0
def tv (w d t m π σ : ℕ) (x : ℕ → ℂ) : Ind w → ℂ := (amp d t m π σ : ℂ) • el w (sec d t π) (sec d m σ) x
@[simp] lemma sec_zero : sec 0 t π = t := by rw [sec]; /-> ⊢ (if 0 = 0 then t else sec (0 - 1) t (π / 3) + π % 3 - 1) = t -/ rfl
lemma amp_ok (h : amp d t m π σ ≠ 0) : Ok (sec d t π) (sec d m σ) := fun e => h (by rw [amp, if_pos e])
lemma tv_zero (h : Ok t m) : tv w 0 t m π σ x = el w t m x := by rw [tv, amp]; /-> ⊢ ↑(if ok (sec 0 t π) (sec 0 m σ) = 0 then 0 else if 0 = 0 then 1 else amp (0 - 1) t m (π / 3) (σ / 3) * cg (sec (0 - 1) t (π / 3)) (sec (0 - 1) m (σ / 3)) (π % 3) (σ % 3)) • el w (sec 0 t π) (sec 0 m σ) x = el w t m x -/ simp [h]
lemma digit : (e + 3 ^ (a + 1) * π) / 3 = e / 3 + 3 ^ a * π ∧ (e + 3 ^ (a + 1) * π) % 3 = e % 3 := by rw [pow_succ', mul_assoc]; /-> ⊢ (e + 3 * (3 ^ a * π)) / 3 = e / 3 + 3 ^ a * π ∧ (e + 3 * (3 ^ a * π)) % 3 = e % 3 -/ omega
lemma sec_add (h : e < 3 ^ a) : sec (d + a) t (e + 3 ^ a * π) = sec a (sec d t π) e := by
  induction a generalizing e with
  --> h : e < 3 ^ 0  ⊢ sec (d + 0) t (e + 3 ^ 0 * π) = sec 0 (sec d t π) e
  | zero => simp_all
  --> ih : ∀ {e : ℕ}, e < 3 ^ a → sec (d + a) t (e + 3 ^ a * π) = sec a (sec d t π) e;  h : e < 3 ^ (a + 1)
  --> ⊢ sec (d + (a + 1)) t (e + 3 ^ (a + 1) * π) = sec (a + 1) (sec d t π) e
  | succ a ih => rw [sec, Numerics.sec.eq_1 (a + 1)]; /-> ⊢ (if d + (a + 1) = 0 then t else sec (d + (a + 1) - 1) t ((e + 3 ^ (a + 1) * π) / 3) + (e + 3 ^ (a + 1) * π) % 3 - 1) = if a + 1 = 0 then sec d t π else sec (a + 1 - 1) (sec d t π) (e / 3) + e % 3 - 1 -/ simp [digit, @ih (e / 3) (by omega)]
lemma tv_add (h : e < 3 ^ a) (h' : s < 3 ^ a) :
    tv w (d + a) t m (e + 3 ^ a * π) (s + 3 ^ a * σ) x = (amp d t m π σ : ℂ) • tv w a (sec d t π) (sec d m σ) e s x := by
  rw [tv, tv, sec_add h, sec_add h', smul_smul]; congr 1; norm_cast
  --> ⊢ amp (d + a) t m (e + 3 ^ a * π) (s + 3 ^ a * σ) = amp d t m π σ * amp a (sec d t π) (sec d m σ) e s
  induction a generalizing e s with
  --> h : e < 3 ^ 0;  h' : s < 3 ^ 0
  --> ⊢ amp (d + 0) t m (e + 3 ^ 0 * π) (s + 3 ^ 0 * σ) = amp d t m π σ * amp 0 (sec d t π) (sec d m σ) e s
  | zero => rw [Numerics.amp.eq_1 0]; split_ifs with c <;> simp_all; /-> h : e = 0;  h' : s = 0;  c : ok (sec d t π) (sec d m σ) = 0  ⊢ amp d t m π σ = 0 -/ rw [amp, if_pos c]
  | succ a ih =>
    --> ih : ∀ {e s : ℕ}, e < 3 ^ a → s < 3 ^ a → amp (d + a) t m (e + 3 ^ a * π) (s + 3 ^ a * σ) = amp d t m π σ * amp a (sec d t π) (sec d m σ) e s
    --> h : e < 3 ^ (a + 1);  h' : s < 3 ^ (a + 1)
    --> ⊢ amp (d + (a + 1)) t m (e + 3 ^ (a + 1) * π) (s + 3 ^ (a + 1) * σ) = amp d t m π σ * amp (a + 1) (sec d t π) (sec d m σ) e s
    rw [amp, Numerics.amp.eq_1 (a + 1), sec_add h, sec_add h']
    simp [digit, ih, sec_add, show e / 3 < 3 ^ a by omega, show s / 3 < 3 ^ a by omega, mul_assoc]
lemma sum_digit {E} [AddCommMonoid E] (f : ℕ → E) : ∑ π ∈ range (3 ^ (d + a)), f π = ∑ π ∈ range (3 ^ d), ∑ e ∈ range (3 ^ a), f (e + 3 ^ a * π) := by
  rw [pow_add, mul_comm]; induction 3 ^ d <;> simp [mul_add, sum_range_add, *]; /-> a✝ : ∑ π ∈ range (3 ^ a * n✝), f π = ∑ π ∈ range n✝, ∑ e ∈ range (3 ^ a), f (e + 3 ^ a * π)  ⊢ ∑ π ∈ range n✝, … + ∑ x ∈ range (3 ^ a), f (3 ^ a * n✝ + x) = ∑ π ∈ range n✝, ∑ e ∈ range (3 ^ a), f (e + 3 ^ a * π) + ∑ i ∈ range (3 ^ a), f (i + 3 ^ a * n✝) -/ simp [add_comm]

def qq : ℂ := (big 0)⁻¹
abbrev nu := num qq
def ent (u : ℂ) (M i j : ℕ) : ℂ := nu ((-1) ^ M * u) (idx M i j)
lemma nu_conj : conj (nu u k) = nu (conj u) k := by simp [num, qq]
lemma VV_conj (r) : conj (VV w qq u x r) = VV w qq (conj u) (star x) r := by
  induction r using Nat.strong_induction_on with | _ r ih
  --> ih : ∀ m < r, (starRingEnd ℂ) (VV w qq u x m) = VV w qq ((starRingEnd ℂ) u) (star x) m
  rw [VV, VV]; generalize r - 4096 = j, 8192 = N
  --> j N : ℕ
  --> ⊢ (starRingEnd ℂ) (if r < N then if 4096 ≤ r then x j else 0 else gate qq u (blk w r) (r - base (blk w r)) fun a => if a < r ∧ a < cap w (blk w r) then VV w qq u x a else 0) = if r < N then if 4096 ≤ r then star x j else 0 else gate qq ((starRingEnd ℂ) u) (blk w r) (r - base (blk w r)) fun a => if a < r ∧ a < cap w (blk w r) then VV w qq ((starRingEnd ℂ) u) (star x) a else 0
  simp +contextual [apply_ite conj, gate, row, nu_conj, ih, -mul_ite]
lemma nu_poly : nu u k = ∑ g ∈ range 256, cof k g * qq * u ^ g := by
  simp only [num, cof, Complex.ofReal_sum, sum_mul]; rw [sum_comm]; refine sum_congr rfl fun e _ => ?_
  --> e : ℕ;  x✝ : e ∈ range (cnt k)
  --> ⊢ ↑(mant k e) * (↑(bigN (code k e / 2 % 2048)) * qq * (-1) ^ (code k e % 2) * u ^ deg (code k e)) = ∑ x ∈ range 256, ↑(if deg (code k e) = x then ↑(mant k e) * (big (code k e / 2 % 2048) * (-1) ^ (code k e % 2)) else 0) * qq * u ^ x
  simp [apply_ite Complex.ofReal, show deg (code k e) < 256 by rw [deg, code]; omega, big_eq]; /-> ⊢ … = ↑(mant k e) * (↑(bigN (code k e / 2 % 2048)) * (-1) ^ (code k e % 2)) * qq * u ^ deg (code k e) -/ ring
lemma nu_flat (h : flat k = 0) : nu u k = cof k 0 * qq := by
  simp [flat] at h; /-> h : ∀ i < cnt k, deg (code k i) = 0 -/ simp +contextual [num, cof, h, sum_mul, big_eq, mul_assoc, mul_comm qq]
def Lt (w : ℕ) (u : ℂ) (l σ : ℕ) : IM w := .of fun a b =>
  (∑ π ∈ range (3 ^ legs l), tv w (legs l) b.t b.m π σ (ent u (2 * mat w l b.t π) · b.i)) a / rt b.t b.m
def Ker (w : ℕ) (u : ℂ) (o σ s : ℕ) : IM w := if o < 10 then (lop o σ s : ℂ) • 1 else if o % 2 = 0 then Lt w u (o / 2) σ else (Lt w u (o / 2) s)ᴴ
def Reps (u : ℂ) (n d : ℕ) (f : ℕ → IM w) : Prop := ∀ {t m}, Ok t m → ∀ x, ∀ σ < 3 ^ d,
  f σ *ᵥ el w t m x = ∑ π ∈ range (3 ^ d), tv w d t m π σ fun i => VV w qq u x (adr w n t π + i)

def Ex.den (w : ℕ) (u : ℂ) : Ex → ℕ → IM w
  | zero, _ => 0
  | one, _ => 1
  | node o a b, σ => b.den w u σ + ∑ s ∈ range (3 ^ ina o), Ker w u o (σ % 3 ^ outa o) s * a.den w u (s + 3 ^ ina o * (σ / 3 ^ outa o))
def Ex.fits (N : ℕ) : Ex → ℕ → ℕ → Bool
  | zero, n, _ => n.beq 0
  | one, n, d => n.beq 1 && d.beq 0
  | node o a b, n, d => Nat.ble 2 n && n.blt N && o.blt 58 && (fld (prog n) 3).beq o && d.beq (dep (prog n) + outa o) &&
    a.fits N (fld (prog n) 0) (dep (prog n) + ina o) && b.fits N (fld (prog n) 1) d

variable [Fact Facts]
lemma big_qq : big 0 * qq = 1 := by simp [qq, (fact% 0).1.ne']
@[simp] lemma nu_zero : nu u 0 = 0 := by simp [num, (fact% 13).2.2.1]
lemma nu_lit (h : k < 16) : nu u k = ∑ g ∈ range 256, poly k g / 64000 * u ^ g := nu_poly.trans <| sum_congr rfl fun g hg => by
  --> ⊢ ↑(cof k g) * qq * u ^ g = ↑(poly k g) / 64000 * u ^ g
  have := congrArg Complex.ofReal (fact% 8 k h g (mem_range.1 hg)); push_cast at this; /-> this : 64000 * ↑(cof k g) = ↑(big 0) * ↑(poly k g) -/ grind [big_qq]
@[simp] lemma nu_one : nu u 1 = 1 := by simp [nu_lit, poly, apply_ite Complex.ofReal, ite_div]
lemma Ok.rt (h : Ok t m) : rt t m ≠ 0 ∧ conj (rt t m) = rt t m ∧ met t m = rt t m ^ 2 := by
  have := (fact% 1 t h.lt.1 m h.lt.2).resolve_left h
  --> this : met t m > 0
  simp [Sg.rt, ← Complex.ofReal_pow, this.le, this.ne']
lemma row_ent (h : lo M i + len M i ≤ N) : row qq u M x i = ∑ j ∈ range N, ent u M i j * x j := by
  obtain ⟨c, rfl⟩ := Nat.exists_eq_add_of_le h
  --> c : ℕ;  h : lo M i + len M i ≤ lo M i + len M i + c
  --> ⊢ row qq u M x i = ∑ j ∈ range (lo M i + len M i + c), ent u M i j * x j
  simp +contextual [sum_range_add, ent, idx, row, not_le.2]
lemma tv_orth {r m' ρ} (h : Ok t m) (h' : Ok r m') (hd : d < 4) (hπ : π < 3 ^ d) (hρ : ρ < 3 ^ d) (u) :
    ∑ σ ∈ range (3 ^ d), star (tv w d r m' ρ σ y) ⬝ᵥ tv w d t m π σ x = if ρ = π then if r = t ∧ m' = m then
      met t m * (nu u (omg d t π) * ∑ i ∈ range (dim w (sec d t π)), conj (y i) * x i) else 0 else 0 := by
  have inj (σ) : amp d t m π σ ≠ 0 → sec d m' σ = sec d m σ → m' = m := by
    clear * -; induction d generalizing π σ with
    --> ⊢ amp 0 t m π σ ≠ 0 → sec 0 m' σ = sec 0 m σ → m' = m
    | zero => simp
    | succ d ih =>
      --> ih : ∀ {π : ℕ} (σ : ℕ), amp d t m π σ ≠ 0 → sec d m' σ = sec d m σ → m' = m
      --> ⊢ amp (d + 1) t m π σ ≠ 0 → sec (d + 1) m' σ = sec (d + 1) m σ → m' = m
      intro a b; have c := amp_ok a; rw [amp, if_neg c] at a; simp [Ok, ok] at a c
      --> b : sec (d + 1) m' σ = sec (d + 1) m σ
      --> a : ¬amp d t m (π / 3) (σ / 3) = 0 ∧ ¬cg (sec d t (π / 3)) (sec d m (σ / 3)) (π % 3) (σ % 3) = 0
      --> c : sec (d + 1) t π < 10 ∧ 16 ≤ sec (d + 1) m σ + sec (d + 1) t π ∧ sec (d + 1) m σ < 16 + sec (d + 1) t π
      simp [Numerics.sec.eq_1 (d + 1)] at b c; /-> b : sec d m' (σ / 3) + σ % 3 - 1 = sec d m (σ / 3) + σ % 3 - 1;  c : sec d t (π / 3) + π % 3 - 1 < 10 ∧ 16 ≤ sec d m (σ / 3) + σ % 3 - 1 + (sec d t (π / 3) + π % 3 - 1) ∧ sec d m (σ / 3) + σ % 3 - 1 < 16 + (sec d t (π / 3) + π % 3 - 1) -/ exact ih _ a.1 (by omega)
  trans (if m' = m ∧ sec d r ρ = sec d t π then ∑ i ∈ range (dim w (sec d t π)), conj (y i) * x i else 0) *
    (∑ σ ∈ range (3 ^ d), amp d r m' ρ σ * amp d t m π σ * met (sec d t π) (sec d m σ) : ℝ)
  --> ⊢ … = (if m' = m ∧ sec d r ρ = sec d t π then … else 0) * ↑(∑ σ ∈ range (3 ^ d), amp d r m' ρ σ * amp d t m π σ * met (sec d t π) (sec d m σ))
  · rw [Complex.ofReal_sum, mul_sum]; refine sum_congr rfl fun σ _ => if e : amp d t m π σ = 0 then by simp [tv, e] else ?_
    --> σ : ℕ;  x✝ : σ ∈ range (3 ^ d);  e : ¬amp d t m π σ = 0
    --> ⊢ … = … * ↑(amp d r m' ρ σ * amp d t m π σ * met (sec d t π) (sec d m σ))
    have := inj σ e; have k := (amp_ok e).rt
    --> this : sec d m' σ = sec d m σ → m' = m
    --> k : rt (sec d t π) (sec d m σ) ≠ 0 ∧ (starRingEnd ℂ) (rt (sec d t π) (sec d m σ)) = rt (sec d t π) (sec d m σ) ∧ ↑(met (sec d t π) (sec d m σ)) = rt (sec d t π) (sec d m σ) ^ 2
    split_ifs with c
    --> c : m' = m ∧ sec d r ρ = sec d t π
    --> ⊢ … = (∑ i ∈ range (dim w (sec d t π)), (starRingEnd ℂ) (y i) * x i) * …
    · rw [sum_mul, ← sum_at (amp_ok e)]; refine sum_congr rfl fun a _ => ?_
      --> a : Ind w;  x✝ : a ∈ univ
      --> ⊢ star (tv w d r m' ρ σ y) a * tv w d t m π σ x a = if a.t = sec d t π ∧ a.m = sec d m σ then (starRingEnd ℂ) (y a.i) * x a.i * … else 0
      simp only [tv, c, el, Pi.star_apply, Pi.smul_apply]; split_ifs <;> simp [k]; /-> h✝ : a.t = sec d t π ∧ a.m = sec d m σ  ⊢ ↑(amp d r m ρ σ) * (rt (sec d t π) (sec d m σ) * (starRingEnd ℂ) (y a.i)) * (↑(amp d t m π σ) * (rt (sec d t π) (sec d m σ) * x a.i)) = (starRingEnd ℂ) (y a.i) * x a.i * (↑(amp d r m ρ σ) * ↑(amp d t m π σ) * rt (sec d t π) (sec d m σ) ^ 2) -/ ring
    --> c : ¬(m' = m ∧ sec d r ρ = sec d t π)
    --> ⊢ star (tv w d r m' ρ σ y) ⬝ᵥ tv w d t m π σ x = 0 * ↑(amp d r m' ρ σ * amp d t m π σ * met (sec d t π) (sec d m σ))
    · rw [zero_mul]; refine sum_eq_zero fun a _ => ?_
      --> a : Ind w;  x✝ : a ∈ univ  ⊢ star (tv w d r m' ρ σ y) a * tv w d t m π σ x a = 0
      simp only [tv, el, Pi.star_apply, Pi.smul_apply]; /-> ⊢ (star (↑(amp d r m' ρ σ) • if a.t = sec d r ρ ∧ a.m = sec d m' σ then rt (sec d r ρ) (sec d m' σ) * y a.i else 0) * ↑(amp d t m π σ) • if a.t = sec d t π ∧ a.m = sec d m σ then rt (sec d t π) (sec d m σ) * x a.i else 0) = 0 -/ split_ifs <;> first | omega | simp
  --> ⊢ (if m' = m ∧ sec d r ρ = sec d t π then … else 0) * ↑(∑ σ ∈ range (3 ^ d), amp d r m' ρ σ * amp d t m π σ * met (sec d t π) (sec d m σ)) = if ρ = π then if r = t ∧ m' = m then ↑(met t m) * (nu u (omg d t π) * ∑ i ∈ range (dim w (sec d t π)), (starRingEnd ℂ) (y i) * x i) else 0 else 0
  obtain rfl | e := eq_or_ne m m'
  swap
  --> e : m ≠ m'
  · simp [e.symm]
  --> h' : Ok r m;  inj : ∀ (σ : ℕ), amp d t m π σ ≠ 0 → sec d m σ = sec d m σ → m = m
  --> ⊢ (if m = m ∧ sec d r ρ = sec d t π then … else 0) * ↑(∑ σ ∈ range (3 ^ d), amp d r m ρ σ * amp d t m π σ * met (sec d t π) (sec d m σ)) = if ρ = π then if r = t ∧ m = m then … else 0 else 0
  have ⟨a, b, _⟩ := (fact% 3 t h.lt.1 m h.lt.2 d hd π hπ).resolve_left h
  --> a : flat (omg d t π) = 0
  --> b : ∀ r < 10, ∀ y < 3 ^ d, ok r m = 0 ∨ sec d r y ≠ sec d t π ∨ big 0 * ∑ s ∈ range (3 ^ d), amp d r m y s * amp d t m π s * met (sec d t π) (sec d m s) = if r = t ∧ y = π then cof (omg d t π) 0 * met t m else 0
  --> right✝ : ∀ s < 3 ^ d, omg d t π ≠ 0 ∨ amp d t m π s = 0
  by_cases e : sec d r ρ = sec d t π
  --> e : sec d r ρ = sec d t π
  · have := congrArg Complex.ofReal (((b r h'.lt.1 ρ hρ).resolve_left h').resolve_left (not_not.2 e))
    --> this : ↑(big 0 * ∑ s ∈ range (3 ^ d), amp d r m ρ s * amp d t m π s * met (sec d t π) (sec d m s)) = ↑(if r = t ∧ ρ = π then cof (omg d t π) 0 * met t m else 0)
    rw [Complex.ofReal_mul, apply_ite Complex.ofReal, Complex.ofReal_mul, Complex.ofReal_zero] at this
    --> this : ↑(big 0) * ↑(∑ s ∈ range (3 ^ d), …) = if r = t ∧ ρ = π then ↑(cof (omg d t π) 0) * ↑(met t m) else 0
    rw [nu_flat a]; have q := big_qq; clear * - this q e; /-> q : ↑(big 0) * qq = 1  ⊢ … = if ρ = π then if r = t ∧ m = m then ↑(met t m) * (↑(cof (omg d t π) 0) * qq * …) else 0 else 0 -/ grind
  --> e : ¬sec d r ρ = sec d t π
  · clear * - e; grind

lemma legs_lt : legs l < 4 := by grind [legs]
lemma mat_shape (hw : w < 2) (hl : 5 ≤ l ∧ l < 29) (ht : t < 10) (hπ : π < 3 ^ legs l) :
    let M := 2 * mat w l t π; let N := dim w (sec (legs l) t π)
    (∀ i < N, lo M i + len M i ≤ dim w t) ∧ ∀ j < dim w t, lo (M + 1) j + len (M + 1) j ≤ N ∧ ∀ i < N, idx (M + 1) j i = idx M i j := by
  simpa only [shape, ite_eq_left_iff, zero_ne_one, imp_false, not_not] using (fact% 6 w hw l hl.2 t ht π hπ).resolve_left (by omega)
lemma lcf_eq (h : Ok t m) (ho : o < 10) (he : e < 3 ^ ina o) (hπ : π < 3 ^ outa o) :
    nu u (lcf o t π e) = cof (lcf o t π e) 0 * qq ∧ (cof (lcf o t π e) 0 = 0 ∨ sec (outa o) t π = sec (ina o) t e) :=
  (((fact% 4 t h.lt.1 m h.lt.2).resolve_left h o ho e he 0 (by simp)).2.2 π hπ).imp_left nu_flat
lemma op_cases (h : o < 58) : o < 10 ∨ ∃ l, (5 ≤ l ∧ l < 29) ∧ ¬o < 10 ∧ o / 2 = l ∧ (o % 2 = 0 ∧ ina o = 0 ∧ outa o = legs l ∨ o % 2 = 1 ∧ ina o = legs l ∧ outa o = 0) :=
  (lt_or_ge o 10).imp_right fun a => ⟨_, by omega, by omega, rfl, by rcases o.mod_two_eq_zero_or_one with h | h <;> simp [ina, outa, h, a]⟩
lemma omat_le (hw : w < 2) (h : Ok t m) (ho : o < 58) (he : e < 3 ^ ina o) (hπ : π < 3 ^ outa o) (hi : i < dim w (sec (outa o) t π)) :
    nu u (ocf o t π e) = 0 ∨ lo (omat w o t π e) i + len (omat w o t π e) i ≤ dim w (sec (ina o) t e) := by
  obtain a | ⟨l, hl, a, b, c⟩ := op_cases ho
  --> a : o < 10
  · obtain ⟨b, c | c⟩ := lcf_eq (u := u) h a he hπ
    --> b : nu u (lcf o t π e) = ↑(cof (lcf o t π e) 0) * qq;  c : cof (lcf o t π e) 0 = 0
    · simp [ocf, a, b, c]
    --> b : nu u (lcf o t π e) = ↑(cof (lcf o t π e) 0) * qq;  c : sec (outa o) t π = sec (ina o) t e
    · simp [omat, a, fact% 5 i (by rw [dim] at hi; omega), ← c, hi]
  --> l : ℕ;  hl : 5 ≤ l ∧ l < 29;  a : ¬o < 10;  b : o / 2 = l
  --> c : o % 2 = 0 ∧ ina o = 0 ∧ outa o = legs l ∨ o % 2 = 1 ∧ ina o = legs l ∧ outa o = 0
  rcases c with c | c <;> simp [c] at he hπ hi <;> right
  --> c : o % 2 = 0 ∧ ina o = 0 ∧ outa o = legs l;  he : e = 0;  hπ : π < 3 ^ legs l
  --> hi : i < dim w (sec (legs l) t π)
  --> ⊢ lo (omat w o t π e) i + len (omat w o t π e) i ≤ dim w (sec (ina o) t e)
  · simpa [omat, a, b, c, he] using (mat_shape hw hl h.lt.1 hπ).1 i hi
  --> c : o % 2 = 1 ∧ ina o = legs l ∧ outa o = 0;  he : e < 3 ^ legs l;  hπ : π = 0;  hi : i < dim w t
  --> ⊢ lo (omat w o t π e) i + len (omat w o t π e) i ≤ dim w (sec (ina o) t e)
  · simpa [omat, a, b, c, hπ] using ((mat_shape hw hl h.lt.1 he).2 i hi).1

variable (hw : w < 2) (hu : conj u = -u)
include hw hu
lemma Ker_tv (h : Ok t m) (ho : o < 58) (hσ : σ < 3 ^ outa o) (he : e < 3 ^ ina o) :
    ∑ s ∈ range (3 ^ ina o), Ker w u o σ s *ᵥ tv w (ina o) t m e s x =
      ∑ π ∈ range (3 ^ outa o), tv w (outa o) t m π σ fun i => nu u (ocf o t π e) * row qq u (omat w o t π e) x i := by
  ext z; simp only [Finset.sum_apply]
  --> z : Ind w
  --> ⊢ ∑ c ∈ range (3 ^ ina o), (Ker w u o σ c *ᵥ tv w (ina o) t m e c x) z = ∑ c ∈ range (3 ^ outa o), tv w (outa o) t m c σ (fun i => nu u (ocf o t c e) * row qq u (omat w o t c e) x i) z
  obtain a | ⟨l, hl, a, b, c | c⟩ := op_cases ho <;> simp only [Ker, ocf, omat, a, if_true, if_false]
  --> a : o < 10
  --> ⊢ ∑ i ∈ range (3 ^ ina o), ((↑(lop o σ i) • 1) *ᵥ tv w (ina o) t m e i x) z = ∑ i ∈ range (3 ^ outa o), tv w (outa o) t m i σ (fun i_1 => nu u (lcf o t i e) * row qq u 0 x i_1) z
  · obtain ⟨b, c, -⟩ := (fact% 4 t h.lt.1 m h.lt.2).resolve_left h o a e he σ hσ
    --> b : dim 0 (sec (ina o) t e) + dim 1 (sec (ina o) t e) = 0 ∨ big 0 * ∑ r ∈ range (3 ^ ina o), lop o σ r * amp (ina o) t m e r = ∑ y ∈ range (3 ^ outa o), cof (lcf o t y e) 0 * amp (outa o) t m y σ
    --> c : ∀ r < 3 ^ ina o, lop o σ r = 0 ∨ sec (ina o) m r = sec (outa o) m σ
    have := (mul_eq_mul_right_iff (c := el w (sec (ina o) t e) (sec (outa o) m σ) x z)).2 <| b.symm.imp (congrArg fun r : ℝ => r * qq) fun h =>
      if_neg fun c => by have := c.1 ▸ z.lt; clear * - this h hw; /-> h : dim 0 (sec (ina o) t e) + dim 1 (sec (ina o) t e) = 0;  this : z.i < dim w (sec (ina o) t e)  ⊢ False -/ interval_cases w <;> omega
    --> this : ↑(big 0 * ∑ r ∈ range (3 ^ ina o), lop o σ r * amp (ina o) t m e r) * qq * el w (sec (ina o) t e) (sec (outa o) m σ) x z = ↑(∑ y ∈ range (3 ^ outa o), cof (lcf o t y e) 0 * amp (outa o) t m y σ) * qq * el w (sec (ina o) t e) (sec (outa o) m σ) x z
    push_cast at this; rw [mul_right_comm _ _ qq, big_qq, one_mul] at this; simp only [sum_mul] at this
    --> this : ∑ i ∈ range (3 ^ ina o), ↑(lop o σ i) * ↑(amp (ina o) t m e i) * … = ∑ i ∈ range (3 ^ outa o), ↑(cof (lcf o t i e) 0) * ↑(amp (outa o) t m i σ) * qq * …
    refine (sum_congr rfl fun s hs => ?_).trans (this.trans (sum_congr rfl fun π hπ => ?_))
    --> s : ℕ;  hs : s ∈ range (3 ^ ina o)
    --> ⊢ ((↑(lop o σ s) • 1) *ᵥ tv w (ina o) t m e s x) z = ↑(lop o σ s) * ↑(amp (ina o) t m e s) * el w (sec (ina o) t e) (sec (outa o) m σ) x z
    · rcases c s (mem_range.1 hs) with c | c <;> simp [Matrix.smul_mulVec, tv, c, mul_assoc]
    --> π : ℕ;  hπ : π ∈ range (3 ^ outa o)
    --> ⊢ ↑(cof (lcf o t π e) 0) * ↑(amp (outa o) t m π σ) * qq * el w (sec (ina o) t e) (sec (outa o) m σ) x z = tv w (outa o) t m π σ (fun i => nu u (lcf o t π e) * row qq u 0 x i) z
    · obtain ⟨b, c | c⟩ := lcf_eq (u := u) h a he (mem_range.1 hπ) <;>
        simp [tv, el, b, c, row, fact% 5 z.i (z.lt.trans (by rw [dim]; omega))]; /-> b : nu u (lcf o t π e) = ↑(cof (lcf o t π e) 0) * qq;  c : sec (outa o) t π = sec (ina o) t e  ⊢ (if z.t = sec (ina o) t e ∧ z.m = sec (outa o) m σ then … * (rt (sec (ina o) t e) (sec (outa o) m σ) * x z.i) else 0) = if z.t = sec (ina o) t e ∧ z.m = sec (outa o) m σ then ↑(amp (outa o) t m π σ) * (rt (sec (ina o) t e) (sec (outa o) m σ) * (↑(cof (lcf o t π e) 0) * qq * x z.i)) else 0 -/ ring_nf
  --> l : ℕ;  hl : 5 ≤ l ∧ l < 29;  a : ¬o < 10;  b : o / 2 = l
  --> c : o % 2 = 0 ∧ ina o = 0 ∧ outa o = legs l
  --> ⊢ ∑ i ∈ range (3 ^ ina o), ((if o % 2 = 0 then Lt w u (o / 2) σ else (Lt w u (o / 2) i)ᴴ) *ᵥ tv w (ina o) t m e i x) z = ∑ i ∈ range (3 ^ outa o), tv w (outa o) t m i σ (fun i_1 => nu u (if o % 2 = 0 then 1 else omg (ina o) t e) * row qq u (2 * mat w (o / 2) t (e + i) + o % 2) x i_1) z
  · simp [c] at he; simp [b, c, he, tv_zero h, Matrix.mulVec, dotProduct, Lt, sum_div, sum_mul]
    --> he : e = 0
    --> ⊢ ∑ x_1, ∑ i ∈ range (3 ^ legs l), tv w (legs l) x_1.t x_1.m i σ (fun x => ent u (2 * mat w l x_1.t i) x x_1.i) z / rt x_1.t x_1.m * el w t m x x_1 = ∑ i ∈ range (3 ^ legs l), tv w (legs l) t m i σ (fun i_1 => row qq u (2 * mat w l t i) x i_1) z
    rw [sum_comm]; refine sum_congr rfl fun π hπ => ?_
    --> π : ℕ;  hπ : π ∈ range (3 ^ legs l)
    --> ⊢ ∑ x_1, tv w (legs l) x_1.t x_1.m π σ (fun x => ent u (2 * mat w l x_1.t π) x x_1.i) z / rt x_1.t x_1.m * el w t m x x_1 = tv w (legs l) t m π σ (fun i => row qq u (2 * mat w l t π) x i) z
    simp only [tv, Pi.smul_apply, el]
    by_cases e : z.t = sec (legs l) t π ∧ z.m = sec (legs l) m σ
    --> he : e✝ = 0;  e : z.t = sec (legs l) t π ∧ z.m = sec (legs l) m σ  ⊢ (long)
    · rw [if_pos e, row_ent ((mat_shape hw hl h.lt.1 (mem_range.1 hπ)).1 _ (e.1 ▸ z.lt)), mul_sum, smul_sum, ← sum_at h]
      refine sum_congr rfl fun _ _ => ?_
      --> x✝ : x✝¹ ∈ univ  ⊢ (long)
      have := h.rt.1; simp +contextual [e]; congr 1; /-> this : rt t m ≠ 0  ⊢ ↑(amp (legs l) t m π σ) * (rt (sec (legs l) t π) (sec (legs l) m σ) * ent u (2 * mat w l t π) z.i x✝¹.i) / rt t m * (rt t m * x x✝¹.i) = ↑(amp (legs l) t m π σ) * (rt (sec (legs l) t π) (sec (legs l) m σ) * (ent u (2 * mat w l t π) z.i x✝¹.i * x x✝¹.i)) -/ field_simp
    --> he : e✝ = 0;  e : ¬(z.t = sec (legs l) t π ∧ z.m = sec (legs l) m σ)  ⊢ (long)
    · simp +contextual [e]
  --> l : ℕ;  hl : 5 ≤ l ∧ l < 29;  a : ¬o < 10;  b : o / 2 = l
  --> c : o % 2 = 1 ∧ ina o = legs l ∧ outa o = 0
  --> ⊢ ∑ i ∈ range (3 ^ ina o), ((if o % 2 = 0 then Lt w u (o / 2) σ else (Lt w u (o / 2) i)ᴴ) *ᵥ tv w (ina o) t m e i x) z = ∑ i ∈ range (3 ^ outa o), tv w (outa o) t m i σ (fun i_1 => nu u (if o % 2 = 0 then 1 else omg (ina o) t e) * row qq u (2 * mat w (o / 2) t (e + i) + o % 2) x i_1) z
  rw [c.2.1] at he; simp [b, c, tv_zero h]
  --> he : e < 3 ^ legs l
  --> ⊢ ∑ i ∈ range (3 ^ legs l), ((Lt w u l i)ᴴ *ᵥ tv w (legs l) t m e i x) z = el w t m (fun i => nu u (omg (legs l) t e) * row qq u (2 * mat w l t e + 1) x i) z
  trans (∑ s ∈ range (3 ^ legs l), ∑ π ∈ range (3 ^ legs l), star (tv w (legs l) z.t z.m π s (ent u (2 * mat w l z.t π) · z.i)) ⬝ᵥ
    tv w (legs l) t m e s x) / rt z.t z.m
  --> ⊢ … = (∑ s ∈ range (3 ^ legs l), ∑ π ∈ range (3 ^ legs l), star (tv w (legs l) z.t z.m π s fun x => ent u (2 * mat w l z.t π) x z.i) ⬝ᵥ tv w (legs l) t m e s x) / rt z.t z.m
  · simp [Matrix.mulVec, dotProduct, Lt, z.ok.rt, div_mul_eq_mul_div, ← sum_div, sum_mul, sum_comm (γ := Ind w)]
  --> ⊢ (∑ s ∈ range (3 ^ legs l), ∑ π ∈ range (3 ^ legs l), star (tv w (legs l) z.t z.m π s fun x => ent u (2 * mat w l z.t π) x z.i) ⬝ᵥ tv w (legs l) t m e s x) / rt z.t z.m = …
  rw [sum_comm, sum_congr rfl fun π hπ => tv_orth h z.ok legs_lt he (mem_range.1 hπ) u, sum_ite_eq', if_pos (mem_range.2 he), el]
  --> ⊢ (if z.t = t ∧ z.m = m then ↑(met t m) * (nu u (omg (legs l) t e) * ∑ i ∈ range (dim w (sec (legs l) t e)), (starRingEnd ℂ) (ent u (2 * mat w l z.t e) i z.i) * x i) else 0) / rt z.t z.m = if z.t = t ∧ z.m = m then rt t m * (nu u (omg (legs l) t e) * row qq u (2 * mat w l t e + 1) x z.i) else 0
  split_ifs with e
  --> he : e✝ < 3 ^ legs l;  e : z.t = t ∧ z.m = m
  --> ⊢ ↑(met t m) * (nu u (omg (legs l) t e✝) * ∑ i ∈ range (dim w (sec (legs l) t e✝)), (starRingEnd ℂ) (ent u (2 * mat w l z.t e✝) i z.i) * x i) / rt z.t z.m = rt t m * (nu u (omg (legs l) t e✝) * row qq u (2 * mat w l t e✝ + 1) x z.i)
  · have ⟨a, b⟩ := (mat_shape hw hl h.lt.1 he).2 _ (e.1 ▸ z.lt)
    --> a : lo (2 * mat w l t e✝ + 1) z.i + len (2 * mat w l t e✝ + 1) z.i ≤ dim w (sec (legs l) t e✝)
    --> b : ∀ i < dim w (sec (legs l) t e✝), idx (2 * mat w l t e✝ + 1) z.i i = idx (2 * mat w l t e✝) i z.i
    simp +contextual [row_ent a, ent, b, nu_conj, hu, pow_succ, e, h.rt, mul_assoc]
  --> he : e✝ < 3 ^ legs l;  e : ¬(z.t = t ∧ z.m = m)  ⊢ 0 / rt z.t z.m = 0
  · simp

lemma Ex.reps (E : Ex) (h : E.fits (nins w) n d) : Reps u n d (E.den w u) := by
  induction E generalizing n d <;> intro t m k x σ hσ <;> simp [fits, and_assoc] at h
  --> t m : ℕ;  k : Ok t m;  x : ℕ → ℂ;  σ : ℕ;  hσ : σ < 3 ^ d;  h : n = 0
  --> ⊢ den w u zero σ *ᵥ el w t m x = ∑ π ∈ range (3 ^ d), tv w d t m π σ fun i => VV w qq u x (adr w n t π + i)
  iterate 2
    have this (a : Ind w) : a.i < 4096 := a.lt.trans (by rw [dim]; omega)
    have this (a : Ind w) : VV w qq u x a.i = 0 ∧ VV w qq u x (4096 + a.i) = x a.i := by
      have := this a; constructor <;> rw [VV, if_pos (by omega)] <;> simp [this.not_ge]
    ext; simp [den, h, adr, tv_zero k]; simp [tv, el, this]
  --> a_ih✝ : ∀ {d n : ℕ}, fits (nins w) a✝ n d = true → Reps u n d (den w u a✝)
  --> b_ih✝ : ∀ {d n : ℕ}, fits (nins w) b✝ n d = true → Reps u n d (den w u b✝);  t m : ℕ;  k : Ok t m
  --> x : ℕ → ℂ;  σ : ℕ;  hσ : σ < 3 ^ d
  --> h : 2 ≤ n ∧ n < nins w ∧ o✝ < 58 ∧ fld (prog n) 3 = o✝ ∧ d = dep (prog n) + outa o✝ ∧ fits (nins w) a✝ (fld (prog n) 0) (dep (prog n) + ina o✝) = true ∧ fits (nins w) b✝ (fld (prog n) 1) d = true
  --> ⊢ den w u (node o✝ a✝ b✝) σ *ᵥ el w t m x = ∑ π ∈ range (3 ^ d), tv w d t m π σ fun i => VV w qq u x (adr w n t π + i)
  rename_i o A B iA iB
  --> o : ℕ;  A B : Ex;  iA : ∀ {d n : ℕ}, fits (nins w) A n d = true → Reps u n d (den w u A)
  --> iB : ∀ {d n : ℕ}, fits (nins w) B n d = true → Reps u n d (den w u B)
  --> h : 2 ≤ n ∧ n < nins w ∧ o < 58 ∧ fld (prog n) 3 = o ∧ d = dep (prog n) + outa o ∧ fits (nins w) A (fld (prog n) 0) (dep (prog n) + ina o) = true ∧ fits (nins w) B (fld (prog n) 1) d = true
  --> ⊢ den w u (node o A B) σ *ᵥ el w t m x = …
  obtain ⟨n2, n1, ho, fo, rfl, hA, hB⟩ := h
  --> n2 : 2 ≤ n;  n1 : n < nins w;  ho : o < 58;  fo : fld (prog n) 3 = o
  --> hσ : σ < 3 ^ (dep (prog n) + outa o)
  --> hA : fits (nins w) A (fld (prog n) 0) (dep (prog n) + ina o) = true
  --> hB : fits (nins w) B (fld (prog n) 1) (dep (prog n) + outa o) = true
  --> ⊢ … = ∑ π ∈ range (3 ^ (dep (prog n) + outa o)), tv w (dep (prog n) + outa o) t m π σ …
  have W := (fact% 9 w hw n n1).resolve_left (by omega) t k.lt.1
  --> W : ∀ x < 3 ^ dep (prog n), ∀ y < 3 ^ outa (fld (prog n) 3), wired w n (fld (prog n) 0) (fld (prog n) 1) (dep (prog n)) (fld (prog n) 3) t x y = 1
  have d4 : dep (prog n) < 4 := by rw [dep]; /-> ⊢ fld (prog n) 2 % 4 < 4 -/ omega
  rw [fo] at W; generalize dep _ = d, fld _ 0 = a, fld _ 1 = b at *
  --> a b : ℕ;  hσ : σ < 3 ^ (d + outa o);  hA : fits (nins w) A a (d + ina o) = true
  --> hB : fits (nins w) B b (d + outa o) = true
  --> W : ∀ x < 3 ^ d, ∀ y < 3 ^ outa o, wired w n a b d o t x y = 1;  d4 : d < 4
  --> ⊢ … = ∑ π ∈ range (3 ^ (d + outa o)), tv w (d + outa o) t m π σ …
  obtain ⟨r, σ, hr, rfl⟩ : ∃ r s, r < 3 ^ outa o ∧ r + 3 ^ outa o * s = σ := ⟨_, _, Nat.mod_lt _ (by simp), Nat.mod_add_div ..⟩
  --> ⊢ den w u (node o A B) (r + 3 ^ outa o * σ) *ᵥ el w t m x = ∑ π ∈ range (3 ^ (d + outa o)), tv w (d + outa o) t m π (r + 3 ^ outa o * σ) …
  replace hσ : σ < 3 ^ d := by rw [pow_add] at hσ; /-> hσ : r + 3 ^ outa o * σ < 3 ^ d * 3 ^ outa o -/ nlinarith only [hσ, Nat.zero_le r, Nat.zero_le (3 ^ outa o)]
  simp only [den, Matrix.add_mulVec, Matrix.sum_mulVec, ← Matrix.mulVec_mulVec, Nat.add_mul_mod_self_left, Nat.mod_eq_of_lt hr,
    Nat.add_mul_div_left _ _ (Nat.zero_lt_of_lt hr), Nat.div_eq_of_lt hr, zero_add]
  --> ⊢ den w u B (r + 3 ^ outa o * σ) *ᵥ el w t m x + ∑ i ∈ range (3 ^ ina o), Ker w u o r i *ᵥ den w u A (i + 3 ^ ina o * σ) *ᵥ el w t m x = …
  have lt {s a} (h : s < 3 ^ a) : s + 3 ^ a * σ < 3 ^ (d + a) := by rw [pow_add]; /-> ⊢ s + 3 ^ a * σ < 3 ^ d * 3 ^ a -/ nlinarith only [h, hσ, Nat.zero_le s]
  simp +contextual only [iA hA k, iB hB k, lt, hr, mem_range, sum_digit, tv_add, Matrix.mulVec_sum, Matrix.mulVec_smul]
  rw [sum_comm (s := range (3 ^ ina o)), ← sum_add_distrib]
  refine sum_congr rfl fun π hπ => if c : amp d t m π σ = 0 then by simp [c] else ?_
  --> π : ℕ;  hπ : π ∈ range (3 ^ d);  c : ¬amp d t m π σ = 0  ⊢ (long)
  simp only [← smul_sum, ← smul_add]; congr 1
  rw [sum_comm, sum_congr rfl fun e he => Ker_tv hw hu (amp_ok c) ho hr (mem_range.1 he), sum_comm, ← sum_add_distrib]
  refine sum_congr rfl fun ρ hρ => funext fun z => ?_
  --> ρ : ℕ;  hρ : ρ ∈ range (3 ^ outa o);  z : Ind w  ⊢ (long)
  simp only [Pi.add_apply, Finset.sum_apply, tv, Pi.smul_apply, el]; split_ifs with e
  swap
  --> e : ¬(z.t = sec (outa o) (sec d t π) ρ ∧ z.m = sec (outa o) (sec d m σ) r)
  --> ⊢ ↑(amp (outa o) (sec d t π) (sec d m σ) ρ r) • 0 + ∑ i ∈ range (3 ^ ina o), ↑(amp (outa o) (sec d t π) (sec d m σ) ρ r) • 0 = ↑(amp (outa o) (sec d t π) (sec d m σ) ρ r) • 0
  · simp
  --> e : z.t = sec (outa o) (sec d t π) ρ ∧ z.m = sec (outa o) (sec d m σ) r  ⊢ (long)
  simp only [smul_eq_mul, ← mul_sum, ← mul_add]; congr 2
  --> ⊢ VV w qq u x (adr w b t (ρ + 3 ^ outa o * π) + z.i) + ∑ i ∈ range (3 ^ ina o), nu u (ocf o (sec d t π) ρ i) * row qq u (omat w o (sec d t π) ρ i) (fun i_1 => VV w qq u x (adr w a t (i + 3 ^ ina o * π) + i_1)) z.i = VV w qq u x (adr w n t (ρ + 3 ^ outa o * π) + z.i)
  rw [mem_range] at hπ hρ
  --> hπ : π < 3 ^ d;  hρ : ρ < 3 ^ outa o
  have hi := z.lt; rw [e.1] at hi
  --> hi : z.i < dim w (sec (outa o) (sec d t π) ρ)
  specialize W π hπ ρ hρ
  --> W : wired w n a b d o t π ρ = 1
  simp only [wired, ite_eq_left_iff, zero_ne_one, imp_false, not_not] at W
  obtain ⟨w1, w2, w3, w4, w5, w6, w7, w8⟩ := (W.resolve_left (Nat.ne_zero_of_lt hi)).resolve_left
    ((((fact% 3 t k.lt.1 m k.lt.2 d d4 π hπ).resolve_left k).2.2 σ hσ).resolve_right c)
  --> w1 : 8192 ≤ adr w n t (ρ + 3 ^ outa o * π)
  --> w2 : cap w (blk w (adr w n t (ρ + 3 ^ outa o * π))) ≤ adr w n t (ρ + 3 ^ outa o * π)
  --> w3 : base (blk w (adr w n t (ρ + 3 ^ outa o * π))) = adr w n t (ρ + 3 ^ outa o * π)
  --> w4 : fan (blk w (adr w n t (ρ + 3 ^ outa o * π))) = 3 ^ ina o
  --> w5 : plus (blk w (adr w n t (ρ + 3 ^ outa o * π))) = adr w b t (ρ + 3 ^ outa o * π)
  --> w6 : plus (blk w (adr w n t (ρ + 3 ^ outa o * π))) + dim w (sec (outa o) (sec d t π) ρ) ≤ cap w (blk w (adr w n t (ρ + 3 ^ outa o * π)))
  --> w7 : ∀ i < dim w (sec (outa o) (sec d t π) ρ), blk w (adr w n t (ρ + 3 ^ outa o * π) + i) = blk w (adr w n t (ρ + 3 ^ outa o * π))
  --> w8 : ∀ e < 3 ^ ina o, src (blk w (adr w n t (ρ + 3 ^ outa o * π))) e + dim w (sec (ina o) (sec d t π) e) ≤ cap w (blk w (adr w n t (ρ + 3 ^ outa o * π))) ∧ src (blk w (adr w n t (ρ + 3 ^ outa o * π))) e = adr w a t (e + 3 ^ ina o * π) ∧ ecf (blk w (adr w n t (ρ + 3 ^ outa o * π))) e = ocf o (sec d t π) ρ e ∧ emat (blk w (adr w n t (ρ + 3 ^ outa o * π))) e = omat w o (sec d t π) ρ e
  clear W
  symm; rw [VV, if_neg (by omega), w7 _ hi, w3, Nat.add_sub_cancel_left, gate, if_pos (by omega), w4, w5]; congr 1
  refine sum_congr rfl fun e he => ?_
  --> e : ℕ;  he : e ∈ range (3 ^ ina o)  ⊢ (long)
  rw [mem_range] at he
  --> he : e < 3 ^ ina o  ⊢ (long)
  obtain ⟨v1, v2, v3, v4⟩ := w8 e he
  --> v1 : src (blk w (adr w n t (ρ + 3 ^ outa o * π))) e + dim w (sec (ina o) (sec d t π) e) ≤ cap w (blk w (adr w n t (ρ + 3 ^ outa o * π)))
  --> v2 : src (blk w (adr w n t (ρ + 3 ^ outa o * π))) e = adr w a t (e + 3 ^ ina o * π)
  --> v3 : ecf (blk w (adr w n t (ρ + 3 ^ outa o * π))) e = ocf o (sec d t π) ρ e
  --> v4 : emat (blk w (adr w n t (ρ + 3 ^ outa o * π))) e = omat w o (sec d t π) ρ e  ⊢ (long)
  rw [v3, v4, ← v2, mul_eq_mul_left_iff]
  refine (omat_le hw (amp_ok c) ho he hρ hi).symm.imp_left fun h => sum_congr rfl fun j hj => ?_
  --> h : lo (omat w o (sec d t π) ρ e) z.i + len (omat w o (sec d t π) ρ e) z.i ≤ dim w (sec (ina o) (sec d t π) e)
  --> j : ℕ;  hj : j ∈ range (len (omat w o (sec d t π) ρ e) z.i)  ⊢ (long)
  rw [mem_range] at hj; /-> hj : j < len (omat w o (sec d t π) ρ e) z.i  ⊢ (long) -/ exact congrArg _ (if_pos (by omega))

def ipf (d : ℕ) (f g : ℕ → IM w) : ℂ := (∑ σ ∈ range (3 ^ d), (f σ)ᴴ * g σ).trace
lemma Reps.poly {c} {f g : ℕ → IM w} (hf : Reps u (fld c 0) (dep c) f) (hg : Reps u (fld c 1) (dep c) g) :
    ∃ P : Polynomial ℂ, (∀ x, termV w qq u x c = P.eval x) ∧ P.coeff (mid w) = ipf (dep c) f g := by
  rw [ipf]; generalize hM : ∑ σ ∈ range (3 ^ dep c), (f σ)ᴴ * g σ = M
  --> M : Matrix (Ind w) (Ind w) ℂ;  hM : ∑ σ ∈ range (3 ^ dep c), (f σ)ᴴ * g σ = M
  --> ⊢ ∃ P, (∀ (x : ℂ), termV w qq u x c = Polynomial.eval x P) ∧ P.coeff (mid w) = M.trace
  have key (x y) : ipV w qq u c y x = ∑ a, ∑ b, if b.t = a.t ∧ b.m = a.m then M a b * (y a.i * x b.i) else 0 := by
    trans ∑ t ∈ range 10, ∑ m ∈ range 25 with Ok t m, star (el w t m (star y)) ⬝ᵥ M *ᵥ el w t m x / met t m
    --> ⊢ ipV w qq u c y x = ∑ t ∈ range 10, ∑ m ∈ range 25 with Ok t m, star (el w t m (star y)) ⬝ᵥ M *ᵥ el w t m x / ↑(met t m)
    · refine sum_congr rfl fun t ht => ?_
      --> t : ℕ;  ht : t ∈ range 10
      --> ⊢ ∑ π ∈ range (3 ^ dep c), ↑(2 * t) * num qq u (omg (dep c) t π) * ∑ i ∈ range (dim w (sec (dep c) t π)), VV w qq (-u) y (adr w (fld c 0) t π + i) * VV w qq u x (adr w (fld c 1) t π + i) = …
      simp only [mul_assoc, ← mul_sum]
      --> ⊢ ↑(2 * t) * ∑ i ∈ range (3 ^ dep c), num qq u (omg (dep c) t i) * ∑ i_1 ∈ range (dim w (sec (dep c) t i)), VV w qq (-u) y (adr w (fld c 0) t i + i_1) * VV w qq u x (adr w (fld c 1) t i + i_1) = …
      rw [show 2 * t = #{m ∈ range 25 | Ok t m} by clear * - ht; revert t; decide +kernel, ← nsmul_eq_mul, ← sum_const]
      --> ⊢ ∑ _x ∈ range 25 with Ok t _x, … = …
      refine sum_congr rfl fun m h => ?_
      --> m : ℕ;  h : m ∈ {m ∈ range 25 | Ok t m}
      --> ⊢ ∑ i ∈ range (3 ^ dep c), num qq u (omg (dep c) t i) * ∑ i_1 ∈ range (dim w (sec (dep c) t i)), VV w qq (-u) y (adr w (fld c 0) t i + i_1) * VV w qq u x (adr w (fld c 1) t i + i_1) = star (el w t m (star y)) ⬝ᵥ M *ᵥ el w t m x / ↑(met t m)
      replace h := (mem_filter.1 h).2
      --> h : Ok t m
      simp +contextual only [← hM, Matrix.sum_mulVec, dotProduct_sum, ← Matrix.mulVec_mulVec, Matrix.dotProduct_mulVec _ _ᴴ,
        ← Matrix.star_mulVec, hf h, hg h, mem_range, star_sum, sum_dotProduct]
      --> ⊢ … = (∑ i ∈ range (3 ^ dep c), ∑ i_1 ∈ range (3 ^ dep c), ∑ i_2 ∈ range (3 ^ dep c), star (tv w (dep c) t m i_2 i fun i => VV w qq u (star y) (adr w (fld c 0) t i_2 + i)) ⬝ᵥ tv w (dep c) t m i_1 i fun i => VV w qq u x (adr w (fld c 1) t i_1 + i)) / ↑(met t m)
      rw [sum_comm, sum_div]; refine sum_congr rfl fun π hπ => ?_
      --> π : ℕ;  hπ : π ∈ range (3 ^ dep c)
      --> ⊢ num qq u (omg (dep c) t π) * ∑ i ∈ range (dim w (sec (dep c) t π)), VV w qq (-u) y (adr w (fld c 0) t π + i) * VV w qq u x (adr w (fld c 1) t π + i) = (∑ x_1 ∈ range (3 ^ dep c), ∑ i ∈ range (3 ^ dep c), star (tv w (dep c) t m i x_1 fun i_1 => VV w qq u (star y) (adr w (fld c 0) t i + i_1)) ⬝ᵥ tv w (dep c) t m π x_1 fun i => VV w qq u x (adr w (fld c 1) t π + i)) / ↑(met t m)
      rw [sum_comm, sum_congr rfl fun ρ hρ => tv_orth h h (by rw [dep]; omega) (mem_range.1 hπ) (mem_range.1 hρ) u, sum_ite_eq', if_pos hπ]
      --> ⊢ … = (if t = t ∧ m = m then ↑(met t m) * (nu u (omg (dep c) t π) * ∑ i ∈ range (dim w (sec (dep c) t π)), (starRingEnd ℂ) (VV w qq u (star y) (adr w (fld c 0) t π + i)) * …) else 0) / ↑(met t m)
      simp [h.rt, VV_conj, hu]
    --> ⊢ ∑ t ∈ range 10, ∑ m ∈ range 25 with Ok t m, star (el w t m (star y)) ⬝ᵥ M *ᵥ el w t m x / ↑(met t m) = …
    simp only [dotProduct, Matrix.mulVec, mul_sum, sum_div, sum_comm (γ := ℕ) (α := Ind w)]
    --> ⊢ ∑ x_1, ∑ y_1, ∑ x_2 ∈ range 10, ∑ x_3 ∈ range 25 with Ok x_2 x_3, star (el w x_2 x_3 (star y)) x_1 * (M x_1 y_1 * el w x_2 x_3 x y_1) / ↑(met x_2 x_3) = …
    refine sum_congr rfl fun a _ => sum_congr rfl fun b _ => ?_
    --> a : Ind w;  x✝¹ : a ∈ univ;  b : Ind w;  x✝ : b ∈ univ
    --> ⊢ ∑ x_1 ∈ range 10, ∑ x_2 ∈ range 25 with Ok x_1 x_2, star (el w x_1 x_2 (star y)) a * (M a b * el w x_1 x_2 x b) / ↑(met x_1 x_2) = …
    rw [sum_eq_single_of_mem a.t (by simp [a.ok.lt]) fun _ _ h => by simp [el, h.symm],
      sum_eq_single_of_mem a.m (by simp [a.ok.lt, a.ok]) fun _ _ h => by simp [el, h.symm]]
    --> ⊢ star (el w a.t a.m (star y)) a * (M a b * el w a.t a.m x b) / ↑(met a.t a.m) = …
    have := a.ok.rt.1; simp [el, a.ok.rt]; split_ifs <;> field_simp; /-> this : rt a.t a.m ≠ 0;  h✝ : ¬(b.t = a.t ∧ b.m = a.m)  ⊢ 0 = 0 * rt a.t a.m ^ 2 -/ simp
  have ⟨_, k, _, _, m, _⟩ := fact% 10 w hw
  --> left✝² : start w 0 = 8192;  k : 0 < nvec w;  left✝¹ : nvec w < 4096;  left✝ : mid w < 4096
  --> m : ∀ t < 10, dim w t / nvec w ≤ mid w
  --> right✝ : ∀ l < 24, ∀ r < start w (l + 1) - start w l, lev (blk w (start w l + r)) = l
  refine ⟨∑ a, ∑ b, .monomial (mid w - a.i / nvec w + b.i / nvec w) (if b.t = a.t ∧ b.m = a.m ∧ a.i % nvec w = b.i % nvec w then M a b else 0), fun x => ?_, ?_⟩
  --> x : ℂ
  --> ⊢ termV w qq u x c = Polynomial.eval x (∑ a, ∑ b, (Polynomial.monomial (mid w - a.i / nvec w + b.i / nvec w)) (if b.t = a.t ∧ b.m = a.m ∧ a.i % nvec w = b.i % nvec w then M a b else 0))
  · simp only [termV, key, Polynomial.eval_finset_sum, sum_comm (γ := ℕ)]
    --> ⊢ (∑ x_1, ∑ y, ∑ x_2 ∈ range (nvec w), if y.t = x_1.t ∧ y.m = x_1.m then M x_1 y * (inp w x (2 * x_2 + 1) x_1.i * inp w x (2 * x_2) y.i) else 0) = ∑ x_1, ∑ i, Polynomial.eval x ((Polynomial.monomial (mid w - x_1.i / nvec w + i.i / nvec w)) (if i.t = x_1.t ∧ i.m = x_1.m ∧ x_1.i % nvec w = i.i % nvec w then M x_1 i else 0))
    refine sum_congr rfl fun a _ => sum_congr rfl fun b _ => ?_
    --> a : Ind w;  x✝¹ : a ∈ univ;  b : Ind w;  x✝ : b ∈ univ
    --> ⊢ (∑ x_1 ∈ range (nvec w), if b.t = a.t ∧ b.m = a.m then M a b * (inp w x (2 * x_1 + 1) a.i * inp w x (2 * x_1) b.i) else 0) = Polynomial.eval x ((Polynomial.monomial (mid w - a.i / nvec w + b.i / nvec w)) (if b.t = a.t ∧ b.m = a.m ∧ a.i % nvec w = b.i % nvec w then M a b else 0))
    simp [inp, expo, Nat.mul_add_div, Nat.mod_lt _ k, ite_and, pow_add]
  --> ⊢ (∑ a, ∑ b, (Polynomial.monomial (mid w - a.i / nvec w + b.i / nvec w)) (if b.t = a.t ∧ b.m = a.m ∧ a.i % nvec w = b.i % nvec w then M a b else 0)).coeff (mid w) = M.trace
  simp only [Polynomial.finset_sum_coeff, Polynomial.coeff_monomial, ← ite_and]
  --> ⊢ (∑ x, ∑ x_1, if mid w - x.i / nvec w + x_1.i / nvec w = mid w ∧ x_1.t = x.t ∧ x_1.m = x.m ∧ x.i % nvec w = x_1.i % nvec w then M x x_1 else 0) = M.trace
  refine sum_congr rfl fun a _ => ?_
  --> a : Ind w;  x✝ : a ∈ univ
  --> ⊢ (∑ x, if mid w - a.i / nvec w + x.i / nvec w = mid w ∧ x.t = a.t ∧ x.m = a.m ∧ a.i % nvec w = x.i % nvec w then M a x else 0) = M.diag a
  have := (Nat.div_le_div_right a.lt.le).trans (m _ a.ok.lt.1)
  --> this : a.i / nvec w ≤ mid w
  refine (Fintype.sum_eq_single a fun b h => if_neg fun e => h (Ind.ext e.2.1 e.2.2.1 ?_)).trans (by simp [this])
  --> b : Ind w;  h : b ≠ a
  --> e : mid w - a.i / nvec w + b.i / nvec w = mid w ∧ b.t = a.t ∧ b.m = a.m ∧ a.i % nvec w = b.i % nvec w
  --> ⊢ b.i = a.i
  rw [← a.i.div_add_mod (nvec w), ← b.i.div_add_mod (nvec w), e.2.2.2]; congr 2; /-> ⊢ b.i / nvec w = a.i / nvec w -/ omega

def pv (w : ℕ) (u : ℂ) (x : ℕ × Ex × Ex) : ℂ := ipf x.1 (x.2.1.den w u) (x.2.2.den w u)
def fitP (N : ℕ) (x : ℕ × Ex × Ex) (c : ℕ) : Bool := x.1.beq (dep c) && x.2.1.fits N (fld c 0) (dep c) && x.2.2.fits N (fld c 1) (dep c)
lemma cheb_le (h : ‖u‖ ≤ 0.482) : ‖∑ g ∈ range 254, cof (ck w n) (g + 2) * u ^ g‖ ≤ Numerics.t1 w n := by
  obtain ⟨z, h1, h2⟩ : ∃ z : ℂ, ‖z‖ = 1 ∧ u * z = 247 / 1024 * (z ^ 2 + -1) := by
    have a := abs_le.1 (u.abs_im_le_norm.trans h); have b := congrArg (·.re) hu; simp [self_eq_neg] at b
    --> a : -0.482 ≤ u.im ∧ u.im ≤ 0.482;  b : u.re = 0
    obtain ⟨c, d⟩ : ∃ c, c ^ 2 = 1 - (u.im * 512 / 247) ^ 2 := ⟨_, Real.sq_sqrt (by nlinarith only [a])⟩
    refine ⟨⟨c, u.im * 512 / 247⟩, by simp [Complex.norm_eq_sqrt_sq_add_sq, d], ?_⟩
    --> ⊢ u * { re := c, im := u.im * 512 / 247 } = 247 / 1024 * ({ re := c, im := u.im * 512 / 247 } ^ 2 + -1)
    simp [Complex.ext_iff, sq, b]; /-> ⊢ -(u.im * (u.im * 512 / 247)) = 247 / 1024 * (c * c - u.im * 512 / 247 * (u.im * 512 / 247) + -1) ∧ u.im * c = 247 / 1024 * (c * (u.im * 512 / 247) + u.im * 512 / 247 * c) -/ constructor <;> linarith only [d]
  rw [← mul_one ‖_‖, ← one_pow 256, ← h1, ← norm_pow, ← norm_mul, Numerics.t1]
  --> ⊢ ‖(∑ g ∈ range 254, ↑(cof (ck w n) (g + 2)) * u ^ g) * z ^ 256‖ ≤ ∑ j ∈ range 512, |∑ g ∈ range 254, if (fun g => cof (ck w n) (g + 2) * (247 / 1024) ^ g) g = 0 then 0 else if 256 ≤ j + g ∧ j ≤ g + 256 ∧ (j + g) % 2 = 0 then (fun g => cof (ck w n) (g + 2) * (247 / 1024) ^ g) g * (↑(g.choose ((j + g - 256) / 2)) * (-1) ^ (g - (j + g - 256) / 2)) else 0|
  have this (N) (f : ℕ → ℝ) : ‖∑ j ∈ range N, f j * z ^ j‖ ≤ ∑ j ∈ range N, |f j| := norm_sum_le_of_le _ (by simp [h1])
  refine le_trans (congrArg _ ?_).le (this ..)
  --> ⊢ … = ∑ j ∈ range 512, ↑(∑ g ∈ range 254, …) * z ^ j
  simp only [Complex.ofReal_sum, sum_mul]; rw [sum_comm]; refine sum_congr rfl fun g hg => ?_
  --> g : ℕ;  hg : g ∈ range 254
  --> ⊢ ↑(cof (ck w n) (g + 2)) * u ^ g * z ^ 256 = ∑ x ∈ range 512, ↑(if … = 0 then 0 else if 256 ≤ x + g ∧ x ≤ g + 256 ∧ (x + g) % 2 = 0 then … * (↑(g.choose ((x + g - 256) / 2)) * (-1) ^ (g - (x + g - 256) / 2)) else 0) * z ^ x
  rw [mem_range] at hg
  --> hg : g < 254
  rw [← pow_mul_pow_sub z (show g ≤ 256 by omega), mul_assoc, ← mul_assoc (u ^ g), ← mul_pow, h2, mul_pow, add_pow, mul_sum, sum_mul, mul_sum]
  --> ⊢ ∑ i ∈ range (g + 1), ↑(cof (ck w n) (g + 2)) * ((247 / 1024) ^ g * ((z ^ 2) ^ i * (-1) ^ (g - i) * ↑(g.choose i)) * z ^ (256 - g)) = …
  refine sum_of_injOn (2 * · + (256 - g)) (by simp [Set.InjOn]) (by intro; simp; omega) (fun j _ h => ?_) fun i hi => ?_
  --> j : ℕ;  x✝ : j ∈ range 512;  h : j ∉ (fun x => 2 * x + (256 - g)) '' ↑(range (g + 1))
  --> ⊢ ↑(if … then 0 else if 256 ≤ j + g ∧ j ≤ g + 256 ∧ (j + g) % 2 = 0 then … * (↑(g.choose ((j + g - 256) / 2)) * (-1) ^ (g - (j + g - 256) / 2)) else 0) * z ^ j = 0
  · split_ifs <;> try simp
    --> h✝¹ : ¬cof (ck w n) (g + 2) * (247 / 1024) ^ g = 0;  h✝ : 256 ≤ j + g ∧ j ≤ g + 256 ∧ (j + g) % 2 = 0
    --> ⊢ (cof (ck w n) (g + 2) = 0 ∨ g.choose ((j + g - 256) / 2) = 0) ∨ z = 0 ∧ ¬j = 0
    exact .inl <| .inr <| Nat.choose_eq_zero_of_lt <| not_le.1 fun _ => h ⟨(j + g - 256) / 2, by simp; /-> x✝ : (j + g - 256) / 2 ≤ g  ⊢ (j + g - 256) / 2 ≤ g ∧ 2 * ((j + g - 256) / 2) + (256 - g) = j -/ omega⟩
  --> i : ℕ;  hi : i ∈ range (g + 1)
  --> ⊢ … = ↑(if … then 0 else if 256 ≤ 2 * i + (256 - g) + g ∧ 2 * i + (256 - g) ≤ g + 256 ∧ (2 * i + (256 - g) + g) % 2 = 0 then … * (↑(g.choose ((2 * i + (256 - g) + g - 256) / 2)) * (-1) ^ (g - (2 * i + (256 - g) + g - 256) / 2)) else 0) * z ^ (2 * i + (256 - g))
  rw [mem_range] at hi
  --> hi : i < g + 1
  rw [if_pos (c := _ ∧ _) (by omega), show (2 * i + (256 - g) + g - 256) / 2 = i by omega, ite_eq_right_iff.2 fun h => by rw [h, zero_mul]]; push_cast; /-> ⊢ … = ↑(cof (ck w n) (g + 2)) * (247 / 1024) ^ g * (↑(g.choose i) * (-1) ^ (g - i)) * z ^ (2 * i + (256 - g)) -/ ring
theorem claims {y : ℝ} (hy : |y| ≤ 0.482) (u1 : u = w * u) (u2 : ‖u‖ = |y|) (T : ℕ → ℕ → ℕ × Ex × Ex)
    (hT : ∀ n < nterm w, ∀ e < 4, fitP (nins w) (T n e) (duo (4 * n + e))) (hn : n < nterm w) :
    ∑ m ∈ range (nterm w), wr w n m * ‖∑ e ∈ range 4, pv w u (T m e) - ctr m‖ ≤ wr w n n * (ba w n ^ 2 + bb n ^ 2 * y ^ 2) := by
  have this (n) (hn : n < nterm w) (e) (he : e < 4) : ∃ P : Polynomial ℂ, (∀ x, termV w qq u x (duo (4 * n + e)) = P.eval x) ∧ P.coeff (mid w) = pv w u (T n e) ∧
      (fld (duo (4 * n + e)) 0 = fld (duo (4 * n + e)) 1 → 0 ≤ pv w u (T n e)) := by
    have h := hT n hn e he; simp [fitP] at h; rw [pv, h.1.1]
    --> h : ((T n e).1 = dep (duo (4 * n + e)) ∧ Ex.fits (nins w) (T n e).2.1 (fld (duo (4 * n + e)) 0) (dep (duo (4 * n + e))) = true) ∧ Ex.fits (nins w) (T n e).2.2 (fld (duo (4 * n + e)) 1) (dep (duo (4 * n + e))) = true
    --> ⊢ ∃ P, … ∧ P.coeff (mid w) = ipf (dep (duo (4 * n + e))) (Ex.den w u (T n e).2.1) (Ex.den w u (T n e).2.2) ∧ (… → 0 ≤ ipf (dep (duo (4 * n + e))) (Ex.den w u (T n e).2.1) (Ex.den w u (T n e).2.2))
    obtain ⟨P, a, b⟩ := Reps.poly hw hu (Ex.reps hw hu _ h.1.2) (Ex.reps hw hu _ h.2)
    --> P : Polynomial ℂ;  a : ∀ (x : ℂ), termV w qq u x (duo (4 * n + e)) = Polynomial.eval x P
    --> b : P.coeff (mid w) = ipf (dep (duo (4 * n + e))) (Ex.den w u (T n e).2.1) (Ex.den w u (T n e).2.2)
    refine ⟨P, a, b, fun e => ?_⟩
    --> he : e✝ < 4
    --> h : ((T n e✝).1 = dep (duo (4 * n + e✝)) ∧ Ex.fits (nins w) (T n e✝).2.1 (fld (duo (4 * n + e✝)) 0) (dep (duo (4 * n + e✝))) = true) ∧ Ex.fits (nins w) (T n e✝).2.2 (fld (duo (4 * n + e✝)) 1) (dep (duo (4 * n + e✝))) = true
    --> a : ∀ (x : ℂ), termV w qq u x (duo (4 * n + e✝)) = Polynomial.eval x P
    --> b : P.coeff (mid w) = ipf (dep (duo (4 * n + e✝))) (Ex.den w u (T n e✝).2.1) (Ex.den w u (T n e✝).2.2)
    --> e : fld (duo (4 * n + e✝)) 0 = fld (duo (4 * n + e✝)) 1
    --> ⊢ 0 ≤ ipf (dep (duo (4 * n + e✝))) (Ex.den w u (T n e✝).2.1) (Ex.den w u (T n e✝).2.2)
    obtain ⟨Q, c, d⟩ := Reps.poly hw hu (Ex.reps hw hu _ (e ▸ h.2)) (Ex.reps hw hu _ h.2)
    --> Q : Polynomial ℂ;  c : ∀ (x : ℂ), termV w qq u x (duo (4 * n + e✝)) = Polynomial.eval x Q
    --> d : Q.coeff (mid w) = ipf (dep (duo (4 * n + e✝))) (Ex.den w u (T n e✝).2.2) (Ex.den w u (T n e✝).2.2)
    rw [← b, Polynomial.funext fun x => (a x).symm.trans (c x), d, ipf, Matrix.trace_sum]
    --> ⊢ 0 ≤ ∑ i ∈ range (3 ^ dep (duo (4 * n + e✝))), ((Ex.den w u (T n e✝).2.2 i)ᴴ * Ex.den w u (T n e✝).2.2 i).trace
    exact sum_nonneg (by simp [ns_tr, ns_nonneg])
  choose! P p1 p2 p3 using this
  --> P : ℕ → ℕ → Polynomial ℂ
  --> p1 : ∀ n < nterm w, ∀ e < 4, ∀ (x : ℂ), termV w qq u x (duo (4 * n + e)) = Polynomial.eval x (P n e)
  --> p2 : ∀ n < nterm w, ∀ e < 4, (P n e).coeff (mid w) = pv w u (T n e)
  --> p3 : ∀ n < nterm w, ∀ e < 4, fld (duo (4 * n + e)) 0 = fld (duo (4 * n + e)) 1 → 0 ≤ pv w u (T n e)
  obtain ⟨g, c1, -, t0, t1, -, -, f⟩ := fact% 11 w hw n hn
  --> g : grp w n < 32;  c1 : cof (ck w n) 1 = 0;  t0 : Numerics.t0 w n ≤ wr w n n * ba w n ^ 2
  --> t1 : Numerics.t0 w n + Numerics.t1 w n * 0.232324 ≤ wr w n n * (ba w n ^ 2 + bb n ^ 2 * 0.232324)
  --> f : ∀ m < nterm w, flat (wt w (grp w n) m) = 0 ∧ wr w n m ≥ 0 ∧ (m = n ∨ wr w n m = 0 ∨ Numerics.odd m = 0 ∧ Numerics.odd n = 0)
  have a : ∑ m ∈ range (nterm w), nu u (wt w (grp w n) m) • ∑ e ∈ range 4, P m e = ∑ d ∈ range 8192, .monomial d (nu u (cert w (grp w n) d)) :=
    Polynomial.funext fun x => by
      --> x : ℂ
      --> ⊢ Polynomial.eval x (∑ m ∈ range (nterm w), nu u (wt w (grp w n) m) • ∑ e ∈ range 4, P m e) = Polynomial.eval x (∑ d ∈ range 8192, (Polynomial.monomial d) (nu u (cert w (grp w n) d)))
      have := check_zero hw g ⟨ℂ, qq, ![u, x], by simpa [big_eq] using big_qq⟩
      --> this : check w { R := ℂ, i := Complex.commRing, q := qq, z := ![u, x], h := ⋯ }.q (↑w * { R := ℂ, i := Complex.commRing, q := qq, z := ![u, x], h := ⋯ }.z 0) ({ R := ℂ, i := Complex.commRing, q := qq, z := ![u, x], h := ⋯ }.z 1) (grp w n) = 0
      rw [check] at this; generalize 8192 = D at this ⊢
      --> D : ℕ  ⊢ … = Polynomial.eval x (∑ d ∈ range D, …)
      simpa +contextual [← u1, Polynomial.eval_finset_sum, p1, sub_eq_zero] using this
  replace a := congrArg (·.coeff (mid w)) a
  --> a : (∑ m ∈ range (nterm w), …).coeff (mid w) = (∑ d ∈ range 8192, …).coeff (mid w)
  simp +contextual [Polynomial.coeff_monomial, (fact% 10 w hw).2.2.2.1.trans (show _ < 8192 by simp), fun m h => nu_flat (u := u) (f m h).1,
    p2, ← Numerics.wr.eq_1, ← Numerics.ck.eq_1] at a
  --> a : ∑ i ∈ range (nterm w), ↑(wr w n i) * qq * ∑ i_1 ∈ range 4, pv w u (T i i_1) = nu u (ck w n)
  set v := fun m => ∑ e ∈ range 4, pv w u (T m e) - ctr m
  have pos (m) (hm : m < nterm w) (h : Numerics.odd m = 0) : ‖v m‖ = v m := by
    simp [Numerics.odd] at h; refine Complex.norm_of_nonneg' ?_
    --> h : ctr m = 0 ∧ ∀ i < 4, fld (duo (4 * m + i)) 0 = fld (duo (4 * m + i)) 1  ⊢ 0 ≤ v m
    simp [v, h.1]; /-> ⊢ 0 ≤ ∑ e ∈ range 4, pv w u (T m e) -/ exact sum_nonneg fun e he => p3 m hm e (mem_range.1 he) (h.2 e (mem_range.1 he))
  have Q := (fact% 0).1
  --> Q : big 0 > 0
  trans ‖∑ m ∈ range (nterm w), wr w n m * v m‖
  --> ⊢ … ≤ ‖∑ m ∈ range (nterm w), ↑(wr w n m) * v m‖
  · by_cases e : Numerics.odd n = 0
    --> e : Numerics.odd n = 0
    · grw [← Complex.re_le_norm, Complex.re_sum]; refine sum_le_sum fun m hm => ?_
      --> m : ℕ;  hm : m ∈ range (nterm w)
      --> ⊢ wr w n m * ‖∑ e ∈ range 4, pv w u (T m e) - ↑(ctr m)‖ ≤ (↑(wr w n m) * v m).re
      rw [mem_range] at hm
      --> hm : m < nterm w
      obtain h | h : wr w n m = 0 ∨ Numerics.odd m = 0 := by have := f m hm; clear * - this e; /-> this : flat (wt w (grp w n) m) = 0 ∧ wr w n m ≥ 0 ∧ (m = n ∨ wr w n m = 0 ∨ Numerics.odd m = 0 ∧ Numerics.odd n = 0) -/ grind
      · simp [h]
      · rw [← pos m hm h]; /-> ⊢ wr w n m * ‖∑ e ∈ range 4, pv w u (T m e) - ↑(ctr m)‖ ≤ (↑(wr w n m) * ↑‖v m‖).re -/ simp [v]
    --> e : ¬Numerics.odd n = 0
    have this (m) (hm : m ∈ range (nterm w)) (h : m ≠ n) : wr w n m = 0 := by simpa [h, e] using (f m (mem_range.1 hm)).2.2
    iterate 2 rw [sum_eq_single_of_mem n (mem_range.2 hn) fun m a b => by simp [this m a b]]
    --> ⊢ wr w n n * ‖∑ e ∈ range 4, pv w u (T n e) - ↑(ctr n)‖ ≤ ‖↑(wr w n n) * v n‖
    simp [v, abs_of_nonneg (f n hn).2.1]
  --> ⊢ ‖∑ m ∈ range (nterm w), ↑(wr w n m) * v m‖ ≤ wr w n n * (ba w n ^ 2 + bb n ^ 2 * y ^ 2)
  trans ‖(cof (ck w n) 0 - ∑ m ∈ range (nterm w), wr w n m * ctr m : ℝ) + (∑ g ∈ range 254, cof (ck w n) (g + 2) * u ^ g) * u ^ 2‖
  --> ⊢ … ≤ ‖↑(cof (ck w n) 0 - ∑ m ∈ range (nterm w), wr w n m * ↑(ctr m)) + (∑ g ∈ range 254, ↑(cof (ck w n) (g + 2)) * u ^ g) * u ^ 2‖
  · rw [nu_poly] at a; simp only [mul_right_comm _ qq, ← sum_mul] at a
    --> a : (∑ i ∈ range (nterm w), ↑(wr w n i) * ∑ i_1 ∈ range 4, pv w u (T i i_1)) * qq = (∑ i ∈ range 256, ↑(cof (ck w n) i) * u ^ i) * qq
    simp only [v, mul_sub, sum_sub_distrib, mul_right_cancel₀ (right_ne_zero_of_mul_eq_one big_qq) a]
    --> ⊢ ‖∑ i ∈ range 256, ↑(cof (ck w n) i) * u ^ i - ∑ x ∈ range (nterm w), ↑(wr w n x) * ↑(ctr x)‖ ≤ …
    rw [sum_range_succ' _ 255, sum_range_succ' _ 254]; refine (congrArg _ ?_).le; simp [c1, sum_mul, mul_assoc, ← pow_add]; /-> ⊢ ∑ k ∈ range 254, ↑(cof (ck w n) (k + 1 + 1)) * u ^ (k + 1 + 1) + ↑(cof (ck w n) 0) - … = ↑(cof (ck w n) 0) - ∑ i ∈ range (nterm w), ↑(wr w n i) * ↑(ctr i) + ∑ i ∈ range 254, ↑(cof (ck w n) (i + 2)) * u ^ (i + 2) -/ ring
  --> ⊢ ‖↑(cof (ck w n) 0 - ∑ m ∈ range (nterm w), wr w n m * ↑(ctr m)) + (∑ g ∈ range 254, ↑(cof (ck w n) (g + 2)) * u ^ g) * u ^ 2‖ ≤ …
  grw [norm_add_le, Complex.norm_real, norm_mul, cheb_le hw hu (u2 ▸ hy), norm_pow, u2, sq_abs, Real.norm_eq_abs, ← Numerics.t0.eq_1]
  --> ⊢ Numerics.t0 w n + Numerics.t1 w n * y ^ 2 ≤ wr w n n * (ba w n ^ 2 + bb n ^ 2 * y ^ 2)
  nlinarith only [t0, t1, (sq_abs y).ge.trans (pow_le_pow_left₀ (abs_nonneg y) hy 2)]

end Sg
end
end

section -- G.Const

set_option maxHeartbeats 400000
set_option synthInstance.maxHeartbeats 200000
set_option autoImplicit false
set_option maxSynthPendingDepth 3
set_option exponentiation.threshold 10000
noncomputable section
namespace Sg
open Finset Function
open scoped ComplexInnerProductSpace ComplexConjugate

@[simps, irreducible] def mA : Maj := ⟨1.005, 13.42, 0, 0⟩
@[simps, irreducible] def mQ : Maj := ⟨0.9187, 13.42, 0, 0⟩
@[simps, irreducible] def mZ : Maj := ⟨1e-12, 0.0002, 0.0002, 0.005⟩
@[simps, irreducible] def mE0 : Maj := ⟨0.0775, 5, 5, 300⟩
@[simps, irreducible] def mT0 : Maj := ⟨0.0002, 0, 0, 50⟩
@[simps, irreducible] def mE : Maj := ⟨0.0776, 5.02, 5.02, 320⟩
@[simps, irreducible] def mT : Maj := ⟨0.00021, 0.02, 0.02, 80⟩
@[simps, irreducible] def mK1 : Maj := ⟨0.01232, 0.8076, 0.8076, 213.7⟩
@[simps, irreducible] def mK : Maj := ⟨1.013, 0.8284, 0.8284, 220.6⟩
@[simps, irreducible] def mL : Maj := ⟨2e-12, 0.0003, 0.0003, 0.011⟩
@[simps, irreducible] def mN : Maj := ⟨1.000001, 0.0004, 0.0004, 1.02⟩
@[simps, irreducible] def mP : Maj := ⟨1.176, 11.92, 11.92, 1024⟩
@[simps, irreducible] def mS0 : Maj := ⟨0.95651, 18.51, 18.51, 500.1⟩
@[simps, irreducible] def mS : Maj := ⟨0.9566, 18.52, 18.52, 501.2⟩
@[simps, irreducible] def mG : Maj := ⟨23.05, 9837, 9837, 8662000⟩
@[simps, irreducible] def mD : Maj := ⟨27.1, 11840, 11840, 10450000⟩
@[simps, irreducible] def mO : Maj := ⟨6.411, 506.8, 506.8, 87560⟩
@[simps, irreducible] def mC : Maj := ⟨41.06, 18490, 18490, 16320000⟩
@[simps, irreducible] def mM : Maj := ⟨1.092, 5.984, 5.984, 575.2⟩
@[simps, irreducible] def mU : Maj := ⟨1.014, 0.8301, 0.8301, 224.8⟩
@[simps, irreducible] def mV : Maj := ⟨1.029, 1.684, 1.684, 458.4⟩

end Sg
end
end

section -- G.Gauge


set_option maxHeartbeats 400000
set_option synthInstance.maxHeartbeats 200000
set_option autoImplicit false
set_option maxSynthPendingDepth 3
set_option exponentiation.threshold 10000
noncomputable section
namespace Sg
open Finset Function
open scoped ComplexInnerProductSpace ComplexConjugate

open scoped NNReal Matrix Matrix.Norms.L2Operator
open Jet (tw sw)
variable {n P : Type} [Fintype n] [Fintype P] [DecidableEq n] [DecidableEq P]

def bl (u v : S → CM n n) : ℝ := ∑ s, (u s * mir v s).trace.re
lemma bl_le (c : ℝ) (u v : S → CM n n) : 2 * c * bl u v ≤ c ^ 2 * ∑ s, ns (u s) + ∑ s, ns (v s) := by
  rw [← ns_mir v, bl, mul_sum, mul_sum, ← sum_add_distrib]; /-> ⊢ ∑ i, 2 * c * (u i * mir v i).trace.re ≤ ∑ x, (c ^ 2 * ns (u x) + ns (mir v x)) -/ exact sum_le_sum fun _ _ => tr_amgm ..
lemma bl_comm (u v : S → CM n n) : bl u v = bl v u := by rw [bl, sum_rv]; /-> ⊢ ∑ s, (u (rv s) * mir v (rv s)).trace.re = bl v u -/ simp [bl, mir, (u _).trace_mul_comm]

/-- A tensor in a gauge in which the transfer map contracts. -/
structure Gauge (n : Type) [Fintype n] [DecidableEq n] where
  (k : ℝ) (W G P : CM n n) (A : S → JM n n)
  WH : Wᴴ = W
  WG : W * G = 1
  Wn : fr W ≤ 1e3
  Gn : fr G ≤ 1e40
  GP : ‖G * P‖₊ ≤ 1.5
  PH : Pᴴ = P
  PP : P * P = P
  trP : P.trace = 2
  drift : ∀ U : CM n n, ∑ s, ns (cp .o (A s) * U) ≤ cD! * ns U + cE! * ns (P * U)
  eta : ∑ s, ns ((1 - P) * cp .o (A s) * P) ≤ 0.0142
  top : ∃ c : ℝ, |c| ≤ 1 / 3 ∧ ∀ U, ∑ s, P * cp .o (A s) * P * U * mir (fun s => P * cp .o (A s) * P) s =
    (c : ℂ) • ((2 * (P * U).trace) • P - P * U * P)
  An : Os A ≤ mA
  AQ : Os (A · * cs (1 - P)) ≤ mQ
  sym : ∀ s, cs W * (A s)ᴴ = SW (mir (fun s => TW (-k) (A s)) s) * cs W

namespace Gauge
variable (E : Gauge n)
attribute [simp] WH PH PP trP
@[simp] lemma PP' (U : CM n n) : E.P * (E.P * U) = E.P * U := by simp [← mul_assoc]
@[irreducible] def α (s : S) : CM n n := cp .o (E.A s)
lemma pyth (U : CM n n) : ns U = ns (E.P * U) + ns ((1 - E.P) * U) := by simp [ns_re, sub_mul, mul_sub, mul_assoc]
lemma pyth' (U : CM n n) : ns U = ns (U * E.P) + ns (U * (1 - E.P)) := by rw [← ns_H, E.pyth, ← ns_H, ← ns_H (M := _ * Uᴴ)]; /-> ⊢ ns (E.P * Uᴴ)ᴴ + ns ((1 - E.P) * Uᴴ)ᴴ = ns (U * E.P) + ns (U * (1 - E.P)) -/ simp
lemma drift' (U : CM n n) : ∑ s, ns (E.α s * U) ≤ (cD! + cE!) * ns (E.P * U) + cD! * ns ((1 - E.P) * U) := by
  unfold α; /-> ⊢ ∑ s, ns ((cp Ix.o) (E.A s) * U) ≤ (0.844 + 329 / 2000) * ns (E.P * U) + 0.844 * ns ((1 - E.P) * U) -/ linarith [E.drift U, E.pyth U]
@[simp] lemma ns_zero : ns (0 : CM n n) = 0 := by simp [ns]

lemma core_top (U V : CM n n) (hU : E.P * U = U) (hV : E.P * V = V) :
    bl (E.α · * U) (E.α · * V) ≤ 0.1884 * (ns U + ns V) + (‖U.trace‖ ^ 2 + ‖V.trace‖ ^ 2) / 3 := by
  let e (V : CM n n) (s) := (1 - E.P) * (E.α s * V)
  have a (U V : CM n n) (hU : E.P * U = U) (hV : E.P * V = V) (u : S → CM n n)
      (h : ∀ s, ns (u s * (1 - E.P)) ≤ ns (E.α s * (U * (1 - E.P)))) : bl u (e V) ≤ ns (U * (1 - E.P)) / 6 + 0.0217 * ns V := by
    have b := bl_le 0.328 (u · * (1 - E.P)) fun s => (1 - E.P) * E.α s * E.P * V
    --> b : (2 * 0.328 * bl (fun x => u x * (1 - E.P)) fun s => (1 - E.P) * E.α s * E.P * V) ≤ 0.328 ^ 2 * ∑ s, ns (u s * (1 - E.P)) + ∑ s, ns ((1 - E.P) * E.α s * E.P * V)
    grw [sum_le_sum fun s _ => h s, E.drift', sum_le_sum fun s _ => ns_mul' (N := V), ← sum_mul, ← mul_assoc E.P, hU,
      ← mul_assoc (1 - E.P), show (1 - E.P) * U = 0 by simp [sub_mul, hU], zero_mul, ns_zero,
      show bl _ _ = bl u (e V) by simp [bl, mir, e, mul_assoc, hV, sub_mul, mul_sub E.P]] at b
    --> b : 2 * 0.328 * bl u (e V) ≤ 0.328 ^ 2 * ((0.844 + 329 / 2000) * ns (U * (1 - E.P)) + 0.844 * 0) + (∑ i, ns ((1 - E.P) * E.α i * E.P)) * ns V
    simp only [α] at b; /-> b : 2 * 0.328 * bl u (e V) ≤ … + (∑ x, ns ((1 - E.P) * (cp Ix.o) (E.A x) * E.P)) * ns V -/ nlinarith only [b, E.eta, ns_nonneg V, ns_nonneg (U * (1 - E.P))]
  have b := a U V hU hV (E.α · * U) (by simp [mul_assoc])
  --> b : bl (fun x => E.α x * U) (e V) ≤ ns (U * (1 - E.P)) / 6 + 217e-4 * ns V
  have d := a V U hV hU (fun s => E.P * (E.α s * V)) fun s => by simp [E.pyth (E.α s * _), mul_assoc, ns_nonneg]
  --> d : bl (fun s => E.P * (E.α s * V)) (e U) ≤ ns (V * (1 - E.P)) / 6 + 217e-4 * ns U
  obtain ⟨c, c1, c2⟩ := E.top
  --> c : ℝ;  c1 : |c| ≤ 1 / 3
  --> c2 : ∀ (U : CM n n), ∑ s, E.P * (cp Ix.o) (E.A s) * E.P * U * mir (fun s => E.P * (cp Ix.o) (E.A s) * E.P) s = ↑c • ((2 * (E.P * U).trace) • E.P - E.P * U * E.P)
  have f : bl (E.α · * U) (E.α · * V) = bl (E.α · * U) (e V) + bl (e U) (fun s => E.P * (E.α s * V)) +
      c * (2 * U.trace * V.trace - (U * E.P * (V * E.P)).trace).re := by
    have := congrArg (fun M => (M * V).trace.re) (c2 U)
    --> this : ((∑ s, E.P * (cp Ix.o) (E.A s) * E.P * U * mir (fun s => E.P * (cp Ix.o) (E.A s) * E.P) s) * V).trace.re = (↑c • ((2 * (E.P * U).trace) • E.P - E.P * U * E.P) * V).trace.re
    rw [← mul_assoc, Matrix.trace_mul_cycle, ← mul_assoc, hU]
    --> ⊢ … = … + c * (2 * Matrix.trace U * Matrix.trace V - (U * E.P * V).trace).re
    simp only [mul_assoc _ E.P U, hU] at this
    --> this : ((∑ x, E.P * (cp Ix.o) (E.A x) * U * mir … x) * V).trace.re = (↑c • ((2 * Matrix.trace U) • E.P - U * E.P) * V).trace.re
    simp [bl, mir, e, sum_mul, sub_mul, mul_sub, smul_sub, mul_assoc, hV, α] at this ⊢; /-> this : ∑ x, (sn x).re * (Matrix.trace (E.P * ((cp Ix.o) (E.A x) * (U * (E.P * ((cp Ix.o) (E.A (rv x)) * V)))))).re - ∑ x, (sn x).im * (Matrix.trace (E.P * ((cp Ix.o) (E.A x) * (U * (E.P * ((cp Ix.o) (E.A (rv x)) * V)))))).im = c * (2 * ((Matrix.trace U).re * (Matrix.trace V).re)) - c * (2 * ((Matrix.trace U).im * (Matrix.trace V).im)) - c * (Matrix.trace (U * V)).re  ⊢ (long) -/ linarith
  grw [f, bl_comm (e U), b, d, le_abs_self (c * _), abs_mul, c1, Complex.abs_re_le_norm, norm_sub_le, ← coe_nnnorm (Matrix.trace _),
    tr_le, E.pyth' U, E.pyth' V, ns.eq_1 (U * E.P), ns.eq_1 (V * E.P)]
  --> ⊢ ns (U * (1 - E.P)) / 6 + 217e-4 * (↑(fr (V * E.P)) ^ 2 + ns (V * (1 - E.P))) + (ns (V * (1 - E.P)) / 6 + 217e-4 * (↑(fr (U * E.P)) ^ 2 + ns (U * (1 - E.P)))) + 1 / 3 * (‖2 * Matrix.trace U * Matrix.trace V‖ + ↑(fr (U * E.P) * fr (V * E.P))) ≤ 0.1884 * (↑(fr (U * E.P)) ^ 2 + ns (U * (1 - E.P)) + (↑(fr (V * E.P)) ^ 2 + ns (V * (1 - E.P)))) + …
  simp; linarith [sq_nonneg (‖U.trace‖ - ‖V.trace‖), sq_nonneg (fr (U * E.P) - fr (V * E.P) : ℝ), ns_nonneg (U * (1 - E.P)),
    ns_nonneg (V * (1 - E.P)), sq_nonneg (fr (U * E.P) + fr (V * E.P) : ℝ)]

def ball₀ (M : CM n n) : Prop := fr (M - (361 / 512 : ℂ) • E.P) ≤ 0.0776
lemma top_le {M} (h : E.ball₀ M) (U : CM n n) : ‖(E.P * U).trace‖ ^ 2 ≤ 5.5 * ‖(U * M).trace‖ ^ 2 + 0.0192 * ns U := by
  have := NNReal.coe_mono (tr_le.trans (mul_le_mul' (le_refl (fr U)) h))
  --> this : ↑‖(U * (M - (361 / 512) • E.P)).trace‖₊ ≤ ↑(fr U * 776e-4)
  simp [mul_sub, U.trace_mul_comm E.P] at this
  --> this : ‖Matrix.trace (U * M) - 361 / 512 * (E.P * U).trace‖ ≤ ↑(fr U) * 776e-4
  grw [norm_sub_rev, ← norm_sub_norm_le] at this; norm_num at this
  --> this : 361 / 512 * ‖(E.P * U).trace‖ ≤ ↑(fr U) * (97 / 1250) + ‖Matrix.trace (U * M)‖
  grw [(le_inv_mul_iff₀ (by norm_num)).2 this, ns]; /-> ⊢ ((361 / 512)⁻¹ * (↑(fr U) * (97 / 1250) + ‖Matrix.trace (U * M)‖)) ^ 2 ≤ 5.5 * ‖(U * M).trace‖ ^ 2 + 192e-4 * ↑(fr U) ^ 2 -/ linarith [sq_nonneg (‖(U * M).trace‖ - 0.045 * fr U), sq_nonneg (fr U : ℝ), sq_nonneg ‖(U * M).trace‖]

def F (Y : CM n n) : CM n n := ∑ s, (E.α s)ᴴ * (mir (E.α · * Yᴴ) s)ᴴ
lemma core {M Y : CM n n} (h : E.ball₀ M) (h' : fr (E.F M - M) ≤ 1e-6) : fr (E.F Y) ≤ (cS! + 1e-5) * fr Y + ‖(Y * M).trace‖₊ := by
  have a : ns (E.F Y) = bl (E.α · * E.F Y) (E.α · * Yᴴ) := by
    rw [ns_re, bl]; nth_rw 1 [F]; /-> ⊢ ((∑ s, (E.α s)ᴴ * (mir (fun x => E.α x * Yᴴ) s)ᴴ)ᴴ * E.F Y).trace.re = ∑ s, (E.α s * E.F Y * mir (fun x => E.α x * Yᴴ) s).trace.re -/ simp [Matrix.trace_mul_comm (mir (E.α · * Yᴴ) _), Matrix.conjTranspose_sum, sum_mul, mul_assoc]
  have b : ‖(E.F Y * M).trace‖₊ ≤ fr Y * 1e-6 + ‖(Y * M).trace‖₊ := by
    grw [← h', ← tr_le, ← nnnorm_add_le, F, sum_rv]; /-> ⊢ ‖((∑ s, (E.α (rv s))ᴴ * (mir (fun x => E.α x * Yᴴ) (rv s))ᴴ) * M).trace‖₊ ≤ ‖(Y * (E.F M - M)).trace + (Y * M).trace‖₊ -/ simp [F, mir, mul_sub, sum_mul, mul_sum, mul_assoc, (E.α _)ᴴ.trace_mul_comm]
  generalize E.F Y = F at a b
  --> F : CM n n;  a : ns F = bl (fun x => E.α x * F) fun x => E.α x * Yᴴ
  --> b : ‖(F * M).trace‖₊ ≤ fr Y * 1e-6 + ‖(Y * M).trace‖₊
  --> ⊢ fr F ≤ (0.9565 + 1e-5) * fr Y + ‖(Y * M).trace‖₊
  suffices fr F ≤ cS! * fr Y + (fr Y * 1e-6 + ‖(Y * M).trace‖₊) by
    --> this : fr F ≤ 0.9565 * fr Y + (fr Y * 1e-6 + ‖(Y * M).trace‖₊)
    grw [this, ← NNReal.coe_le_coe]; push_cast; /-> ⊢ 0.9565 * ↑(fr Y) + (↑(fr Y) * 1e-6 + ‖(Y * M).trace‖) ≤ (0.9565 + 1e-5) * ↑(fr Y) + ‖(Y * M).trace‖ -/ linarith only [(fr Y).coe_nonneg]
  let w (b : ℝ) (U : CM n n) := E.P * U + (b : ℂ) • ((1 - E.P) * U)
  have d (b U) : ∑ s, ns (E.α s * w b U) ≤ (cD! + cE!) * ns (E.P * U) + cD! * (b ^ 2 * ns ((1 - E.P) * U)) := by
    grw [E.drift']; /-> ⊢ (0.844 + 329 / 2000) * ns (E.P * w b U) + 0.844 * ns ((1 - E.P) * w b U) ≤ … -/ simp [w, mul_add, sub_mul, mul_sub, ns_smul, -Complex.coe_smul]
  have g (b c) := (bl_le c _ _).trans (add_le_add (mul_le_mul_of_nonneg_left (d b F) (sq_nonneg c)) (d b Yᴴ))
  --> g : ∀ (b c : ℝ), (2 * c * bl (fun s => E.α s * w b F) fun s => E.α s * w b Yᴴ) ≤ c ^ 2 * ((0.844 + 329 / 2000) * ns (E.P * F) + 0.844 * (b ^ 2 * ns ((1 - E.P) * F))) + ((0.844 + 329 / 2000) * ns (E.P * Yᴴ) + 0.844 * (b ^ 2 * ns ((1 - E.P) * Yᴴ)))
  obtain ⟨x, y, e⟩ : ∃ x y, ∀ b, bl (E.α · * w b F) (E.α · * w b Yᴴ) = bl (E.α · * (E.P * F)) (E.α · * (E.P * Yᴴ)) + b * x + b ^ 2 * y := by
    simp only [w]; generalize (1 - E.P) * F = U, (1 - E.P) * Yᴴ = V, E.P * F = U', E.P * Yᴴ = V'
    --> U V U' V' : Matrix n n ℂ
    --> ⊢ ∃ x y, ∀ (b : ℝ), (bl (fun x => E.α x * (U' + ↑b • U)) fun x => E.α x * (V' + ↑b • V)) = (bl (fun x => E.α x * U') fun x => E.α x * V') + b * x + b ^ 2 * y
    refine ⟨bl (E.α · * U) (E.α · * V') + bl (E.α · * U') (E.α · * V), bl (E.α · * U) (E.α · * V), fun b => ?_⟩
    --> b : ℝ
    --> ⊢ … = … + b * ((bl (fun x => E.α x * U) fun x => E.α x * V') + bl (fun x => E.α x * U') fun x => E.α x * V) + b ^ 2 * bl (fun x => E.α x * U) fun x => E.α x * V
    simp [bl, mir, Fin.sum_univ_three, mul_add, add_mul, -Complex.coe_smul]; ring
  have e1 := e 1
  --> e1 : (bl (fun x => E.α x * w 1 F) fun x => E.α x * w 1 Yᴴ) = (bl (fun x => E.α x * (E.P * F)) fun x => E.α x * (E.P * Yᴴ)) + 1 * x + 1 ^ 2 * y
  simp only [e, show ∀ U, w 1 U = U by simp [w, sub_mul]] at g
  --> g : ∀ (b c : ℝ), 2 * c * ((bl (fun x => E.α x * (E.P * F)) fun x => E.α x * (E.P * Yᴴ)) + b * x + b ^ 2 * y) ≤ …
  simp only [show ∀ U, w 1 U = U by simp [w, sub_mul]] at e1
  --> e1 : (bl (fun x => E.α x * F) fun x => E.α x * Yᴴ) = …
  have t := E.core_top _ _ (E.PP' F) (E.PP' Yᴴ)
  --> t : (bl (fun x => E.α x * (E.P * F)) fun x => E.α x * (E.P * Yᴴ)) ≤ 0.1884 * (ns (E.P * F) + ns (E.P * Yᴴ)) + (‖(E.P * F).trace‖ ^ 2 + ‖(E.P * Yᴴ).trace‖ ^ 2) / 3
  grw [E.top_le h F, ← norm_star (E.P * Yᴴ).trace, ← Matrix.trace_conjTranspose, Matrix.conjTranspose_mul, Matrix.trace_mul_comm Yᴴᴴ,
    E.PH, Y.conjTranspose_conjTranspose, E.top_le h] at t
  --> t : … ≤ … + (5.5 * ‖(F * M).trace‖ ^ 2 + 192e-4 * ns F + (5.5 * ‖(Y * M).trace‖ ^ 2 + 192e-4 * ns Y)) / 3
  have : ns F ≤ cK! / 2 * (ns F + ns Y) + 0.25 * (‖(F * M).trace‖ ^ 2 + ‖(Y * M).trace‖ ^ 2) := by
    linarith only [a, e1, g c1! 1, g (-c2!) (-1), t, E.pyth F, E.pyth Yᴴ, ns_H (M := Y), ns_nonneg (E.P * F), ns_nonneg (E.P * Yᴴ),
      ns_nonneg ((1 - E.P) * F), ns_nonneg ((1 - E.P) * Yᴴ), sq_nonneg ‖(F * M).trace‖, sq_nonneg ‖(Y * M).trace‖]
  apply fr_le; push_cast; rw [ns.eq_1 Y] at this
  --> this : ns F ≤ 0.95548 / 2 * (ns F + ↑(fr Y) ^ 2) + 0.25 * (‖(F * M).trace‖ ^ 2 + ‖(Y * M).trace‖ ^ 2)
  --> ⊢ ns F ≤ (0.9565 * ↑(fr Y) + (↑(fr Y) * 1e-6 + ‖(Y * M).trace‖)) ^ 2
  replace b := NNReal.coe_mono b; push_cast at b; grw [b] at this
  --> this : ns F ≤ 0.95548 / 2 * (ns F + ↑(fr Y) ^ 2) + 0.25 * ((↑(fr Y) * 1e-6 + ‖(Y * M).trace‖) ^ 2 + ‖(Y * M).trace‖ ^ 2)
  --> b : ‖(F * M).trace‖ ≤ ↑(fr Y) * 1e-6 + ‖(Y * M).trace‖
  nlinarith only [this, (fr Y).coe_nonneg, norm_nonneg (Y * M).trace]

def Mir (X Y : JM n n) : Prop := cs E.W * Xᴴ = SW Y * cs E.W
def K (Z : JM n n) : Maj := Fr (Z * cs E.W)
def pr (M : JM n n) : JM n n →ₗ[Jet] Jet := Matrix.traceLinearMap n Jet Jet ∘ₗ .mulRight Jet (cs E.W * SW (M * cs E.W))
lemma pr_apply (M Z) : E.pr M Z = (Z * cs E.W * SW (M * cs E.W)).trace := by simp [pr, mul_assoc]
attribute [irreducible] pr
def A' (s : S) : JM n n := TW (-E.k) (E.A s)
def dev (M : JM n n) : JM n n := M * cs E.W - cs ((361 / 512 : ℂ) • E.P)
def T : JM n n →+ JM n n := .mk' (fun Z => TW (-E.k) (EE E.A E.A Z)) (by simp)
lemma T_apply (Z) : E.T Z = TW (-E.k) (EE E.A E.A Z) := by simp [T]
attribute [irreducible] T
def res (M : JM n n) : JM n n := E.T M - Jet.two 1 1 • M
def ball (M : JM n n) : Prop := Fr (E.dev M) ≤ mE ∧ ab (E.dev M * cs E.P).trace ≤ mT ∧ (E.K (E.res M)).o ≤ 1e-6

variable {E} {X Y Z M M' : JM n n} {c : Jet} {t : ℝ} {U V U' V' : P → JM n n}
lemma Mir.eq (h : E.Mir X Y) : X * cs E.W = cs E.W * SW Yᴴ := by simpa using congrArg (·ᴴ) h
lemma Mir.symm (h : E.Mir X Y) : E.Mir Y X := by simpa [Mir] using congrArg SW h.eq.symm
lemma Mir.tw (h : E.Mir X Y) (t) : E.Mir (TW (-t) X) (TW t Y) := by simpa [Mir] using congrArg (TW (-t)) h
lemma mirA (s) : E.Mir (E.A s) (mir E.A' s) := E.sym s
lemma mirA' (s) : E.Mir (E.A' s) (mir E.A s) := by simpa [mir, A'] using (E.mirA s).tw E.k
lemma K_add : E.K (X + Y) ≤ E.K X + E.K Y := by rw [K, add_mul]; /-> ⊢ Fr (X * cs E.W + Y * cs E.W) ≤ E.K X + E.K Y -/ exact Fr_add
lemma K_sub : E.K (X - Y) ≤ E.K X + E.K Y := by rw [K, sub_mul]; /-> ⊢ Fr (X * cs E.W - Y * cs E.W) ≤ E.K X + E.K Y -/ exact Fr_sub
lemma K_smul : E.K (c • X) ≤ ab c * E.K X := by rw [K, smul_mul_assoc]; /-> ⊢ Fr (c • (X * cs E.W)) ≤ ab c * E.K X -/ exact Fr_smul
@[simp] lemma K_TW : E.K (TW t X) = E.K X := by simpa [K] using Fr_TW (t := t) (Z := X * cs E.W)
lemma Fr_le_K : Fr X ≤ E.K X * .C 1e40 := by
  refine le_trans ?_ ((Fr_mul' (Y := cs E.G)).trans (mul_le_mul' le_rfl (On_le.trans (by simp [Fr_cs, Maj.le_iff, E.Gn]))))
  --> ⊢ Fr X ≤ Fr (X * cs E.W * cs E.G)
  simp [mul_assoc, ← map_mul, E.WG]
lemma pr_le : ab (E.pr M Z) ≤ E.K Z * (E.K M).sw := by grw [pr_apply, ab_tr, Fr_SW]; /-> ⊢ Fr (Z * cs E.W) * (Fr (M * cs E.W)).sw ≤ E.K Z * (E.K M).sw -/ rfl
lemma pr_comm : E.pr M Z = sw (E.pr Z M) := by rw [pr_apply, Matrix.trace_mul_comm]; /-> ⊢ (SW (M * cs E.W) * (Z * cs E.W)).trace = sw ((E.pr Z) M) -/ simp [pr_apply, sw_tr]
lemma pr_tw : tw t (E.pr M Z) = E.pr (TW (-t) M) (TW t Z) := by simp [pr_apply, tw_tr]
lemma pr_star : star (E.pr M Z) = E.pr Mᴴ Zᴴ := by
  rw [pr_apply, mul_assoc, ← Matrix.trace_conjTranspose, Matrix.conjTranspose_mul, Matrix.trace_mul_comm]; /-> ⊢ (Zᴴ * (cs E.W * SW (M * cs E.W))ᴴ).trace = (E.pr Mᴴ) Zᴴ -/ simp [pr_apply, mul_assoc]
lemma pr_H (h : E.Mir X Y) : E.pr M (Xᴴ * Z) = E.pr (M * Y) Z := by
  simp only [pr_apply, mul_assoc, Matrix.trace_mul_comm Xᴴ, map_mul, SW_cs, show _ = _ from h]
lemma pr_EE (h : ∀ s, E.Mir (U s) (U' s)) (h' : ∀ s, E.Mir (V s) (V' s)) : E.pr M (EE U V Z) = E.pr (EE V' U' M) Z := by
  simp only [pr_comm (Z := Z), EE_apply, map_sum, pr_H (h _), pr_H (h' _).symm]; /-> ⊢ ∑ x, (E.pr (M * U' x)) (Z * V x) = ∑ x, sw ((E.pr (Z * V x)) (M * U' x)) -/ simp only [← pr_comm]
lemma T_eq : E.T Z = EE E.A' E.A' (TW (-E.k) Z) := (E.T_apply Z).trans EE_TW
lemma pr_T : E.pr M (E.T Z) = tw (-E.k) (E.pr (E.T M) Z) := by rw [T_eq, pr_EE mirA' mirA', EE_mir, pr_tw]; /-> ⊢ (E.pr ((EE E.A E.A) M)) ((TW (-E.k)) Z) = (E.pr ((TW (- -E.k)) (E.T M))) ((TW (-E.k)) Z) -/ simp [T_apply]
lemma T_smul : E.T (c • Z) = tw (-E.k) c • E.T Z := by simp [T_apply]
lemma T_H : (E.T Z)ᴴ = E.T Zᴴ := by simp [T_apply, EE_H]

def FF (U V : S → JM n n) (Y : JM n n) : JM n n := ∑ s, (U s)ᴴ * SW (mir (V · * SW Yᴴ) s)ᴴ
lemma FF_le {U V} : Fr (FF U V Y) ≤ (Os U).sw * (Os V * Fr Y) := by grw [FF, Fs_pop, Fs_SW, Fs_H, Fs_mir, Fs_mul, Fr_SW, Fr_H]; /-> ⊢ (Os U).sw * (Os V * (Fr Y).sw.sw).sw.sw ≤ (Os U).sw * (Os V * Fr Y) -/ rfl
lemma T_FF : E.T Z * cs E.W = FF E.A' E.A (TW (-E.k) (Z * cs E.W)) := by
  simp [T_eq, EE_apply, FF, sum_mul, mul_assoc, (E.mirA' _).eq, mir]
lemma An' : Os E.A' ≤ mA := Os_TW.trans_le E.An
lemma K_T : E.K (E.T Z) ≤ mA.sw * mA * E.K Z := by grw [K, T_FF, FF_le, An', E.An, Fr_TW, mul_assoc, K]

lemma contract (h : E.ball M) : E.K (E.T Z) ≤ mS0 * E.K Z + ab (E.pr M Z) := by
  have b : E.ball₀ (cp .o (M * cs E.W)) := by simpa [ball₀, Fr, dev, cp_cs] using (Maj.le_iff.1 h.1).1
  have a (Z) : ab (Z * cs E.W * cs (cp .o (M * cs E.W))).trace ≤ ab (E.pr M Z) + E.K Z * mE.nil.sw := by
    grw [← h.1, dev, ← Fr_nil, ← Fr_SW, K, ← ab_tr, ← ab_sub]; /-> ⊢ … ≤ ab ((E.pr M) Z - (Z * cs E.W * SW (M * cs E.W - cs ((cp Ix.o) (M * cs E.W)))).trace) -/ simp [pr_apply, mul_sub]
  have b' := h.2.2
  --> b' : (E.K (E.res M)).o ≤ 1e-6
  rw [K, res, sub_mul, T_FF, Fr, nm_o, show cp .o _ = E.F (cp .o (M * cs E.W)) - cp .o (M * cs E.W) by
    simp [F, FF, mir, α, A', cp_mul, cp_H, cp_SW, cp_TW, cp_cs, cp_smul, Jet.two]] at b'
  --> b' : fr (E.F ((cp Ix.o) (M * cs E.W)) - (cp Ix.o) (M * cs E.W)) ≤ 1e-6
  have c (Y) : Fr (FF (cs ∘ E.α) (cs ∘ E.α) Y) ≤ .C (cS! + 1e-5) * Fr Y + ab (Y * cs (cp .o (M * cs E.W))).trace := by
    rw [Fr, Fr, ← nm_smul]; refine nm_add fun k => ?_
    --> k : Ix  ⊢ fr ((cp k) (FF (⇑cs ∘ E.α) (⇑cs ∘ E.α) Y)) ≤ (0.9565 + 1e-5) * fr ((cp k) Y) + ‖↑… k‖₊
    grw [cp_tr, cp_mul_cs, ← E.core b b']; /-> ⊢ fr ((cp k) (FF (⇑cs ∘ E.α) (⇑cs ∘ E.α) Y)) ≤ fr (E.F ((cp k) Y)) -/ simp [F, FF, mir, cp_cs_mul, cp_mul_cs]
  have d (Y) : FF E.A' E.A Y = FF (cs ∘ E.α) (cs ∘ E.α) Y + FF (fun s => E.A' s - cs (cp .o (E.A' s))) E.A Y +
      FF (fun s => cs (cp .o (E.A s))) (fun s => E.A s - cs (cp .o (E.A s))) Y := by
    simp [FF, mir, α, A', cp_TW, sub_mul, mul_sub, smul_sub]; /-> ⊢ ∑ x, sn x • ((TW (-E.k)) (E.A x)ᴴ * (Y * SW (E.A (rv x))ᴴ)) = ∑ x, sn x • (cs ((cp Ix.o) (E.A x))ᴴ * (Y * cs ((cp Ix.o) (E.A (rv x)))ᴴ)) + (∑ x, sn x • ((TW (-E.k)) (E.A x)ᴴ * (Y * SW (E.A (rv x))ᴴ)) - ∑ x, sn x • (cs ((cp Ix.o) (E.A x))ᴴ * (Y * SW (E.A (rv x))ᴴ))) + (∑ x, sn x • (cs ((cp Ix.o) (E.A x))ᴴ * (Y * SW (E.A (rv x))ᴴ)) - ∑ x, sn x • (cs ((cp Ix.o) (E.A x))ᴴ * (Y * cs ((cp Ix.o) (E.A (rv x)))ᴴ))) -/ abel
  grw [K, T_FF, d, Fr_add, Fr_add, c, FF_le, FF_le, Os_nil.1, Os_nil.1, Os_nil.2, show Maj.C (Os E.A).o ≤ .C mA.o from ⟨E.An.1, le_rfl⟩,
    An', E.An, Fr_TW, ← TW_cs (t := -E.k) (M := cp _ _), ← map_mul, ← tw_tr, ab_tw, a, ← K,
    ← show .C (cS! + 1e-5) + mE.nil.sw + mA.nil.sw * mA + (Maj.C mA.o).sw * mA.nil ≤ mS0 by maj]
  --> ⊢ Maj.C (0.9565 + 1e-5) * E.K Z + (ab ((E.pr M) Z) + E.K Z * mE.nil.sw) + mA.nil.sw * (mA * E.K Z) + (Maj.C mA.o).sw * (mA.nil * E.K Z) ≤ (Maj.C (0.9565 + 1e-5) + mE.nil.sw + mA.nil.sw * mA + (Maj.C mA.o).sw * mA.nil) * E.K Z + ab ((E.pr M) Z)
  apply le_of_eq; /-> ⊢ Maj.C (0.9565 + 1e-5) * E.K Z + (ab ((E.pr M) Z) + E.K Z * mE.nil.sw) + mA.nil.sw * (mA * E.K Z) + (Maj.C mA.o).sw * (mA.nil * E.K Z) = (Maj.C (0.9565 + 1e-5) + mE.nil.sw + mA.nil.sw * mA + (Maj.C mA.o).sw * mA.nil) * E.K Z + ab ((E.pr M) Z) -/ ring
end Gauge

end Sg
end
end

section -- G.Fix

set_option maxHeartbeats 400000
set_option synthInstance.maxHeartbeats 200000
set_option autoImplicit false
set_option maxSynthPendingDepth 3
set_option exponentiation.threshold 10000
noncomputable section
namespace Sg
open Finset Function
open scoped ComplexInnerProductSpace ComplexConjugate

open scoped NNReal Matrix Matrix.Norms.L2Operator
open Jet (tw sw two)
variable {n : Type} [Fintype n] [DecidableEq n] {Z Z' M M' : JM n n}

namespace Gauge
variable (E : Gauge n)
def φ (M : JM n n) : JM n n →ₗ[Jet] Jet := Ring.inverse (E.pr M M) • E.pr M
lemma φ_apply : E.φ M Z = Ring.inverse (E.pr M M) * E.pr M Z := rfl
attribute [irreducible] φ
lemma Fr_P : Fr (cs E.P) ≤ .C 1.415 ∧ Fr (cs ((361 / 512 : ℂ) • E.P)) ≤ 1 := by
  have : fr E.P ≤ 1.415 := fr_le (by norm_num [ns_re])
  simp only [Fr_cs, fr_smul]; simp [Maj.le_iff, this]; grw [this]; /-> ⊢ 361 / 512 * 1.415 ≤ 1 -/ nn
variable {E}
lemma ball.K (h : E.ball M) : E.K M ≤ 1 + mE := by grw [← h.1, ← E.Fr_P.2, ← Fr_add, dev, add_sub_cancel, Gauge.K]
lemma ball.pr (h : E.ball M) : ab (E.pr M M - 1) ≤ mK1 := by
  have : E.pr M M - 1 = (2 * (361 / 512) ^ 2 - 1 : ℂ) • 1 + (E.dev M * SW (E.dev M)).trace +
      (361 / 512 : ℂ) • ((E.dev M * cs E.P).trace + sw (E.dev M * cs E.P).trace) := by
    have : (cs E.P * cs E.P).trace = (2 : ℂ) • 1 := by simp only [← map_mul, ← E.trP, E.PP]; /-> ⊢ Matrix.trace (cs E.P) = Matrix.trace E.P • 1 -/ simp [Matrix.trace, cs_apply, sum_smul]
    simp [pr_apply, dev, sub_mul, mul_sub, this, sw_tr, (cs E.P).trace_mul_comm (_ * _)]; /-> ⊢ (M * cs E.W * (SW M * cs E.W)).trace - 1 = (2 * (361 / 512) ^ 2 - 1) • 1 + (Matrix.trace (M * cs E.W * (SW M * cs E.W)) - (361 / 512) • (SW M * cs E.W * cs E.P).trace - (361 / 512) • (Matrix.trace (M * cs E.W * cs E.P) - (361 / 512) • 2 • 1)) + ((361 / 512) • (Matrix.trace (M * cs E.W * cs E.P) - (361 / 512) • 2 • 1) + (361 / 512) • (Matrix.trace (SW M * cs E.W * cs E.P) - (361 / 512) • 2 • 1)) -/ module
  grw [this, ab_add, ab_add, ab_smul, ab_smul, ab_add, ab_sw, h.2.1, ab_tr, Fr_SW, h.1]; /-> ⊢ Maj.C ‖2 * (361 / 512) ^ 2 - 1‖₊ * ab 1 + mE * mE.sw + Maj.C ‖361 / 512‖₊ * (mT + mT.sw) ≤ mK1 -/ maj
lemma ball.inv (h : E.ball M) : E.φ M M = 1 ∧ ab (Ring.inverse (E.pr M M)) ≤ mK ∧ ab (Ring.inverse (E.pr M M) - 1) ≤ mK1 * mK :=
  E.φ_apply ▸ ab_inv h.pr (by maj)
lemma ball.φ_le (h : E.ball M) : ab (E.φ M Z) ≤ mK * ab (E.pr M Z) := by grw [φ_apply, ab_mul, h.inv.2.1]
lemma ball.ker (h : E.ball M) (h0 : E.φ M Z = 0) : E.pr M Z = 0 := by have := h.inv.1; rw [φ_apply] at this h0; /-> h0 : Ring.inverse ((E.pr M) M) * (E.pr M) Z = 0;  this : Ring.inverse ((E.pr M) M) * (E.pr M) M = 1 -/ grind
lemma ball.decay (h : E.ball M) (h0 : E.φ M Z = 0) : E.K (E.T Z) ≤ mS0 * E.K Z := by simpa [h.ker h0] using contract (Z := Z) h
lemma ball.proj (h : E.ball M) (h' : E.ball M') : E.K (Z - E.φ M Z • M') ≤ mP * E.K Z := by
  have p := E.Fr_P.2
  --> p : Fr (cs ((361 / 512) • E.P)) ≤ 1
  have a (Y : JM n n) : Fr (Y - (Y * cs ((361 / 512 : ℂ) • E.P)).trace • cs ((361 / 512 : ℂ) • E.P)) ≤ Fr Y := nm_mono fun k => fr_le <| by
    --> Y : JM n n;  k : Ix
    --> ⊢ ns ((cp k) (Y - (Y * cs ((361 / 512) • E.P)).trace • cs ((361 / 512) • E.P))) ≤ ↑(fr ((cp k) Y)) ^ 2
    rw [map_sub, show ∀ (c : Jet) (M : CM n n), cp k (c • cs M) = c k • M by cases k <;> simp [cp_smul, cp_cs], cp_tr, cp_mul_cs, ← ns]
    --> ⊢ ns ((cp k) Y - ((cp k) Y * (361 / 512) • E.P).trace • (361 / 512) • E.P) ≤ ns ((cp k) Y)
    generalize cp k Y = U
    --> U : CM n n  ⊢ ns (U - (U * (361 / 512) • E.P).trace • (361 / 512) • E.P) ≤ ns U
    have : (Uᴴ * E.P).trace = star (U * E.P).trace := by rw [← Matrix.trace_conjTranspose, Matrix.conjTranspose_mul, E.PH, Matrix.trace_mul_comm]
    simp [ns_re, sub_mul, mul_sub, this, E.P.trace_mul_comm U, map_ofNat]
    linarith [sq_nonneg (U * E.P).trace.re, sq_nonneg (U * E.P).trace.im]
  set P := cs ((361 / 512 : ℂ) • E.P) with hP
  have : (Z - E.φ M Z • M') * cs E.W = Z * cs E.W - (Z * cs E.W * P).trace • P - ((Z * cs E.W * P).trace • E.dev M' +
      ((Z * cs E.W * SW (E.dev M)).trace + (Ring.inverse (E.pr M M) - 1) * E.pr M Z) • (M' * cs E.W)) := by
    simp only [φ_apply, pr_apply E M Z, dev, map_sub, SW_cs, mul_sub, Matrix.trace_sub, sub_mul, smul_mul_assoc, hP]; module
  grw [Gauge.K, this, Fr_sub, a, Fr_add, Fr_smul, Fr_smul, ab_add, ab_mul, ab_tr, ab_tr, pr_le, Fr_SW, h.1, h'.1, p, h.inv.2.2, h.K,
    ← Gauge.K, ← Gauge.K, h'.K, ← show 1 + mE + (mE.sw + mK1 * mK * (1 + mE).sw) * (1 + mE) ≤ mP by maj]
  --> ⊢ E.K Z + (E.K Z * 1 * mE + (E.K Z * mE.sw + mK1 * mK * (E.K Z * (1 + mE).sw)) * (1 + mE)) ≤ (1 + mE + (mE.sw + mK1 * mK * (1 + mE).sw) * (1 + mE)) * E.K Z
  apply le_of_eq; /-> ⊢ E.K Z + (E.K Z * 1 * mE + (E.K Z * mE.sw + mK1 * mK * (E.K Z * (1 + mE).sw)) * (1 + mE)) = (1 + mE + (mE.sw + mK1 * mK * (1 + mE).sw) * (1 + mE)) * E.K Z -/ ring

lemma banach {s : Set (JM n n)} {Y d} (hs : s = {Z | Zᴴ = Z ∧ E.φ Y Z = 1 ∧ E.K (Z - Y) ≤ d}) (h0 : Y ∈ s) {f}
    (h1 : Set.MapsTo f s s) (h2 : ∀ Z ∈ s, ∀ Z' ∈ s, E.K (f Z - f Z') ≤ mS * E.K (Z - Z')) : ∃ Z ∈ s, f Z = Z := by
  let : Norm (JM n n) := ⟨fun Z => (E.K Z).size⟩
  have c : NormedSpace.Core ℂ (JM n n) := ⟨⟨fun _ => Maj.size_nonneg,
    fun c Z => show Maj.size _ = _ * Maj.size _ by simp [K, Fr_csmul, Maj.size]; /-> ⊢ ‖c‖ * ↑(Fr (Z * cs E.W)).o + 1e-5 * (‖c‖ * ↑(Fr (Z * cs E.W)).p + ‖c‖ * ↑(Fr (Z * cs E.W)).q) + 1e-10 * (‖c‖ * ↑(Fr (Z * cs E.W)).w) = ‖c‖ * (↑(Fr (Z * cs E.W)).o + 1e-5 * (↑(Fr (Z * cs E.W)).p + ↑(Fr (Z * cs E.W)).q) + 1e-10 * ↑(Fr (Z * cs E.W)).w) -/ ring,
    fun _ _ => (Maj.size_mono K_add).trans_eq Maj.size_add⟩, fun Z => ⟨fun h => Fr_eq_zero (by
      --> Z : JM n n;  h : ‖Z‖ = 0  ⊢ Fr Z ≤ 0
      grw [E.Fr_le_K, Maj.le_all (x := E.K Z) (a := 0) (h.trans_le (by simp))]; /-> ⊢ Maj.all 0 * Maj.C 1e40 ≤ 0 -/ exact (zero_mul _).le),
    fun h => show Maj.size _ = _ by simp [h, K, Maj.size]⟩⟩
  let := NormedAddCommGroup.ofCore c
  let := NormedSpace.ofCore c
  have a (k) : Continuous (cp k : JM n n → CM n n) := LinearMap.continuous_of_finiteDimensional _
  have := FiniteDimensional.complete ℂ (JM n n)
  --> this : CompleteSpace (JM n n)
  have b : IsClosed s := by
    rw [hs]; refine .and ?_ (.and ?_ (nm_closed (fun k => ?_) _))
    --> ⊢ IsClosed {x | xᴴ = x}
    · simp only [show ∀ Z : JM n n, Zᴴ = Z ↔ _ from fun Z => ⟨fun h _ => by rw [h], cp_ext⟩, cp_H, Set.setOf_forall]
      --> ⊢ IsClosed (⋂ i, {x | i.sg • ((cp i.bar) x)ᴴ = (cp i) x})
      exact isClosed_iInter fun k => isClosed_eq ((a _).matrix_conjTranspose.const_smul k.sg) (a k)
    --> ⊢ IsClosed {x | (E.φ Y) x = 1}
    · simp only [Jet.ext_iff, Set.setOf_forall]
      --> ⊢ IsClosed (⋂ i, {x | ↑((E.φ Y) x) i = ↑1 i})
      exact isClosed_iInter fun k => isClosed_eq (LinearMap.continuous_of_finiteDimensional (𝕜 := ℂ)
        ⟨⟨fun Z => (E.φ Y Z).get k, by simp⟩, by simp⟩) continuous_const
    --> k : Ix  ⊢ Continuous fun x => fr ((cp k) ((x - Y) * cs E.W))
    · simp only [cp_mul_cs, map_sub, fr, vc]; /-> ⊢ Continuous fun x => ‖WithLp.toLp 2 fun x_1 => (((cp k) x - (cp k) Y) * E.W) x_1.1 x_1.2‖₊ -/ fun_prop
  refine (ContractingWith.exists_fixedPoint' (K := 0.99) b.isComplete h1 ⟨by norm_num, .of_dist_le_mul fun x y => ?_⟩ h0
    (edist_ne_top _ _)).imp fun _ h => ⟨h.1, h.2.1⟩
  --> x y : ↑s  ⊢ dist (Set.MapsTo.restrict f s s h1 x) (Set.MapsTo.restrict f s s h1 y) ≤ ↑0.99 * dist x y
  simp only [Subtype.dist_eq, dist_eq_norm]
  --> ⊢ ‖↑(Set.MapsTo.restrict f s s h1 x) - ↑(Set.MapsTo.restrict f s s h1 y)‖ ≤ ↑0.99 * ‖↑x - ↑y‖
  exact (Maj.size_mono (h2 _ x.2 _ y.2)).trans (Maj.size_mul (by norm_num [Maj.size]) le_rfl)
end Gauge

structure Env (n : Type) [Fintype n] [DecidableEq n] extends Gauge n where
  Y : JM n n
  YH : Yᴴ = Y
  Y1 : Fr (toGauge.dev Y) ≤ mE0
  Y2 : ab (toGauge.dev Y * cs P).trace ≤ mT0
  Y3 : toGauge.K (toGauge.res Y) ≤ mZ

namespace Env
open Gauge
variable (E : Env n)
abbrev ζ := E.K (E.res E.Y)
def near (Z : JM n n) : Prop := Zᴴ = Z ∧ E.φ E.Y Z = 1 ∧ E.K (Z - E.Y) ≤ mD * E.ζ
def ga (Z : JM n n) : Jet := Ring.inverse (E.φ E.Y (E.T Z))
variable {E}

lemma to_ball (h : E.K (Z - E.Y) ≤ mD * E.ζ) : E.ball Z := by
  grw [ζ, E.Y3] at h
  --> h : E.K (Z - E.Y) ≤ mD * mZ
  have a : E.dev Z = E.dev E.Y + (Z - E.Y) * cs E.W := by simp [dev, sub_mul]
  refine ⟨?_, ?_, (Maj.le_iff.1 (?_ : _ ≤ mZ + (mA.sw * mA * (mD * mZ) + ab (two 1 1) * (mD * mZ)))).1.trans (by rw [ab_two]; /-> ⊢ (mZ + (mA.sw * mA * (mD * mZ) + { o := ‖1‖₊, p := 0, q := 0, w := ‖1‖₊ } * (mD * mZ))).o ≤ 1e-6 -/ nn)⟩
  --> ⊢ Fr (E.dev Z) ≤ mE
  · grw [a, Fr_add, E.Y1, ← K, h]; /-> ⊢ mE0 + mD * mZ ≤ mE -/ maj
  --> ⊢ ab (E.dev Z * cs E.P).trace ≤ mT
  · grw [a, add_mul, Matrix.trace_add, ab_add, E.Y2, ab_tr, ← K, h, E.Fr_P.1]; /-> ⊢ mT0 + mD * mZ * Maj.C 1.415 ≤ mT -/ maj
  --> ⊢ E.K (E.res Z) ≤ mZ + (mA.sw * mA * (mD * mZ) + ab (two 1 1) * (mD * mZ))
  · grw [← h, ← K_T, ← K_smul, ← K_sub, ← E.Y3, ← K_add]; refine (congrArg E.K ?_).le; simp only [res, map_sub]; /-> ⊢ E.T Z - two 1 1 • Z = E.T E.Y - two 1 1 • E.Y + (E.T Z - E.T E.Y - two 1 1 • (Z - E.Y)) -/ module
lemma Yb : E.ball E.Y := to_ball (by simp [K])
lemma Yn : E.near E.Y := ⟨E.YH, Yb.inv.1, by simp [K]⟩
lemma small (h : E.φ E.Y Z = 0) : ab (E.φ E.Y (E.T Z)) ≤ mK * (E.K Z * mZ.sw) := by
  grw [Yb.φ_le, pr_T, ab_tw, ← E.Y3, ← pr_le]
  --> ⊢ mK * ab ((E.pr (E.T E.Y)) Z) ≤ mK * ab ((E.pr (E.res E.Y)) Z)
  have := Yb.ker h
  --> this : (E.pr E.Y) Z = 0
  simp only [pr_comm (Z := Z)] at this ⊢; /-> this : sw ((E.pr Z) E.Y) = 0  ⊢ mK * ab (sw ((E.pr Z) (E.T E.Y))) ≤ mK * ab (sw ((E.pr Z) (E.res E.Y))) -/ simp [res, this]
lemma near.la (h : E.near Z) : ab (E.φ E.Y (E.T Z) - two 1 1) ≤ mM * E.ζ := by
  trans ab (E.φ E.Y (E.res E.Y) + E.φ E.Y (E.T (Z - E.Y)))
  --> ⊢ ab ((E.φ E.Y) (E.T Z) - two 1 1) ≤ ab ((E.φ E.Y) (E.res E.Y) + (E.φ E.Y) (E.T (Z - E.Y)))
  · simp [res, Yn.2.1]
  --> ⊢ ab ((E.φ E.Y) (E.res E.Y) + (E.φ E.Y) (E.T (Z - E.Y))) ≤ mM * E.ζ
  grw [ab_add, small (by simp [h.2.1, Yn.2.1]), h.2.2, Yb.φ_le, pr_le, Yb.K, ← show mK * ((1 + mE).sw + mD * mZ.sw) ≤ mM by maj]
  --> ⊢ mK * (E.K (E.res E.Y) * (1 + mE).sw) + mK * (mD * E.ζ * mZ.sw) ≤ mK * ((1 + mE).sw + mD * mZ.sw) * E.ζ
  apply le_of_eq; /-> ⊢ mK * (E.K (E.res E.Y) * (1 + mE).sw) + mK * (mD * E.ζ * mZ.sw) = mK * ((1 + mE).sw + mD * mZ.sw) * E.ζ -/ ring
lemma near.la' (h : E.near Z) : ab (E.φ E.Y (E.T Z) - two 1 1) ≤ mL := by grw [h.la, ζ, E.Y3]; /-> ⊢ mM * mZ ≤ mL -/ maj
lemma near.inv (h : E.near Z) : E.ga Z * E.φ E.Y (E.T Z) = 1 ∧ ab (E.ga Z) ≤ mN :=
  (ab_inv (s := mL + ab (two 0 1)) (by grw [← h.la', ← ab_add]; refine (congrArg ab ?_).le; /-> ⊢ (E.φ E.Y) (E.T Z) - 1 = (E.φ E.Y) (E.T Z) - two 1 1 + two 0 1 -/ ext ⟨⟩ <;> simp [two])
    (by rw [ab_two]; maj)).imp_right (·.1)
lemma near.lip (h : E.near Z) (h' : E.near Z') (b : E.ball (E.ga Z' • E.T Z')) :
    E.K (E.ga Z • E.T Z - E.ga Z' • E.T Z') ≤ mS * E.K (Z - Z') := by
  have : E.φ E.Y (Z - Z') = 0 := by simp [h.2.1, h'.2.1]
  trans E.K (E.ga Z • (E.T (Z - Z') - E.φ E.Y (E.T (Z - Z')) • E.ga Z' • E.T Z'))
  --> ⊢ … ≤ E.K (E.ga Z • (E.T (Z - Z') - (E.φ E.Y) (E.T (Z - Z')) • E.ga Z' • E.T Z'))
  · have := h.inv.1; have := h'.inv.1
    --> this✝ : E.ga Z * (E.φ E.Y) (E.T Z) = 1;  this : E.ga Z' * (E.φ E.Y) (E.T Z') = 1
    refine (congrArg E.K ?_).le; simp only [map_sub]; /-> ⊢ E.ga Z • E.T Z - E.ga Z' • E.T Z' = E.ga Z • (E.T Z - E.T Z' - ((E.φ E.Y) (E.T Z) - (E.φ E.Y) (E.T Z')) • E.ga Z' • E.T Z') -/ match_scalars <;> grind
  --> ⊢ E.K (E.ga Z • (E.T (Z - Z') - (E.φ E.Y) (E.T (Z - Z')) • E.ga Z' • E.T Z')) ≤ mS * E.K (Z - Z')
  grw [K_smul, K_sub, K_smul, b.K, small this, Yb.decay this, h.inv.2, ← show mN * (mS0 + mK * mZ.sw * (1 + mE)) ≤ mS by maj]
  --> ⊢ mN * (mS0 * E.K (Z - Z') + mK * (E.K (Z - Z') * mZ.sw) * (1 + mE)) ≤ mN * (mS0 + mK * mZ.sw * (1 + mE)) * E.K (Z - Z')
  apply le_of_eq; /-> ⊢ mN * (mS0 * E.K (Z - Z') + mK * (E.K (Z - Z') * mZ.sw) * (1 + mE)) = mN * (mS0 + mK * mZ.sw * (1 + mE)) * E.K (Z - Z') -/ ring

variable (E)
lemma exists_fix : ∃ Z, E.near Z ∧ E.ga Z • E.T Z = Z := by
  have a : E.K (E.ga E.Y • E.T E.Y - E.Y) ≤ mN * mP * E.ζ := by
    grw [mul_assoc, ← Yb.proj Yb, ← E.Yn.inv.2, ← K_smul]
    --> ⊢ E.K (E.ga E.Y • E.T E.Y - E.Y) ≤ E.K (E.ga E.Y • (E.res E.Y - (E.φ E.Y) (E.res E.Y) • E.Y))
    have := E.Yn.inv.1
    --> this : E.ga E.Y * (E.φ E.Y) (E.T E.Y) = 1
    refine (congrArg E.K ?_).le; simp [res, Yn.2.1]; /-> ⊢ E.ga E.Y • E.T E.Y - E.Y = E.ga E.Y • (E.T E.Y - two 1 1 • E.Y - ((E.φ E.Y) (E.T E.Y) - two 1 1) • E.Y) -/ match_scalars <;> grind
  have b (Z) (h : E.near Z) : E.near (E.ga Z • E.T Z) := by
    refine ⟨by simp [ga, φ_apply, ← Ring.inverse_star, pr_star, T_H, h.1, E.YH], by simp [h.inv.1], ?_⟩
    --> ⊢ E.K (E.ga Z • E.T Z - E.Y) ≤ mD * E.ζ
    grw [← sub_add_sub_cancel _ (E.ga E.Y • E.T E.Y), K_add, a, h.lip Yn (to_ball (a.trans (mul_le_mul' (by maj) le_rfl))), h.2.2,
      ← mul_assoc, ← add_mul]
    --> ⊢ (mS * mD + mN * mP) * E.ζ ≤ mD * E.ζ
    exact mul_le_mul' (by maj) le_rfl
  exact E.banach rfl E.Yn b fun _ h _ h' => near.lip h h' (to_ball (b _ h').2.2)

@[irreducible] def X : JM n n := E.exists_fix.choose
lemma X_spec : E.near E.X ∧ E.ga E.X • E.T E.X = E.X := by rw [X]; /-> ⊢ E.near ⋯.choose ∧ E.ga ⋯.choose • E.T ⋯.choose = ⋯.choose -/ exact E.exists_fix.choose_spec
lemma Xn : E.near E.X := E.X_spec.1
lemma Xb : E.ball E.X := to_ball E.Xn.2.2
def _root_.Sg.oo (ζ ζ' y : Maj) : Maj := mO * (mN * (mC * ζ + (mC * ζ).sw + ζ' + mM * ζ * y))
abbrev o := oo E.ζ (Fr (E.res E.Y)) (Fr E.Y)

lemma On_X : On (E.X - E.Y) ≤ E.o := by
  refine Maj.solve (s := mN * mQ.sw * mQ) (by maj) ?_
  --> ⊢ On (E.X - E.Y) ≤ mN * (mC * E.ζ + (mC * E.ζ).sw + Fr (E.res E.Y) + mM * E.ζ * Fr E.Y) + mN * mQ.sw * mQ * On (E.X - E.Y)
  have e : E.X - E.Y = E.ga E.X • (E.T (E.X - E.Y) + E.res E.Y - (E.φ E.Y (E.T E.X) - two 1 1) • E.Y) := by
    simp only [res, map_sub, smul_sub, smul_add, sub_smul, smul_smul, E.X_spec.2, E.Xn.inv.1]; /-> ⊢ E.X - E.Y = E.X - E.ga E.X • E.T E.Y + (E.ga E.X • E.T E.Y - (E.ga E.X * two 1 1) • E.Y) - (1 • E.Y - (E.ga E.X * two 1 1) • E.Y) -/ module
  have h : (E.T (E.X - E.Y))ᴴ = E.T (E.X - E.Y) := by simp [T_H, E.YH, E.Xn.1]
  have k := E.Xn.2.2
  --> k : E.K (E.X - E.Y) ≤ mD * E.ζ
  generalize E.X - E.Y = D at e h k
  --> D : JM n n;  e : D = E.ga E.X • (E.T D + E.res E.Y - ((E.φ E.Y) (E.T E.X) - two 1 1) • E.Y)
  --> h : (E.T D)ᴴ = E.T D;  k : E.K D ≤ mD * E.ζ
  --> ⊢ On D ≤ mN * (mC * E.ζ + (mC * E.ζ).sw + Fr (E.res E.Y) + mM * E.ζ * Fr E.Y) + mN * mQ.sw * mQ * On D
  have a : On (E.T D * cs E.P) ≤ mC * E.ζ := by
    grw [← one_mul E.P, ← E.WG, mul_assoc, map_mul, ← mul_assoc, On_le, Fr_mul', ← K, K_T, k,
      show On _ ≤ .C 1.5 by rw [On_cs]; simp [Maj.le_iff, E.GP], ← mul_assoc, mul_right_comm]
    --> ⊢ mA.sw * mA * mD * Maj.C 1.5 * E.ζ ≤ mC * E.ζ
    exact mul_le_mul' (by maj) le_rfl
  have q : On (cs (1 - E.P)) ≤ 1 := by rw [On_cs]; /-> ⊢ Maj.C ‖1 - E.P‖₊ ≤ 1 -/ exact ⟨(IsStarProjection.one_sub ⟨E.PP, E.PH⟩).norm_le, le_rfl⟩
  have b : E.T D = TW (-E.k) (EE (E.A · * cs (1 - E.P)) (E.A · * cs (1 - E.P)) D) + E.T D * cs E.P + (cs (1 - E.P) * (E.T D * cs E.P))ᴴ := by
    simp only [Matrix.conjTranspose_mul, h]; simp [T_apply, EE_apply, Fin.sum_univ_three]; noncomm_ring
  nth_rw 1 [e]
  --> ⊢ On (E.ga E.X • (E.T D + E.res E.Y - ((E.φ E.Y) (E.T E.X) - two 1 1) • E.Y)) ≤ …
  grw [On_smul, sub_eq_add_neg, ← neg_smul, b, On_add, On_add, On_add, On_add, On_smul, ab_neg, E.Xn.la, E.Xn.inv.2, On_H, a, On_mul, a, q,
    On_TW, On_EE, E.AQ, one_mul, On_le (X := E.res _), On_le (X := E.Y)]
  --> ⊢ mN * (mQ.sw * (On D * mQ) + mC * E.ζ + (mC * E.ζ).sw + Fr (E.res E.Y) + mM * E.ζ * Fr E.Y) ≤ …
  apply le_of_eq; /-> ⊢ mN * (mQ.sw * (On D * mQ) + mC * E.ζ + (mC * E.ζ).sw + Fr (E.res E.Y) + mM * E.ζ * Fr E.Y) = mN * (mC * E.ζ + (mC * E.ζ).sw + Fr (E.res E.Y) + mM * E.ζ * Fr E.Y) + mN * mQ.sw * mQ * On D -/ ring
end Env

end Sg
end
end

section -- G.Pair

set_option maxHeartbeats 400000
set_option synthInstance.maxHeartbeats 200000
set_option autoImplicit false
set_option maxSynthPendingDepth 3
set_option exponentiation.threshold 10000
noncomputable section
namespace Sg
open Finset Function
open scoped ComplexInnerProductSpace ComplexConjugate

open scoped NNReal Matrix
open Jet (tw sw two)
open Gauge
variable {n : Type} [Fintype n] [DecidableEq n] {Z Z' : JM n n} {R U V : S × S → JM n n} {c : Jet}

abbrev JT (n) := S → JM n n
def dl (j : S) : JT n := fun s => if s = j then 1 else 0
def muB (ζ t m : Maj) : Maj := m + t * (mD * ζ).sw + t * (mD * ζ).sw

namespace Env
variable (E : Env n)
def prod (X Y : JT n) (σ : S × S) : JM n n := TW (-E.k) (X σ.1) * Y σ.2
def AA := E.prod E.A E.A
def Sym (R : S × S → JM n n) : Prop := ∀ σ, E.Mir (R σ) (mir R σ)
def p0 (Z : JM n n) (R : S × S → JM n n) (σ : S × S) := TW (-E.k) Z * (R σ * cs E.W)
def p1 (Z : JM n n) (R : S × S → JM n n) (t : S) := ∑ s, (E.A' s)ᴴ * E.p0 Z R (s, t)
def p2 (Z : JM n n) (R : S × S → JM n n) := ∑ t, (E.A t)ᴴ * E.p1 Z R t
variable (R)
def r0 := Fs (E.p0 E.Y R) + E.o * Fs (R · * cs E.W)
def r1 := Fs (E.p1 E.Y R) + mA.sw * (E.o * Fs (R · * cs E.W))
def r2 := Fr (E.p2 E.Y R) + mA.sw * (mA.sw * (E.o * Fs (R · * cs E.W)))
def m0 (Z : JM n n) : Jet := E.pr (TW (-E.k) Z) (EE E.AA R (TW (-E.k) Z))
def mu := muB E.ζ (E.r2 R) (ab (E.m0 R E.Y))
variable {R}

lemma mir_prod {X X' Y Y' : JT n} (h : ∀ s, E.Mir (X s) (mir (fun s => TW (-E.k) (X' s)) s))
    (h' : ∀ s, E.Mir (Y s) (mir (fun s => TW (-E.k) (Y' s)) s)) (σ) : E.Mir (E.prod X Y σ) (mir (E.prod Y' X') σ) := by
  rw [Mir, prod, Matrix.conjTranspose_mul, ← mul_assoc, h', mul_assoc, (h _).tw]
  --> ⊢ SW (mir (fun s => (TW (-E.k)) (Y' s)) σ.2) * (SW ((TW E.k) (mir (fun s => (TW (-E.k)) (X' s)) σ.1)) * cs E.W) = SW (mir (E.prod Y' X') σ) * cs E.W
  simp [mir, prod, rv, sn, smul_smul, mul_assoc]
lemma sym_AA : E.Sym E.AA := E.mir_prod E.sym E.sym
lemma K_p2 : EE E.AA R (TW (-E.k) Z) * cs E.W = E.p2 Z R := by
  simp [EE_apply, p2, p1, p0, AA, prod, A', Fintype.sum_prod_type_right, mul_sum, sum_mul, mul_assoc]
lemma p_le : Fs (E.p0 E.X R) ≤ E.r0 R ∧ Fs (E.p1 E.X R) ≤ E.r1 R ∧ E.K (EE E.AA R (TW (-E.k) E.X)) ≤ E.r2 R := by
  have a : Fs (E.p0 (E.X - E.Y) R) ≤ E.o * Fs (R · * cs E.W) := (Fs_left ..).trans (by grw [On_TW, On_X]; /-> ⊢ E.o * Fr (stk fun x => R x * cs E.W) ≤ E.o * Fs fun x => R x * cs E.W -/ rfl)
  have b : Fs (E.p1 (E.X - E.Y) R) ≤ _ := Fs_pop'.trans (mul_le_mul' (Maj.sw_mono E.An') a)
  --> b : Fs (E.p1 (E.X - E.Y) R) ≤ mA.sw * (E.o * Fs fun x => R x * cs E.W)
  have c : Fr (E.p2 (E.X - E.Y) R) ≤ _ := Fs_pop.trans (mul_le_mul' (Maj.sw_mono E.An) b)
  --> c : Fr (E.p2 (E.X - E.Y) R) ≤ mA.sw * (mA.sw * (E.o * Fs fun x => R x * cs E.W))
  grw [r0, r1, r2, ← c, ← b, ← a, ← Fs_add, ← Fs_add, ← Fr_add, K, K_p2]
  --> ⊢ (Fs (E.p0 E.X R) ≤ Fs fun s => E.p0 E.Y R s + E.p0 (E.X - E.Y) R s) ∧ (Fs (E.p1 E.X R) ≤ Fs fun s => E.p1 E.Y R s + E.p1 (E.X - E.Y) R s) ∧ Fr (E.p2 E.X R) ≤ Fr (E.p2 E.Y R + E.p2 (E.X - E.Y) R)
  unfold p2 p1 p0; simp [sub_mul, mul_sub]
lemma m0_near (hR : E.Sym R) : ab (E.m0 R E.X - E.m0 R E.Y) ≤ muB E.ζ (E.r2 R) 0 := by
  have : E.m0 R E.X - E.m0 R E.Y = E.pr (TW (-E.k) (E.X - E.Y)) (EE E.AA R (TW (-E.k) E.X)) +
      star (E.pr (EE E.AA R (TW (-E.k) E.Y)) (TW (-E.k) (E.X - E.Y))) := by
    rw [pr_star, EE_H, ← EE_mir (X := R), ← pr_EE E.sym_AA hR, pr_comm]; /-> ⊢ m0 R E E.X - m0 R E E.Y = sw ((E.pr ((EE E.AA R) ((TW (-E.k)) E.X))) ((TW (-E.k)) (E.X - E.Y))) + (E.pr ((TW (-E.k)) E.Y)ᴴ) ((EE E.AA R) ((TW (-E.k)) (E.X - E.Y))ᴴ) -/ simp [m0, E.YH, E.Xn.1, ← pr_comm]
  grw [this, ab_add, ab_star, pr_le, pr_le, E.p_le.2.2, K_TW, E.Xn.2.2, K, K_p2,
    show Fr _ ≤ E.r2 R from le_add_of_nonneg_right Maj.zero_le, muB, zero_add, Maj.sw_mul (y := Maj.sw _), Maj.sw_sw, mul_comm (Maj.sw _)]
lemma m0_le (hR : E.Sym R) : ab (E.m0 R E.X) ≤ E.mu R := by
  grw [← add_sub_cancel (E.m0 R E.Y) (E.m0 R E.X), ab_add, E.m0_near hR]; /-> ⊢ ab (m0 R E E.Y) + muB E.ζ (r2 R E) 0 ≤ mu R E -/ simp [mu, muB, add_assoc]

def TT (X Y : JT n) (Z : JM n n) : JM n n := E.ga E.X • TW (-E.k) (EE X Y Z)
def run : List (JT n) → List (JT n) → JM n n → JM n n
  | X :: Xs, Y :: Ys, Z => run Xs Ys (E.TT X Y Z)
  | _, _, Z => Z
abbrev As (m : ℕ) := List.replicate m E.A
abbrev pow (m : ℕ) := E.run (E.As m) (E.As m)
lemma run_append {a b} (h : a.length = b.length) (c d) : E.run (a ++ c) (b ++ d) Z = E.run c d (E.run a b Z) := by
  induction a generalizing b Z <;> cases b <;> simp_all [run]
lemma run_lin {a b} (h : a.length = b.length) : ∃ F : JM n n →ₗ[Jet] JM n n, ∀ Z, E.run a b Z = TW (-(a.length * E.k)) (F Z) := by
  refine ⟨⟨⟨fun Z => TW (a.length * E.k) (E.run a b Z), fun Z Z' => ?_⟩, fun c Z => ?_⟩, by simp⟩
  --> Z Z' : JM n n
  --> ⊢ (TW (↑a.length * E.k)) (E.run a b (Z + Z')) = (TW (↑a.length * E.k)) (E.run a b Z) + (TW (↑a.length * E.k)) (E.run a b Z')
  · rw [← map_add]; congr 1; /-> ⊢ E.run a b (Z + Z') = E.run a b Z + E.run a b Z' -/ induction a generalizing b Z Z' <;> cases b <;> simp_all [run, TT]
  --> c : Jet;  Z : JM n n
  --> ⊢ { toFun := fun Z => (TW (↑a.length * E.k)) (E.run a b Z), map_add' := ⋯ }.toFun (c • Z) = (RingHom.id Jet) c • { toFun := fun Z => (TW (↑a.length * E.k)) (E.run a b Z), map_add' := ⋯ }.toFun Z
  · suffices E.run a b (c • Z) = tw (-(a.length * E.k)) c • E.run a b Z by simp [this]
    induction a generalizing b Z c with
    --> h : [].length = b.length  ⊢ E.run [] b (c • Z) = (tw (-(↑[].length * E.k))) c • E.run [] b Z
    | nil => simp [run]
    | cons X a ih =>
      --> X : JT n
      --> ih : ∀ {b : List (JT n)}, a.length = b.length → ∀ (c : Jet) (Z : JM n n), E.run a b (c • Z) = (tw (-(↑a.length * E.k))) c • E.run a b Z
      --> h : (X :: a).length = b.length
      --> ⊢ E.run (X :: a) b (c • Z) = (tw (-(↑(X :: a).length * E.k))) c • E.run (X :: a) b Z
      cases b <;> simp at h
      --> h : a.length = tail✝.length
      --> ⊢ E.run (X :: a) (head✝ :: tail✝) (c • Z) = (tw (-(↑(X :: a).length * E.k))) c • E.run (X :: a) (head✝ :: tail✝) Z
      rw [run, run, TT, map_smul, TW_smul, smul_comm, ih h, TT]; /-> ⊢ (tw (-(↑a.length * E.k))) ((tw (-E.k)) c) • E.run a tail✝ (E.ga E.X • (TW (-E.k)) ((EE X head✝) Z)) = (tw (-(↑(X :: a).length * E.k))) c • E.run a tail✝ (E.ga E.X • (TW (-E.k)) ((EE X head✝) Z)) -/ simp [add_mul, add_comm]
lemma split (m Z) : ∃ D, E.pow m Z = tw (-(m * E.k)) (E.φ E.X Z) • E.X + D ∧ E.φ E.X D = 0 ∧ E.K D ≤ mS ^ m * (mP * E.K Z) := by
  induction m with
  --> ⊢ ∃ D, E.pow 0 Z = (tw (-(↑0 * E.k))) ((E.φ E.X) Z) • E.X + D ∧ (E.φ E.X) D = 0 ∧ E.K D ≤ mS ^ 0 * (mP * E.K Z)
  | zero => exact ⟨Z - E.φ E.X Z • E.X, by simp [run, E.Xb.inv.1, E.Xb.proj E.Xb]⟩
  | succ m ih =>
    --> ih : ∃ D, E.pow m Z = (tw (-(↑m * E.k))) ((E.φ E.X) Z) • E.X + D ∧ (E.φ E.X) D = 0 ∧ E.K D ≤ mS ^ m * (mP * E.K Z)
    --> ⊢ ∃ D, E.pow (m + 1) Z = (tw (-(↑(m + 1) * E.k))) ((E.φ E.X) Z) • E.X + D ∧ (E.φ E.X) D = 0 ∧ E.K D ≤ mS ^ (m + 1) * (mP * E.K Z)
    obtain ⟨D, a, b, c⟩ := ih
    --> D : JM n n;  a : E.pow m Z = (tw (-(↑m * E.k))) ((E.φ E.X) Z) • E.X + D;  b : (E.φ E.X) D = 0
    --> c : E.K D ≤ mS ^ m * (mP * E.K Z)
    have e := congrArg (E.φ E.Y (E.T E.X) • ·) E.X_spec.2
    --> e : (E.φ E.Y) (E.T E.X) • E.ga E.X • E.T E.X = (E.φ E.Y) (E.T E.X) • E.X
    simp only [smul_smul, mul_comm _ (E.ga _), E.Xn.inv.1, one_smul] at e
    --> e : E.T E.X = (E.φ E.Y) (E.T E.X) • E.X
    refine ⟨E.ga E.X • E.T D, ?_, ?_, ?_⟩
    --> ⊢ E.pow (m + 1) Z = (tw (-(↑(m + 1) * E.k))) ((E.φ E.X) Z) • E.X + E.ga E.X • E.T D
    · rw [pow, As, List.replicate_succ', E.run_append rfl]
      --> ⊢ E.run [E.A] [E.A] (E.run (List.replicate m E.A) (List.replicate m E.A) Z) = …
      simp only [run, a, TT, ← T_apply]; /-> ⊢ E.ga E.X • E.T ((tw (-(↑m * E.k))) ((E.φ E.X) Z) • E.X + D) = … -/ simp [T_smul, smul_comm (E.ga _), E.X_spec.2, add_mul]
    --> ⊢ (E.φ E.X) (E.ga E.X • E.T D) = 0
    · rw [map_smul, φ_apply, pr_T, e, pr_comm (Z := D)]; /-> ⊢ E.ga E.X • (Ring.inverse ((E.pr E.X) E.X) * (tw (-E.k)) (sw ((E.pr D) ((E.φ E.Y) (E.T E.X) • E.X)))) = 0 -/ simp [← pr_comm, E.Xb.ker b]
    --> ⊢ E.K (E.ga E.X • E.T D) ≤ mS ^ (m + 1) * (mP * E.K Z)
    · grw [K_smul, E.Xn.inv.2, E.Xb.decay b, c, pow_succ', mul_assoc mS, ← mul_assoc]; /-> ⊢ mN * mS0 * (mS ^ m * (mP * E.K Z)) ≤ mS * (mS ^ m * (mP * E.K Z)) -/ exact mul_le_mul' (by maj) le_rfl

def blk (U V : S × S → JM n n) (Z : JM n n) : JM n n := (E.ga E.X * tw (-E.k) (E.ga E.X)) • TW (-E.k) (EE U V (TW (-E.k) Z))
lemma blk_eq : ∑ j, E.TT E.A (R ⟨j, ·⟩) (E.TT E.A (dl j) Z) = E.blk E.AA R Z ∧
    ∑ i, E.TT (R ⟨i, ·⟩) E.A (E.TT (dl i) E.A Z) = E.blk R E.AA Z ∧
    ∑ i, ∑ j, E.TT (R ⟨i, ·⟩) (R ⟨j, ·⟩) (E.TT (dl i) (dl j) Z) = E.blk R R Z := by
  simp [TT, blk, EE_apply, dl, AA, prod, Fintype.sum_prod_type, Fin.sum_univ_three, mul_smul, mul_assoc]
lemma φ_blk : ab (E.φ E.X (E.blk U V Z)) ≤ mU * ab (E.pr (TW (-E.k) E.X) (EE U V (TW (-E.k) Z))) := by
  grw [blk, map_smul, smul_eq_mul, ab_mul, ab_mul, ab_tw, E.Xn.inv.2, E.Xb.φ_le, ← ab_tw E.k, pr_tw, ← mul_assoc]
  --> ⊢ mN * mN * mK * ab ((E.pr ((TW (-E.k)) E.X)) ((TW E.k) ((TW (-E.k)) ((EE U V) ((TW (-E.k)) Z))))) ≤ …
  exact mul_le_mul' (by maj) (by simp)

variable (hR : E.Sym R)
include hR
lemma corr0 : ab (E.φ E.X (E.blk R R E.X)) ≤ mU * (E.r0 R * (E.r0 R).sw) := by
  have := Fs_tr (X := E.p0 E.X R) (Y := fun s => SW (mir (E.p0 E.X R) s))
  --> this : ab (∑ s, (E.p0 E.X R s * SW (mir (E.p0 E.X R) s)).trace) ≤ Fs (E.p0 E.X R) * Fs fun s => SW (mir (E.p0 E.X R) s)
  grw [Fs_SW, Fs_mir, E.p_le.1] at this
  --> this : ab (∑ s, (E.p0 E.X R s * SW (mir (E.p0 E.X R) s)).trace) ≤ r0 R E * (r0 R E).sw
  grw [φ_blk, ← this, EE_apply, map_sum]; simp only [pr_H (hR _)]; /-> ⊢ mU * ab (∑ x, (E.pr ((TW (-E.k)) E.X * mir R x)) ((TW (-E.k)) E.X * R x)) ≤ mU * ab (∑ s, (E.p0 E.X R s * SW (mir (E.p0 E.X R) s)).trace) -/ simp [pr_apply, p0, mir, mul_assoc]
lemma corr1 : ab (E.φ E.X (∑ i, ∑ j, E.run [E.A, dl i, (R ⟨i, ·⟩)] [dl j, (R ⟨j, ·⟩), E.A] E.X)) ≤ mU * (E.r1 R * (E.r1 R).sw) := by
  have := Fs_tr (X := fun s => TW (-E.k) (E.p1 E.X R s)) (Y := fun s => SW (mir (E.p1 E.X R) s))
  --> this : ab (∑ s, ((TW (-E.k)) (E.p1 E.X R s) * SW (mir (E.p1 E.X R) s)).trace) ≤ (Fs fun s => (TW (-E.k)) (E.p1 E.X R s)) * Fs fun s => SW (mir (E.p1 E.X R) s)
  grw [Fs_SW, Fs_mir, Fs_TW, E.p_le.2.1] at this
  --> this : ab (∑ s, ((TW (-E.k)) (E.p1 E.X R s) * SW (mir (E.p1 E.X R) s)).trace) ≤ r1 R E * (r1 R E).sw
  trans ab (E.φ E.X ((E.ga E.X * tw (-E.k) (E.ga E.X * tw (-E.k) (E.ga E.X))) •
    TW (-E.k) (∑ t, EE (R ⟨t, ·⟩) E.A (TW (-E.k) (EE E.A' (R ⟨·, t⟩) (TW (-E.k) E.X))))))
  --> ⊢ … ≤ ab ((E.φ E.X) ((E.ga E.X * (tw (-E.k)) (E.ga E.X * (tw (-E.k)) (E.ga E.X))) • (TW (-E.k)) (∑ t, (EE (fun x => R (t, x)) E.A) ((TW (-E.k)) ((EE E.A' fun x => R (x, t)) ((TW (-E.k)) E.X))))))
  · refine (congrArg (fun Z => ab (E.φ E.X Z)) ?_).le
    --> ⊢ ∑ i, ∑ j, E.run [E.A, dl i, fun x => R (i, x)] [dl j, fun x => R (j, x), E.A] E.X = (E.ga E.X * (tw (-E.k)) (E.ga E.X * (tw (-E.k)) (E.ga E.X))) • (TW (-E.k)) (∑ t, (EE (fun x => R (t, x)) E.A) ((TW (-E.k)) ((EE E.A' fun x => R (x, t)) ((TW (-E.k)) E.X))))
    simp only [run, TT, map_smul, TW_smul, ← smul_sum, smul_smul, map_mul (tw _)]; congr 1
    --> ⊢ ∑ x, ∑ x_1, (TW (-E.k)) ((EE (fun x_2 => R (x, x_2)) E.A) ((TW (-E.k)) ((EE (dl x) fun x => R (x_1, x)) ((TW (-E.k)) ((EE E.A (dl x_1)) E.X))))) = …
    simp [EE_apply, A', dl, Fin.sum_univ_three, mul_assoc, mul_add, add_mul]; abel
  --> ⊢ ab ((E.φ E.X) ((E.ga E.X * (tw (-E.k)) (E.ga E.X * (tw (-E.k)) (E.ga E.X))) • (TW (-E.k)) (∑ t, (EE (fun x => R (t, x)) E.A) ((TW (-E.k)) ((EE E.A' fun x => R (x, t)) ((TW (-E.k)) E.X)))))) ≤ mU * (r1 R E * (r1 R E).sw)
  grw [map_smul, smul_eq_mul, ab_mul, ab_mul, ab_tw, ab_mul, ab_tw, E.Xn.inv.2, E.Xb.φ_le, ← ab_tw E.k, pr_tw, ← mul_assoc, ← this]
  --> ⊢ mN * (mN * mN) * mK * ab ((E.pr ((TW (-E.k)) E.X)) ((TW E.k) ((TW (-E.k)) …))) ≤ mU * ab (∑ s, ((TW (-E.k)) (E.p1 E.X R s) * SW (mir (E.p1 E.X R) s)).trace)
  refine mul_le_mul' (by maj) (congrArg ab ?_).le
  --> ⊢ (E.pr ((TW (-E.k)) E.X)) … = ∑ s, …
  rw [TW_TW, add_neg_cancel, TW_zero, map_sum]
  --> ⊢ ∑ x, (E.pr ((TW (-E.k)) E.X)) ((EE (fun x_1 => R (x, x_1)) E.A) ((TW (-E.k)) ((EE E.A' fun x_1 => R (x_1, x)) ((TW (-E.k)) E.X)))) = …
  refine sum_congr rfl fun t _ => ?_
  --> t : S;  x✝ : t ∈ univ
  --> ⊢ (E.pr ((TW (-E.k)) E.X)) ((EE (fun x => R (t, x)) E.A) ((TW (-E.k)) ((EE E.A' fun x => R (x, t)) ((TW (-E.k)) E.X)))) = ((TW (-E.k)) (E.p1 E.X R t) * SW (mir (E.p1 E.X R) t)).trace
  rw [pr_EE (fun _ => hR _) mirA, pr_apply, EE_apply (X := mir _), sum_rv]
  --> ⊢ ((TW (-E.k)) … * cs E.W * SW ((∑ s, (mir E.A' (rv s))ᴴ * ((TW (-E.k)) E.X * mir R (t, rv s))) * cs E.W)).trace = …
  simp [EE_apply, p1, p0, mir, rv, sn, sum_mul, smul_sum, mul_assoc, smul_smul]
lemma corr2 (d) : ab (E.φ E.X (E.blk R E.AA (E.pow d (E.blk E.AA R E.X)))) ≤
    mU * (mU * E.mu R * (E.mu R).sw + mS ^ d * (mP * (mN * mN * E.r2 R)) * (E.r2 R).sw) := by
  obtain ⟨D, a, -, b⟩ := E.split d (E.blk E.AA R E.X)
  --> D : JM n n
  --> a : E.pow d (E.blk E.AA R E.X) = (tw (-(↑d * E.k))) ((E.φ E.X) (E.blk E.AA R E.X)) • E.X + D
  --> b : E.K D ≤ mS ^ d * (mP * E.K (E.blk E.AA R E.X))
  grw [φ_blk, pr_EE hR E.sym_AA, EE_mir, a, map_add, map_add, ab_add, TW_smul, map_smul, smul_eq_mul, ab_mul, ab_tw, ab_tw, φ_blk,
    pr_comm (Z := TW _ E.X), ab_sw, ← m0, E.m0_le hR, pr_le, K_TW, b, blk, K_smul, K_TW, E.p_le.2.2, ab_mul, ab_tw, E.Xn.inv.2]
omit hR

def Bd (B : ℝ) (Z : JM n n) : Prop := (E.K Z).size ≤ B
variable {E} {B B' : ℝ}
lemma Bd.le (h : E.Bd B Z) {s a} (h1 : E.K Z' ≤ s * E.K Z) (h2 : s.size ≤ a := by norm_num [Maj.size]) : E.Bd (a * B) Z' :=
  (Maj.size_mono h1).trans (Maj.size_mul h2 h)
lemma Bd.Fr (h : E.Bd B Z) : (Fr Z).size ≤ B * 1e40 := (Maj.size_mono E.Fr_le_K).trans (Maj.size_mul h (by simp [Maj.size]))
lemma Bd.mul (h : E.Bd B Z) (h' : E.Bd B' Z') : E.Bd (B * 1e40 * B') (Z * Z') ∧ E.Bd (B * 1e40 * B') (Zᴴ * Z') :=
  ⟨h'.le (by grw [K, mul_assoc, Fr_mul, On_le, K]) h.Fr, h'.le (by grw [K, mul_assoc, Fr_mul, On_le, Fr_H, K]) (Maj.size_sw.trans_le h.Fr)⟩
lemma Bd.add (h : E.Bd B Z) (h' : E.Bd B' Z') : E.Bd (B + B') (Z + Z') := by grw [Bd, K_add, Maj.size_add]; /-> ⊢ (E.K Z).size + (E.K Z').size ≤ B + B' -/ exact add_le_add h h'
lemma Bd.TT (h : E.Bd B Z) {X Y : JT n} (hX : ∀ s, E.Bd 1e4 (X s)) (hY : ∀ s, E.Bd 1e4 (Y s)) : E.Bd (6e88 * B) (E.TT X Y Z) := by
  have this (s) := ((hX s).mul (h.mul (hY s)).1).2
  --> this : ∀ (s : S), E.Bd (1e4 * 1e40 * (B * 1e40 * 1e4)) ((X s)ᴴ * (Z * Y s))
  refine le_of_le_of_eq ((((this 0).add (this 1)).add (this 2)).le (s := mN) (a := 2) ?_) (by ring)
  --> ⊢ E.K (E.TT X Y Z) ≤ mN * E.K ((X 0)ᴴ * (Z * Y 0) + (X 1)ᴴ * (Z * Y 1) + (X 2)ᴴ * (Z * Y 2))
  grw [Env.TT, K_smul, K_TW, E.Xn.inv.2, EE_apply, Fin.sum_univ_three]
lemma Bd.dec (h : E.Bd B Z) {m} (h1 : E.K Z' ≤ mS ^ m * (mP * E.K Z)) : E.Bd (0.98 ^ m * 2 * B) Z' :=
  h.le (h1.trans_eq (mul_assoc ..).symm) (Maj.size_mul (Maj.size_pow (by norm_num [Maj.size]) _) (by norm_num [Maj.size]))
lemma Bd.φ (h : E.Bd B Z) : (ab (E.φ E.X Z)).size ≤ 2 * B := by
  grw [E.Xb.φ_le, pr_le, E.Xb.K, mul_comm (E.K Z), ← mul_assoc]; /-> ⊢ (mK * (1 + mE).sw * E.K Z).size ≤ 2 * B -/ exact Maj.size_mul (by norm_num [Maj.size]) h
lemma bd_X : E.Bd 2 E.X := (Maj.size_mono E.Xb.K).trans (by norm_num [Maj.size])
lemma Bd.pow (h : E.Bd B Z) (m) : E.Bd (6 * B) (E.pow m Z) := by
  obtain ⟨D, a, -, b⟩ := E.split m Z
  --> D : JM n n;  a : E.pow m Z = (tw (-(↑m * E.k))) ((E.φ E.X) Z) • E.X + D
  --> b : E.K D ≤ mS ^ m * (mP * E.K Z)
  refine a ▸ le_trans ((bd_X.le K_smul ((congrArg _ (ab_tw _)).trans_le h.φ)).add (h.dec b)) ?_
  --> ⊢ 2 * B * 2 + 0.98 ^ m * 2 * B ≤ 6 * B
  nlinarith only [Maj.size_nonneg.trans h, pow_le_one₀ (a := (0.98 : ℝ)) (n := m) (by norm_num) (by norm_num)]
lemma bd_one : E.Bd 1e3 1 := by simp [Bd, K, Fr_cs, Maj.size]; /-> ⊢ ↑(fr E.W) ≤ 1e3 -/ exact E.Wn
lemma bd_A (s) : E.Bd 1e4 (E.A s) :=
  le_trans (bd_one.le (s := mA) (a := 2) ((Fr_le_Fs (X := (E.A · * _)) s).trans (by grw [Fs_mul, E.An, K, one_mul]))) (by norm_num)
lemma bd_dl (j s) : E.Bd 1e4 (dl j s) := by unfold dl; split_ifs; /-> h✝ : s = j  ⊢ E.Bd 1e4 1 -/ exacts [le_trans bd_one (by norm_num), by norm_num [Bd, K, Maj.size]]

def Tr (F : JM n n → JM n n) : Jet := ∑ x : n × n, F (.single x.1 x.2 1) x.1 x.2
lemma closure {a b} {m : ℕ} (h : a.length = b.length) (hk : tw (-(m * E.k) + -(a.length * E.k)) = tw 0) (hm : 1000 * 100 ≤ m)
    (hB : ∀ B Z, E.Bd B Z → E.Bd (1e400 * B) (E.run a b Z)) :
    (ab (Tr (E.run (a ++ E.As m) (b ++ E.As m)) - tw (-(m * E.k)) (E.φ E.X (E.run a b E.X)))).size ≤ 1e-250 := by
  obtain ⟨F, hF⟩ := E.run_lin h
  --> F : JM n n →ₗ[Jet] JM n n;  hF : ∀ (Z : JM n n), E.run a b Z = (TW (-(↑a.length * E.k))) (F Z)
  choose D d1 _ d2 using E.split m
  --> D : JM n n → JM n n;  d1 : ∀ (Z : JM n n), E.pow m Z = (tw (-(↑m * E.k))) ((E.φ E.X) Z) • E.X + D Z
  --> h✝ : ∀ (Z : JM n n), (E.φ E.X) (D Z) = 0;  d2 : ∀ (Z : JM n n), E.K (D Z) ≤ mS ^ m * (mP * E.K Z)
  have c : (Fintype.card n : ℝ) ≤ 1e3 * 1e40 := by simpa [E.WG] using NNReal.coe_mono (tr_le.trans (mul_le_mul' E.Wn E.Gn))
  trans (ab (Tr fun Z => D (E.run a b Z))).size
  --> ⊢ … ≤ (ab (Tr fun Z => D (E.run a b Z))).size
  · have : E.X = ∑ x : n × n, E.X x.1 x.2 • Matrix.single x.1 x.2 1 := by simpa [Fintype.sum_prod_type] using E.X.matrix_eq_sum_single
    rw [congrArg (E.run a b) this]
    --> ⊢ (ab (… - (tw (-(↑m * E.k))) ((E.φ E.X) (E.run a b (∑ x, E.X x.1 x.2 • Matrix.single x.1 x.2 1))))).size ≤ …
    simp [Tr, E.run_append h, d1, hF, sum_add_distrib, hk, mul_comm (E.X _ _), -Matrix.smul_single]
  --> ⊢ (ab (Tr fun Z => D (E.run a b Z))).size ≤ 1e-250
  refine (le_sum_of_subadditive (fun x => (ab x).size) (by simp [Maj.size]) (fun _ _ => by grw [ab_add, Maj.size_add]) _ _).trans
    ((sum_le_card_nsmul _ _ _ fun x _ => (Maj.size_mono (ab_le ..)).trans ((hB 1e3 _ ?_).dec (d2 _)).Fr).trans ?_)
  --> x : n × n;  x✝ : x ∈ univ  ⊢ E.Bd 1e3 (Matrix.single x.1 x.2 1)
  · refine le_trans (Maj.size_mono (Fr_mul.trans ?_)) (bd_one (E := E))
    --> ⊢ On (Matrix.single x.1 x.2 1) * Fr (cs E.W) ≤ E.K 1
    grw [On_le, show Matrix.single x.1 x.2 (1 : Jet) = cs (.single x.1 x.2 1) by ext1; simp [cs_apply, Matrix.single_apply], Fr_cs,
      show Maj.C (fr (.single x.1 x.2 1)) ≤ 1 from ⟨fr_le (by simp [ns_eq, Matrix.single_apply, apply_ite norm, ite_and]), le_rfl⟩]
    --> ⊢ 1 * Fr (cs E.W) ≤ E.K 1
    simp [K]
  --> ⊢ #univ • (0.98 ^ m * 2 * (1e400 * 1e3) * 1e40) ≤ 1e-250
  rw [nsmul_eq_mul, card_univ, Fintype.card_prod, Nat.cast_mul]
  --> ⊢ ↑(Fintype.card n) * ↑(Fintype.card n) * (0.98 ^ m * 2 * (1e400 * 1e3) * 1e40) ≤ 1e-250
  grw [c, c, pow_le_pow_of_le_one (by norm_num) (by norm_num) hm, pow_mul, show (0.98 : ℝ) ^ 1000 ≤ 1e-8 by norm_num]; /-> ⊢ 1e3 * 1e40 * (1e3 * 1e40) * (1e-8 ^ 100 * 2 * (1e400 * 1e3) * 1e40) ≤ 1e-250 -/ norm_num
end Env

end Sg
end
end

section -- G.Chain

set_option maxHeartbeats 400000
set_option synthInstance.maxHeartbeats 200000
set_option autoImplicit false
set_option maxSynthPendingDepth 3
set_option exponentiation.threshold 10000
noncomputable section
namespace Sg
open Finset Function
open scoped ComplexInnerProductSpace ComplexConjugate

open scoped NNReal Matrix
open Jet (tw sw two)
open Gauge
variable {n : Type} [Fintype n] [DecidableEq n] {Z : JM n n} {R : S × S → JM n n} {L : ℕ} [NeZero L]

abbrev St (L : ℕ) := (ZMod L → S) → Jet
def ls (m : ℕ) (σ : ZMod L → S) : List S := List.ofFn fun i : Fin m => σ i.1
omit [NeZero L] in
lemma ls_succ (m) (σ : ZMod L → S) : ls (m + 1) σ = σ 0 :: ls m (fun x => σ (x + 1)) := by simp [ls]
def raw (ψ χ : St L) : Jet := ∑ σ, star (ψ σ) * χ σ
@[simps, irreducible] def tiny : Maj := ⟨1e-100, 1e-100, 1e-100, 1e-100⟩
def varB (L : ℕ) (a b c m : Maj) : Maj := mV * (a * a.sw + .C 2 * (b * b.sw + mD * (c * c.sw) + .C L * (m * m.sw + tiny)))
lemma Maj.nsmul (L : ℕ) (x : Maj) : L • x = .C L * x := by induction L <;> ext1 <;> simp [succ_nsmul, -nsmul_eq_mul, add_mul, *]
lemma tw_turn {t} (h : cis t = 1) : tw t = tw 0 := by rw [tw, ← cis_conj, h]; /-> ⊢ Jet.sc 1 ((starRingEnd ℂ) 1) = tw 0 -/ simp [tw]

lemma near_both {τ x y : Jet} {t} (h : ab (τ - 1) ≤ tiny) (h' : ab (τ * x - tw t y) ≤ tiny) :
    ab x ≤ mN * (ab y + tiny) ∧ ab y ≤ mN * (ab x + tiny) := by
  constructor
  --> ⊢ ab x ≤ mN * (ab y + tiny)
  · have ⟨a, b, _⟩ := ab_inv (b := mN) h (by maj)
    --> a : Ring.inverse τ * τ = 1;  b : ab (Ring.inverse τ) ≤ mN
    --> right✝ : ab (Ring.inverse τ - 1) ≤ tiny * mN
    grw [← b, ← h', ← ab_tw (x := y) t, ← ab_add, ← ab_mul]; /-> ⊢ ab x ≤ ab (Ring.inverse τ * ((tw t) y + (τ * x - (tw t) y))) -/ simp [← mul_assoc, a]
  --> ⊢ ab y ≤ mN * (ab x + tiny)
  trans (tiny + 1) * ab x + tiny
  --> ⊢ ab y ≤ (tiny + 1) * ab x + tiny
  · nth_grw 2 [← h']; grw [← h, ← ab_one, ← ab_add, ← ab_mul, ← ab_sub]; /-> ⊢ ab y ≤ ab ((τ - 1 + 1) * x - (τ * x - (tw t) y)) -/ simp
  --> ⊢ (tiny + 1) * ab x + tiny ≤ mN * (ab x + tiny)
  rw [mul_add]; /-> ⊢ (tiny + 1) * ab x + tiny ≤ mN * ab x + mN * tiny -/ gcongr ?_ * _ + ?_ <;> maj

namespace Env
variable (E : Env n) {ψ χ : St L}
def pd : List (JT n) → List S → JM n n
  | X :: Xs, s :: σ => X s * TW E.k (pd Xs σ)
  | _, _ => 1
def mps (L) (Xs : List (JT n)) : St L := fun σ => (E.pd Xs (ls Xs.length σ)).trace
def sh (x : ℕ) : St L →ₗ[ℂ] St L := ⟨⟨fun ψ σ => tw (x * E.k) (ψ fun y => σ (y + x)), by simp [funext_iff]⟩, by simp [funext_iff]⟩
def tot (ψ : St L) : St L := ∑ x ∈ range L, E.sh x ψ
abbrev Ψ (L) : St L := E.mps L (E.As L)
abbrev N (L : ℕ) [NeZero L] := raw (E.Ψ L) (E.Ψ L)
def ip (ψ χ : St L) : Jet := Ring.inverse (E.N L) * raw ψ χ
def ins (L) (R : S × S → JM n n) : St L := ∑ j, E.mps L (dl j :: (R ⟨j, ·⟩) :: E.As (L - 2))
def Fit (L : ℕ) : Prop := cis (L * E.k) = 1 ∧ 200010 ≤ L ∧ cis E.k ≠ 1

lemma sum_pd (m : ℕ) : ∃ Λ : Jet, Λ .o ≠ 0 ∧ Λ.lg = m * (E.ga E.X).lg ∧ ∀ a b Z, a.length = m → b.length = m →
    Λ • ∑ σ : Fin m → S, (E.pd a (.ofFn σ))ᴴ * (Z * E.pd b (.ofFn σ)) = TW (m * E.k) (E.run a b Z) := by
  induction m with
  --> ⊢ ∃ Λ, ↑Λ Ix.o ≠ 0 ∧ Λ.lg = ↑0 * (E.ga E.X).lg ∧ ∀ (a b : List (JT n)) (Z : JM n n), a.length = 0 → b.length = 0 → … = (TW (↑0 * E.k)) (E.run a b Z)
  | zero => exact ⟨1, by simp +contextual [Jet.lg, pd, run]⟩
  | succ m ih =>
    --> ih : ∃ Λ, ↑Λ Ix.o ≠ 0 ∧ Λ.lg = ↑m * (E.ga E.X).lg ∧ ∀ (a b : List (JT n)) (Z : JM n n), a.length = m → b.length = m → Λ • ∑ σ, (E.pd a (List.ofFn σ))ᴴ * (Z * E.pd b (List.ofFn σ)) = (TW (↑m * E.k)) (E.run a b Z)
    --> ⊢ ∃ Λ, ↑Λ Ix.o ≠ 0 ∧ Λ.lg = ↑(m + 1) * (E.ga E.X).lg ∧ ∀ (a b : List (JT n)) (Z : JM n n), a.length = m + 1 → b.length = m + 1 → … = (TW (↑(m + 1) * E.k)) (E.run a b Z)
    obtain ⟨Λ, a, b, c⟩ := ih
    --> Λ : Jet;  a : ↑Λ Ix.o ≠ 0;  b : Λ.lg = ↑m * (E.ga E.X).lg
    --> c : ∀ (a b : List (JT n)) (Z : JM n n), a.length = m → b.length = m → Λ • ∑ σ, (E.pd a (List.ofFn σ))ᴴ * (Z * E.pd b (List.ofFn σ)) = (TW (↑m * E.k)) (E.run a b Z)
    have : (E.ga E.X).get .o ≠ 0 := fun h => by simpa [h] using congrArg (Jet.get · .o) E.Xn.inv.1
    refine ⟨tw E.k (Λ * E.ga E.X), by simp [a, this], by rw [Jet.lg_tw, Jet.lg_mul a this, b]; simp [add_mul], ?_⟩
    --> ⊢ ∀ (a b : List (JT n)) (Z : JM n n), a.length = m + 1 → b.length = m + 1 → (tw E.k) (Λ * E.ga E.X) • … = (TW (↑(m + 1) * E.k)) (E.run a b Z)
    rintro (_ | ⟨X, x⟩) (_ | ⟨Y, y⟩) Z h h' <;> simp at h h'
    --> X : JT n;  x : List (JT n);  Y : JT n;  y : List (JT n);  Z : JM n n;  h : x.length = m
    --> h' : y.length = m
    --> ⊢ (tw E.k) (Λ * E.ga E.X) • ∑ σ, (E.pd (X :: x) (List.ofFn σ))ᴴ * (Z * E.pd (Y :: y) (List.ofFn σ)) = (TW (↑(m + 1) * E.k)) (E.run (X :: x) (Y :: y) Z)
    rw [run, Nat.cast_succ, add_one_mul, add_comm _ E.k, ← TW_TW, ← c _ _ _ h h', ← (Fin.consEquiv _).sum_comp, Fintype.sum_prod_type_right]
    --> ⊢ (tw E.k) (Λ * E.ga E.X) • ∑ y_1, ∑ x_1, (E.pd (X :: x) (List.ofFn ((Fin.consEquiv fun i => S) (x_1, y_1))))ᴴ * (Z * E.pd (Y :: y) (List.ofFn ((Fin.consEquiv fun i => S) (x_1, y_1)))) = (TW E.k) (Λ • ∑ σ, (E.pd x (List.ofFn σ))ᴴ * (E.TT X Y Z * E.pd y (List.ofFn σ)))
    simp [pd, TT, EE_apply, mul_sum, sum_mul, smul_sum, mul_assoc, mul_smul]
lemma sh_sh (x y) : E.sh x (E.sh y ψ) = E.sh (y + x) ψ := by simp [sh, add_mul, add_comm, add_left_comm]
@[simp] lemma sh_zero : E.sh 0 ψ = ψ := by simp [sh]
lemma raw_sh (x) : raw (E.sh x ψ) (E.sh x χ) = tw (x * E.k) (raw ψ χ) := by
  rw [raw, raw, map_sum]
  --> ⊢ ∑ σ, star ((E.sh x) ψ σ) * (E.sh x) χ σ = ∑ x_1, (tw (↑x * E.k)) (star (ψ x_1) * χ x_1)
  exact Fintype.sum_equiv (.arrowCongr (Equiv.addRight (x : ZMod L)).symm (.refl _)) _ _ fun _ => by simp [sh, Jet.tw_star, Equiv.arrowCongr, comp_def]
lemma ip_sum {ι} (s : Finset ι) (f : ι → St L) : E.ip ψ (∑ i ∈ s, f i) = ∑ i ∈ s, E.ip ψ (f i) := by
  simp [ip, raw, mul_sum, sum_comm (s := s)]
lemma sum_ip {ι} (s : Finset ι) (f : ι → St L) : E.ip (∑ i ∈ s, f i) ψ = ∑ i ∈ s, E.ip (f i) ψ := by
  simp [ip, raw, mul_sum, sum_mul, sum_comm (s := s)]

namespace Fit
variable {E} (F : E.Fit L)
include F

lemma sh_L : E.sh L ψ = ψ := by simp [sh, tw_turn F.1]
lemma cyc (a b) (h : (a ++ b).length = L) : E.sh b.length (E.mps L (a ++ b)) = E.mps L (b ++ a) := by
  induction b generalizing a with
  --> h : (a ++ []).length = L  ⊢ (E.sh [].length) (E.mps L (a ++ [])) = E.mps L ([] ++ a)
  | nil => simp
  | cons X b ih =>
    --> X : JT n
    --> ih : ∀ (a : List (JT n)), (a ++ b).length = L → (E.sh b.length) (E.mps L (a ++ b)) = E.mps L (b ++ a)
    --> h : (a ++ X :: b).length = L
    --> ⊢ (E.sh (X :: b).length) (E.mps L (a ++ X :: b)) = E.mps L (X :: b ++ a)
    rw [List.length_cons, ← sh_sh, a.append_cons, ih _ (by simpa using h), ← b.append_assoc, List.cons_append]
    --> ⊢ (E.sh 1) (E.mps L (b ++ a ++ [X])) = E.mps L (X :: (b ++ a))
    replace h : (b ++ a).length + 1 = L := by grind
    generalize b ++ a = c at h
    --> c : List (JT n);  h : c.length + 1 = L  ⊢ (E.sh 1) (E.mps L (c ++ [X])) = E.mps L (X :: c)
    have this (σ : ZMod L → S) : E.pd (c ++ [X]) (ls (c.length + 1) σ) = E.pd c (ls c.length σ) * TW (c.length * E.k) (X (σ c.length)) := by
      clear h; induction c generalizing σ with
      --> ⊢ E.pd ([] ++ [X]) (ls ([].length + 1) σ) = E.pd [] (ls [].length σ) * (TW (↑[].length * E.k)) (X (σ ↑[].length))
      | nil => simp [ls, pd]
      --> Y : JT n
      --> ih : ∀ (σ : ZMod L → S), E.pd (c ++ [X]) (ls (c.length + 1) σ) = E.pd c (ls c.length σ) * (TW (↑c.length * E.k)) (X (σ ↑c.length))
      --> ⊢ E.pd (Y :: c ++ [X]) (ls ((Y :: c).length + 1) σ) = E.pd (Y :: c) (ls (Y :: c).length σ) * (TW (↑(Y :: c).length * E.k)) (X (σ ↑(Y :: c).length))
      | cons Y c ih => rw [ls_succ, List.cons_append, pd, List.length_cons, ih]; /-> ⊢ Y (σ 0) * (TW E.k) (E.pd c (ls c.length fun x => σ (x + 1)) * (TW (↑c.length * E.k)) (X (σ (↑c.length + 1)))) = E.pd (Y :: c) (ls (c.length + 1) σ) * (TW (↑(c.length + 1) * E.k)) (X (σ ↑(c.length + 1))) -/ simp [ls_succ, pd, mul_assoc, add_mul, add_comm E.k]
    funext σ
    --> σ : ZMod L → S  ⊢ (E.sh 1) (E.mps L (c ++ [X])) σ = E.mps L (X :: c) σ
    simp only [sh, mps, LinearMap.coe_mk, AddHom.coe_mk, List.length_append, List.length_singleton, this, tw_tr, map_mul, TW_TW, ← add_mul]
    --> ⊢ Matrix.trace ((TW (↑1 * E.k)) (E.pd c (ls c.length fun y => σ (y + ↑1))) * (TW ((↑1 + ↑c.length) * E.k)) (X (σ (↑c.length + ↑1)))) = Matrix.trace (E.pd (X :: c) (ls (X :: c).length σ))
    rw [Matrix.trace_mul_comm, ← Nat.cast_add, ← Nat.cast_add, add_comm 1, h, TW, tw_turn F.1, ← TW]
    --> ⊢ ((TW 0) (X (σ ↑L)) * …).trace = …
    simp [ls_succ, pd]
lemma sh_Ψ (x) : E.sh x (E.Ψ L) = E.Ψ L := by
  have a := F.2.1
  --> a : 200010 ≤ L
  have := F.cyc (E.As (L - 1)) (E.As 1) (by grind)
  --> this : (E.sh (E.As 1).length) (E.mps L (E.As (L - 1) ++ E.As 1)) = E.mps L (E.As 1 ++ E.As (L - 1))
  simp only [As, List.replicate_append_replicate, add_comm 1, show L - 1 + 1 = L by omega, List.length_replicate] at this
  --> this : (E.sh 1) (E.mps L (List.replicate L E.A)) = E.mps L (List.replicate L E.A)
  induction x <;> simp [← sh_sh, *]
lemma tw_N (x : ℕ) : tw (x * E.k) (E.N L) = E.N L := by rw [← raw_sh, F.sh_Ψ]
lemma tot_sh : E.tot (E.sh 1 ψ) = E.tot ψ := by
  simpa [F.sh_L, tot, sh_sh, add_comm 1] using (sum_range_succ' (E.sh · ψ) L).symm.trans (sum_range_succ ..)
lemma sh_tot (x) : E.sh x (E.tot ψ) = E.tot ψ := by
  have : E.sh 1 (E.tot ψ) = E.tot ψ := .trans (by simp [tot, sh_sh, add_comm]) F.tot_sh
  induction x <;> simp [← sh_sh, *]

lemma approx : ∃ τ : Jet, ab (τ - 1) ≤ tiny ∧ (E.N L).get .o ≠ 0 ∧ τ.lg = L * (E.ga E.X).lg + (E.N L).lg ∧
    ∀ {ι : Type} [Fintype ι] (a b : ι → List (JT n)) (l m), Fintype.card ι ≤ 9 → m + l = L ∧ l ≤ m + 4 →
    (∀ i, (a i).length = l ∧ (b i).length = l) → (∀ i B Z, E.Bd B Z → E.Bd (1e400 * B) (E.run (a i) (b i) Z)) →
    ab (τ * ∑ i, E.ip (E.mps L (a i ++ E.As m)) (E.mps L (b i ++ E.As m)) -
      tw (-(m * E.k)) (E.φ E.X (∑ i, E.run (a i) (b i) E.X))) ≤ tiny := by
  obtain ⟨Λ, l1, l2, l3⟩ := E.sum_pd L
  --> Λ : Jet;  l1 : ↑Λ Ix.o ≠ 0;  l2 : Λ.lg = ↑L * (E.ga E.X).lg
  --> l3 : ∀ (a b : List (JT n)) (Z : JM n n), a.length = L → b.length = L → Λ • ∑ σ, (E.pd a (List.ofFn σ))ᴴ * (Z * E.pd b (List.ofFn σ)) = (TW (↑L * E.k)) (E.run a b Z)
  have key (a b m) (h : m + a.length = L ∧ a.length ≤ m + 4 ∧ a.length = b.length) (hB : ∀ B Z, E.Bd B Z → E.Bd (1e400 * B) (E.run a b Z)) :
      ab (Λ * raw (E.mps L (a ++ E.As m)) (E.mps L (b ++ E.As m)) - tw (-(m * E.k)) (E.φ E.X (E.run a b E.X))) ≤ .all 1e-101 := by
    have := F.2.1
    --> this : 200010 ≤ L
    refine Maj.le_all (le_trans (le_of_eq ?_) ((closure (m := m) h.2.2 (tw_turn ?_) (by omega) hB).trans (by norm_num)))
    swap
    --> ⊢ cis (-(↑m * E.k) + -(↑a.length * E.k)) = 1
    · rw [← neg_add, ← add_mul, ← Nat.cast_add, h.1, ← cis_conj, F.1, map_one]
    --> ⊢ (ab …).size = (ab (Tr (E.run (a ++ E.As m) (b ++ E.As m)) - (tw (-(↑m * E.k))) ((E.φ E.X) (E.run a b E.X)))).size
    have a1 : (a ++ E.As m).length = L := by simp; /-> ⊢ a.length + m = L -/ omega
    have b1 : (b ++ E.As m).length = L := by simp; /-> ⊢ b.length + m = L -/ omega
    rw [TW, tw_turn F.1, ← TW] at l3; simp only [TW_zero] at l3
    --> l3 : ∀ (a b : List (JT n)) (Z : JM n n), a.length = L → b.length = L → … = E.run a b Z
    simp only [Tr, ← l3 _ _ _ a1 b1, raw, mps, a1, b1, Matrix.smul_apply, Matrix.sum_apply, smul_eq_mul, ← mul_sum]
    --> ⊢ (ab (Λ * ∑ x, star (Matrix.trace (E.pd (a ++ E.As m) (ls L x))) * Matrix.trace (E.pd (b ++ E.As m) (ls L x)) - …)).size = (ab (Λ * ∑ i, ∑ c, ((E.pd (a ++ E.As m) (List.ofFn c))ᴴ * (Matrix.single i.1 i.2 1 * E.pd (b ++ E.As m) (List.ofFn c))) i.1 i.2 - …)).size
    rw [sum_comm, Fintype.sum_bijective (fun (σ : ZMod L → S) (i : Fin L) => σ i.1) ?_ _ _ fun σ => ?_]
    --> ⊢ Bijective fun σ i => σ ↑↑i
    · exact (Fintype.bijective_iff_injective_and_card _).2 ⟨fun _ _ h => funext fun x => by simpa using congrFun h ⟨_, x.val_lt⟩, by simp⟩
    --> σ : ZMod L → S
    --> ⊢ star (Matrix.trace (E.pd (a ++ E.As m) (ls L σ))) * Matrix.trace (E.pd (b ++ E.As m) (ls L σ)) = ∑ x, ((E.pd (a ++ E.As m) (List.ofFn fun i => σ ↑↑i))ᴴ * (Matrix.single x.1 x.2 1 * E.pd (b ++ E.As m) (List.ofFn fun i => σ ↑↑i))) x.1 x.2
    · simp [ls, Matrix.trace, Matrix.mul_apply, Matrix.single_apply, ite_and, sum_mul_sum, Fintype.sum_prod_type]
  have t : ab (Λ * E.N L - 1) ≤ tiny := le_trans (by simp [run, E.Xb.inv.1]) ((key [] [] L (by simp)
    fun B Z h => le_trans h (by linarith [Maj.size_nonneg.trans h])).trans (by rw [Maj.all]; /-> ⊢ { o := 1e-101, p := 1e-101, q := 1e-101, w := 1e-101 } ≤ tiny -/ maj))
  have u : (E.N L).get .o ≠ 0 := fun h => by have := (Maj.le_def.1 t).1; simp only [ab, nm_o, coe_nnnorm] at this; /-> h : ↑(E.N L) Ix.o = 0;  this : ‖↑(Λ * E.N L - 1) Ix.o‖ ≤ ↑tiny.o  ⊢ False -/ norm_num [h] at this
  refine ⟨_, t, u, by rw [Jet.lg_mul l1 u, l2], fun a b l m h1 h2 h3 h4 => ?_⟩
  --> a b : ι✝ → List (JT n);  l m : ℕ;  h1 : Fintype.card ι✝ ≤ 9;  h2 : m + l = L ∧ l ≤ m + 4
  --> h3 : ∀ (i : ι✝), (a i).length = l ∧ (b i).length = l
  --> h4 : ∀ (i : ι✝) (B : ℝ) (Z : JM n n), E.Bd B Z → E.Bd (1e400 * B) (E.run (a i) (b i) Z)
  --> ⊢ ab (Λ * E.N L * … - …) ≤ tiny
  simp only [mul_sum, map_sum, ← sum_sub_distrib, ip, mul_assoc, Ring.mul_inverse_cancel_left _ _ (Jet.unit u)]
  --> ⊢ ab (∑ x, (Λ * raw (E.mps L (a x ++ E.As m)) (E.mps L (b x ++ E.As m)) - (tw (-(↑m * E.k))) ((E.φ E.X) (E.run (a x) (b x) E.X)))) ≤ tiny
  grw [ab_sum, sum_le_sum fun i _ => key _ _ m (by simp [h3, h2]) (h4 i), sum_const, card_univ, nsmul_le_nsmul_left Maj.zero_le h1,
    Maj.nsmul, Maj.all]; /-> ⊢ Maj.C ↑9 * { o := 1e-101, p := 1e-101, q := 1e-101, w := 1e-101 } ≤ tiny -/ maj

lemma unit : IsUnit (E.N L) := Jet.unit F.approx.choose_spec.2.1
lemma ip_sh (x) : E.ip (E.sh x ψ) (E.sh x χ) = tw (x * E.k) (E.ip ψ χ) := F.unit.mul_left_cancel <| by
  --> ⊢ E.N L * E.ip ((E.sh x) ψ) ((E.sh x) χ) = E.N L * (tw (↑x * E.k)) (E.ip ψ χ)
  nth_rw 2 [← F.tw_N x]; /-> ⊢ E.N L * E.ip ((E.sh x) ψ) ((E.sh x) χ) = (tw (↑x * E.k)) (E.N L) * (tw (↑x * E.k)) (E.ip ψ χ) -/ simp only [← map_mul, ip, Ring.mul_inverse_cancel_left _ _ F.unit, raw_sh]

variable (hb : ∀ σ, E.Bd 1e4 (R σ))
include hb

lemma one_point : ab (E.ip (E.Ψ L) (E.ins L R)) ≤ mV * (ab (E.m0 R E.X) + tiny) ∧
    ab (E.m0 R E.X) ≤ mV * (ab (E.ip (E.Ψ L) (E.ins L R)) + tiny) := by
  obtain ⟨τ, t, -, -, h⟩ := F.approx
  --> τ : Jet;  t : ab (τ - 1) ≤ tiny
  --> h : ∀ {ι : Type} [inst : Fintype ι] (a b : ι → List (JT n)) (l m : ℕ), Fintype.card ι ≤ 9 → m + l = L ∧ l ≤ m + 4 → (∀ (i : ι), (a i).length = l ∧ (b i).length = l) → (∀ (i : ι) (B : ℝ) (Z : JM n n), E.Bd B Z → E.Bd (1e400 * B) (E.run (a i) (b i) Z)) → ab (τ * ∑ i, E.ip (E.mps L (a i ++ E.As m)) (E.mps L (b i ++ E.As m)) - (tw (-(↑m * E.k))) ((E.φ E.X) (∑ i, E.run (a i) (b i) E.X))) ≤ tiny
  have l := F.2.1
  --> l : 200010 ≤ L
  replace h := h (fun _ => E.As 2) (fun j => [dl j, (R ⟨j, ·⟩)]) 2 (L - 2) (by simp) (by omega) (by simp) fun i B Z h =>
    le_trans ((h.TT bd_A (bd_dl i)).TT bd_A fun _ => hb _) (by linarith [Maj.size_nonneg.trans h])
  --> h : ab (τ * ∑ i, E.ip (E.mps L (E.As 2 ++ E.As (L - 2))) (E.mps L ([dl i, fun x => R (i, x)] ++ E.As (L - 2))) - (tw (-(↑(L - 2) * E.k))) ((E.φ E.X) (∑ i, E.run (E.As 2) [dl i, fun x => R (i, x)] E.X))) ≤ tiny
  simp only [As, List.replicate_append_replicate, show 2 + (L - 2) = L by omega, ← ip_sum] at h
  --> h : ab (τ * E.ip (E.mps L (List.replicate L E.A)) (∑ i, E.mps L ([dl i, fun x => R (i, x)] ++ List.replicate (L - 2) E.A)) - (tw (-(↑(L - 2) * E.k))) ((E.φ E.X) (∑ x, E.run (List.replicate 2 E.A) [dl x, fun x_1 => R (x, x_1)] E.X))) ≤ tiny
  simp only [List.replicate, run, E.blk_eq.1] at h
  --> h : ab (… - (tw (-(↑(L - 2) * E.k))) ((E.φ E.X) (E.blk E.AA R E.X))) ≤ tiny
  have ⟨a, b⟩ := near_both t h
  --> a : ab (E.ip (E.mps L (List.replicate L E.A)) (∑ i, E.mps L ([dl i, fun x => R (i, x)] ++ List.replicate (L - 2) E.A))) ≤ mN * (ab ((E.φ E.X) (E.blk E.AA R E.X)) + tiny)
  --> b : ab ((E.φ E.X) (E.blk E.AA R E.X)) ≤ mN * (ab (E.ip (E.mps L (List.replicate L E.A)) (∑ i, E.mps L ([dl i, fun x => R (i, x)] ++ List.replicate (L - 2) E.A))) + tiny)
  have c : ab (E.m0 R E.X) ≤ mU * ab (E.φ E.X (E.blk E.AA R E.X)) := by
    have a := E.Xn.inv.1; have b := congrArg (tw (-E.k)) a; have c := E.Xb.inv.1
    --> a : E.ga E.X * (E.φ E.Y) (E.T E.X) = 1
    --> b : (tw (-E.k)) (E.ga E.X * (E.φ E.Y) (E.T E.X)) = (tw (-E.k)) 1;  c : (E.φ E.X) E.X = 1
    have d : ab (E.φ E.Y (E.T E.X)) ≤ mN := by grw [← sub_add_cancel (E.φ _ _) (two 1 1), ab_add, E.Xn.la', ab_two]; /-> ⊢ mL + { o := ‖1‖₊, p := 0, q := 0, w := ‖1‖₊ } ≤ mN -/ maj
    generalize E.φ E.Y (E.T E.X) = x at a b d
    --> x : Jet;  a : E.ga E.X * x = 1;  b : (tw (-E.k)) (E.ga E.X * x) = (tw (-E.k)) 1;  d : ab x ≤ mN
    trans ab ((E.pr E.X E.X - 1 + 1) * x * tw (-E.k) x * E.φ E.X (E.blk E.AA R E.X))
    --> ⊢ ab (m0 R E E.X) ≤ ab (((E.pr E.X) E.X - 1 + 1) * x * (tw (-E.k)) x * (E.φ E.X) (E.blk E.AA R E.X))
    · rw [← ab_tw (-E.k), m0, pr_tw]; refine (congrArg ab ?_).le; simp [blk, φ_apply] at b c ⊢; clear * - a b c; /-> c : Ring.inverse ((E.pr E.X) E.X) * (E.pr E.X) E.X = 1;  b : (tw (-E.k)) (E.ga E.X) * (tw (-E.k)) x = 1  ⊢ (E.pr E.X) ((TW (-E.k)) ((EE E.AA R) ((TW (-E.k)) E.X))) = (E.pr E.X) E.X * x * (tw (-E.k)) x * (E.ga E.X * (tw (-E.k)) (E.ga E.X) * (Ring.inverse ((E.pr E.X) E.X) * (E.pr E.X) ((TW (-E.k)) ((EE E.AA R) ((TW (-E.k)) E.X))))) -/ grind
    --> ⊢ ab (((E.pr E.X) E.X - 1 + 1) * x * (tw (-E.k)) x * (E.φ E.X) (E.blk E.AA R E.X)) ≤ …
    grw [ab_mul, ab_mul, ab_mul, ab_tw, d, ab_add, E.Xb.pr]; /-> ⊢ (mK1 + ab 1) * mN * mN * ab ((E.φ E.X) (E.blk E.AA R E.X)) ≤ mU * ab ((E.φ E.X) (E.blk E.AA R E.X)) -/ exact mul_le_mul' (by maj) le_rfl
  grw [φ_blk] at a; grw [b] at c
  --> a : … ≤ mN * (mU * ab ((E.pr ((TW (-E.k)) E.X)) ((EE E.AA R) ((TW (-E.k)) E.X))) + tiny)
  --> c : ab (m0 R E E.X) ≤ mU * (mN * (ab (E.ip (E.mps L (List.replicate L E.A)) (∑ i, E.mps L ([dl i, fun x => R (i, x)] ++ List.replicate (L - 2) E.A))) + tiny))
  refine ⟨a.trans ?_, c.trans ?_⟩ <;> simp only [mul_add, ← mul_assoc] <;>
    exact add_le_add (mul_le_mul' (by maj) le_rfl) (mul_le_mul' (by maj) le_rfl)

lemma two_point (hR : E.Sym R) : ab (E.ip (E.tot (E.ins L R)) (E.tot (E.ins L R))) ≤ .C L * varB L (E.r0 R) (E.r1 R) (E.r2 R) (E.mu R) := by
  obtain ⟨τ, t, -, -, h⟩ := F.approx
  --> τ : Jet;  t : ab (τ - 1) ≤ tiny
  --> h : ∀ {ι : Type} [inst : Fintype ι] (a b : ι → List (JT n)) (l m : ℕ), Fintype.card ι ≤ 9 → m + l = L ∧ l ≤ m + 4 → (∀ (i : ι), (a i).length = l ∧ (b i).length = l) → (∀ (i : ι) (B : ℝ) (Z : JM n n), E.Bd B Z → E.Bd (1e400 * B) (E.run (a i) (b i) Z)) → ab (τ * ∑ i, E.ip (E.mps L (a i ++ E.As m)) (E.mps L (b i ++ E.As m)) - (tw (-(↑m * E.k))) ((E.φ E.X) (∑ i, E.run (a i) (b i) E.X))) ≤ tiny
  have l := F.2.1
  --> l : 200010 ≤ L
  let b : ℕ → Maj := fun | 0 => E.r0 R * (E.r0 R).sw | 1 => E.r1 R * (E.r1 R).sw | d + 2 => mS ^ d * mP * (E.r2 R * (E.r2 R).sw)
  have key (d) (hd : 2 * d ≤ L) : ab (E.ip (E.sh d (E.ins L R)) (E.ins L R)) ≤ mV * (b d + (E.mu R * (E.mu R).sw + tiny)) := by
    obtain ⟨m, hm⟩ : ∃ m, L - 2 = d + m := ⟨L - 2 - d, by omega⟩
    replace h := h (fun i : S × S => E.As d ++ [dl i.1, (R ⟨i.1, ·⟩)]) (fun i => [dl i.2, (R ⟨i.2, ·⟩)] ++ E.As d) (d + 2) m (by simp)
      (by omega) (by simp)
    have e (i) : E.sh d (E.mps L (dl i :: (R ⟨i, ·⟩) :: E.As (d + m))) = E.mps L (E.As d ++ [dl i, (R ⟨i, ·⟩)] ++ E.As m) := by
      simpa [add_comm] using F.cyc (dl i :: (R ⟨i, ·⟩) :: E.As m) (E.As d) (by simp; /-> ⊢ m + d + 1 + 1 = L -/ omega)
    have f (d a b c e Z) : E.run (E.As (d + 2) ++ [a, b]) ([c, e] ++ E.As (d + 2)) Z = E.TT b E.A (E.TT a E.A (E.pow d (E.TT E.A e (E.TT E.A c Z)))) := by
      nth_rw 2 [As]; rw [List.replicate_add]; /-> ⊢ E.run (E.As (d + 2) ++ [a, b]) ([c, e] ++ (List.replicate d E.A ++ List.replicate 2 E.A)) Z = … -/ exact E.run_append (a := E.As d) rfl [a, b] [E.A, E.A]
    refine le_trans (le_of_eq ?_) ((near_both t (h fun i B Z h' => ?_)).1.trans ?_)
    --> ⊢ … = ab (∑ i, E.ip (E.mps L (E.As d ++ [dl i.1, fun x => R (i.1, x)] ++ E.As m)) (E.mps L ([dl i.2, fun x => R (i.2, x)] ++ E.As d ++ E.As m)))
    · rw [ins, map_sum, sum_ip]; /-> ⊢ ab (∑ i, E.ip ((E.sh d) (E.mps L (dl i :: (fun x => R (i, x)) :: E.As (L - 2)))) (∑ j, E.mps L (dl j :: (fun x => R (j, x)) :: E.As (L - 2)))) = … -/ simp [ip_sum, hm, e, Fintype.sum_prod_type]
    --> i : S × S;  B : ℝ;  Z : JM n n;  h' : E.Bd B Z
    --> ⊢ E.Bd (1e400 * B) (E.run (E.As d ++ [dl i.1, fun x => R (i.1, x)]) ([dl i.2, fun x => R (i.2, x)] ++ E.As d) Z)
    · have r (i s) := hb (i, s); have := Maj.size_nonneg.trans h'
      --> r : ∀ (i s : S), E.Bd 1e4 (R (i, s));  this : 0 ≤ B
      rcases d with _ | _ | d
      --> hd : 2 * 0 ≤ L;  hm : L - 2 = 0 + m
      --> e : ∀ (i : S), (E.sh 0) (E.mps L (dl i :: (fun x => R (i, x)) :: E.As (0 + m))) = E.mps L (E.As 0 ++ [dl i, fun x => R (i, x)] ++ E.As m)
      --> ⊢ E.Bd (1e400 * B) (E.run (E.As 0 ++ [dl i.1, fun x => R (i.1, x)]) ([dl i.2, fun x => R (i.2, x)] ++ E.As 0) Z)
      · exact le_trans ((h'.TT (bd_dl _) (bd_dl _)).TT (r _) (r _)) (by linarith)
      --> hd : 2 * (0 + 1) ≤ L;  hm : L - 2 = 0 + 1 + m
      --> e : ∀ (i : S), (E.sh (0 + 1)) (E.mps L (dl i :: (fun x => R (i, x)) :: E.As (0 + 1 + m))) = E.mps L (E.As (0 + 1) ++ [dl i, fun x => R (i, x)] ++ E.As m)
      --> ⊢ E.Bd (1e400 * B) (E.run (E.As (0 + 1) ++ [dl i.1, fun x => R (i.1, x)]) ([dl i.2, fun x => R (i.2, x)] ++ E.As (0 + 1)) Z)
      · exact le_trans (((h'.TT bd_A (bd_dl _)).TT (bd_dl _) (r _)).TT (r _) bd_A) (by linarith)
      --> hd : 2 * (d + 1 + 1) ≤ L;  hm : L - 2 = d + 1 + 1 + m
      --> e : ∀ (i : S), (E.sh (d + 1 + 1)) (E.mps L (dl i :: (fun x => R (i, x)) :: E.As (d + 1 + 1 + m))) = E.mps L (E.As (d + 1 + 1) ++ [dl i, fun x => R (i, x)] ++ E.As m)
      --> ⊢ E.Bd (1e400 * B) (E.run (E.As (d + 1 + 1) ++ [dl i.1, fun x => R (i.1, x)]) ([dl i.2, fun x => R (i.2, x)] ++ E.As (d + 1 + 1)) Z)
      · rw [f]; /-> ⊢ E.Bd (1e400 * B) (E.TT (fun x => R (i.1, x)) E.A (E.TT (dl i.1) E.A (E.pow d (E.TT E.A (fun x => R (i.2, x)) (E.TT E.A (dl i.2) Z))))) -/ exact le_trans (((((h'.TT bd_A (bd_dl _)).TT bd_A (r _)).pow d).TT (bd_dl _) bd_A).TT (r _) bd_A) (by linarith)
    --> ⊢ mN * (ab ((E.φ E.X) (∑ i, E.run (E.As d ++ [dl i.1, fun x => R (i.1, x)]) ([dl i.2, fun x => R (i.2, x)] ++ E.As d) E.X)) + tiny) ≤ …
    trans mN * (mU * mU * (b d + E.mu R * (E.mu R).sw) + tiny)
    swap
    --> ⊢ mN * (mU * mU * (b d + mu R E * (mu R E).sw) + tiny) ≤ mV * (b d + (mu R E * (mu R E).sw + tiny))
    · rw [← add_assoc, mul_add, ← mul_assoc, mul_add mV]; /-> ⊢ mN * (mU * mU) * (b d + mu R E * (mu R E).sw) + mN * tiny ≤ mV * (b d + mu R E * (mu R E).sw) + mV * tiny -/ gcongr ?_ * _ + ?_ * _ <;> maj
    --> ⊢ … ≤ mN * (mU * mU * (b d + mu R E * (mu R E).sw) + tiny)
    gcongr _ * (?_ + _)
    --> ⊢ ab ((E.φ E.X) (∑ i, E.run (E.As d ++ [dl i.1, fun x => R (i.1, x)]) ([dl i.2, fun x => R (i.2, x)] ++ E.As d) E.X)) ≤ mU * mU * (b d + mu R E * (mu R E).sw)
    have g (x y) : mU * x ≤ mU * mU * (x + y) := mul_le_mul' (by maj) (le_add_of_nonneg_right Maj.zero_le)
    rw [Fintype.sum_prod_type]
    --> ⊢ ab ((E.φ E.X) (∑ x, ∑ y, E.run (E.As d ++ [dl (x, y).1, fun x_1 => R ((x, y).1, x_1)]) ([dl (x, y).2, fun x_1 => R ((x, y).2, x_1)] ++ E.As d) E.X)) ≤ …
    rcases d with _ | _ | d
    --> hd : 2 * 0 ≤ L;  hm : L - 2 = 0 + m
    --> e : ∀ (i : S), (E.sh 0) (E.mps L (dl i :: (fun x => R (i, x)) :: E.As (0 + m))) = E.mps L (E.As 0 ++ [dl i, fun x => R (i, x)] ++ E.As m)
    --> ⊢ ab ((E.φ E.X) (∑ x, ∑ y, E.run (E.As 0 ++ …) (… ++ E.As 0) E.X)) ≤ mU * mU * (b 0 + mu R E * (mu R E).sw)
    · exact le_trans (E.blk_eq.2.2 ▸ E.corr0 hR :) (g ..)
    --> hd : 2 * (0 + 1) ≤ L;  hm : L - 2 = 0 + 1 + m
    --> e : ∀ (i : S), (E.sh (0 + 1)) (E.mps L (dl i :: (fun x => R (i, x)) :: E.As (0 + 1 + m))) = E.mps L (E.As (0 + 1) ++ [dl i, fun x => R (i, x)] ++ E.As m)
    --> ⊢ ab ((E.φ E.X) (∑ x, ∑ y, E.run (E.As (0 + 1) ++ …) (… ++ E.As (0 + 1)) E.X)) ≤ mU * mU * (b (0 + 1) + mu R E * (mu R E).sw)
    · exact (E.corr1 hR).trans (g ..)
    --> hd : 2 * (d + 1 + 1) ≤ L;  hm : L - 2 = d + 1 + 1 + m
    --> e : ∀ (i : S), (E.sh (d + 1 + 1)) (E.mps L (dl i :: (fun x => R (i, x)) :: E.As (d + 1 + 1 + m))) = E.mps L (E.As (d + 1 + 1) ++ [dl i, fun x => R (i, x)] ++ E.As m)
    --> ⊢ ab ((E.φ E.X) (∑ x, ∑ y, E.run (E.As (d + 1 + 1) ++ …) (… ++ E.As (d + 1 + 1)) E.X)) ≤ mU * mU * (b (d + 1 + 1) + mu R E * (mu R E).sw)
    obtain ⟨G, hG⟩ := E.run_lin (a := E.As d) rfl
    --> G : JM n n →ₗ[Jet] JM n n
    --> hG : ∀ (Z : JM n n), E.run (E.As d) (E.As d) Z = (TW (-(↑(E.As d).length * E.k))) (G Z)
    refine le_trans (le_of_eq ?_) ((E.corr2 hR d).trans ?_)
    --> ⊢ … = ab ((E.φ E.X) (E.blk R E.AA (E.pow d (E.blk E.AA R E.X))))
    · simp only [f, ← E.blk_eq.1, ← E.blk_eq.2.1, hG, TT, map_sum, smul_sum]
    --> ⊢ mU * (mU * mu R E * (mu R E).sw + mS ^ d * (mP * (mN * mN * r2 R E)) * (r2 R E).sw) ≤ …
    grw [← mul_assoc (mS ^ d), mul_left_comm _ (mN * mN), show mN * mN ≤ mU by maj]; apply le_of_eq; simp only [b]; /-> ⊢ mU * (mU * mu R E * (mu R E).sw + mU * (mS ^ d * mP * r2 R E) * (r2 R E).sw) = mU * mU * (mS ^ d * mP * (r2 R E * (r2 R E).sw) + mu R E * (mu R E).sw) -/ ring
  have s (x) : ab (E.ip (E.tot (E.ins L R)) (E.sh x (E.ins L R))) = ab (E.ip (E.tot (E.ins L R)) (E.ins L R)) := by
    nth_rw 1 [← F.sh_tot x]; /-> ⊢ ab (E.ip ((E.sh x) (E.tot (E.ins L R))) ((E.sh x) (E.ins L R))) = ab (E.ip (E.tot (E.ins L R)) (E.ins L R)) -/ rw [F.ip_sh, ab_tw]
  have w (d) : (mS ^ d).sw = mS ^ d ∧ ∑ i ∈ range d, mS ^ i * mP ≤ mD := by
    induction d with
    --> ⊢ (mS ^ 0).sw = mS ^ 0 ∧ ∑ i ∈ range 0, mS ^ i * mP ≤ mD
    | zero => exact ⟨rfl, Maj.zero_le⟩
    | succ d ih =>
      --> ih : (mS ^ d).sw = mS ^ d ∧ ∑ i ∈ range d, mS ^ i * mP ≤ mD
      --> ⊢ (mS ^ (d + 1)).sw = mS ^ (d + 1) ∧ ∑ i ∈ range (d + 1), mS ^ i * mP ≤ mD
      rw [pow_succ, Maj.sw_mul, ih.1, ← sum_mul, geom_sum_succ, add_mul, mul_assoc, sum_mul]
      --> ⊢ mS ^ d * mS.sw = mS ^ d * mS ∧ mS * ∑ i ∈ range d, mS ^ i * mP + 1 * mP ≤ mD
      exact ⟨by rw [mS]; rfl, by grw [ih.2]; /-> ⊢ mS * mD + 1 * mP ≤ mD -/ maj⟩
  have u (d) (hd : d ∈ range (L - 2 + 1)) : ab (E.ip (E.sh (d + 1) (E.ins L R)) (E.ins L R)) ≤
      mV * (b (d + 1) + b (L - 2 + 1 - 1 - d + 1) + (E.mu R * (E.mu R).sw + tiny)) := by
    rw [mem_range] at hd
    --> hd : d < L - 2 + 1
    by_cases h : 2 * (d + 1) ≤ L
    --> h : 2 * (d + 1) ≤ L
    · grw [key _ h, ← Maj.zero_le (x := b (_ - d + 1)), add_zero]
    --> h : ¬2 * (d + 1) ≤ L
    generalize e : L - 2 + 1 - 1 - d + 1 = c
    --> c : ℕ;  e : L - 2 + 1 - 1 - d + 1 = c
    --> ⊢ ab (E.ip ((E.sh (d + 1)) (E.ins L R)) (E.ins L R)) ≤ mV * (b (d + 1) + b c + (mu R E * (mu R E).sw + tiny))
    grw [← Maj.zero_le (x := b (d + 1)), zero_add, ← ab_tw (c * E.k), ← F.ip_sh, sh_sh, show d + 1 + c = L by omega, F.sh_L]
    --> ⊢ ab (E.ip (E.ins L R) ((E.sh c) (E.ins L R))) ≤ mV * (b c + (mu R E * (mu R E).sw + tiny))
    refine le_trans (le_of_eq ?_) ((Maj.sw_mono (key c (by omega))).trans_eq ?_)
    --> ⊢ ab (E.ip (E.ins L R) ((E.sh c) (E.ins L R))) = (ab (E.ip ((E.sh c) (E.ins L R)) (E.ins L R))).sw
    · simp [← ab_star, ip, ← Ring.inverse_star, raw, mul_comm]
    --> ⊢ (mV * (b c + (mu R E * (mu R E).sw + tiny))).sw = mV * (b c + (mu R E * (mu R E).sw + tiny))
    have : ∀ x y : Maj, (x + y).sw = x.sw + y.sw ∧ mV.sw = mV ∧ mP.sw = mP ∧ tiny.sw = tiny := by simp [Maj.ext_iff]
    rcases c with _ | _ | c <;> simp only [b, Maj.sw_mul, this, this 0 0, w, Maj.sw_sw] <;> ring
  nth_rw 2 [tot]
  --> ⊢ ab (E.ip (E.tot (E.ins L R)) (∑ x ∈ range L, (E.sh x) (E.ins L R))) ≤ …
  grw [ip_sum, ab_sum]; simp only [s]
  --> ⊢ ∑ x ∈ range L, ab (E.ip (E.tot (E.ins L R)) (E.ins L R)) ≤ …
  grw [sum_const, card_range, Maj.nsmul, tot, sum_ip, ab_sum, show range L = range (L - 2 + 1 + 1) by congr 1; omega, sum_range_succ',
    sum_le_sum u, key 0 (by omega), ← mul_sum, sum_add_distrib, sum_add_distrib, sum_range_reflect fun d => b (d + 1), sum_range_succ',
    sum_const, card_range, varB, ← Maj.nsmul L (_ + tiny), show L • (_ + tiny) = (L - 2 + 1 + 1) • _ from congrArg (· • _) (by omega)]
  --> ⊢ Maj.C ↑L * (mV * (∑ k ∈ range (L - 2), b (k + 1 + 1) + b (0 + 1) + (∑ k ∈ range (L - 2), b (k + 1 + 1) + b (0 + 1)) + (L - 2 + 1) • (mu R E * (mu R E).sw + tiny)) + mV * (b 0 + (mu R E * (mu R E).sw + tiny))) ≤ Maj.C ↑L * (mV * (r0 R E * (r0 R E).sw + Maj.C 2 * (r1 R E * (r1 R E).sw + mD * (r2 R E * (r2 R E).sw) + (L - 2 + 1 + 1) • (mu R E * (mu R E).sw + tiny))))
  simp only [b]; grw [← sum_mul, (w _).2, show Maj.C 2 = 1 + 1 by ext1 <;> simp [one_add_one_eq_two (R := ℝ≥0)]]
  --> ⊢ Maj.C ↑L * (mV * (mD * (r2 R E * (r2 R E).sw) + r1 R E * (r1 R E).sw + (mD * (r2 R E * (r2 R E).sw) + r1 R E * (r1 R E).sw) + …) + mV * (r0 R E * (r0 R E).sw + (mu R E * (mu R E).sw + tiny))) ≤ Maj.C ↑L * (mV * (r0 R E * (r0 R E).sw + (1 + 1) * …))
  gcongr _ * ?_
  --> ⊢ mV * (mD * (r2 R E * (r2 R E).sw) + r1 R E * (r1 R E).sw + (mD * (r2 R E * (r2 R E).sw) + r1 R E * (r1 R E).sw) + (L - 2 + 1) • (mu R E * (mu R E).sw + tiny)) + mV * (r0 R E * (r0 R E).sw + (mu R E * (mu R E).sw + tiny)) ≤ mV * (r0 R E * (r0 R E).sw + (1 + 1) * (r1 R E * (r1 R E).sw + mD * (r2 R E * (r2 R E).sw) + (L - 2 + 1 + 1) • (mu R E * (mu R E).sw + tiny)))
  refine (le_add_of_nonneg_right (b := mV * (L - 2 + 1 + 1) • (E.mu R * (E.mu R).sw + tiny)) Maj.zero_le).trans_eq ?_
  --> ⊢ … + mV * … = mV * (r0 R E * (r0 R E).sw + (1 + 1) * (r1 R E * (r1 R E).sw + mD * (r2 R E * (r2 R E).sw) + (L - 2 + 1 + 1) • (mu R E * (mu R E).sw + tiny)))
  ring
end Fit
end Env

end Sg
end
end

section -- G.Filter

set_option maxHeartbeats 400000
set_option synthInstance.maxHeartbeats 200000
set_option autoImplicit false
set_option maxSynthPendingDepth 3
noncomputable section
namespace Sg
open Finset Function
open scoped ComplexInnerProductSpace ComplexConjugate

open NormedSpace (exp)
open Complex (I)
open MeasureTheory ProbabilityTheory

section
variable {𝒜 ℬ : Type*} [CStarAlgebra 𝒜] [CStarAlgebra ℬ] {H H' O B : 𝒜} {t s c β ω₀ : ℝ}

def U (H : 𝒜) (t : ℝ) : 𝒜 := exp ((t : ℂ) • I • H)
def tau (H : 𝒜) (t : ℝ) (O : 𝒜) : 𝒜 := U H t * O * U H (-t)

local instance (priority := low) ratAlgebra : NormedAlgebra ℚ 𝒜 := .restrictScalars ℚ ℂ 𝒜

@[simp] lemma U_zero : U H 0 = 1 := by simp [U]
lemma U_add : U H t * U H s = U H (t + s) := by
  rw [U, U, U, ← NormedSpace.exp_add_of_commute (((Commute.refl _).smul_left _).smul_right _), ← add_smul,
    Complex.ofReal_add]
lemma U_comm (h : Commute H O) (t : ℝ) : Commute (U H t) O := ((h.smul_left _).smul_left _).exp_left
lemma U_star (h : IsSelfAdjoint H) : star (U H t) = U H (-t) := by
  simp only [U, NormedSpace.star_exp, star_smul, h.star_eq]; /-> ⊢ exp (star ↑t • star I • H) = exp (↑(-t) • I • H) -/ simp
lemma U_mem (h : IsSelfAdjoint H) (t : ℝ) : U H t ∈ unitary 𝒜 := by simp [Unitary.mem_iff, U_star h, U_add]
lemma U_deriv (H : 𝒜) (t : ℝ) : HasDerivAt (U H) (U H t * I • H) t := by
  have := (hasDerivAt_exp_smul_const (I • H) (t : ℂ)).scomp t Complex.ofRealCLM.hasDerivAt
  --> this : HasDerivAt ((fun u => exp (u • I • H)) ∘ Complex.ofReal) (Complex.ofRealCLM 1 • (exp (↑t • I • H) * I • H)) t
  rwa [Complex.ofRealCLM_apply, Complex.ofReal_one, one_smul] at this
lemma U_neg : U (-H) t = U H (-t) := by simp [U]
@[fun_prop] lemma U_cont (H : 𝒜) : Continuous (U H) := continuous_iff_continuousAt.2 fun t => (U_deriv H t).continuousAt
lemma U_map (j : 𝒜 →⋆ₙₐ[ℂ] ℬ) (h : j 1 = 1) : j (U H t) = U (j H) t := by
  rw [U, U, ← map_smul, ← map_smul]
  --> ⊢ j (exp (↑t • I • H)) = exp (j (↑t • I • H))
  exact NormedSpace.map_exp (RingHom.mk' ⟨⟨j, h⟩, map_mul j⟩ (map_add j))
    (AddMonoidHomClass.continuous_of_bound j 1 (by simpa using NonUnitalStarAlgHom.norm_apply_le j)) _
lemma tau_norm (h : IsSelfAdjoint H) : ‖tau H t O‖ = ‖O‖ := by
  rw [tau, CStarRing.norm_mul_mem_unitary _ (U_mem h _), CStarRing.norm_mem_unitary_mul _ (U_mem h _)]
lemma tau_comm (h : Commute H B) (h' : Commute O B) : Commute (tau H t O) B :=
  ((U_comm h _).mul_left h').mul_left (U_comm h _)
lemma tau_add (h : Commute H B) (h' : Commute O B) : tau (H + B) t O = tau H t O := by
  have {H B : 𝒜} (h : Commute H B) t : U (H + B) t = U H t * U B t := by
    rw [U, smul_add, smul_add]
    --> ⊢ exp (↑t • I • H + ↑t • I • B) = U H t * U B t
    exact NormedSpace.exp_add_of_commute ((((h.smul_left _).smul_left _).smul_right _).smul_right _)
  rw [tau, this h, add_comm, this h.symm, mul_assoc _ _ O, (U_comm h'.symm t).eq, tau]
  --> ⊢ U H t * (O * U B t) * (U B (-t) * U H (-t)) = U H t * O * U H (-t)
  simp only [mul_assoc]; rw [← mul_assoc (U B t), U_add]; /-> ⊢ U H t * (O * (U B (t + -t) * U H (-t))) = U H t * (O * U H (-t)) -/ simp
lemma tau_neg : tau (-H) t O = tau H (-t) O := by simp [tau, U_neg]
lemma tau_deriv {F : ℝ → 𝒜} {F' : 𝒜} (h : HasDerivAt F F' t) :
    HasDerivAt (fun t => tau H t (F t)) (tau H t (F' + I • (H * F t - F t * H))) t := by
  simp only [tau, ← U_neg]
  --> ⊢ HasDerivAt (fun t => U H t * F t * U (-H) t) (U H t * (F' + I • (H * F t - F t * H)) * U (-H) t) t
  refine (((U_deriv H t).fun_mul h).fun_mul (U_deriv (-H) t)).congr_deriv ?_
  --> ⊢ (U H t * I • H * F t + U H t * F') * U (-H) t + U H t * F t * (U (-H) t * I • -H) = … * U (-H) t
  rw [(U_comm ((Commute.refl (-H)).smul_right I) t).eq]
  --> ⊢ … + U H t * F t * (I • -H * U (-H) t) = …
  simp only [smul_sub, smul_neg]; /-> ⊢ … + U H t * F t * (-(I • H) * U (-H) t) = U H t * (F' + (I • (H * F t) - I • (F t * H))) * U (-H) t -/ noncomm_ring
lemma comm_le {a b : ℝ} (h : ‖B‖ ≤ a) (h' : ‖O‖ ≤ b) : ‖B * O - O * B‖ ≤ 2 * a * b :=
  (norm_sub_le_of_le (norm_mul_le_of_le h h') (norm_mul_le_of_le h' h)).trans (by linarith)

lemma U_near (h : IsSelfAdjoint H) (ht : 0 ≤ t) : ‖O * U H t - O‖ ≤ ‖O * H‖ * t := by
  simpa using norm_image_sub_le_of_norm_deriv_le_segment' (a := 0) (C := ‖O * H‖)
    (fun s _ => ((U_deriv H s).const_mul O).hasDerivWithinAt) (fun s _ => by
      --> s : ℝ;  x✝ : s ∈ Set.Ico 0 t  ⊢ ‖O * (U H s * I • H)‖ ≤ ‖O * H‖
      rw [(U_comm ((Commute.refl H).smul_right I) s).eq, ← mul_assoc, CStarRing.norm_mul_mem_unitary _ (U_mem h _)]
      --> ⊢ ‖O * I • H‖ ≤ ‖O * H‖
      simp [norm_smul]) t ⟨ht, le_rfl⟩
lemma U_pi : U (H - 1) Real.pi = -U H Real.pi := by
  have : (Real.pi : ℂ) • I • (H - 1) = (Real.pi : ℂ) • I • H + algebraMap ℂ 𝒜 (-(Real.pi * I)) := by
    rw [Algebra.algebraMap_eq_smul_one]; /-> ⊢ ↑Real.pi • I • (H - 1) = ↑Real.pi • I • H + -(↑Real.pi * I) • 1 -/ module
  rw [U, this, NormedSpace.exp_add_of_commute (Algebra.commute_algebraMap_right ..), ← NormedSpace.algebraMap_exp_comm,
    ← Complex.exp_eq_exp_ℂ, ← U]
  --> ⊢ U H Real.pi * (algebraMap ℂ 𝒜) (Complex.exp (-(↑Real.pi * I))) = -U H Real.pi
  simp [Complex.exp_neg]

lemma duhamel (h : IsSelfAdjoint H') (hc : 0 ≤ c) (ht : 0 ≤ t)
    (hb : ∀ s ≥ 0, ‖(H - H') * tau H s O - tau H s O * (H - H')‖ ≤ c * (Real.exp (9.6 * s) * 9.6)) :
    ‖tau H t O - tau H' t O‖ ≤ c * Real.exp (9.6 * t) := by
  have d s : HasDerivAt (fun t => tau (-H') t (tau H t O) - O)
      (tau (-H') s (I • ((H - H') * tau H s O - tau H s O * (H - H')))) s := by
    refine ((tau_deriv (tau_deriv (hasDerivAt_const s O))).sub_const O).congr_deriv (congrArg _ ?_)
    --> ⊢ tau H s (0 + I • (H * O - O * H)) + I • (-H' * tau H s O - tau H s O * -H') = I • …
    have : tau H s (0 + I • (H * O - O * H)) = I • (U H s * H * O * U H (-s) - U H s * O * (H * U H (-s))) := by
      simp only [tau, smul_sub]; /-> ⊢ U H s * (0 + (I • (H * O) - I • (O * H))) * U H (-s) = I • (U H s * H * O * U H (-s)) - I • (U H s * O * (H * U H (-s))) -/ noncomm_ring
    rw [this, (U_comm (.refl H) s).eq, ← (U_comm (.refl H) (-s)).eq, ← smul_add, tau]; congr 1; /-> ⊢ H * U H s * O * U H (-s) - U H s * O * (U H (-s) * H) + (-H' * (U H s * O * U H (-s)) - U H s * O * U H (-s) * -H') = (H - H') * (U H s * O * U H (-s)) - U H s * O * U H (-s) * (H - H') -/ noncomm_ring
  have := image_norm_le_of_norm_deriv_right_le_deriv_boundary (a := 0) (b := t)
    (fun s _ => (d s).continuousAt.continuousWithinAt) (fun s _ => (d s).hasDerivWithinAt)
    (B := fun t => c * Real.exp (9.6 * t)) (by simpa [tau])
    (fun s => (hasDerivAt_const_mul (9.6 : ℝ) (x := s)).exp.const_mul c)
    (fun s hs => by simpa only [tau_norm h.neg, norm_smul, Complex.norm_I, one_mul] using hb s hs.1) ⟨ht, le_rfl⟩
  --> this : ‖tau (-H') t (tau H t O) - O‖ ≤ c * Real.exp (9.6 * t)
  refine le_trans (le_of_eq ?_) this
  --> ⊢ ‖tau H t O - tau H' t O‖ = ‖tau (-H') t (tau H t O) - O‖
  rw [← tau_norm h.neg (t := t)]; congr 1
  --> ⊢ tau (-H') t (tau H t O - tau H' t O) = tau (-H') t (tau H t O) - O
  simp only [tau, mul_sub, sub_mul, U_neg, ← mul_assoc, U_add]; /-> ⊢ U H' (-t) * U H t * O * U H (-t) * U H' (- -t) - U H' (-t + t) * O * U H' (-t) * U H' (- -t) = U H' (-t) * U H t * O * U H (-t) * U H' (- -t) - O -/ simp [mul_assoc, U_add]

lemma lr_pos (h : IsSelfAdjoint H) (hO : ‖O‖ ≤ 1) {B : ℕ → 𝒜} (hB : ∀ n, IsSelfAdjoint (B n)) (hn : ∀ n, ‖B n‖ ≤ 2.4)
    (N : ℕ) (hc : ∀ n < N, ∀ s, Commute (tau (H - B n) s O) (B (n + 1))) (ht : 0 ≤ t) :
    ‖tau H t O - tau (H - B N) t O‖ ≤ 2 / 2 ^ N * Real.exp (9.6 * t) := by
  induction N generalizing t with
  | zero =>
    --> hc : ∀ n < 0, ∀ (s : ℝ), Commute (tau (H - B n) s O) (B (n + 1))
    --> ⊢ ‖tau H t O - tau (H - B 0) t O‖ ≤ 2 / 2 ^ 0 * Real.exp (9.6 * t)
    refine (norm_sub_le _ _).trans ?_
    --> ⊢ ‖tau H t O‖ + ‖tau (H - B 0) t O‖ ≤ 2 / 2 ^ 0 * Real.exp (9.6 * t)
    rw [tau_norm h, tau_norm (h.sub (hB 0))]; /-> ⊢ ‖O‖ + ‖O‖ ≤ 2 / 2 ^ 0 * Real.exp (9.6 * t) -/ linarith [Real.add_one_le_exp (9.6 * t)]
  | succ N ih =>
    --> ih : ∀ {t : ℝ}, (∀ n < N, ∀ (s : ℝ), Commute (tau (H - B n) s O) (B (n + 1))) → 0 ≤ t → ‖tau H t O - tau (H - B N) t O‖ ≤ 2 / 2 ^ N * Real.exp (9.6 * t)
    --> hc : ∀ n < N + 1, ∀ (s : ℝ), Commute (tau (H - B n) s O) (B (n + 1))
    --> ⊢ ‖tau H t O - tau (H - B (N + 1)) t O‖ ≤ 2 / 2 ^ (N + 1) * Real.exp (9.6 * t)
    refine duhamel (h.sub (hB _)) (by positivity) ht fun s hs => ?_
    --> s : ℝ;  hs : s ≥ 0
    --> ⊢ ‖(H - (H - B (N + 1))) * tau H s O - tau H s O * (H - (H - B (N + 1)))‖ ≤ 2 / 2 ^ (N + 1) * (Real.exp (9.6 * s) * 9.6)
    have := comm_le (hn (N + 1)) (ih (fun n hn => hc n (by omega)) hs)
    --> this : ‖B (N + 1) * (tau H s O - tau (H - B N) s O) - (tau H s O - tau (H - B N) s O) * B (N + 1)‖ ≤ 2 * 2.4 * (2 / 2 ^ N * Real.exp (9.6 * s))
    rw [mul_sub, sub_mul, (hc N (by omega) s).eq, sub_sub_sub_cancel_right] at this
    --> this : ‖B (N + 1) * tau H s O - tau H s O * B (N + 1)‖ ≤ 2 * 2.4 * (2 / 2 ^ N * Real.exp (9.6 * s))
    rw [sub_sub_cancel]; /-> ⊢ ‖B (N + 1) * tau H s O - tau H s O * B (N + 1)‖ ≤ 2 / 2 ^ (N + 1) * (Real.exp (9.6 * s) * 9.6) -/ exact this.trans (le_of_eq (by ring))

/-- The Lieb-Robinson bound. -/
lemma lr (h : IsSelfAdjoint H) (hO : ‖O‖ ≤ 1) {B : ℕ → 𝒜} (hB : ∀ n, IsSelfAdjoint (B n)) (hn : ∀ n, ‖B n‖ ≤ 2.4)
    (N : ℕ) (hc : ∀ n < N, ∀ s, Commute (tau (H - B n) s O) (B (n + 1))) :
    ‖tau H t O - tau (H - B N) t O‖ ≤ 2 * Real.exp (0.69 * (14 * |t| - N)) := by
  trans 2 / 2 ^ N * Real.exp (9.6 * |t|)
  --> ⊢ ‖tau H t O - tau (H - B N) t O‖ ≤ 2 / 2 ^ N * Real.exp (9.6 * |t|)
  · rcases le_total 0 t with ht | ht
    --> ht : 0 ≤ t
    · rw [abs_of_nonneg ht]; /-> ⊢ ‖tau H t O - tau (H - B N) t O‖ ≤ 2 / 2 ^ N * Real.exp (9.6 * t) -/ exact lr_pos h hO hB hn N hc ht
    --> ht : t ≤ 0
    · have e (B : 𝒜) : -H - -B = -(H - B) := by abel
      simpa only [abs_of_nonpos ht, e, tau_neg, neg_neg] using lr_pos h.neg hO (fun n => (hB n).neg) (by simpa) N
        (fun n hn s => by rw [e, tau_neg]; exact (hc n hn _).neg_right) (neg_nonneg.2 ht)
  --> ⊢ 2 / 2 ^ N * Real.exp (9.6 * |t|) ≤ 2 * Real.exp (0.69 * (14 * |t| - ↑N))
  · rw [← Real.exp_log (x := 2 ^ N) (by positivity), div_mul_eq_mul_div, mul_div_assoc, ← Real.exp_sub, Real.log_pow]
    --> ⊢ 2 * Real.exp (9.6 * |t| - ↑N * Real.log 2) ≤ 2 * Real.exp (0.69 * (14 * |t| - ↑N))
    gcongr
    --> ⊢ 9.6 * |t| - ↑N * Real.log 2 ≤ 0.69 * (14 * |t| - ↑N)
    nlinarith [Real.log_two_gt_d9, abs_nonneg t, N.cast_nonneg (α := ℝ)]

def gauss (β ω₀ ω : ℝ) : ℝ := Real.exp (-(β * (ω - ω₀) ^ 2))
abbrev gm (β : ℝ) := gaussianReal 0 (2 * β).toNNReal
def filt (H : 𝒜) (β ω₀ : ℝ) (O : 𝒜) : 𝒜 := ∫ t, Complex.exp ((-ω₀ * t : ℝ) * I) • tau H t O ∂gm β

lemma phase_norm (x : ℝ) (O : 𝒜) : ‖Complex.exp (x * I) • O‖ = ‖O‖ := by simp [norm_smul]
lemma filt_int (h : IsSelfAdjoint H) : Integrable (fun t => Complex.exp ((-ω₀ * t : ℝ) * I) • tau H t O) (gm β) :=
  .of_bound (Continuous.aestronglyMeasurable (by unfold tau; fun_prop)) ‖O‖
    (.of_forall fun t => by rw [phase_norm, tau_norm h])
lemma filt_le (h : IsSelfAdjoint H) : ‖filt H β ω₀ O‖ ≤ ‖O‖ :=
  (norm_integral_le_of_norm_le_const (C := ‖O‖) (.of_forall fun t => by rw [phase_norm, tau_norm h])).trans (by simp)
lemma filt_map (j : 𝒜 →⋆ₙₐ[ℂ] ℬ) (h1 : j 1 = 1) (h : IsSelfAdjoint H) : j (filt H β ω₀ O) = filt (j H) β ω₀ (j O) := by
  let f : 𝒜 →L[ℂ] ℬ := LinearMap.mkContinuous ⟨⟨j, map_add j⟩, map_smul j⟩ 1
    (by simpa using NonUnitalStarAlgHom.norm_apply_le j)
  refine (f.integral_comp_comm (filt_int h)).symm.trans (congrArg _ (funext fun t => ?_))
  --> t : ℝ
  --> ⊢ f (Complex.exp (↑(-ω₀ * t) * I) • tau H t O) = Complex.exp (↑(-ω₀ * t) * I) • tau (j H) t (j O)
  change j _ = _
  --> ⊢ j (Complex.exp (↑(-ω₀ * t) * I) • tau H t O) = Complex.exp (↑(-ω₀ * t) * I) • tau (j H) t (j O)
  simp only [tau, map_smul, map_mul, U_map j h1]

lemma filt_near (h : IsSelfAdjoint H) (h' : IsSelfAdjoint H') (hO : ‖O‖ ≤ 1) {n w : ℝ} (hβ : 0 ≤ β) (hw : 0 ≤ w)
    (hw1 : w ≤ 1) (hn : 28 * β * w ≤ n) (hb : ∀ t, ‖tau H t O - tau H' t O‖ ≤ 2 * Real.exp (0.69 * (14 * |t| - n))) :
    ‖filt H β ω₀ O - filt H' β ω₀ O‖ ≤ 4 * Real.exp (-(β * w ^ 2)) := by
  have i (w : ℝ) : Integrable (fun t => Real.exp (w * t)) (gm β) := integrable_exp_mul_gaussianReal w
  have m (w : ℝ) : ∫ t, Real.exp (w * t) ∂gm β = Real.exp (β * w ^ 2) :=
    (congrFun mgf_fun_id_gaussianReal w).trans (by rw [Real.coe_toNNReal _ (by positivity)]; congr 1; /-> hw : 0 ≤ w✝;  hw1 : w✝ ≤ 1;  hn : 28 * β * w✝ ≤ n  ⊢ 0 * w + 2 * β * w ^ 2 / 2 = β * w ^ 2 -/ ring)
  rw [filt, filt, ← integral_sub (filt_int h) (filt_int h')]
  --> ⊢ ‖∫ (a : ℝ), Complex.exp (↑(-ω₀ * a) * I) • tau H a O - Complex.exp (↑(-ω₀ * a) * I) • tau H' a O ∂gm β‖ ≤ 4 * Real.exp (-(β * w ^ 2))
  refine (norm_integral_le_of_norm_le (((i w).add (i (-w))).const_mul (2 * Real.exp (-(2 * β * w ^ 2))))
    (.of_forall fun t => ?_)).trans ?_
  --> t : ℝ
  --> ⊢ ‖Complex.exp (↑(-ω₀ * t) * I) • tau H t O - Complex.exp (↑(-ω₀ * t) * I) • tau H' t O‖ ≤ 2 * Real.exp (-(2 * β * w ^ 2)) * ((fun t => Real.exp (w * t)) + fun t => Real.exp (-w * t)) t
  · rw [← smul_sub, phase_norm]
    --> ⊢ ‖tau H t O - tau H' t O‖ ≤ …
    trans 2 * Real.exp (-(2 * β * w ^ 2) + w * |t|)
    --> ⊢ ‖tau H t O - tau H' t O‖ ≤ 2 * Real.exp (-(2 * β * w ^ 2) + w * |t|)
    · rcases le_total (2 * β * w) |t| with ht | ht
      --> ht : 2 * β * w ≤ |t|
      · refine (norm_sub_le _ _).trans ?_
        --> ⊢ ‖tau H t O‖ + ‖tau H' t O‖ ≤ 2 * Real.exp (-(2 * β * w ^ 2) + w * |t|)
        rw [tau_norm h, tau_norm h']; /-> ⊢ ‖O‖ + ‖O‖ ≤ 2 * Real.exp (-(2 * β * w ^ 2) + w * |t|) -/ nlinarith [Real.add_one_le_exp (-(2 * β * w ^ 2) + w * |t|)]
      --> ht : |t| ≤ 2 * β * w
      · refine (hb t).trans ?_; gcongr; /-> ⊢ 0.69 * (14 * |t| - n) ≤ -(2 * β * w ^ 2) + w * |t| -/ nlinarith
    --> ⊢ 2 * Real.exp (-(2 * β * w ^ 2) + w * |t|) ≤ …
    · rw [Real.exp_add, ← mul_assoc]; gcongr
      --> ⊢ Real.exp (w * |t|) ≤ ((fun t => Real.exp (w * t)) + fun t => Real.exp (-w * t)) t
      rcases abs_choice t with e | e <;> simp [e, Real.exp_nonneg]
  --> ⊢ ∫ (x : ℝ), 2 * Real.exp (-(2 * β * w ^ 2)) * ((fun t => Real.exp (w * t)) + fun t => Real.exp (-w * t)) x ∂gm β ≤ 4 * Real.exp (-(β * w ^ 2))
  · rw [integral_const_mul, integral_add' (i _) (i _), m, m, neg_sq, ← two_mul, mul_mul_mul_comm, ← Real.exp_add]
    --> ⊢ 2 * 2 * Real.exp (-(2 * β * w ^ 2) + β * w ^ 2) ≤ 4 * Real.exp (-(β * w ^ 2))
    gcongr <;> linarith
end

variable {E : Type*} [NormedAddCommGroup E] [InnerProductSpace ℂ E] [CompleteSpace E] [FiniteDimensional ℂ E]
  {H O : E →L[ℂ] E} {ψ χ : E} {β ω₀ ω e : ℝ}

lemma Eig.U (h : Eig H ω ψ) (t : ℝ) : U H t ψ = Complex.exp (t * I * ω) • ψ := by
  have (n : ℕ) : (((t : ℂ) • I • H) ^ n) ψ = (t * I * ω) ^ n • ψ := by
    induction n with
    --> ⊢ ((↑t • I • H) ^ 0) ψ = (↑t * I * ↑ω) ^ 0 • ψ
    | zero => simp
    | succ n ih =>
      --> ih : ((↑t • I • H) ^ n) ψ = (↑t * I * ↑ω) ^ n • ψ
      --> ⊢ ((↑t • I • H) ^ (n + 1)) ψ = (↑t * I * ↑ω) ^ (n + 1) • ψ
      rw [pow_succ', ContinuousLinearMap.mul_apply, ih]
      --> ⊢ (↑t • I • H) ((↑t * I * ↑ω) ^ n • ψ) = (↑t * I * ↑ω) ^ (n + 1) • ψ
      simp only [map_smul, ContinuousLinearMap.smul_apply]; rw [h]; /-> ⊢ (↑t * I * ↑ω) ^ n • ↑t • I • ↑ω • ψ = (↑t * I * ↑ω) ^ (n + 1) • ψ -/ module
  rw [Complex.exp_eq_exp_ℂ]
  --> ⊢ (Sg.U H t) ψ = exp (↑t * I * ↑ω) • ψ
  refine ((NormedSpace.exp_series_hasSum_exp' (𝕂 := ℂ) ((t : ℂ) • I • H)).mapL (ContinuousLinearMap.apply ℂ E ψ)).unique ?_
  --> ⊢ HasSum (fun b => ((ContinuousLinearMap.apply ℂ E) ψ) ((↑b.factorial)⁻¹ • (↑t • I • H) ^ b)) (exp (↑t * I * ↑ω) • ψ)
  simpa only [ContinuousLinearMap.apply_apply, ContinuousLinearMap.smul_apply, this, smul_assoc] using
    (NormedSpace.exp_series_hasSum_exp' (𝕂 := ℂ) (t * I * ω)).smul_const ψ

lemma filt_inner (hH : IsSelfAdjoint H) (hβ : 0 ≤ β) (h : Eig H ω χ) (h' : Eig H e ψ) :
    ⟪χ, filt H β ω₀ O ψ⟫ = gauss β ω₀ (ω - e) * ⟪χ, O ψ⟫ := by
  refine (((innerSL ℂ χ).comp (ContinuousLinearMap.apply ℂ E ψ)).integral_comp_comm (filt_int hH)).symm.trans ?_
  --> ⊢ ∫ (x : ℝ), ((innerSL ℂ) χ ∘SL (ContinuousLinearMap.apply ℂ E) ψ) (Complex.exp (↑(-ω₀ * x) * I) • tau H x O) ∂gm β = ↑(gauss β ω₀ (ω - e)) * ⟪χ, O ψ⟫
  have : (gauss β ω₀ (ω - e) : ℂ) = charFun (gm β) (ω - e - ω₀) := by
    rw [charFun_gaussianReal, Real.coe_toNNReal _ (by positivity), gauss]; push_cast; congr 1; /-> ⊢ -(↑β * (↑ω - ↑e - ↑ω₀) ^ 2) = (↑ω - ↑e - ↑ω₀) * 0 * I - 2 * ↑β * (↑ω - ↑e - ↑ω₀) ^ 2 / 2 -/ ring
  rw [this, charFun_apply_real, ← integral_mul_const]
  --> ⊢ … = ∫ (a : ℝ), Complex.exp (↑(ω - e - ω₀) * ↑a * I) * ⟪χ, O ψ⟫ ∂gm β
  congr; funext t
  --> t : ℝ
  --> ⊢ … (Complex.exp (↑(-ω₀ * t) * I) • tau H t O) = Complex.exp (↑(ω - e - ω₀) * ↑t * I) * ⟪χ, O ψ⟫
  change ⟪χ, (_ : ℂ) • U H t (O (U H (-t) ψ))⟫ = _
  --> ⊢ ⟪χ, Complex.exp (↑(-ω₀ * t) * I) • (U H t) (O ((U H (-t)) ψ))⟫ = …
  rw [inner_smul_right, ← star_left, U_star hH, h.U, h'.U, map_smul, inner_smul_right, inner_smul_left,
    ← Complex.exp_conj]
  --> ⊢ Complex.exp (↑(-ω₀ * t) * I) * (Complex.exp (↑(-t) * I * ↑e) * (Complex.exp ((starRingEnd ℂ) (↑(-t) * I * ↑ω)) * ⟪χ, O ψ⟫)) = …
  simp only [← mul_assoc, ← Complex.exp_add]; congr 2; simp; /-> ⊢ -(↑ω₀ * ↑t * I) + (-(↑t * I * ↑e) + ↑t * I * ↑ω) = (↑ω - ↑e - ↑ω₀) * ↑t * I -/ ring

lemma filt_app (hH : IsSelfAdjoint H) (hβ : 0 ≤ β) (h : Eig H e ψ) :
    filt H β ω₀ O ψ = fn H (fun ω => gauss β ω₀ (ω - e)) (O ψ) :=
  eig_ext hH fun ω _ χ h' => by rw [h'.inner_fn hH, filt_inner hH hβ h' h]
lemma filt_star_app (hH : IsSelfAdjoint H) (hβ : 0 ≤ β) (h : Eig H e ψ) :
    star (filt H β ω₀ O) ψ = fn H (fun ω => gauss β ω₀ (e - ω)) (star O ψ) :=
  eig_ext hH fun ω _ χ h' => by
    --> ⊢ ⟪χ, (star (filt H β ω₀ O)) ψ⟫ = ⟪χ, (fn H fun ω => gauss β ω₀ (e - ω)) ((star O) ψ)⟫
    rw [h'.inner_fn hH, star_right, ← inner_conj_symm, filt_inner hH hβ h h', star_right]; /-> ⊢ (starRingEnd ℂ) (↑(gauss β ω₀ (e - ω)) * ⟪ψ, O χ⟫) = ↑(gauss β ω₀ (e - ω)) * ⟪O χ, ψ⟫ -/ simp

end Sg
end
end

section -- G.Ring

set_option maxHeartbeats 400000
set_option synthInstance.maxHeartbeats 200000
set_option autoImplicit false
set_option maxSynthPendingDepth 3
noncomputable section
namespace Sg
open Finset Function
open scoped ComplexInnerProductSpace ComplexConjugate

variable {V W : Type} [Fintype V] [DecidableEq V] [Fintype W] [DecidableEq W] {R : Set V}

def hz (s t a b : S) : ℤ := (if s = a ∧ t = b then 1 else 0) + (if s = b ∧ t = a then 5 else 0) +
  if s.1 + t.1 = 2 ∧ a.1 + b.1 = 2 then -4 * (-1) ^ (s.1 + a.1) else 0
def hm (s t a b : S) : ℝ := hz s t a b / 5

lemma bond_eq (s t a b : S) : Problem.bond (s, t) (a, b) = hm s t a b := by
  let x (s t a b : S) : ℤ := (if s = b ∧ t = a then 1 else 0) -
    if s.1 + t.1 = 2 ∧ a.1 + b.1 = 2 then (-1) ^ (s.1 + a.1) else 0
  have h1 (s t a b : S) : Problem.exchange (s, t) (a, b) = x s t a b := by
    simp only [Problem.exchange, Matrix.add_apply, Matrix.smul_apply, Matrix.kronecker_apply, Matrix.transpose_apply]
    --> ⊢ Problem.Sz s a * Problem.Sz t b + (1 / 2) • (Problem.raise s a * Problem.raise b t + Problem.raise a s * Problem.raise t b) = ↑(x s t a b)
    revert s t a b
    --> ⊢ ∀ (s t a b : S), …
    simp [Fin.forall_fin_succ, x, Problem.Sz, Problem.raise]; /-> ⊢ 1 = -(-1) ^ 3 ∧ 1 = (-1) ^ 4 -/ norm_num
  have h2 : ∀ s t a b, hz s t a b = 5 * x s t a b + ∑ u, ∑ v, x s t u v * x u v a b := by decide
  simp only [Problem.bond, Matrix.add_apply, Matrix.smul_apply, Matrix.mul_apply, Fintype.sum_prod_type, h1, hm, h2,
    smul_eq_mul]
  --> ⊢ ↑(x s t a b) + 1 / 5 * ∑ x_1, ∑ x_2, ↑(x s t x_1 x_2) * ↑(x x_1 x_2 a b) = ↑(5 * x s t a b + ∑ u, ∑ v, x s t u v * x u v a b) / 5
  push_cast; /-> ⊢ … = (5 * ↑(x s t a b) + ∑ x_1, ∑ x_2, ↑(x s t x_1 x_2) * ↑(x x_1 x_2 a b)) / 5 -/ ring
lemma hm_symm (s t a b : S) : hm s t a b = hm a b s t := by
  rw [hm, hm, (by decide : ∀ s t a b, hz s t a b = hz a b s t)]

lemma sum_two {M} [AddCommMonoid M] (f : (Fin 2 → S) → M) : ∑ t, f t = ∑ a, ∑ b, f ![a, b] := by
  rw [← (finTwoArrowEquiv S).symm.sum_comp, Fintype.sum_prod_type]; /-> ⊢ ∑ x, ∑ y, f ((finTwoArrowEquiv S).symm (x, y)) = ∑ a, ∑ b, f ![a, b] -/ rfl

def hb : Op (Fin 2) := ofMat (fun s t => hm (s 0) (s 1) (t 0) (t 1))
lemma hb_apply (ψ s) : hb ψ s = ∑ a, ∑ b, hm (s 0) (s 1) a b * ψ ![a, b] :=
  sum_two fun t => hm (s 0) (s 1) (t 0) (t 1) * ψ t
lemma hb_sa : IsSelfAdjoint hb := by
  rw [IsSelfAdjoint, hb, ofMat_star]; /-> ⊢ (ofMat fun s t => (starRingEnd ℂ) ↑(hm (t 0) (t 1) (s 0) (s 1))) = ofMat fun s t => ↑(hm (s 0) (s 1) (t 0) (t 1)) -/ simp [hm_symm]
attribute [irreducible] hb
lemma hb_le : ‖hb‖ ≤ 1.2 := by
  refine hb.opNorm_le_bound (by norm_num) fun ψ => le_of_sq_le_sq ?_ (by positivity)
  --> ψ : Vec (Fin 2)  ⊢ ‖hb ψ‖ ^ 2 ≤ (1.2 * ‖ψ‖) ^ 2
  have (x : S → S → ℝ) : ∑ s, ∑ t, (∑ a, ∑ b, hm s t a b * x a b) ^ 2 ≤ 1.2 ^ 2 * ∑ s, ∑ t, x s t ^ 2 := by
    simp [Fin.sum_univ_three, hm, hz]
    nlinarith [sq_nonneg (x 0 1 - x 1 0), sq_nonneg (x 0 2 - x 2 0), sq_nonneg (x 1 2 - x 2 1)]
  simp only [mul_pow, Vec.norm_sq, sum_two, hb_apply, Complex.sq_norm, Complex.normSq_apply, ← sq,
    sum_add_distrib, Complex.re_sum, Complex.im_sum, Complex.re_ofReal_mul, Complex.im_ofReal_mul, mul_add]
  --> ⊢ ∑ a, ∑ b, (∑ x, ∑ x_1, hm (![a, b] 0) (![a, b] 1) x x_1 * (↑ψ ![x, x_1]).re) ^ 2 + ∑ a, ∑ b, (∑ x, ∑ x_1, hm (![a, b] 0) (![a, b] 1) x x_1 * (↑ψ ![x, x_1]).im) ^ 2 ≤ 1.2 ^ 2 * ∑ a, ∑ b, (↑ψ ![a, b]).re ^ 2 + 1.2 ^ 2 * ∑ a, ∑ b, (↑ψ ![a, b]).im ^ 2
  exact add_le_add (this _) (this _)

def hh (x y : V) : Op V := emb ![x, y] hb
def Ham (nx : V → V) : Op V := ∑ x, hh x (nx x)

lemma hh_apply {x y : V} (h : x ≠ y) (ψ s) :
    hh x y ψ s = ∑ a, ∑ b, hm (s x) (s y) a b * ψ (update (update s x a) y b) := by
  have hf : Injective ![x, y] := by simpa
  rw [hh, emb_eq hf, lift_apply, hb_apply]
  --> ⊢ ∑ a, ∑ b, ↑(hm ((s ∘ ![x, y]) 0) ((s ∘ ![x, y]) 1) a b) * ↑((slice ![x, y] s) ψ) ![a, b] = …
  refine sum_congr rfl fun a _ => sum_congr rfl fun b _ => congrArg (_ * ψ ·) (extend_eq hf (by simp [h]) ?_)
  --> a : S;  x✝¹ : a ∈ univ;  b : S;  x✝ : b ∈ univ
  --> ⊢ ∀ (v : V), (¬∃ w, ![x, y] w = v) → update (update s x a) y b v = s v
  simp +contextual [eq_comm]
lemma hh_sa (x y : V) : IsSelfAdjoint (hh x y) := hb_sa.map _
lemma hh_le (x y : V) : ‖hh x y‖ ≤ 1.2 := (emb_le ..).trans hb_le
lemma hh_mem {x y : V} (h : x ∈ R) (h' : y ∈ R) : hh x y ∈ Loc R := emb_mem (by simp [h, h']) _
lemma emb_hh {f : W → V} (hf : Injective f) (x y : W) : emb f (hh x y) = hh (f x) (f y) := by
  rw [hh, emb_comp hf, show f ∘ ![x, y] = ![f x, f y] by simp [funext_iff], hh]
lemma Ham_sa (nx : V → V) : IsSelfAdjoint (Ham nx) := sa_sum _ fun _ => hh_sa _ _
lemma emb_Ham (π : W ≃ V) {nx nx'} (h : ∀ x, π (nx' x) = nx (π x)) : emb π (Ham nx') = Ham nx := by
  simp only [Ham, map_sum, emb_hh π.injective, h, π.sum_comp fun x => hh x (nx x)]

variable (L : ℕ) [NeZero L] {n n' : ℕ} {a b a' b' x : ℤ}

def HL : Op (ZMod L) := Ham (· + 1)
lemma HL_sa : IsSelfAdjoint (HL L) := Ham_sa _
def put (x : ℤ) : Op (Fin n) →⋆ₙₐ[ℂ] Op (ZMod L) := emb fun i => ((x + i.1 : ℤ) : ZMod L)
def Win (a b : ℤ) : StarSubalgebra ℂ (Op (ZMod L)) := Loc (Int.cast '' Set.Ico a b)
def pad (n' a : ℕ) (O : Op (Fin n)) : Op (Fin n') :=
  if h : a + n ≤ n' then emb (fun i => ⟨a + i.1, by omega⟩) O else 0
def Hopen (n : ℕ) : Op (Fin n) := ∑ i ∈ range (n - 1), pad n i hb
def Hs (a b : ℤ) : Op (ZMod L) := ∑ i ∈ Ico a b, put L i hb

variable {L} {A B : Op (ZMod L)}

omit [NeZero L] in
lemma cast_inj (h : (a : ZMod L) = b) (h1 : a < b + L := by omega) (h2 : b < a + L := by omega) : a = b := by
  have := Int.eq_zero_of_abs_lt_dvd ((ZMod.intCast_eq_intCast_iff_dvd_sub ..).1 h) (abs_lt.2 (by omega))
  --> this : b - a = 0
  omega
lemma put_inj (h : n ≤ L) (x : ℤ) : Injective fun i : Fin n => ((x + i.1 : ℤ) : ZMod L) := fun i j e => by
  --> ⊢ i = j
  have := cast_inj e; /-> this : x + ↑↑i = x + ↑↑j -/ omega
lemma put_one (h : n ≤ L) : put L x (1 : Op (Fin n)) = 1 := emb_one (put_inj h x)
lemma put_le {O : Op (Fin n)} {c : ℝ} (h : ‖O‖ ≤ c) (x : ℤ) : ‖put L x O‖ ≤ c := (emb_le ..).trans h
lemma put_hb (x : ℤ) : put L x hb = hh (x : ZMod L) (x + 1) := congrArg (emb · hb) (by simp [funext_iff])
lemma put_pad {a : ℕ} (O : Op (Fin n)) (h : n' ≤ L := by omega) (h' : a + n ≤ n' := by omega) :
    put L x (pad n' a O) = put L (x + a) O := by
  rw [pad, dif_pos h', put, emb_comp (put_inj h x)]
  --> ⊢ (emb ((fun i => ↑(x + ↑↑i)) ∘ fun i => ⟨a + ↑i, ⋯⟩)) O = (put L (x + ↑a)) O
  exact congrArg (emb · O) (by simp [funext_iff, add_assoc])
lemma pad_le {O : Op (Fin n)} {c : ℝ} (h : ‖O‖ ≤ c) {a : ℕ} : ‖pad n' a O‖ ≤ c := by
  refine le_trans ?_ h
  --> ⊢ ‖pad n' a O‖ ≤ ‖O‖
  unfold pad; split_ifs; /-> h✝ : a + n ≤ n'  ⊢ ‖(emb fun i => ⟨a + ↑i, ⋯⟩) O‖ ≤ ‖O‖ -/ exacts [emb_le .., norm_zero.trans_le (norm_nonneg _)]
lemma put_mem (x : ℤ) (O : Op (Fin n)) : put L x O ∈ Win L x (x + n) :=
  emb_mem (R := Int.cast '' Set.Ico x (x + n)) (fun i : Fin n => ⟨x + i.1, ⟨by omega, by omega⟩, rfl⟩) _
lemma win_mono (h : A ∈ Win L a b) (h1 : a' ≤ a ∧ b ≤ b' := by omega) : A ∈ Win L a' b' :=
  loc_mono h (Set.image_mono (Set.Ico_subset_Ico h1.1 h1.2))
lemma win_comm (h : A ∈ Win L a b) (h' : B ∈ Win L a' b')
    (h1 : b ≤ a' ∧ b' ≤ a + L ∨ b' ≤ a ∧ b ≤ a' + L := by omega) : Commute A B :=
  loc_comm h h' (by rintro _ ⟨i, ⟨_, _⟩, rfl⟩ ⟨j, ⟨_, _⟩, e⟩; have := cast_inj e; /-> i : ℤ;  left✝¹ : a ≤ i;  right✝¹ : i < b;  j : ℤ;  e : ↑j = ↑i;  left✝ : a' ≤ j;  right✝ : j < b';  this : j = i  ⊢ False -/ omega)
lemma win_range (h : A ∈ Win L x (x + n)) (hn : n ≤ L) : ∃ O : Op (Fin n), put L x O = A ∧ ‖O‖ = ‖A‖ := by
  obtain ⟨O, rfl⟩ := loc_range h (put_inj hn x) (by
    --> ⊢ Int.cast '' Set.Ico x (x + ↑n) ⊆ Set.range fun i => ↑(x + ↑↑i)
    rintro _ ⟨i, ⟨_, _⟩, rfl⟩; /-> i : ℤ;  left✝ : x ≤ i;  right✝ : i < x + ↑n  ⊢ ↑i ∈ Set.range fun i => ↑(x + ↑↑i) -/ exact ⟨⟨(i - x).toNat, by omega⟩, congrArg _ (by simp only; /-> ⊢ x + ↑(i - x).toNat = i -/ omega)⟩)
  --> O : Op (Fin n);  h : (emb fun i => ↑(x + ↑↑i)) O ∈ Win L x (x + ↑n)
  --> ⊢ ∃ O_1, (put L x) O_1 = (emb fun i => ↑(x + ↑↑i)) O ∧ ‖O_1‖ = ‖(emb fun i => ↑(x + ↑↑i)) O‖
  exact ⟨O, rfl, (emb_norm (put_inj hn x) O).symm⟩
lemma Hs_mem (a b : ℤ) : Hs L a b ∈ Win L a (b + 1) :=
  sum_mem fun i hi => have := mem_Ico.1 hi; win_mono (put_mem i _)
lemma sum_ring {M} [AddCommMonoid M] (a : ℤ) (f : ZMod L → M) : ∑ x, f x = ∑ i ∈ range L, f (a + i : ℤ) := by
  rw [sum_range]
  --> ⊢ ∑ x, f x = ∑ i, f ↑(a + ↑↑i)
  exact (((Fintype.bijective_iff_injective_and_card _).2 ⟨put_inj le_rfl a, by simp⟩).sum_comp f).symm
lemma Hs_range (a : ℤ) (n : ℕ) : Hs L a (a + n) = ∑ i ∈ range n, put L (a + i) hb := by
  simp [Hs, Int.Ico_eq_finset_map]
lemma HL_eq (a : ℤ) : HL L = Hs L a (a + L) := by simp only [Hs_range, HL, Ham, sum_ring a, put_hb]
lemma Hs_split (x : ℤ) (h : a ≤ x ∧ x < b) : Hs L a b = Hs L a x + (put L x hb + Hs L (x + 1) b) := by
  rw [Hs, show Ico a b = Ico a x ∪ insert x (Ico (x + 1) b) by ext; simp; /-> ⊢ a ≤ a✝ ∧ a✝ < b ↔ a✝ = x ∨ a ≤ a✝ ∧ a✝ < x ∨ x < a✝ ∧ a✝ < b -/ omega,
    sum_union (by simp [disjoint_left]; omega), sum_insert (by simp)]; /-> ⊢ ∑ x ∈ Ico a x, (put L x) hb + ((put L x) hb + ∑ x ∈ Ico (x + 1) b, (put L x) hb) = … -/ rfl
lemma put_Hopen (h : n ≤ L) : put L x (Hopen n) = Hs L x (x + (n - 1 : ℕ)) := by
  rw [Hopen, map_sum, Hs_range]
  --> ⊢ ∑ x_1 ∈ range (n - 1), (put L x) (pad n x_1 hb) = ∑ i ∈ range (n - 1), (put L (x + ↑i)) hb
  exact sum_congr rfl fun i hi => have := mem_range.1 hi; put_pad _
lemma Hopen_sa (n : ℕ) : IsSelfAdjoint (Hopen n) :=
  sa_sum _ fun i => by unfold pad; split_ifs; /-> h✝ : i + 2 ≤ n  ⊢ IsSelfAdjoint ((emb fun i_1 => ⟨i + ↑i_1, ⋯⟩) hb) -/ exacts [hb_sa.map _, by simp [IsSelfAdjoint]]

/-- A strictly local approximation of the filtered operator. -/
def lfilt {l : ℕ} (n : ℕ) (β ω₀ : ℝ) (O : Op (Fin l)) : Op (Fin (l + 2 * n)) := filt (Hopen _) β ω₀ (pad _ n O)
lemma lfilt_le {l : ℕ} {O : Op (Fin l)} (h : ‖O‖ ≤ 1) {β ω₀ : ℝ} : ‖lfilt n β ω₀ O‖ ≤ 1 :=
  (filt_le (Hopen_sa _)).trans (pad_le h)

/-- The Gaussian `β` is below `ε` at distance `w`, and has range `n`. -/
structure Fil (β w : ℝ) (n : ℕ) (ε : ℝ) : Prop where
  β0 : 0 ≤ β
  w0 : 0 ≤ w
  w1 : w ≤ 1
  le : 28 * β * w ≤ n
  eq : ε = Real.exp (-(β * w ^ 2))

variable {β w ε ω₀ ω : ℝ}
lemma Fil.pos (F : Fil β w n ε) : 0 < ε := F.eq ▸ Real.exp_pos _
lemma Fil.of {T : ℝ} (hT : 0 ≤ T) (h0 : 0 < w) (h1 : w ≤ 1) (h : 28 * T ≤ n * w) :
    Fil (T / w ^ 2) w n (Real.exp (-T)) :=
  ⟨by positivity, h0.le, h1, by field_simp; linarith, by field_simp⟩
lemma gauss_pos : 0 < gauss β ω₀ ω := Real.exp_pos _
@[simp] lemma gauss_self : gauss β ω ω = 1 := by simp [gauss]
lemma gauss_le (h : 0 ≤ β) : gauss β ω₀ ω ≤ 1 := Real.exp_le_one_iff.2 (neg_nonpos.2 (by positivity))
lemma Fil.tail (F : Fil β w n ε) (h : ω + w ≤ ω₀ ∨ ω₀ + w ≤ ω) : gauss β ω₀ ω ≤ ε := by
  rw [F.eq, gauss]; have := F.w0; have := F.β0
  --> this✝ : 0 ≤ w;  this : 0 ≤ β  ⊢ Real.exp (-(β * (ω - ω₀) ^ 2)) ≤ Real.exp (-(β * w ^ 2))
  gcongr Real.exp (-(β * ?_)); /-> ⊢ w ^ 2 ≤ (ω - ω₀) ^ 2 -/ rcases h with h | h <;> nlinarith

lemma Fil.near (F : Fil β w n ε) {l : ℕ} {O : Op (Fin l)} (hO : ‖O‖ ≤ 1) (ω₀ : ℝ) (x : ℤ)
    (hl : 1 ≤ l ∧ l + 2 * n + 4 ≤ L := by omega) :
    ‖filt (HL L) β ω₀ (put L x O) - put L (x - n) (lfilt n β ω₀ O)‖ ≤ 4 * ε := by
  let B (k : ℕ) := put L (x - k - 1) hb + put L (x + l + k - 1) hb
  have key (k : ℕ) (hk : k ≤ n) (s : ℝ) :
      tau (HL L - B k) s (put L x O) = tau (put L (x - k) (Hopen (l + 2 * k))) s (put L x O) := by
    have m := Hs_mem (L := L) (x + l + k - 1 + 1) (x - k - 1 + L)
    --> m : Hs L (x + ↑l + ↑k - 1 + 1) (x - ↑k - 1 + ↑L) ∈ Win L (x + ↑l + ↑k - 1 + 1) (x - ↑k - 1 + ↑L + 1)
    rw [← tau_add (win_comm (put_mem (x - k) (Hopen (l + 2 * k))) m) (win_comm (put_mem x O) m)]
    --> ⊢ tau (HL L - B k) s ((put L x) O) = tau ((put L (x - ↑k)) (Hopen (l + 2 * k)) + Hs L (x + ↑l + ↑k - 1 + 1) (x - ↑k - 1 + ↑L)) s ((put L x) O)
    congr 1
    --> ⊢ HL L - B k = (put L (x - ↑k)) (Hopen (l + 2 * k)) + Hs L (x + ↑l + ↑k - 1 + 1) (x - ↑k - 1 + ↑L)
    rw [HL_eq (x - k - 1), Hs_split (x + l + k - 1) (by omega), Hs_split (x - k - 1) (by omega), put_Hopen (by omega),
      Hs, Ico_self, sum_empty, sub_add_cancel, show x - k + (l + 2 * k - 1 : ℕ) = x + l + k - 1 by omega]
    --> ⊢ 0 + ((put L (x - ↑k - 1)) hb + Hs L (x - ↑k) (x + ↑l + ↑k - 1)) + ((put L (x + ↑l + ↑k - 1)) hb + …) - B k = Hs L (x - ↑k) (x + ↑l + ↑k - 1) + Hs L (x + ↑l + ↑k - 1 + 1) (x - ↑k - 1 + ↑L)
    simp only [B]; /-> ⊢ … - ((put L (x - ↑k - 1)) hb + (put L (x + ↑l + ↑k - 1)) hb) = … -/ abel
  rw [lfilt, filt_map _ (put_one (by omega)) (Hopen_sa _), put_pad O, sub_add_cancel, F.eq]
  --> ⊢ ‖filt (HL L) β ω₀ ((put L x) O) - filt ((put L (x - ↑n)) (Hopen (l + 2 * n))) β ω₀ ((put L x) O)‖ ≤ 4 * Real.exp (-(β * w ^ 2))
  refine filt_near (HL_sa L) ((Hopen_sa _).map _) (put_le hO x) F.β0 F.w0 F.w1 F.le fun t => ?_
  --> t : ℝ  ⊢ ‖tau (HL L) t ((put L x) O) - tau … t ((put L x) O)‖ ≤ 2 * Real.exp (0.69 * (14 * |t| - ↑n))
  rw [← key n le_rfl]
  --> ⊢ ‖tau (HL L) t ((put L x) O) - tau (HL L - B n) t ((put L x) O)‖ ≤ 2 * Real.exp (0.69 * (14 * |t| - ↑n))
  refine lr (B := B) (HL_sa L) (put_le hO x) (fun k => sa_add (hb_sa.map _) (hb_sa.map _))
    (fun k => (norm_add_le_of_le (put_le hb_le _) (put_le hb_le _)).trans (by norm_num)) n fun k hk s => ?_
  --> k : ℕ;  hk : k < n;  s : ℝ  ⊢ Commute (tau (HL L - B k) s ((put L x) O)) (B (k + 1))
  have m := put_mem (L := L) (x - k) (tau (Hopen (l + 2 * k)) s (pad _ k O))
  --> m : (put L (x - ↑k)) (tau (Hopen (l + 2 * k)) s (pad (l + 2 * k) k O)) ∈ Win L (x - ↑k) (x - ↑k + ↑(l + 2 * k))
  simp only [tau, map_mul, U_map (put L (x - k)) (put_one (n := l + 2 * k) (by omega))] at m
  --> m : U ((put L (x - ↑k)) (Hopen (l + 2 * k))) s * (put L (x - ↑k)) (pad (l + 2 * k) k O) * U ((put L (x - ↑k)) (Hopen (l + 2 * k))) (-s) ∈ …
  rw [put_pad O, sub_add_cancel] at m
  --> m : … * (put L x) O * … ∈ …
  rw [key k hk.le]
  --> ⊢ Commute (tau ((put L (x - ↑k)) (Hopen (l + 2 * k))) s ((put L x) O)) (B (k + 1))
  exact (win_comm m (put_mem (x - (k + 1 : ℕ) - 1) hb)).add_right (win_comm m (put_mem (x + l + (k + 1 : ℕ) - 1) hb))

end Sg
end
end

section -- G.Spin

set_option maxHeartbeats 400000
set_option synthInstance.maxHeartbeats 200000
set_option autoImplicit false
set_option maxSynthPendingDepth 3
noncomputable section
namespace Sg
open Finset Function
open scoped ComplexInnerProductSpace ComplexConjugate

variable {V W : Type} [Fintype V] [DecidableEq V] [Fintype W] [DecidableEq W] {R : Set V} {x y : V}
  {M N : Matrix S S ℂ} {ψ φ : Vec V} {e ω m Δ : ℝ}

lemma loc_sum {ι} {s : Finset ι} {A : ι → Op V} (h : ∀ i ∈ s, A i ∈ Loc R) : ∑ i ∈ s, A i ∈ Loc R := (Loc R).sum_mem h
lemma loc_smul {A : Op V} (h : A ∈ Loc R) (c : ℂ) : c • A ∈ Loc R := (Loc R).smul_mem h c
lemma loc_mul {A B : Op V} (h : A ∈ Loc R) (h' : B ∈ Loc R) : A * B ∈ Loc R := mul_mem h h'
lemma loc_sub {A B : Op V} (h : A ∈ Loc R) (h' : B ∈ Loc R) : A - B ∈ Loc R := sub_mem h h'
lemma loc_star {A : Op V} (h : A ∈ Loc R) : star A ∈ Loc R := star_mem h
lemma loc_one : 1 ∈ Loc R := one_mem _
@[simp] lemma Vec.rsmul_apply (s) : (m • ψ) s = m * ψ s := rfl

def m1 (M : Matrix S S ℂ) : Op (Fin 1) := ofMat (fun s t => M (s 0) (t 0))
def site (x : V) (M : Matrix S S ℂ) : Op V := emb (fun _ => x) (m1 M)

lemma site_apply (s) : site x M ψ s = ∑ t, M (s x) t * ψ (update s x t) := by
  have hf : Injective fun _ : Fin 1 => x := injective_of_subsingleton _
  --> hf : Injective fun x_1 => x
  rw [site, emb_eq hf, lift_apply, m1, ofMat_apply]
  --> ⊢ ∑ t, M ((s ∘ fun x_1 => x) 0) (t 0) * ↑((slice (fun x_1 => x) s) ψ) t = ∑ t, M (s x) t * ↑ψ (update s x t)
  refine Fintype.sum_equiv (.funUnique (Fin 1) S) _ _ fun t => ?_
  --> t : Fin 1 → S
  --> ⊢ … = M (s x) ((Equiv.funUnique (Fin 1) S) t) * ↑ψ (update s x ((Equiv.funUnique (Fin 1) S) t))
  refine congrArg (M (s x) (t 0) * ψ ·) (extend_eq (s := s) (t := t) (r := update s x (t 0)) hf (by simp) ?_)
  --> ⊢ ∀ (v : V), (¬∃ w, x = v) → update s x (t 0) v = s v
  simp +contextual [eq_comm]
lemma site_mem (h : x ∈ R) (M) : site x M ∈ Loc R := emb_mem (fun _ => h) _
lemma emb_site {f : W → V} (hf : Injective f) (x : W) : emb f (site x M) = site (f x) M := emb_comp hf ..
lemma site_comm (h : x ≠ y) : Commute (site x M) (site y N) := emb_comm (fun _ _ => h) ..
lemma site_star : star (site x M) = site x (star M) := by rw [site, m1, ← map_star, ofMat_star]; /-> ⊢ (emb fun x_1 => x) (ofMat fun s t => (starRingEnd ℂ) (M (t 0) (s 0))) = site x (star M) -/ rfl
lemma site_mul : site x M * site x N = site x (M * N) := by
  ext; simp [site_apply, Matrix.mul_apply, Fin.sum_univ_three]; /-> x✝ : Vec V;  s✝ : V → S  ⊢ (long) -/ ring
lemma site_sub : site x (M - N) = site x M - site x N := by ext; /-> x✝ : Vec V;  s✝ : V → S  ⊢ ↑((site x (M - N)) x✝) s✝ = ↑((site x M - site x N) x✝) s✝ -/ simp [site_apply, sub_mul]
lemma site_smul (c : ℂ) : site x (c • M) = c • site x M := by ext; /-> x✝ : Vec V;  s✝ : V → S  ⊢ ↑((site x (c • M)) x✝) s✝ = ↑((c • site x M) x✝) s✝ -/ simp [site_apply, mul_sum, mul_assoc]

def Mp : Matrix S S ℂ := !![0, 0, 0; 1, 0, 0; 0, 1, 0]
def Mz : Matrix S S ℂ := .diagonal fun s => s.1 - 1
lemma Mp_rel : Mp * star Mp - star Mp * Mp = Mz ∧ Mz * Mp - Mp * Mz = ((1 : ℝ) : ℂ) • Mp ∧
    Mz * star Mp - star Mp * Mz = ((-1 : ℝ) : ℂ) • star Mp ∧ Mp * (star Mp * Mp) = Mp := by
  simp only [← Matrix.ext_iff, Matrix.sub_apply, Matrix.mul_apply, Matrix.star_apply, Matrix.smul_apply]
  --> ⊢ (∀ (i j : S), ∑ j_1, Mp i j_1 * star (Mp j j_1) - ∑ j_1, star (Mp j_1 i) * Mp j_1 j = Mz i j) ∧ (∀ (i j : S), ∑ j_1, Mz i j_1 * Mp j_1 j - ∑ j_1, Mp i j_1 * Mz j_1 j = ↑1 • Mp i j) ∧ (∀ (i j : S), ∑ j_1, Mz i j_1 * star (Mp j j_1) - ∑ j_1, star (Mp j_1 i) * Mz j_1 j = ↑(-1) • star (Mp j i)) ∧ ∀ (i j : S), ∑ j_1, Mp i j_1 * ∑ j_2, star (Mp j_2 j_1) * Mp j_2 j = Mp i j
  simp [Fin.forall_fin_succ, Fin.sum_univ_three, Mp, Mz]; /-> ⊢ 1 = 2 - 1 ∧ 2 - 1 = 1 ∧ 1 - 2 = -1 -/ norm_num
lemma Mp_le : ‖m1 Mp‖ ≤ 1 := by
  have : IsStarProjection (star (site () Mp) * site () Mp) :=
    ⟨by simp only [IsIdempotentElem, site_star, site_mul, mul_assoc, Mp_rel.2.2.2], .star_mul_self _⟩
  have := this.norm_le
  --> this : ‖star (site () Mp) * site () Mp‖ ≤ 1
  rw [CStarRing.norm_star_mul_self, site, emb_norm (injective_of_subsingleton _)] at this
  --> this : ‖m1 Mp‖ * ‖m1 Mp‖ ≤ 1
  nlinarith

def Tot (c : V → ℂ) (M : Matrix S S ℂ) : Op V := ∑ x, c x • site x M
def Chg (m : ℝ) (ψ : Vec V) : Prop := Eig (Tot 1 Mz) m ψ
variable {c : V → ℂ}

lemma Tot_star : star (Tot c M) = Tot (star c) (star M) := by simp only [Tot, star_sum, star_smul, site_star, Pi.star_apply]
lemma Tot_out {A : Op V} (s : Finset V) (h : A ∈ Loc s) :
    A * Tot c M - Tot c M * A = A * ∑ x ∈ s, c x • site x M - (∑ x ∈ s, c x • site x M) * A := by
  have : Commute A (∑ x ∈ sᶜ, c x • site x M) := loc_comm (R' := (sᶜ : Finset V)) h
    (loc_sum fun x hx => loc_smul (site_mem (mem_coe.2 hx) _) _) (by simp)
  rw [Tot, ← sum_add_sum_compl s, mul_add, add_mul, this.eq, add_sub_add_right_eq_sub]
lemma Tot_lie : Tot 1 M * Tot c N - Tot c N * Tot 1 M = Tot c (M * N - N * M) := by
  rw [Tot, sum_mul, mul_sum, ← sum_sub_distrib]
  --> ⊢ ∑ x, (1 x • site x M * Tot c N - Tot c N * 1 x • site x M) = Tot c (M * N - N * M)
  refine sum_congr rfl fun x _ => ?_
  --> x : V;  x✝ : x ∈ univ
  --> ⊢ 1 x • site x M * Tot c N - Tot c N * 1 x • site x M = c x • site x (M * N - N * M)
  rw [Pi.one_apply, one_smul, Tot_out {x} (site_mem (by simp) _)]
  --> ⊢ site x M * ∑ x ∈ {x}, c x • site x N - (∑ x ∈ {x}, c x • site x N) * site x M = c x • site x (M * N - N * M)
  simp only [sum_singleton, site_sub, ← site_mul, smul_sub, mul_smul_comm, smul_mul_assoc]
lemma Chg.tot {d : ℝ} (h : Chg m ψ) (hM : Mz * M - M * Mz = (d : ℂ) • M) (c) (he : ω = m + d := by norm_num) :
    Chg ω (Tot c M ψ) := by
  have := DFunLike.congr_fun (Tot_lie (M := Mz) (N := M) (c := c)) ψ
  --> this : (Tot 1 Mz * Tot c M - Tot c M * Tot 1 Mz) ψ = (Tot c (Mz * M - M * Mz)) ψ
  have h2 : Tot c ((d : ℂ) • M) = (d : ℂ) • Tot c M := by simp only [Tot, site_smul, smul_sum, smul_smul, mul_comm]
  simp only [ContinuousLinearMap.sub_apply, ContinuousLinearMap.mul_apply, hM, h2, sub_eq_iff_eq_add] at this
  --> this : (Tot 1 Mz) ((Tot c M) ψ) = (↑d • Tot c M) ψ + (Tot c M) ((Tot 1 Mz) ψ)
  rw [Chg, Eig, this, h, he, map_smul, ContinuousLinearMap.smul_apply]; push_cast; /-> ⊢ ↑d • (Tot c M) ψ + ↑m • (Tot c M) ψ = (↑m + ↑d) • (Tot c M) ψ -/ module
lemma Chg.norm (h : Chg m ψ) : ‖Tot 1 (star Mp) ψ‖ ^ 2 - ‖Tot 1 Mp ψ‖ ^ 2 = m * ‖ψ‖ ^ 2 := by
  rw [← h.ev, ← Mp_rel.1, ← Tot_lie, ev_sub, ← ev_star_mul, ← ev_star_mul]; /-> ⊢ ev (star (Tot 1 (star Mp)) * Tot 1 (star Mp)) ψ - ev (star (Tot 1 Mp) * Tot 1 Mp) ψ = ev (Tot 1 Mp * Tot 1 (star Mp)) ψ - ev (Tot 1 (star Mp) * Tot 1 Mp) ψ -/ simp only [Tot_star, star_one, star_star]
lemma chg_iff : Chg m ψ ↔ ∀ s, ψ s ≠ 0 → ((∑ x, (s x).1 : ℕ) : ℝ) = Fintype.card V + m := by
  refine Vec.ext_iff.trans (forall_congr' fun s => ?_)
  --> s : V → S  ⊢ ↑((Tot 1 Mz) ψ) s = ↑(↑m • ψ) s ↔ ↑ψ s ≠ 0 → ↑(∑ x, ↑(s x)) = ↑(Fintype.card V) + m
  rw [← Complex.ofReal_inj, ← or_iff_not_imp_right]
  --> ⊢ ↑((Tot 1 Mz) ψ) s = ↑(↑m • ψ) s ↔ ↑↑(∑ x, ↑(s x)) = ↑(↑(Fintype.card V) + m) ∨ ↑ψ s = 0
  simp [Tot, site_apply, Mz, Matrix.diagonal_apply, ← sum_mul, sub_eq_iff_eq_add']
lemma hh_Mp (x y : V) : Commute (hh x y) (Tot 1 Mp) := by
  by_cases h : x = y
  --> h : x = y
  · rw [hh, emb_bad (by simpa)]; /-> ⊢ Commute 0 (Tot 1 Mp) -/ exact .zero_left _
  --> h : ¬x = y
  refine eq_of_sub_eq_zero ?_
  --> ⊢ hh x y * Tot 1 Mp - Tot 1 Mp * hh x y = 0
  rw [Tot_out {x, y} (hh_mem (by simp) (by simp)), sum_pair h]
  --> ⊢ hh x y * (1 x • site x Mp + 1 y • site y Mp) - (1 x • site x Mp + 1 y • site y Mp) * hh x y = 0
  ext ψ s
  --> ψ : Vec V;  s : V → S  ⊢ ↑((… - …) ψ) s = ↑(0 ψ) s
  simp [hh_apply h, site_apply, update_comm (Ne.symm h), h, Ne.symm h]
  --> ⊢ ∑ x_1, ∑ x_2, ↑(hm (s x) (s y) x_1 x_2) * ∑ x_3, Mp x_1 x_3 * ↑ψ (update (update s x x_3) y x_2) + ∑ x_1, ∑ x_2, ↑(hm (s x) (s y) x_1 x_2) * ∑ x_3, Mp x_2 x_3 * ↑ψ (update (update s x x_1) y x_3) - (∑ x_1, Mp (s x) x_1 * ∑ x_2, ∑ x_3, ↑(hm x_1 (s y) x_2 x_3) * ↑ψ (update (update s x x_2) y x_3) + ∑ x_1, Mp (s y) x_1 * ∑ x_2, ∑ x_3, ↑(hm (s x) x_1 x_2 x_3) * ↑ψ (update (update s x x_2) y x_3)) = 0
  generalize s x = a; generalize s y = b
  --> a b : S
  --> ⊢ ∑ x_1, ∑ x_2, ↑(hm a b x_1 x_2) * … + ∑ x_1, ∑ x_2, ↑(hm a b x_1 x_2) * … - (∑ x_1, Mp a x_1 * ∑ x_2, ∑ x_3, ↑(hm x_1 b x_2 x_3) * ↑ψ (update (update s x x_2) y x_3) + ∑ x_1, Mp b x_1 * ∑ x_2, ∑ x_3, ↑(hm a x_1 x_2 x_3) * ↑ψ (update (update s x x_2) y x_3)) = 0
  fin_cases a <;> fin_cases b <;> simp [Fin.sum_univ_three, hm, hz, Mp] <;> ring
lemma Ham_Mp (nx : V → V) : Commute (Tot 1 Mp) (Ham nx) := .sum_right _ _ _ fun _ _ => (hh_Mp ..).symm
lemma Ham_Mm (nx : V → V) : Commute (Tot 1 (star Mp)) (Ham nx) := by
  simpa only [Tot_star, star_one, (Ham_sa nx).star_eq] using (Ham_Mp nx).star_star
lemma Ham_Mz (nx : V → V) : Commute (Tot 1 Mz) (Ham nx) := by
  rw [← Mp_rel.1, ← Tot_lie]
  --> ⊢ Commute (Tot 1 Mp * Tot 1 (star Mp) - Tot 1 (star Mp) * Tot 1 Mp) (Ham nx)
  exact ((Ham_Mp nx).mul_left (Ham_Mm nx)).sub_left ((Ham_Mm nx).mul_left (Ham_Mp nx))
lemma Sz_sa : IsSelfAdjoint (Tot (1 : V → ℂ) Mz) := by
  rw [IsSelfAdjoint, Tot_star, ← Mp_rel.1]; /-> ⊢ Tot (star 1) (star (Mp * star Mp - star Mp * Mp)) = Tot 1 (Mp * star Mp - star Mp * Mp) -/ simp

lemma Chg.triplet (h : Chg 1 ψ) (h0 : ψ ≠ 0) : Tot 1 (star Mp) (Tot 1 (star Mp) ψ) ≠ 0 := fun h1 => by
  --> ⊢ False
  have h2 := (h.tot (ω := 0) Mp_rel.2.2.1 1).norm
  --> h2 : ‖(Tot 1 (star Mp)) ((Tot 1 (star Mp)) ψ)‖ ^ 2 - ‖(Tot 1 Mp) ((Tot 1 (star Mp)) ψ)‖ ^ 2 = 0 * ‖(Tot 1 (star Mp)) ψ‖ ^ 2
  have h3 := star_left (Tot 1 Mp) ψ (Tot 1 (star Mp) ψ)
  --> h3 : ⟪(star (Tot 1 Mp)) ψ, (Tot 1 (star Mp)) ψ⟫ = ⟪ψ, (Tot 1 Mp) ((Tot 1 (star Mp)) ψ)⟫
  have h4 := h.norm
  --> h4 : ‖(Tot 1 (star Mp)) ψ‖ ^ 2 - ‖(Tot 1 Mp) ψ‖ ^ 2 = 1 * ‖ψ‖ ^ 2
  simp [h1] at h2
  --> h2 : (Tot 1 Mp) ((Tot 1 (star Mp)) ψ) = 0
  simp [h2, Tot_star] at h3
  --> h3 : (Tot 1 (star Mp)) ψ = 0
  simp [h3] at h4
  --> h4 : -‖(Tot 1 Mp) ψ‖ ^ 2 = ‖ψ‖ ^ 2
  nlinarith [norm_pos_iff.2 h0, sq_nonneg ‖Tot 1 Mp ψ‖]

lemma Ground.neutral {nx : V → V} (G : Ground (Ham nx) e φ) : ∃ φ, Ground (Ham nx) e φ ∧ Chg 0 φ := by
  obtain ⟨m, -, h⟩ := exists_ne_zero_of_sum_ne_zero ((sum_Pr Sz_sa φ).trans_ne (b := φ) (c := 0)
    (by rintro rfl; /-> G : Ground (Ham nx) e 0  ⊢ False -/ simpa using G.unit))
  --> m : ℝ;  h : (Pr (Tot 1 Mz) m) φ ≠ 0
  have h1 : Eig (Ham nx) e (Pr (Tot 1 Mz) m φ) := by rw [Eig, Pr_comm Sz_sa (Ham_Mz nx).symm, G.eig, map_smul]
  have h2 : Chg m (Pr (Tot 1 Mz) m φ) := Pr_eig ..
  generalize Pr (Tot 1 Mz) m φ = ψ at h h1 h2
  --> ψ : Vec V;  h : ψ ≠ 0;  h1 : Eig (Ham nx) e ψ;  h2 : Chg m ψ
  obtain ⟨s, hs⟩ := not_forall.1 (mt Vec.ext h)
  --> s : V → S;  hs : ¬↑ψ s = ↑0 s
  obtain ⟨k, rfl⟩ : ∃ k : ℤ, m = k := ⟨(∑ x, (s x).1 : ℕ) - Fintype.card V, by
    --> ⊢ m = ↑(↑(∑ x, ↑(s x)) - ↑(Fintype.card V))
    rw [Int.cast_sub, Int.cast_natCast, chg_iff.1 h2 s hs]; /-> ⊢ m = ↑(Fintype.card V) + m - ↑↑(Fintype.card V) -/ simp⟩
  clear hs
  induction k using Int.induction_on generalizing ψ with
  | zero =>
    --> h2 : Chg (↑0) ψ
    obtain ⟨z, hz⟩ := unit_smul h
    --> z : ℂ;  hz : ‖z • ψ‖ = 1
    exact ⟨_, ⟨G.sa, hz, h1.smul z, G.le⟩, Eig.smul (by simpa [Chg] using h2) z⟩
  | succ k ih =>
    --> k : ℕ
    --> ih : ∀ (ψ : Vec V), ψ ≠ 0 → Eig (Ham nx) e ψ → Chg (↑↑k) ψ → ∃ φ, Ground (Ham nx) e φ ∧ Chg 0 φ
    --> h2 : Chg (↑(↑k + 1)) ψ
    refine ih _ (fun h0 => ?_) (h1.map (Ham_Mm nx)) (h2.tot Mp_rel.2.2.1 1)
    --> h0 : (Tot 1 (star Mp)) ψ = 0  ⊢ False
    have := h2.norm; simp [h0] at this
    --> this : -‖(Tot 1 Mp) ψ‖ ^ 2 = (↑k + 1) * ‖ψ‖ ^ 2
    nlinarith [sq_nonneg ‖Tot 1 Mp ψ‖, show 0 < (k + 1) * ‖ψ‖ ^ 2 by positivity]
  | pred k ih =>
    --> k : ℕ
    --> ih : ∀ (ψ : Vec V), ψ ≠ 0 → Eig (Ham nx) e ψ → Chg (↑(-↑k)) ψ → ∃ φ, Ground (Ham nx) e φ ∧ Chg 0 φ
    --> h2 : Chg (↑(-↑k - 1)) ψ
    refine ih _ (fun h0 => ?_) (h1.map (Ham_Mp nx)) (h2.tot Mp_rel.2.1 1)
    --> h0 : (Tot 1 Mp) ψ = 0  ⊢ False
    have := h2.norm; simp [h0] at this
    --> this : ‖(Tot 1 (star Mp)) ψ‖ ^ 2 = (-↑k - 1) * ‖ψ‖ ^ 2
    nlinarith [sq_nonneg ‖Tot 1 (star Mp) ψ‖, show 0 < (k + 1) * ‖ψ‖ ^ 2 by positivity]

/-- The f-sum rule. -/
lemma Ground.fsum {nx : V → V} (G : Ground (Ham nx) e φ) (hc : ∀ x, ‖c x‖ = 1) :
    ev (Ham nx) (Tot c Mp φ) ≤ e * ‖Tot c Mp φ‖ ^ 2 + 19.2 * Fintype.card V := by
  let D (A : Op V) := (A * Tot c Mp - Tot c Mp * A) * star (Tot c Mp) - star (Tot c Mp) * (A * Tot c Mp - Tot c Mp * A)
  have h1 (x y : V) : ‖D (hh x y)‖ ≤ 19.2 := by
    have m : hh x y ∈ Loc ({x, y} : Finset V) := hh_mem (by simp) (by simp)
    have m' : ∑ x ∈ {x, y}, c x • site x Mp ∈ Loc ({x, y} : Finset V) :=
      loc_sum fun x hx => loc_smul (site_mem (mem_coe.2 hx) _) _
    have n : ‖∑ x ∈ {x, y}, c x • site x Mp‖ ≤ 2 := (norm_sum_le_of_le _ (n := fun _ => 1) fun x _ => by
      --> m : hh x✝¹ y ∈ Loc ↑{x✝¹, y};  m' : ∑ x ∈ {x✝¹, y}, c x • site x Mp ∈ Loc ↑{x✝¹, y}
      --> x✝ : x ∈ {x✝¹, y}  ⊢ ‖c x • site x Mp‖ ≤ 1
      rw [norm_smul, hc, one_mul]; exact (emb_le ..).trans Mp_le).trans (by simpa using card_le_two)
    have n' := (norm_star _).trans_le n
    --> n' : ‖star (∑ x ∈ {x, y}, c x • site x Mp)‖ ≤ 2
    simp only [star_sum, star_smul, site_star] at n'
    --> n' : ‖∑ x ∈ {x, y}, star (c x) • site x (star Mp)‖ ≤ 2
    simp only [D, Tot_out _ m, Tot_star]
    --> ⊢ ‖(hh x y * ∑ x ∈ {x, y}, c x • site x Mp - (∑ x ∈ {x, y}, c x • site x Mp) * hh x y) * Tot (star c) (star Mp) - Tot (star c) (star Mp) * (hh x y * ∑ x ∈ {x, y}, c x • site x Mp - (∑ x ∈ {x, y}, c x • site x Mp) * hh x y)‖ ≤ 19.2
    rw [Tot_out _ (sub_mem (mul_mem m m') (mul_mem m' m))]
    --> ⊢ ‖… * ∑ x ∈ {x, y}, star c x • site x (star Mp) - (∑ x ∈ {x, y}, star c x • site x (star Mp)) * …‖ ≤ 19.2
    exact (comm_le (comm_le (hh_le x y) n) n').trans (by norm_num)
  have h2 : ‖D (Ham nx)‖ ≤ ∑ _ : V, 19.2 := by
    refine le_trans (le_of_eq ?_) (norm_sum_le_of_le _ fun x _ => h1 x (nx x))
    --> ⊢ ‖D (Ham nx)‖ = ‖∑ b, D (hh b (nx b))‖
    simp only [D, sum_sub_distrib, ← sum_mul, ← mul_sum, Ham]
  --> h2 : ‖D (Ham nx)‖ ≤ ∑ x, 19.2
  have h3 := (abs_le.1 (abs_ev_le h2 φ)).1
  --> h3 : -((∑ x, 19.2) * ‖φ‖ ^ 2) ≤ ev (D (Ham nx)) φ
  have h4 := G.le (star (Tot c Mp) φ)
  --> h4 : e * ‖(star (Tot c Mp)) φ‖ ^ 2 ≤ ev (Ham nx) ((star (Tot c Mp)) φ)
  simp only [D, ev, ContinuousLinearMap.sub_apply, ContinuousLinearMap.mul_apply, show Ham nx φ = _ from G.eig, map_smul,
    inner_sub_right, G.eig.inner G.sa, star_right _ φ, ← star_left (Tot c Mp) φ, inner_smul_right, Complex.sub_re,
    Complex.re_ofReal_mul, re_self, G.unit, sum_const, card_univ, nsmul_eq_mul] at h3 h4 ⊢
  --> h4 : e * ‖(star (Tot c Mp)) φ‖ ^ 2 ≤ ⟪(star (Tot c Mp)) φ, (Ham nx) ((star (Tot c Mp)) φ)⟫.re
  --> h3 : -(↑(Fintype.card V) * 19.2 * 1 ^ 2) ≤ e * ‖(star (Tot c Mp)) φ‖ ^ 2 - ⟪(star (Tot c Mp)) φ, (Ham nx) ((star (Tot c Mp)) φ)⟫.re - (⟪(Tot c Mp) φ, (Ham nx) ((Tot c Mp) φ)⟫.re - e * ‖(Tot c Mp) φ‖ ^ 2)
  --> ⊢ ⟪(Tot c Mp) φ, (Ham nx) ((Tot c Mp) φ)⟫.re ≤ e * ‖(Tot c Mp) φ‖ ^ 2 + 19.2 * ↑(Fintype.card V)
  linarith

lemma Gapped.eq {H : Op V} (G : Gapped H e φ Δ) (hΔ : 0 < Δ) (h : Eig H e ψ) : ψ = ⟪φ, ψ⟫ • φ := by
  have := G.form ψ
  --> this : (e + Δ) * ‖ψ‖ ^ 2 - Δ * ‖⟪φ, ψ⟫‖ ^ 2 ≤ ev H ψ
  rw [h.ev] at this
  --> this : (e + Δ) * ‖ψ‖ ^ 2 - Δ * ‖⟪φ, ψ⟫‖ ^ 2 ≤ e * ‖ψ‖ ^ 2
  rw [← sub_eq_zero, ← norm_eq_zero, ← sq_nonpos_iff, perp_norm G.unit]; /-> ⊢ ‖ψ‖ ^ 2 - ‖⟪φ, ψ⟫‖ ^ 2 ≤ 0 -/ nlinarith
lemma Gapped.chg {nx : V → V} (G : Gapped (Ham nx) e φ Δ) (hΔ : 0 < Δ) : Chg 0 φ := by
  obtain ⟨ψ, h, h'⟩ := G.neutral
  --> ψ : Vec V;  h : Ground (Ham nx) e ψ;  h' : Chg 0 ψ
  have := h.unit
  --> this : ‖ψ‖ = 1
  rw [G.eq hΔ h.eig] at h' this
  --> h' : Chg 0 (⟪φ, ψ⟫ • φ);  this : ‖⟪φ, ψ⟫ • φ‖ = 1
  have h0 : ⟪φ, ψ⟫ ≠ 0 := fun h => by simp [h] at this
  simpa [Chg, h0] using h'.smul ⟪φ, ψ⟫⁻¹

variable {L : ℕ} [NeZero L]

def shift (x : ZMod L) : Op (ZMod L) := (relabel (Equiv.addRight x).symm).toLinearIsometry.toContinuousLinearMap
lemma shift_apply (x : ZMod L) (ψ s) : shift x ψ s = ψ fun y => s (y + x) := rfl
lemma shift_inner (x : ZMod L) (ψ φ) : ⟪shift x ψ, shift x φ⟫ = ⟪ψ, φ⟫ := LinearIsometry.inner_map_map ..
lemma shift_norm (x : ZMod L) (ψ) : ‖shift x ψ‖ = ‖ψ‖ := LinearIsometry.norm_map ..
lemma shift_add (x y : ZMod L) (ψ) : shift (x + y) ψ = shift x (shift y ψ) := by
  ext; /-> s✝ : ZMod L → S  ⊢ ↑((shift (x + y)) ψ) s✝ = ↑((shift x) ((shift y) ψ)) s✝ -/ simp only [shift_apply, add_comm x y, add_assoc]
@[simp] lemma shift_zero (ψ) : shift (0 : ZMod L) ψ = ψ := by ext; /-> s✝ : ZMod L → S  ⊢ ↑((shift 0) ψ) s✝ = ↑ψ s✝ -/ simp [shift_apply]
lemma shift_emb (x : ZMod L) (f : W → ZMod L) (A ψ) : shift x (emb f A ψ) = emb (f · + x) A (shift x ψ) := by
  refine Eq.trans ?_ (relabel_emb ..)
  --> ⊢ (shift x) (((emb f) A) ψ) = (relabel (Equiv.symm (Equiv.addRight x))) (((emb ⇑(Equiv.symm (Equiv.addRight x))) ((emb fun x_1 => f x_1 + x) A)) ψ)
  rw [emb_comp (Equiv.injective _), show (Equiv.addRight x).symm ∘ (f · + x) = f by ext; simp]; /-> ⊢ (shift x) (((emb f) A) ψ) = (relabel (Equiv.symm (Equiv.addRight x))) (((emb f) A) ψ) -/ rfl
lemma shift_site (x y : ZMod L) (ψ) : shift x (site y M ψ) = site (y + x) M (shift x ψ) := shift_emb ..
lemma shift_hh (x y : ZMod L) (ψ) : shift x (hh y (y + 1) ψ) = hh (y + x) (y + x + 1) (shift x ψ) :=
  (shift_emb ..).trans (congrArg (emb · hb _) (by simp [funext_iff, add_right_comm]))
lemma shift_HL (x : ZMod L) : Commute (shift x) (HL L) := ContinuousLinearMap.ext fun ψ => by
  --> ⊢ (shift x * HL L) ψ = (HL L * shift x) ψ
  simp only [HL, Ham, ContinuousLinearMap.mul_apply, ContinuousLinearMap.sum_apply, map_sum, shift_hh]
  --> ⊢ ∑ x_1, (hh (x_1 + x) (x_1 + x + 1)) ((shift x) ψ) = ∑ i, (hh i (i + 1)) ((shift x) ψ)
  exact Fintype.sum_equiv (.addRight x) _ _ fun _ => rfl
lemma shift_Tot {c : ZMod L → ℂ} {z : ℂ} (h : ∀ x, c x = z * c (x + 1)) (ψ) :
    shift 1 (Tot c M ψ) = z • Tot c M (shift 1 ψ) := by
  simp only [Tot, ContinuousLinearMap.smul_apply, ContinuousLinearMap.sum_apply, map_sum, map_smul, shift_site, smul_sum]
  --> ⊢ ∑ x, c x • (site (x + 1) M) ((shift 1) ψ) = ∑ x, z • c x • (site x M) ((shift 1) ψ)
  exact Fintype.sum_equiv (.addRight 1) _ _ fun x => by rw [h x, mul_smul]; /-> x : ZMod L  ⊢ z • c (x + 1) • (site (x + 1) M) ((shift 1) ψ) = z • c ((Equiv.addRight 1) x) • (site ((Equiv.addRight 1) x) M) ((shift 1) ψ) -/ rfl

/-- `ψ` transforms as `∑ z ^ x • shift x χ`. -/
def Mom (z : ℂ) (ψ : Vec (ZMod L)) : Prop := z • shift 1 ψ = ψ
lemma Mom.map {z : ℂ} {ψ : Vec (ZMod L)} (h : Mom z ψ) {A : Op (ZMod L)} (hA : shift 1 (A ψ) = A (shift 1 ψ)) :
    Mom z (A ψ) := by rw [Mom, hA, ← map_smul, h]
lemma Mom.pr {z : ℂ} {ψ : Vec (ZMod L)} (h : Mom z ψ) (ω) : Mom z (Pr (HL L) ω ψ) :=
  h.map (Pr_comm (HL_sa L) (shift_HL 1) ψ)
lemma Mom.pow {z : ℂ} {ψ : Vec (ZMod L)} (h : Mom z ψ) (n : ℕ) : z ^ n • shift (n : ZMod L) ψ = ψ := by
  induction n with
  --> ⊢ z ^ 0 • (shift ↑0) ψ = ψ
  | zero => simp
  --> ih : z ^ n • (shift ↑n) ψ = ψ  ⊢ z ^ (n + 1) • (shift ↑(n + 1)) ψ = ψ
  | succ n ih => rw [Nat.cast_succ, shift_add, pow_succ, mul_smul, ← map_smul, h, ih]
lemma mom_sum {z : ℂ} (hz : z ^ L = 1) (χ : Vec (ZMod L)) : Mom z (∑ x ∈ range L, z ^ x • shift (x : ZMod L) χ) := by
  have := (sum_range_succ' (fun x => z ^ x • shift (x : ZMod L) χ) L).symm.trans (sum_range_succ ..)
  --> this : ∑ k ∈ range L, z ^ (k + 1) • (shift ↑(k + 1)) χ + z ^ 0 • (shift ↑0) χ = ∑ x ∈ range L, z ^ x • (shift ↑x) χ + z ^ L • (shift ↑L) χ
  simp only [hz, ZMod.natCast_self, pow_zero, Nat.cast_zero, add_left_inj] at this
  --> this : ∑ k ∈ range L, z ^ (k + 1) • (shift ↑(k + 1)) χ = ∑ x ∈ range L, z ^ x • (shift ↑x) χ
  refine Eq.trans ?_ this
  --> ⊢ z • (shift 1) (∑ x ∈ range L, z ^ x • (shift ↑x) χ) = ∑ k ∈ range L, z ^ (k + 1) • (shift ↑(k + 1)) χ
  simp only [map_sum, smul_sum, map_smul, smul_smul, pow_succ', Nat.cast_succ, ← shift_add, add_comm]

end Sg
end
end

section -- G.Seg

set_option maxHeartbeats 400000
set_option synthInstance.maxHeartbeats 200000
set_option autoImplicit false
set_option maxSynthPendingDepth 3
noncomputable section
namespace Sg
open Finset Function
open scoped ComplexInnerProductSpace ComplexConjugate

variable {V B ι κ : Type} [Fintype V] [DecidableEq V] [Fintype B] [DecidableEq B] [Fintype ι] [Fintype κ]
  {x y : V} {p : ℕ → V} {i j n k l a b a' b' Z : ℕ} {A A' : Op V}

/-- Projects a site on `s` and blanks it. -/
def dn (x : V) (s : S) : Op V := site x (.single 0 s 1)
lemma dn_apply (s ψ σ) : dn x s ψ σ = if σ x = 0 then ψ (update σ x s) else 0 := by
  simp [dn, site_apply, Matrix.single_apply, ite_and, eq_comm]
lemma dn_sum (x : V) : ∑ s, star (dn x s) * dn x s = 1 := by
  ext; /-> x✝ : Vec V;  s✝ : V → S  ⊢ ↑((∑ s, star (dn x s) * dn x s) x✝) s✝ = ↑(1 x✝) s✝ -/ simp [dn, site_star, site_mul, site_apply, Matrix.star_eq_conjTranspose, Matrix.single_apply, ite_and]
lemma dn_star (s t) : dn x s * star (dn x t) = if s = t then dn x 0 else 0 := by
  split_ifs with h <;> ext <;> simp [dn, site_star, site_mul, site_apply, Matrix.star_eq_conjTranspose, h]
lemma dn_zero (s) : dn x 0 * dn x s = dn x s := by simp [dn, site_mul]
lemma dn_hh (h : x ≠ y) (s t) : dn y t * dn x s * hh x y = ∑ a, ∑ b, (hm s t a b : ℂ) • (dn y b * dn x a) := by
  ext; /-> x✝ : Vec V;  s✝ : V → S  ⊢ ↑((dn y t * dn x s * hh x y) x✝) s✝ = ↑((∑ a, ∑ b, ↑(hm s t a b) • (dn y b * dn x a)) x✝) s✝ -/ simp [dn_apply, hh_apply h, h, h.symm, update_comm h.symm]
lemma dn_ev (h : ∀ s, Commute A (dn x s)) (ψ) : ∑ s, ev A (dn x s ψ) = ev A ψ := by
  simp only [← ev_conj, ← ev_sum, (h _).right_comm, ← sum_mul, dn_sum, one_mul]
lemma dn_norm (x : V) (ψ) : ∑ s, ‖dn x s ψ‖ ^ 2 = ‖ψ‖ ^ 2 := by
  simpa only [ev_one] using dn_ev (x := x) (fun _ => .one_left _) ψ
lemma dn_le (x : V) (s) : ‖dn x s‖ ≤ 1 := (dn x s).opNorm_le_bound zero_le_one fun ψ =>
  le_of_sq_le_sq (by rw [one_mul, ← dn_norm x ψ]; /-> ⊢ ‖(dn x s) ψ‖ ^ 2 ≤ ∑ s, ‖(dn x s) ψ‖ ^ 2 -/ exact single_le_sum (fun s _ => sq_nonneg ‖dn x s ψ‖) (mem_univ s))
    (by positivity)

def NN (v : ι → Vec V) : ℝ := ∑ i, ‖v i‖ ^ 2
def EV (A : Op V) (v : ι → Vec V) : ℝ := ∑ i, ev A (v i)
lemma NN_nonneg (v : ι → Vec V) : 0 ≤ NN v := by unfold NN; /-> ⊢ 0 ≤ ∑ i, ‖v i‖ ^ 2 -/ positivity
lemma EV_one (v : ι → Vec V) : EV 1 v = NN v := by simp only [EV, ev_one, NN]
lemma cs_vec (c : ι → ℝ) (v : ι → Vec V) : ‖∑ i, (c i : ℂ) • v i‖ ^ 2 ≤ (∑ i, c i ^ 2) * NN v := by
  grw [norm_sum_le]; /-> ⊢ (∑ i, ‖↑(c i) • v i‖) ^ 2 ≤ (∑ i, c i ^ 2) * NN v -/ simpa [norm_smul, NN] using sum_mul_sq_le_sq_mul_sq univ (|c ·|) (‖v ·‖)
lemma cs_inner (u v : ι → Vec V) : |∑ i, (⟪u i, v i⟫).re| ≤ √(NN u) * √(NN v) :=
  (abs_sum_le_sum_abs ..).trans ((sum_le_sum fun _ _ => abs_re_le ..).trans (Real.sum_mul_le_sqrt_mul_sqrt ..))

def Path (p : ℕ → V) (Z : ℕ) : Prop := ∀ i j, p i = p j → i < j + Z → j < i + Z → i = j
def PW (p : ℕ → V) (a b : ℕ) (A : Op V) : Prop := A ∈ Loc (p '' Set.Ico a b)
lemma PW.mono (h : PW p a b A) (h1 : a' ≤ a ∧ b ≤ b' := by omega) : PW p a' b' A :=
  loc_mono h (Set.image_mono (Set.Ico_subset_Ico h1.1 h1.2))
lemma Path.comm (P : Path p Z) (h : PW p a b A) (h' : PW p a' b' A')
    (h1 : b ≤ a' ∧ b' ≤ a + Z ∨ b' ≤ a ∧ b ≤ a' + Z := by omega) : Commute A A' :=
  loc_comm h h' (by rintro _ ⟨i, ⟨_, _⟩, rfl⟩ ⟨j, ⟨_, _⟩, e⟩; have := P _ _ e; /-> i : ℕ;  left✝¹ : a ≤ i;  right✝¹ : i < b;  j : ℕ;  e : p j = p i;  left✝ : a' ≤ j;  right✝ : j < b';  this : j < i + Z → i < j + Z → j = i  ⊢ False -/ omega)
lemma dn_pw (p : ℕ → V) (i s) : PW p i (i + 1) (dn (p i) s) := site_mem (Set.mem_image_of_mem _ (by simp)) _
lemma hh_pw (p : ℕ → V) (i) : PW p i (i + 2) (hh (p i) (p (i + 1))) :=
  hh_mem (Set.mem_image_of_mem _ (by simp)) (Set.mem_image_of_mem _ (by simp))
def Hp (p : ℕ → V) (i n : ℕ) : Op V := ∑ k ∈ range n, hh (p (i + k)) (p (i + k + 1))
lemma Hp_pw (p : ℕ → V) (i n) : PW p i (i + n + 1) (Hp p i n) :=
  loc_sum fun k hk => have := mem_range.1 hk; (hh_pw p (i + k)).mono
lemma Hp_succ (p : ℕ → V) (i n) : Hp p i (n + 1) = Hp p (i + 1) n + hh (p i) (p (i + 1)) := by
  simp only [Hp, sum_range_succ']; /-> ⊢ ∑ k ∈ range n, hh (p (i + (k + 1))) (p (i + (k + 1) + 1)) + hh (p (i + 0)) (p (i + 0 + 1)) = ∑ k ∈ range n, hh (p (i + 1 + k)) (p (i + 1 + k + 1)) + hh (p i) (p (i + 1)) -/ ring_nf
lemma Hp_sa (p : ℕ → V) (i n) : IsSelfAdjoint (Hp p i n) := sa_sum _ fun _ => hh_sa ..
lemma Hp_le (p : ℕ → V) (i n) : ‖Hp p i n‖ ≤ n * 1.2 := (norm_sum_le_of_le _ fun _ _ => hh_le ..).trans (by simp)

abbrev Ten (B : Type) := S → Matrix B B ℝ
abbrev OM (B V : Type) [Fintype V] [DecidableEq V] := Matrix B B (Op V)
def om (x : V) (X : Ten B) : OM B V := .of fun j i => ∑ s, (X s j i : ℂ) • dn x s
def act (M : OM B V) (v : B → Vec V) (j : B) : Vec V := ∑ i, M j i (v i)
def ap (X : Ten B) (y : B → S → ℝ) (j : B) : ℝ := ∑ i, ∑ s, X s j i * y i s
def seg (p : ℕ → V) (X : ℕ → Ten B) (i : ℕ) : ℕ → OM B V
  | 0 => 1
  | n + 1 => om (p (i + n)) (X (i + n)) * seg p X i n

variable {X X' : ℕ → Ten B} {Y : Ten B} {v : B → Vec V}

lemma act_mul (M N : OM B V) (v) : act (M * N) v = act M (act N v) := by
  funext j; simp only [act, Matrix.mul_apply, ContinuousLinearMap.sum_apply, map_sum]; /-> j : B  ⊢ ∑ i, ∑ i_1, (M j i_1 * N i_1 i) (v i) = ∑ i, ∑ x, (M j i) ((N i x) (v x)) -/ exact sum_comm
@[simp] lemma act_one : act (1 : OM B V) v = v := by
  funext j; rw [act, Fintype.sum_eq_single j (fun i h => by simp [h.symm])]; /-> j : B  ⊢ (1 j j) (v j) = v j -/ simp
lemma act_om (j) : act (om x Y) v j = ∑ i, ∑ s, (Y s j i : ℂ) • dn x s (v i) := by simp [act, om]
lemma om_pw (p : ℕ → V) (i) (Y : Ten B) (f j) : PW p i (i + 1) (om (p i) Y f j) :=
  loc_sum (s := univ) fun s _ => loc_smul (dn_pw p i s) (Y s f j)
@[simp] lemma seg_zero : seg p X i 0 = 1 := by rw [seg]
lemma seg_succ (n) : seg p X i (n + 1) = om (p (i + n)) (X (i + n)) * seg p X i n := by rw [seg]
attribute [irreducible] seg
@[simp] lemma seg_one : seg p X i 1 = om (p i) (X i) := by simp [seg_succ]
lemma seg_split (i l n j k) (h : j = i + n ∧ l = n + k := by omega) : seg p X i l = seg p X j k * seg p X i n := by
  obtain ⟨rfl, rfl⟩ := h
  --> ⊢ seg p X i (n + k) = seg p X (i + n) k * seg p X i n
  induction k with
  --> ⊢ seg p X i (n + 0) = seg p X (i + n) 0 * seg p X i n
  | zero => simp
  --> ih : seg p X i (n + k) = seg p X (i + n) k * seg p X i n
  --> ⊢ seg p X i (n + (k + 1)) = seg p X (i + n) (k + 1) * seg p X i n
  | succ k ih => rw [← add_assoc, seg_succ, ih, seg_succ, mul_assoc, add_assoc]
lemma seg_succ' (n) : seg p X i (n + 1) = seg p X (i + 1) n * om (p i) (X i) := by
  rw [seg_split i (n + 1) 1 (i + 1) n, seg_one]
lemma seg_congr {p'} (h : ∀ k < n, p (i + k) = p' (j + k) ∧ X (i + k) = X' (j + k)) : seg p X i n = seg p' X' j n := by
  induction n with
  --> h : ∀ k < 0, p (i + k) = p' (j + k) ∧ X (i + k) = X' (j + k)  ⊢ seg p X i 0 = seg p' X' j 0
  | zero => simp
  --> ih : (∀ k < n, p (i + k) = p' (j + k) ∧ X (i + k) = X' (j + k)) → seg p X i n = seg p' X' j n
  --> h : ∀ k < n + 1, p (i + k) = p' (j + k) ∧ X (i + k) = X' (j + k)
  --> ⊢ seg p X i (n + 1) = seg p' X' j (n + 1)
  | succ n ih => simp only [seg_succ, ih fun k hk => h k (by omega), h n (by omega)]
lemma seg_pw (p : ℕ → V) (X : ℕ → Ten B) (i n f j) : PW p i (i + n) (seg p X i n f j) := by
  induction n generalizing f with
  --> ⊢ PW p i (i + 0) (seg p X i 0 f j)
  | zero => rw [seg_zero, Matrix.one_apply]; split_ifs; /-> h✝ : f = j  ⊢ PW p i (i + 0) 1 -/ exacts [(Loc _).one_mem, (Loc _).zero_mem]
  --> ih : ∀ (f : B), PW p i (i + n) (seg p X i n f j)  ⊢ PW p i (i + (n + 1)) (seg p X i (n + 1) f j)
  | succ n ih => rw [seg_succ, Matrix.mul_apply]; /-> ⊢ PW p i (i + (n + 1)) (∑ j_1, om (p (i + n)) (X (i + n)) f j_1 * seg p X i n j_1 j) -/ exact loc_sum fun k _ => loc_mul (om_pw ..).mono (ih k).mono
lemma seg_blank (P : Path p Z) (h : i ≤ k ∧ k < i + n ∧ n ≤ Z) (f j) : dn (p k) 0 * seg p X i n f j = seg p X i n f j := by
  induction n generalizing f with
  --> h : i ≤ k ∧ k < i + 0 ∧ 0 ≤ Z  ⊢ dn (p k) 0 * seg p X i 0 f j = seg p X i 0 f j
  | zero => omega
  | succ n ih =>
    --> ih : i ≤ k ∧ k < i + n ∧ n ≤ Z → ∀ (f : B), dn (p k) 0 * seg p X i n f j = seg p X i n f j
    --> h : i ≤ k ∧ k < i + (n + 1) ∧ n + 1 ≤ Z  ⊢ dn (p k) 0 * seg p X i (n + 1) f j = seg p X i (n + 1) f j
    rw [seg_succ, Matrix.mul_apply, mul_sum]
    --> ⊢ ∑ i_1, dn (p k) 0 * (om (p (i + n)) (X (i + n)) f i_1 * seg p X i n i_1 j) = ∑ j_1, om (p (i + n)) (X (i + n)) f j_1 * seg p X i n j_1 j
    refine sum_congr rfl fun l _ => ?_
    --> l : B;  x✝ : l ∈ univ
    --> ⊢ dn (p k) 0 * (om (p (i + n)) (X (i + n)) f l * seg p X i n l j) = om (p (i + n)) (X (i + n)) f l * seg p X i n l j
    by_cases e : k = i + n
    --> e : k = i + n
    · simp only [e, om, Matrix.of_apply, ← mul_assoc, mul_sum, mul_smul_comm, dn_zero]
    --> e : ¬k = i + n
    · rw [(P.comm (dn_pw p k 0) (om_pw p (i + n) ..)).left_comm, ih (by omega)]

/-- Real coordinates. -/
def co (n : (V → S) × Bool) : Vec V →+ ℝ :=
  .mk' (fun ψ => if n.2 then (ψ n.1).re else (ψ n.1).im) fun _ _ => by split_ifs <;> rfl
lemma co_smul (n) (c : ℝ) (ψ : Vec V) : co n ((c : ℂ) • ψ) = c * co n ψ := by
  simp only [co, AddMonoidHom.mk'_apply, Vec.smul_apply]; /-> ⊢ (if n.2 = true then (↑c * ↑ψ n.1).re else (↑c * ↑ψ n.1).im) = c * if n.2 = true then (↑ψ n.1).re else (↑ψ n.1).im -/ simp
lemma co_inner (ψ φ : Vec V) : ∑ n, co n ψ * co n φ = (⟪ψ, φ⟫).re := by
  simp [Fintype.sum_prod_type, co, Vec.inner_eq, mul_comm]
lemma co_norm (ψ : Vec V) : ∑ n, co n ψ ^ 2 = ‖ψ‖ ^ 2 := by simp only [← re_self, ← co_inner, ← sq]
lemma co_NN (v : ι → Vec V) : NN v = ∑ n, ∑ i, co n (v i) ^ 2 := by rw [sum_comm]; /-> ⊢ NN v = ∑ y, ∑ x, (co x) (v y) ^ 2 -/ simp only [co_norm, NN]
lemma co_act (n) (A : Op V) (j) : co n (A (act (om x Y) v j)) = ap Y (fun i s => co n (A (dn x s (v i)))) j := by
  simp only [act_om, map_sum, map_smul, co_smul, ap]
lemma om_le {c : ℝ} (h : ∀ y, ∑ j, ap Y y j ^ 2 ≤ c * ∑ i, ∑ s, y i s ^ 2) (x : V) (v) :
    NN (act (om x Y) v) ≤ c * NN v := by
  rw [co_NN]
  --> ⊢ ∑ n, ∑ i, (co n) (act (om x Y) v i) ^ 2 ≤ c * NN v
  refine le_trans (le_of_eq ?_) ((sum_le_sum (s := univ) fun n _ => h fun i s => co n (dn x s (v i))).trans ?_)
  --> ⊢ ∑ n, ∑ i, (co n) (act (om x Y) v i) ^ 2 = ∑ i, ∑ j, ap Y (fun i_1 s => (co i) ((dn x s) (v i_1))) j ^ 2
  · simp only [act_om, map_sum, co_smul, ap]
  --> ⊢ ∑ i, c * ∑ i_1, ∑ s, (co i) ((dn x s) (v i_1)) ^ 2 ≤ c * NN v
  · simp only [← mul_sum, sum_comm (γ := (V → S) × Bool), co_norm, dn_norm, NN, le_refl]

def Row (M : ι → Op V) (c : ℝ) : Prop := 0 ≤ c ∧ ∀ η : ι → Vec V, ‖∑ i, M i (η i)‖ ≤ c * √(NN η)

variable {M M' : ι → Op V} {c c' : ℝ}

lemma Row.sq (h : Row M c) (η : ι → Vec V) : ‖∑ i, M i (η i)‖ ^ 2 ≤ c ^ 2 * NN η := by
  grw [h.2, mul_pow, Real.sq_sqrt (NN_nonneg _)]
lemma Row.of_sq (h0 : 0 ≤ c) (h : ∀ η : ι → Vec V, ‖∑ i, M i (η i)‖ ^ 2 ≤ c ^ 2 * NN η) : Row M c :=
  ⟨h0, fun η => le_of_sq_le_sq (by grw [h, mul_pow, Real.sq_sqrt (NN_nonneg _)]) (by positivity)⟩
lemma Row.congr (h : Row M c) (h1 : ∀ i, M' i = M i) (h2 : c ≤ c') : Row M' c' :=
  ⟨h.1.trans h2, fun η => by simp only [h1]; /-> ⊢ ‖∑ x, (M x) (η x)‖ ≤ c' * √(NN η) -/ grw [h.2, h2]⟩
lemma Row.add (h : Row M c) (h' : Row M' c') : Row (fun i => M i + M' i) (c + c') :=
  ⟨add_nonneg h.1 h'.1, fun η => by simpa [sum_add_distrib, add_mul] using norm_add_le_of_le (h.2 η) (h'.2 η)⟩
lemma Row.sub (h : Row M c) (h' : Row M' c') : Row (fun i => M i - M' i) (c + c') :=
  ⟨add_nonneg h.1 h'.1, fun η => by simpa [add_mul] using norm_sub_le_of_le (h.2 η) (h'.2 η)⟩
lemma Row.mul (h : Row M c) (h' : ‖A‖ ≤ c') : Row (fun i => M i * A) (c * c') :=
  .of_sq (mul_nonneg h.1 ((norm_nonneg _).trans h')) fun η => (h.sq fun i => A (η i)).trans <| by
    --> ⊢ (c ^ 2 * NN fun i => A (η i)) ≤ (c * c') ^ 2 * NN η
    rw [mul_pow, mul_assoc, NN, NN, mul_sum _ _ (c' ^ 2)]; gcongr; /-> i : ι;  a✝ : i ∈ univ  ⊢ ‖A (η i)‖ ^ 2 ≤ c' ^ 2 * ‖η i‖ ^ 2 -/ grw [app_le h' le_rfl, mul_pow]
lemma Row.prod {M' : κ → Op V} (h : Row M c) (h' : Row M' c') : Row (fun i : ι × κ => M i.1 * M' i.2) (c * c') :=
  .of_sq (mul_nonneg h.1 h'.1) fun η => by
    --> ⊢ ‖∑ i, (M i.1 * M' i.2) (η i)‖ ^ 2 ≤ (c * c') ^ 2 * NN η
    simp only [NN, Fintype.sum_prod_type, ContinuousLinearMap.mul_apply, ← map_sum]
    --> ⊢ ‖∑ x, (M x) (∑ x_1, (M' x_1) (η (x, x_1)))‖ ^ 2 ≤ (c * c') ^ 2 * ∑ x, ∑ y, ‖η (x, y)‖ ^ 2
    grw [h.sq, NN, mul_pow, mul_assoc, mul_sum _ _ (c' ^ 2)]; gcongr; /-> i : ι;  a✝ : i ∈ univ  ⊢ ‖∑ x, (M' x) (η (i, x))‖ ^ 2 ≤ c' ^ 2 * ∑ y, ‖η (i, y)‖ ^ 2 -/ exact h'.sq _
lemma Row.of_norm {f : ι → ℝ} (h : ∀ i, ‖M i‖ ≤ f i) (h0 : 0 ≤ c) (h1 : ∑ i, f i ^ 2 ≤ c ^ 2) : Row M c :=
  .of_sq h0 fun η => by grw [norm_sum_le_of_le _ fun i _ => app_le (h i) le_rfl, sum_mul_sq_le_sq_mul_sq, h1, NN]
lemma Row.col (h : Row M c) (ψ : Vec V) : NN (fun i => star (M i) ψ) ≤ c ^ 2 * ‖ψ‖ ^ 2 := by
  have := (le_abs_self _).trans (abs_re_le ψ (∑ i, M i (star (M i) ψ)))
  --> this : ⟪ψ, ∑ i, (M i) ((star (M i)) ψ)⟫.re ≤ ‖ψ‖ * ‖∑ i, (M i) ((star (M i)) ψ)‖
  grw [h.2] at this
  --> this : ⟪ψ, ∑ i, (M i) ((star (M i)) ψ)⟫.re ≤ ‖ψ‖ * (c * √(NN fun i => (star (M i)) ψ))
  simp only [inner_sum, ← star_left (M _), Complex.re_sum, re_self] at this
  --> this : ∑ x, ‖(star (M x)) ψ‖ ^ 2 ≤ ‖ψ‖ * (c * √(NN fun i => (star (M i)) ψ))
  rw [← NN] at this
  --> this : (NN fun x => (star (M x)) ψ) ≤ ‖ψ‖ * (c * √(NN fun i => (star (M i)) ψ))
  nlinarith [Real.sq_sqrt (NN_nonneg fun i => star (M i) ψ), sq_nonneg (√(NN fun i => star (M i) ψ) - c * ‖ψ‖)]

end Sg
end
end

section -- G.Circuit

set_option maxHeartbeats 400000
set_option synthInstance.maxHeartbeats 200000
set_option autoImplicit false
set_option maxSynthPendingDepth 3
noncomputable section
namespace Sg
open Finset Function
open scoped ComplexInnerProductSpace ComplexConjugate

open Kronecker

def tap : Fin 3 → ℝ := ![0.49, 0.2, -0.29]
def hist {B} (a u : Ten B) (x y : ℕ) : Ten B := if y = x then u else a

variable {B : Type} [Fintype B] [DecidableEq B]

def n3 (y : B → S → S → ℝ) : ℝ := ∑ i, ∑ s, ∑ t, y i s t ^ 2
def st (X : Ten B) (y : B → S → S → S → ℝ) (j : B) (t r : S) : ℝ := ap X (fun i s => y i s t r) j
def st3 (X : ℕ → Ten B) (y : B → S → S → S → ℝ) : B → ℝ := ap (X 2) fun k r => ap (X 1) (fun j t => st (X 0) y j t r) k
def gram (a : Ten B) (lam : B → ℝ) (α β : B × B) : ℝ :=
  ((∑ s, a s ⊗ₖ a s) ^ 230) (α.1, β.1) (α.2, β.2) / (lam α.2 * lam β.2)
def cres (a c : Ten B) (e : ℝ) (s t : S) : Matrix B B ℝ :=
  ∑ s', ∑ t', hm s' t' s t • (a t' * a s') - e • (a t * a s) - (c t * a s - a t * c s)

/-- The coarse certificate: a sequential circuit with a dissipation inequality. -/
structure Coarse (B : Type) [Fintype B] [DecidableEq B] where
  (a c : Ten B) (u : Fin 3 → Ten B) (K : ℕ) (f : Fin K → Ten B)
  (q : (B → S → S → ℝ) → ℝ) (e : ℝ) (lam D : B → ℝ)
  he : |e| ≤ 1
  iso : ∀ y y', ∑ j, ap a y j * ap a y' j + ∑ k, ∑ j, ap (u k) y j * ap (u k) y' j +
    ∑ k, ∑ j, ap (f k) y j * ap (f k) y' j = ∑ i, ∑ s, y i s * y' i s
  quad : ∃ M : B × S × S → B × S × S → ℝ, ∀ y, q y = ∑ α, ∑ β, M α β * (y α.1 α.2.1 α.2.2 * y β.1 β.2.1 β.2.2)
  q0 : ∀ y, 0 ≤ q y
  q2 : ∀ y, q y + ∑ l, D l * ap a (fun j t => ap a (fun i s => y i s t) j) l ^ 2 ≤ 7 * n3 y
  lmi : ∀ y, q (st a y) + ∑ k, (q (st (u k) y) + 0.5 * n3 (st (u k) y)) + ∑ k, (q (st (f k) y) + n3 (st (f k) y)) +
    ∑ k, ∑ j, (∑ x, tap x * st3 (hist a (u k) x) y j) ^ 2 + e * ∑ i, ∑ s, ∑ t, ∑ r, y i s t r ^ 2 ≤
    ∑ r, q (fun i s t => y i s t r) + ∑ i, ∑ s, ∑ t, ∑ r, y i s t r * ∑ t', ∑ r', hm t r t' r' * y i s t' r'
  pos : ∀ i, 0 < lam i ∧ 0 < D i
  lam1 : ∑ i, lam i ^ 2 ≤ 1 + 1e-7
  lamD : ∑ i, lam i ^ 2 / D i ≤ 1 / 6.976
  right : ∀ y, ∑ j, ap (fun s => .of fun j l => lam l * a s l j / lam j) y j ^ 2 ≤ (1 + 1e-7) ^ 2 * ∑ i, ∑ s, y i s ^ 2
  mix : ∑ α, ∑ β, (gram a lam α β - if α = β then 1 - 5e-9 else 0) ^ 2 ≤ 5e-9 ^ 2
  res : ∑ α : B × B, ∑ σ : S × S, (lam α.1 * cres a c e σ.1 σ.2 α.1 α.2) ^ 2 ≤ 5e-6 ^ 2
  an : ∑ l, ∑ s, ∑ j, (lam l * a s l j) ^ 2 ≤ 1.01 ^ 2
  cn : ∑ l, ∑ s, ∑ j, (lam l * c s l j) ^ 2 ≤ 1.01 ^ 2

namespace Coarse
variable {V : Type} [Fintype V] [DecidableEq V] (C : Coarse B) {x y z : V} {p : ℕ → V} {i n r Z : ℕ} {A : Op V}

lemma ev_step (h : ∀ s, Commute A (dn x s)) (v) : EV A (act (om x C.a) v) + ∑ k, EV A (act (om x (C.u k)) v) +
    ∑ k, EV A (act (om x (C.f k)) v) = EV A v := by
  have := Fintype.sum_congr _ _ fun n => C.iso (fun i s => co n ((1 : Op V) (dn x s (v i)))) fun i s => co n (A (dn x s (v i)))
  simp only [← co_act, sum_add_distrib, sum_comm (γ := (V → S) × Bool), co_inner] at this
  --> this : ∑ x_1, ⟪1 (act (om x C.a) v x_1), A (act (om x C.a) v x_1)⟫.re + ∑ x_1, ∑ x_2, ⟪1 (act (om x (C.u x_1)) v x_2), A (act (om x (C.u x_1)) v x_2)⟫.re + ∑ x_1, ∑ x_2, ⟪1 (act (om x (C.f x_1)) v x_2), A (act (om x (C.f x_1)) v x_2)⟫.re = ∑ x_1, ∑ x_2, ⟪1 ((dn x x_2) (v x_1)), A ((dn x x_2) (v x_1))⟫.re
  exact this.trans (Fintype.sum_congr _ _ fun i => dn_ev h _)
lemma nn_step (x : V) (v) : NN (act (om x C.a) v) + ∑ k, NN (act (om x (C.u k)) v) +
    ∑ k, NN (act (om x (C.f k)) v) = NN v := by
  simpa only [EV_one] using C.ev_step (x := x) (fun _ => .one_left _) v

abbrev vac (p : ℕ → V) (i n : ℕ) : OM B V := seg p (fun _ => C.a) i n

lemma vac_le (p : ℕ → V) (i n v) : NN (act (C.vac p i n) v) ≤ NN v := by
  induction n with
  --> ⊢ NN (act (C.vac p i 0) v) ≤ NN v
  | zero => simp
  | succ n ih =>
    --> ih : NN (act (C.vac p i n) v) ≤ NN v  ⊢ NN (act (C.vac p i (n + 1)) v) ≤ NN v
    refine le_trans ?_ ((C.nn_step (p (i + n)) _).trans_le ih)
    --> ⊢ NN (act (C.vac p i (n + 1)) v) ≤ NN (act (om (p (i + n)) C.a) (act (C.vac p i n) v)) + ∑ k, NN (act (om (p (i + n)) (C.u k)) (act (C.vac p i n) v)) + ∑ k, NN (act (om (p (i + n)) (C.f k)) (act (C.vac p i n) v))
    rw [vac, seg_succ, act_mul, add_assoc]
    --> ⊢ NN (act (om (p (i + n)) C.a) (act (seg p (fun x => C.a) i n) v)) ≤ … + (… + …)
    exact le_add_of_nonneg_right (add_nonneg (sum_nonneg fun _ _ => NN_nonneg _) (sum_nonneg fun _ _ => NN_nonneg _))

def Gf (x y : V) (v : B → Vec V) : ℝ := ∑ n, C.q fun i s t => co n (dn y t (dn x s (v i)))
def Hop (p : ℕ → V) (i : ℕ) (v : B → Vec V) : ℝ :=
  ∑ k, NN fun j => ∑ x : Fin 3, (tap x : ℂ) • act (seg p (hist C.a (C.u k) (i + x)) i 3) v j

lemma co_n3 (x y : V) (v : B → Vec V) : ∑ n, n3 (fun i s t => co n (dn y t (dn x s (v i)))) = NN v := by
  simp only [n3, sum_comm (γ := (V → S) × Bool), co_norm, dn_norm, NN]
lemma Gf_le (x y : V) (v) : C.Gf x y v ≤ 7 * NN v := by
  rw [← co_n3 x y, mul_sum]; /-> ⊢ C.Gf x y v ≤ ∑ i, 7 * n3 fun i_1 s t => (co i) ((dn y t) ((dn x s) (v i_1))) -/ exact sum_le_sum fun _ _ => le_of_add_le_of_nonneg_left (C.q2 _) (sum_nonneg fun l _ => mul_nonneg (C.pos l).2.le (sq_nonneg _))
lemma Gf_le' (p : ℕ → V) (i v) :
    C.Gf (p i) (p (i + 1)) v + ∑ l, C.D l * ‖act (C.vac p i 2) v l‖ ^ 2 ≤ 7 * NN v := by
  rw [← co_n3 (p i) (p (i + 1)), mul_sum]
  --> ⊢ … ≤ ∑ i_1, 7 * n3 fun i_2 s t => (co i_1) ((dn (p (i + 1)) t) ((dn (p i) s) (v i_2)))
  refine le_trans (le_of_eq ?_) (sum_le_sum fun _ _ => C.q2 _)
  --> ⊢ … = ∑ i_1, ((C.q …) + ∑ l, C.D l * ap C.a (fun j t => ap C.a (fun i_2 s => (co i_1) ((dn (p (i + 1)) t) ((dn (p i) s) (v i_2)))) j) l ^ 2)
  rw [sum_add_distrib, sum_comm]
  --> ⊢ … = (∑ x, C.q fun i_1 s t => (co x) ((dn (p (i + 1)) t) ((dn (p i) s) (v i_1)))) + ∑ y, ∑ x, C.D y * ap C.a (fun j t => ap C.a (fun i_1 s => (co x) ((dn (p (i + 1)) t) ((dn (p i) s) (v i_1)))) j) y ^ 2
  simp only [Gf, ← mul_sum, ← co_norm, vac, seg_succ 1, seg_one, act_mul, act_om, map_sum, map_smul, co_smul, ap]

lemma lmi_step (P : Path p Z) (hZ : 3 ≤ Z) (i v) :
    let G := C.Gf (p (i + 1)) (p (i + 1 + 1)); let K X := act (om (p i) X) v
    G (K C.a) + ∑ k, (G (K (C.u k)) + 0.5 * NN (K (C.u k))) + ∑ k, (G (K (C.f k)) + NN (K (C.f k))) + C.Hop p i v +
      C.e * NN v ≤ C.Gf (p i) (p (i + 1)) v + EV (hh (p (i + 1)) (p (i + 1 + 1))) v := by
  let Y n (b s t r) := co n (dn (p (i + 1 + 1)) r (dn (p (i + 1)) t (dn (p i) s (v b))))
  have h1 (n X) : st X (Y n) = fun j t r => co n (dn (p (i + 1 + 1)) r (dn (p (i + 1)) t (act (om (p i) X) v j))) := by
    ext; /-> x✝² : B;  x✝¹ x✝ : S  ⊢ st X (Y n) x✝² x✝¹ x✝ = (co n) ((dn (p (i + 1 + 1)) x✝) ((dn (p (i + 1)) x✝¹) (act (om (p i) X) v x✝²))) -/ simp only [st, act_om, map_sum, map_smul, co_smul, ap, Y]
  have h2 (n u x j) : st3 (hist C.a u x) (Y n) j = co n (act (seg p (hist C.a u (i + x)) i 3) v j) := by
    simp only [st3, st, seg_succ, seg_zero, act_mul, act_one, act_om, map_sum, map_smul, co_smul, ap, Y, hist,
      add_right_inj]; rfl
  have h3 (n b s t r) : ∑ t', ∑ r', hm t r t' r' * Y n b s t' r' =
      co n ((dn (p (i + 1 + 1)) r * dn (p (i + 1)) t * hh (p (i + 1)) (p (i + 1 + 1))) (dn (p i) s (v b))) := by
    rw [dn_hh fun e => by have := P _ _ e; /-> e : p (i + 1) = p (i + 1 + 1);  this : i + 1 < i + 1 + 1 + Z → i + 1 + 1 < i + 1 + Z → i + 1 = i + 1 + 1  ⊢ False -/ omega]
    --> ⊢ … = (co n) ((∑ a, ∑ b, ↑(hm t r a b) • (dn (p (i + 1 + 1)) b * dn (p (i + 1)) a)) ((dn (p i) s) (v b)))
    simp only [ContinuousLinearMap.sum_apply, map_sum, ContinuousLinearMap.smul_apply, co_smul]; /-> ⊢ … = ∑ x, ∑ x_1, hm t r x x_1 * (co n) ((dn (p (i + 1 + 1)) x_1 * dn (p (i + 1)) x) ((dn (p i) s) (v b))) -/ rfl
  have h4 (x : V) (ψ φ) : ∑ s, (⟪dn x s ψ, dn x s φ⟫).re = (⟪ψ, φ⟫).re := by
    simp only [← Complex.re_sum, ← star_right (dn x _), ← inner_sum, ← ContinuousLinearMap.mul_apply,
      ← ContinuousLinearMap.sum_apply, dn_sum, ContinuousLinearMap.one_apply]
  have := sum_le_sum (s := univ) fun n _ => C.lmi (Y n)
  --> this : ∑ i, (C.q (st C.a (Y i)) + ∑ k, (C.q (st (C.u k) (Y i)) + 0.5 * n3 (st (C.u k) (Y i))) + ∑ k, (C.q (st (C.f k) (Y i)) + n3 (st (C.f k) (Y i))) + ∑ k, ∑ j, (∑ x, tap x * st3 (hist C.a (C.u k) ↑x) (Y i) j) ^ 2 + C.e * ∑ i_1, ∑ s, ∑ t, ∑ r, Y i i_1 s t r ^ 2) ≤ ∑ i, ((∑ r, C.q fun i_1 s t => Y i i_1 s t r) + ∑ i_1, ∑ s, ∑ t, ∑ r, Y i i_1 s t r * ∑ t', ∑ r', hm t r t' r' * Y i i_1 s t' r')
  simp only [h1, h2, h3, ← co_smul _ (tap _), ← map_sum (co (V := V) _)] at this
  simp only [sum_add_distrib, sum_comm (γ := (V → S) × Bool), ← mul_sum, co_n3, Y, co_norm, dn_norm, co_inner,
    ContinuousLinearMap.mul_apply, h4] at this
  simp only [sum_add_distrib, ← mul_sum, EV, ← dn_ev (fun s => P.comm (hh_pw p (i + 1)) (dn_pw p i s)) (v _)]
  --> ⊢ C.Gf (p (i + 1)) (p (i + 1 + 1)) (act (om (p i) C.a) v) + (∑ x, C.Gf (p (i + 1)) (p (i + 1 + 1)) (act (om (p i) (C.u x)) v) + 0.5 * ∑ i_1, NN (act (om (p i) (C.u i_1)) v)) + (∑ x, C.Gf (p (i + 1)) (p (i + 1 + 1)) (act (om (p i) (C.f x)) v) + ∑ x, NN (act (om (p i) (C.f x)) v)) + C.Hop p i v + C.e * NN v ≤ C.Gf (p i) (p (i + 1)) v + ∑ x, ∑ s, ev (hh (p (i + 1)) (p (i + 1 + 1))) ((dn (p i) s) (v x))
  refine this.trans (add_le_add (le_of_eq ?_) le_rfl)
  --> ⊢ (∑ y, ∑ x, C.q fun i_1 s t => (co x) ((dn (p (i + 1 + 1)) y) ((dn (p (i + 1)) t) ((dn (p i) s) (v i_1))))) = C.Gf (p i) (p (i + 1)) v
  obtain ⟨M, hM⟩ := C.quad
  --> M : B × S × S → B × S × S → ℝ
  --> hM : ∀ (y : B → S → S → ℝ), C.q y = ∑ α, ∑ β, M α β * (y α.1 α.2.1 α.2.2 * y β.1 β.2.1 β.2.2)
  simp only [Gf, hM, sum_comm (γ := (V → S) × Bool), sum_comm (γ := S), ← mul_sum, co_inner, h4]

def Y (p : ℕ → V) (i n : ℕ) : Op V := Hp p (i + 1) n - ((n * C.e : ℝ) : ℂ) • 1
lemma Y_pw (p : ℕ → V) (i n) : PW p (i + 1) (i + 1 + n + 1) (C.Y p i n) := loc_sub (Hp_pw ..) (loc_smul loc_one _)
def En (p : ℕ → V) (i n : ℕ) (v : B → Vec V) : ℝ := C.Gf (p i) (p (i + 1)) v + EV (C.Y p i n) v
lemma Hop_nonneg (p : ℕ → V) (i v) : 0 ≤ C.Hop p i v := sum_nonneg fun _ _ => NN_nonneg _

lemma En_step (P : Path p Z) (hZ : n + 1 + 2 ≤ Z) {F F' : (B → Vec V) → ℝ} (h : ∀ v, F v ≤ C.En p (i + 1) n v + 0.5 * NN v)
    (h' : ∀ v, F' v ≤ C.En p (i + 1) n v + NN v) (v) :
    C.En p (i + 1) n (act (om (p i) C.a) v) + ∑ k, F (act (om (p i) (C.u k)) v) + ∑ k, F' (act (om (p i) (C.f k)) v) +
      C.Hop p i v ≤ C.En p i (n + 1) v := by
  have h1 := C.lmi_step P (by omega) i v
  --> h1 : have G := C.Gf (p (i + 1)) (p (i + 1 + 1)); have K := fun X => act (om (p i) X) v; G (K C.a) + ∑ k, (G (K (C.u k)) + 0.5 * NN (K (C.u k))) + ∑ k, (G (K (C.f k)) + NN (K (C.f k))) + C.Hop p i v + C.e * NN v ≤ C.Gf (p i) (p (i + 1)) v + EV (hh (p (i + 1)) (p (i + 1 + 1))) v
  have h2 := C.ev_step (fun s => P.comm (C.Y_pw p (i + 1) n) (dn_pw p i s)) v
  --> h2 : EV (C.Y p (i + 1) n) (act (om (p i) C.a) v) + ∑ k, EV (C.Y p (i + 1) n) (act (om (p i) (C.u k)) v) + ∑ k, EV (C.Y p (i + 1) n) (act (om (p i) (C.f k)) v) = EV (C.Y p (i + 1) n) v
  have h3 : EV (C.Y p i (n + 1)) v = EV (C.Y p (i + 1) n) v + EV (hh (p (i + 1)) (p (i + 1 + 1))) v - C.e * NN v := by
    simp only [EV, Y, Hp, sum_range_succ', ev_add, ev_sub, ev_smul, ev_one, sum_add_distrib, sum_sub_distrib, ← mul_sum, NN]
    --> ⊢ ∑ x, ev (∑ k ∈ range n, hh (p (i + 1 + (k + 1))) (p (i + 1 + (k + 1) + 1))) (v x) + ∑ x, ev (hh (p (i + 1 + 0)) (p (i + 1 + 0 + 1))) (v x) - ↑(n + 1) * C.e * ∑ i, ‖v i‖ ^ 2 = ∑ x, ev (∑ k ∈ range n, hh (p (i + 1 + 1 + k)) (p (i + 1 + 1 + k + 1))) (v x) - ↑n * C.e * ∑ i, ‖v i‖ ^ 2 + ∑ i_1, ev (hh (p (i + 1)) (p (i + 1 + 1))) (v i_1) - C.e * ∑ i, ‖v i‖ ^ 2
    push_cast; /-> ⊢ … - (↑n + 1) * C.e * ∑ i, ‖v i‖ ^ 2 = … -/ ring_nf
  grw [sum_le_sum fun _ _ => h _, sum_le_sum fun _ _ => h' _]
  --> ⊢ … + ∑ i_1, (C.En p (i + 1) n (act (om (p i) (C.u i_1)) v) + 0.5 * NN (act (om (p i) (C.u i_1)) v)) + ∑ i_1, (C.En p (i + 1) n (act (om (p i) (C.f i_1)) v) + NN (act (om (p i) (C.f i_1)) v)) + C.Hop p i v ≤ C.En p i (n + 1) v
  simp only [En, sum_add_distrib] at h1 ⊢; /-> h1 : C.Gf (p (i + 1)) (p (i + 1 + 1)) (act (om (p i) C.a) v) + (∑ x, C.Gf (p (i + 1)) (p (i + 1 + 1)) (act (om (p i) (C.u x)) v) + ∑ x, 0.5 * NN (act (om (p i) (C.u x)) v)) + (∑ x, C.Gf (p (i + 1)) (p (i + 1 + 1)) (act (om (p i) (C.f x)) v) + ∑ x, NN (act (om (p i) (C.f x)) v)) + C.Hop p i v + C.e * NN v ≤ …  ⊢ (long) -/ linarith
lemma En_nonneg (P : Path p Z) (hZ : n + 2 ≤ Z) (i v) : 0 ≤ C.En p i n v := by
  induction n generalizing i v with
  --> hZ : 0 + 2 ≤ Z  ⊢ 0 ≤ C.En p i 0 v
  | zero => exact add_nonneg (sum_nonneg fun _ _ => C.q0 _) (by simp [EV, Y, Hp, ev])
  | succ n ih =>
    --> ih : n + 2 ≤ Z → ∀ (i : ℕ) (v : B → Vec V), 0 ≤ C.En p i n v;  hZ : n + 1 + 2 ≤ Z
    --> ⊢ 0 ≤ C.En p i (n + 1) v
    have ih := ih (by omega) (i + 1)
    --> ih : ∀ (v : B → Vec V), 0 ≤ C.En p (i + 1) n v
    grw [← C.En_step P hZ (F := fun _ => 0) (F' := fun _ => 0) (fun v => by linarith [ih v, NN_nonneg v])
      (fun v => by linarith [ih v, NN_nonneg v]), ← ih, ← Hop_nonneg]
    --> ⊢ 0 ≤ 0 + ∑ k, 0 + ∑ k, 0 + 0
    simp
lemma En_vac (P : Path p Z) (n r) (hZ : n + r + 2 ≤ Z) (i) (hA : PW p (i + r) (i + r + n) A)
    (h : ∀ v, EV A v ≤ C.En p (i + r) n v) (v) : EV A v + 0.5 * (NN v - NN (act (C.vac p i r) v)) ≤ C.En p i (n + r) v := by
  induction r generalizing i v with
  --> hZ : n + 0 + 2 ≤ Z;  hA : PW p (i + 0) (i + 0 + n) A
  --> h : ∀ (v : B → Vec V), EV A v ≤ C.En p (i + 0) n v
  --> ⊢ EV A v + 0.5 * (NN v - NN (act (C.vac p i 0) v)) ≤ C.En p i (n + 0) v
  | zero => simpa using h v
  | succ r ih =>
    --> ih : n + r + 2 ≤ Z → ∀ (i : ℕ), PW p (i + r) (i + r + n) A → (∀ (v : B → Vec V), EV A v ≤ C.En p (i + r) n v) → ∀ (v : B → Vec V), EV A v + 0.5 * (NN v - NN (act (C.vac p i r) v)) ≤ C.En p i (n + r) v
    --> hZ : n + (r + 1) + 2 ≤ Z;  hA : PW p (i + (r + 1)) (i + (r + 1) + n) A
    --> h : ∀ (v : B → Vec V), EV A v ≤ C.En p (i + (r + 1)) n v
    --> ⊢ EV A v + 0.5 * (NN v - NN (act (C.vac p i (r + 1)) v)) ≤ C.En p i (n + (r + 1)) v
    have ih := ih (by omega) (i + 1) hA.mono (by rwa [add_right_comm])
    --> ih : ∀ (v : B → Vec V), EV A v + 0.5 * (NN v - NN (act (C.vac p (i + 1) r) v)) ≤ C.En p (i + 1) (n + r) v
    refine le_trans ?_ (C.En_step (n := n + r) P hZ (F := fun v => EV A v + 0.5 * NN v) (F' := fun v => EV A v + 0.5 * NN v)
      (fun v => by linarith [ih v, C.vac_le p (i + 1) r v]) (fun v => by linarith [ih v, C.vac_le p (i + 1) r v, NN_nonneg v]) v)
    --> ⊢ … ≤ C.En p (i + 1) (n + r) (act (om (p i) C.a) v) + ∑ k, (EV A (act (om (p i) (C.u k)) v) + 0.5 * NN (act (om (p i) (C.u k)) v)) + ∑ k, (EV A (act (om (p i) (C.f k)) v) + 0.5 * NN (act (om (p i) (C.f k)) v)) + C.Hop p i v
    simp only [seg_succ', act_mul, sum_add_distrib, ← mul_sum]
    --> ⊢ EV A v + 0.5 * (NN v - NN (act (seg p (fun x => C.a) (i + 1) r) (act (om (p i) C.a) v))) ≤ … + (∑ x, EV A (act (om (p i) (C.u x)) v) + 0.5 * ∑ i_1, NN (act (om (p i) (C.u i_1)) v)) + (∑ x, EV A (act (om (p i) (C.f x)) v) + 0.5 * ∑ i_1, NN (act (om (p i) (C.f i_1)) v)) + C.Hop p i v
    linarith [C.ev_step (fun s => P.comm hA (dn_pw p i s)) v, C.nn_step (p i) v, C.Hop_nonneg p i v, ih (act (om (p i) C.a) v)]
lemma En_two (P : Path p Z) (r n) (hZ : r + n + 2 ≤ Z) (i v) :
    NN v - NN (act (C.vac p i n) v) - 0.5 * ∑ x ∈ range n, ∑ k, NN (act (seg p (hist C.a (C.u k) (i + x)) i (r + n)) v) +
      ∑ x ∈ range n, C.Hop p (i + x) (act (C.vac p i x) v) ≤ C.En p i (r + n) v := by
  induction n generalizing i v with
  --> hZ : r + 0 + 2 ≤ Z
  --> ⊢ NN v - NN (act (C.vac p i 0) v) - 0.5 * ∑ x ∈ range 0, ∑ k, NN (act (seg p (hist C.a (C.u k) (i + x)) i (r + 0)) v) + ∑ x ∈ range 0, … ≤ C.En p i (r + 0) v
  | zero => simpa using C.En_nonneg P hZ i v
  | succ n ih =>
    --> ih : r + n + 2 ≤ Z → ∀ (i : ℕ) (v : B → Vec V), NN v - NN (act (C.vac p i n) v) - 0.5 * ∑ x ∈ range n, ∑ k, NN (act (seg p (hist C.a (C.u k) (i + x)) i (r + n)) v) + ∑ x ∈ range n, C.Hop p (i + x) (act (C.vac p i x) v) ≤ C.En p i (r + n) v
    --> hZ : r + (n + 1) + 2 ≤ Z
    --> ⊢ NN v - NN (act (C.vac p i (n + 1)) v) - 0.5 * ∑ x ∈ range (n + 1), ∑ k, NN (act (seg p (hist C.a (C.u k) (i + x)) i (r + (n + 1))) v) + ∑ x ∈ range (n + 1), … ≤ C.En p i (r + (n + 1)) v
    have h1 := C.En_vac (A := 0) P 0 (r + n) (by omega) (i + 1) (Loc _).zero_mem fun v => by
      --> ⊢ EV 0 v ≤ C.En p (i + 1 + (r + n)) 0 v
      simpa [EV, ev] using C.En_nonneg P (by omega) _ v
    --> h1 : ∀ (v : B → Vec V), EV 0 v + 0.5 * (NN v - NN (act (C.vac p (i + 1) (r + n)) v)) ≤ C.En p (i + 1) (0 + (r + n)) v
    simp [EV, ev] at h1
    --> h1 : ∀ (v : B → Vec V), 0.5 * (NN v - NN (act (C.vac p (i + 1) (r + n)) v)) ≤ C.En p (i + 1) (r + n) v
    have h2 := C.En_step (n := r + n) (i := i) P hZ (F := fun v => NN v - 0.5 * NN (act (C.vac p (i + 1) (r + n)) v)) (F' := NN)
      (fun v => by linarith [h1 v]) (fun v => le_add_of_nonneg_left (C.En_nonneg P (by omega) _ _)) v
    --> h2 : C.En p (i + 1) (r + n) (act (om (p i) C.a) v) + ∑ k, (NN (act (om (p i) (C.u k)) v) - 0.5 * NN (act (C.vac p (i + 1) (r + n)) (act (om (p i) (C.u k)) v))) + ∑ k, NN (act (om (p i) (C.f k)) v) + C.Hop p i v ≤ C.En p i (r + n + 1) v
    have h3 (u) : seg p (hist C.a u i) (i + 1) (r + n) = C.vac p (i + 1) (r + n) :=
      seg_congr fun k _ => ⟨rfl, if_neg (by omega)⟩
    have h4 (u x) : hist C.a u (i + (x + 1)) i = C.a := if_neg (by omega)
    have h5 (u) : hist C.a u i i = u := if_pos rfl
    rw [← add_assoc r]
    --> ⊢ … - 0.5 * ∑ x ∈ range (n + 1), ∑ k, NN (act (seg p (hist C.a (C.u k) (i + x)) i (r + n + 1)) v) + … ≤ C.En p i (r + n + 1) v
    simp only [sum_range_succ', seg_succ', act_mul, add_zero, h3,
      h4, h5, seg_zero, act_one]
    --> ⊢ NN v - NN (act (seg p (fun x => C.a) (i + 1) n) (act (om (p i) C.a) v)) - 0.5 * (∑ x ∈ range n, ∑ x_1, NN (act (seg p (hist C.a (C.u x_1) (i + (x + 1))) (i + 1) (r + n)) (act (om (p i) C.a) v)) + ∑ x, NN (act (C.vac p (i + 1) (r + n)) (act (om (p i) (C.u x)) v))) + (∑ x ∈ range n, C.Hop p (i + (x + 1)) (act (seg p (fun x => C.a) (i + 1) x) (act (om (p i) C.a) v)) + C.Hop p i v) ≤ C.En p i (r + n + 1) v
    simp only [sum_sub_distrib, ← mul_sum] at h2
    --> h2 : … + (∑ x, NN (act (om (p i) (C.u x)) v) - 0.5 * ∑ i_1, NN (act (C.vac p (i + 1) (r + n)) (act (om (p i) (C.u i_1)) v))) + ∑ k, NN (act (om (p i) (C.f k)) v) + C.Hop p i v ≤ C.En p i (r + n + 1) v
    have := ih (by omega) (i + 1) (act (om (p i) C.a) v)
    --> this : NN (act (om (p i) C.a) v) - NN (act (C.vac p (i + 1) n) (act (om (p i) C.a) v)) - 0.5 * ∑ x ∈ range n, ∑ k, NN (act (seg p (hist C.a (C.u k) (i + 1 + x)) (i + 1) (r + n)) (act (om (p i) C.a) v)) + ∑ x ∈ range n, C.Hop p (i + 1 + x) (act (C.vac p (i + 1) x) (act (om (p i) C.a) v)) ≤ C.En p (i + 1) (r + n) (act (om (p i) C.a) v)
    simp only [add_assoc i, add_comm 1] at this
    --> this : … - 0.5 * ∑ x ∈ range n, ∑ x_1, NN (act (seg p (hist C.a (C.u x_1) (i + (x + 1))) (i + 1) (r + n)) (act (om (p i) C.a) v)) + ∑ x ∈ range n, C.Hop p (i + (x + 1)) … ≤ …
    linarith [C.nn_step (p i) v]
end Coarse

end Sg
end
end

section -- G.Window

set_option maxHeartbeats 400000
set_option synthInstance.maxHeartbeats 200000
set_option autoImplicit false
set_option maxSynthPendingDepth 3
noncomputable section
namespace Sg
open Finset Function
open scoped ComplexInnerProductSpace ComplexConjugate

open Kronecker
variable {V B ι : Type} [Fintype V] [DecidableEq V] [Fintype B] [DecidableEq B] [Fintype ι] [DecidableEq ι]
  {p : ℕ → V} {i n r Z : ℕ}

/-- Nearly orthonormal annihilators. -/
structure Frame (M : ι → Op V) (Γ : ι → ι → ℝ) (b : Op V) : Prop where
  proj : IsStarProjection b
  fix : ∀ α, b * M α = M α
  gram : ∀ α β, M α * star (M β) = (Γ α β : ℂ) • b

lemma Frame.row {M : ι → Op V} {Γ b} (F : Frame M Γ b) (h : ∀ ξ : ι → ℝ, ∑ α, ∑ β, Γ α β * (ξ α * ξ β) ≤ ∑ α, ξ α ^ 2) :
    Row (fun α => star (M α)) 1 := .of_sq zero_le_one fun η => by
  --> ⊢ ‖∑ i, (star (M i)) (η i)‖ ^ 2 ≤ 1 ^ 2 * NN η
  have := sum_le_sum (s := univ) fun n _ => h fun α => co n (b (η α))
  --> this : ∑ i, ∑ α, ∑ β, Γ α β * ((co i) (b (η α)) * (co i) (b (η β))) ≤ ∑ i, ∑ α, (co i) (b (η α)) ^ 2
  simp only [sum_comm (γ := (V → S) × Bool), ← mul_sum, co_inner, co_norm, sa_inner F.proj.2,
    ← ContinuousLinearMap.mul_apply, F.proj.1.eq] at this
  --> this : ∑ x, ∑ x_1, Γ x x_1 * ⟪η x, b (η x_1)⟫.re ≤ ∑ x, ‖b (η x)‖ ^ 2
  rw [← re_self, sum_inner]
  --> ⊢ (∑ i, ⟪(star (M i)) (η i), ∑ i, (star (M i)) (η i)⟫).re ≤ 1 ^ 2 * NN η
  simp only [inner_sum, star_left, ← ContinuousLinearMap.mul_apply, map_sum, F.gram, ContinuousLinearMap.smul_apply,
    inner_smul_right, Complex.re_sum, Complex.re_ofReal_mul]
  --> ⊢ ∑ x, ∑ x_1, Γ x x_1 * ⟪η x, b (η x_1)⟫.re ≤ 1 ^ 2 * NN η
  grw [this, one_pow, one_mul, NN]; gcongr; /-> x : ι;  a✝ : x ∈ univ  ⊢ ‖b (η x)‖ ≤ ‖η x‖ -/ simpa using app_le F.proj.norm_le le_rfl

namespace Coarse
variable (C : Coarse B)

def w (p : ℕ → V) (i n : ℕ) (α : B × B) : Op V := (((C.lam α.2)⁻¹ : ℝ) : ℂ) • C.vac p i n α.1 α.2
def o (M : OM B V) (α : B × B) : Op V := (C.lam α.1 : ℂ) • M α.1 α.2
def Pn (p : ℕ → V) (i n : ℕ) (ψ : Vec V) : ℝ := ∑ α, ‖C.w p i n α ψ‖ ^ 2
def PO (p : ℕ → V) (i n : ℕ) : Op V := ∑ α, star (C.w p i n α) * C.w p i n α
lemma ev_PO (ψ) : ev (C.PO p i n) ψ = C.Pn p i n ψ := by simp only [PO, Pn, ev_sum, ev_star_mul]
lemma w_pw (p : ℕ → V) (i n α) : PW p i (i + n) (C.w p i n α) := loc_smul (seg_pw ..) _
lemma PO_pw (p : ℕ → V) (i n) : PW p i (i + n) (C.PO p i n) := loc_sum fun _ _ => loc_mul (loc_star (C.w_pw ..)) (C.w_pw ..)
@[simp] lemma lam_ne (j) : C.lam j ≠ 0 := (C.pos j).1.ne'
lemma vac_eq (f j) : C.vac p i n f j = (C.lam j : ℂ) • C.w p i n (f, j) := by simp [w, smul_smul, -Complex.coe_smul]

lemma gram_near (ξ : B × B → ℝ) :
    ∑ β, (∑ α, ξ α * gram C.a C.lam α β - (1 - 5e-9) * ξ β) ^ 2 ≤ (∑ α, ξ α ^ 2) * 5e-9 ^ 2 := by
  grw [← C.mix, sum_comm, mul_sum]
  --> ⊢ … ≤ ∑ i, (∑ α, ξ α ^ 2) * ∑ x, (gram C.a C.lam x i - if x = i then 1 - 5e-9 else 0) ^ 2
  refine sum_le_sum fun β _ => le_trans (le_of_eq ?_) (sum_mul_sq_le_sq_mul_sq ..)
  --> β : B × B;  x✝ : β ∈ univ
  --> ⊢ … = (∑ i, ξ i * (gram C.a C.lam i β - if i = β then 1 - 5e-9 else 0)) ^ 2
  simp only [mul_sub, sum_sub_distrib, mul_ite, mul_zero, sum_ite_eq', mem_univ, if_true]; /-> ⊢ … = (∑ x, ξ x * gram C.a C.lam x β - (ξ β * 1 - ξ β * 5e-9)) ^ 2 -/ ring

lemma gram_le (ξ : B × B → ℝ) : ∑ α, ∑ β, gram C.a C.lam α β * (ξ α * ξ β) ≤ ∑ α, ξ α ^ 2 := by
  have h1 (x y : ℝ) : y * x ≤ 1e8 * (y - (1 - 5e-9) * x) ^ 2 + (1 - 2.5e-9) * x ^ 2 := by
    linarith [sq_nonneg (y - x)]
  rw [sum_comm]; simp only [← mul_assoc, ← sum_mul]; simp only [mul_comm (gram _ _ _ _)]
  --> ⊢ ∑ x, (∑ x_1, ξ x_1 * gram C.a C.lam x_1 x) * ξ x ≤ ∑ α, ξ α ^ 2
  grw [sum_le_sum fun β _ => h1 _ _, sum_add_distrib, ← mul_sum, ← mul_sum, C.gram_near]; /-> ⊢ 1e8 * ((∑ α, ξ α ^ 2) * 5e-9 ^ 2) + (1 - 25e-10) * ∑ i, ξ i ^ 2 ≤ ∑ α, ξ α ^ 2 -/ linarith

lemma frame (P : Path p Z) (hZ : 230 ≤ Z) (i) : ∃ b, PW p i (i + 230) b ∧ Frame (C.w p i 230) (gram C.a C.lam) b := by
  have this (n) (hn : n ≤ Z) : ∃ b, PW p i (i + n) b ∧ IsStarProjection b ∧ (∀ f j, b * C.vac p i n f j = C.vac p i n f j) ∧
      ∀ f j f' j', C.vac p i n f j * star (C.vac p i n f' j') = ((((∑ s, C.a s ⊗ₖ C.a s) ^ n) (f, f') (j, j') : ℝ) : ℂ) • b := by
    induction n with
    --> hn : 0 ≤ Z
    --> ⊢ ∃ b, PW p i (i + 0) b ∧ IsStarProjection b ∧ (∀ (f j : B), b * C.vac p i 0 f j = C.vac p i 0 f j) ∧ ∀ (f j f' j' : B), C.vac p i 0 f j * star (C.vac p i 0 f' j') = ↑((… ^ 0) (f, f') (j, j')) • b
    | zero => exact ⟨1, loc_one, .one _, by simp, fun f j f' j' => by by_cases f = j <;> by_cases f' = j' <;> simp [*]⟩
    | succ n ih =>
      --> ih : n ≤ Z → ∃ b, PW p i (i + n) b ∧ IsStarProjection b ∧ (∀ (f j : B), b * C.vac p i n f j = C.vac p i n f j) ∧ ∀ (f j f' j' : B), C.vac p i n f j * star (C.vac p i n f' j') = ↑(((∑ s, Matrix.kroneckerMap (fun x1 x2 => x1 * x2) (C.a s) (C.a s)) ^ n) (f, f') (j, j')) • b
      --> hn : n + 1 ≤ Z
      --> ⊢ ∃ b, PW p i (i + (n + 1)) b ∧ IsStarProjection b ∧ (∀ (f j : B), b * C.vac p i (n + 1) f j = C.vac p i (n + 1) f j) ∧ ∀ (f j f' j' : B), C.vac p i (n + 1) f j * star (C.vac p i (n + 1) f' j') = ↑((… ^ (n + 1)) (f, f') (j, j')) • b
      obtain ⟨b, h1, h2, h3, h4⟩ := ih (by omega)
      --> b : Op V;  h1 : PW p i (i + n) b;  h2 : IsStarProjection b
      --> h3 : ∀ (f j : B), b * C.vac p i n f j = C.vac p i n f j
      --> h4 : ∀ (f j f' j' : B), C.vac p i n f j * star (C.vac p i n f' j') = ↑(((∑ s, Matrix.kroneckerMap (fun x1 x2 => x1 * x2) (C.a s) (C.a s)) ^ n) (f, f') (j, j')) • b
      refine ⟨dn (p (i + n)) 0 * b, loc_mul (dn_pw ..).mono h1.mono, .mul ⟨dn_zero 0, ?_⟩ h2 (P.comm (dn_pw ..) h1),
        fun f j => ?_, fun f j f' j' => ?_⟩
      --> ⊢ IsSelfAdjoint (dn (p (i + n)) 0)
      · simpa only [dn_star, if_true] using IsSelfAdjoint.mul_star_self (dn (p (i + n)) 0)
      --> f j : B  ⊢ dn (p (i + n)) 0 * b * C.vac p i (n + 1) f j = C.vac p i (n + 1) f j
      · rw [(P.comm (dn_pw p (i + n) 0) h1).eq, mul_assoc, seg_blank P (by omega)]
        --> ⊢ b * seg p (fun x => C.a) i (n + 1) f j = C.vac p i (n + 1) f j
        simp only [seg_succ, Matrix.mul_apply, mul_sum, (P.comm h1 (om_pw p (i + n) ..)).left_comm, h3]
      --> f j f' j' : B  ⊢ … = … • (dn (p (i + n)) 0 * b)
      have e (k k') : om (p (i + n)) C.a f k * star (om (p (i + n)) C.a f' k') =
          (((∑ s, C.a s ⊗ₖ C.a s) (f, f') (k, k') : ℝ) : ℂ) • dn (p (i + n)) 0 := by
        simp [om, mul_sum, sum_mul, dn_star, Matrix.sum_apply, sum_smul, smul_smul, mul_comm, -Complex.coe_smul]
      simp only [seg_succ, pow_succ', Matrix.mul_apply, star_sum, sum_mul_sum, Fintype.sum_prod_type, Complex.ofReal_sum,
        sum_smul]
      --> ⊢ ∑ i_1, ∑ j_1, om (p (i + n)) C.a f i_1 * seg p (fun x => C.a) i n i_1 j * star (om (p (i + n)) C.a f' j_1 * seg p (fun x => C.a) i n j_1 j') = ∑ x, ∑ i_1, ↑(… (f, f') (x, i_1) * ((∑ s, Matrix.kroneckerMap (fun x1 x2 => x1 * x2) (C.a s) (C.a s)) ^ n) (x, i_1) (j, j')) • (dn (p (i + n)) 0 * b)
      congr! 2 with k _ k'
      --> k : B;  a✝¹ : k ∈ univ;  k' : B;  a✝ : k' ∈ univ
      --> ⊢ om (p (i + n)) C.a f k * seg p (fun x => C.a) i n k j * star (om (p (i + n)) C.a f' k' * seg p (fun x => C.a) i n k' j') = ↑(… (f, f') (k, k') * … (k, k') (j, j')) • (dn (p (i + n)) 0 * b)
      rw [(P.comm (om_pw p (i + n) _ f' _) (seg_pw p _ i n ..)).eq, star_mul,
        (P.comm (seg_pw p _ i n ..) (loc_star (om_pw p (i + n) ..))).mul_mul_mul_comm, h4, e, smul_mul_smul_comm,
        Complex.ofReal_mul]
  obtain ⟨b, h1, h2, h3, h4⟩ := this 230 hZ
  --> b : Op V;  h1 : PW p i (i + 230) b;  h2 : IsStarProjection b
  --> h3 : ∀ (f j : B), b * C.vac p i 230 f j = C.vac p i 230 f j
  --> h4 : ∀ (f j f' j' : B), C.vac p i 230 f j * star (C.vac p i 230 f' j') = ↑(((∑ s, Matrix.kroneckerMap (fun x1 x2 => x1 * x2) (C.a s) (C.a s)) ^ 230) (f, f') (j, j')) • b
  refine ⟨b, h1, h2, fun α => by rw [w, mul_smul_comm, h3], fun α β => ?_⟩
  --> α β : B × B  ⊢ C.w p i 230 α * star (C.w p i 230 β) = ↑(gram C.a C.lam α β) • b
  rw [w, w, star_smul, smul_mul_smul_comm, h4, gram, Complex.star_def, Complex.conj_ofReal]
  --> ⊢ (↑(C.lam α.2)⁻¹ * ↑(C.lam β.2)⁻¹) • ↑(((∑ s, Matrix.kroneckerMap (fun x1 x2 => x1 * x2) (C.a s) (C.a s)) ^ 230) (α.1, β.1) (α.2, β.2)) • b = ↑(((∑ s, Matrix.kroneckerMap (fun x1 x2 => x1 * x2) (C.a s) (C.a s)) ^ 230) (α.1, β.1) (α.2, β.2) / (C.lam α.2 * C.lam β.2)) • b
  generalize (∑ s, C.a s ⊗ₖ C.a s) ^ 230 = E
  --> E : Matrix (B × B) (B × B) ℝ
  --> ⊢ (↑(C.lam α.2)⁻¹ * ↑(C.lam β.2)⁻¹) • ↑(E (α.1, β.1) (α.2, β.2)) • b = ↑(E (α.1, β.1) (α.2, β.2) / (C.lam α.2 * C.lam β.2)) • b
  push_cast; /-> ⊢ ((↑(C.lam α.2))⁻¹ * (↑(C.lam β.2))⁻¹) • ↑(E (α.1, β.1) (α.2, β.2)) • b = (↑(E (α.1, β.1) (α.2, β.2)) / (↑(C.lam α.2) * ↑(C.lam β.2))) • b -/ module

lemma w_act (i l n j k) (ψ b) (h : j = i + n ∧ l = n + k := by omega) :
    (fun f => C.w p i l (f, b) ψ) = act (C.vac p j k) fun f => C.w p i n (f, b) ψ := by
  funext f; /-> f : B  ⊢ (C.w p i l (f, b)) ψ = act (C.vac p j k) (fun f => (C.w p i n (f, b)) ψ) f -/ simp [w, act, seg_split i l n j k, Matrix.mul_apply, smul_sum]
lemma Pn_eq (ψ) : C.Pn p i n ψ = ∑ b, NN fun f => C.w p i n (f, b) ψ := Fintype.sum_prod_type_right _
lemma Pn_mono (h : n ≤ r) (ψ) : C.Pn p i r ψ ≤ C.Pn p i n ψ := by
  rw [Pn_eq, Pn_eq]; gcongr with b
  --> b : B;  a✝ : b ∈ univ  ⊢ (NN fun f => (C.w p i r (f, b)) ψ) ≤ NN fun f => (C.w p i n (f, b)) ψ
  rw [C.w_act i r n (i + n) (r - n) ψ b]; /-> ⊢ NN (act (C.vac p (i + n) (r - n)) fun f => (C.w p i n (f, b)) ψ) ≤ NN fun f => (C.w p i n (f, b)) ψ -/ exact C.vac_le ..
lemma Pn_le (P : Path p Z) (i n ψ) (h : 230 ≤ Z ∧ 230 ≤ n := by omega) : C.Pn p i n ψ ≤ ‖ψ‖ ^ 2 := by
  obtain ⟨b, -, F⟩ := C.frame P h.1 i
  --> b : Op V;  F : Frame (C.w p i 230) (gram C.a C.lam) b
  exact (C.Pn_mono h.2 ψ).trans (by simpa [Pn, NN] using (F.row C.gram_le).col ψ)

lemma PO_sa (p : ℕ → V) (i n) : IsSelfAdjoint (C.PO p i n) := sa_sum _ fun _ => IsSelfAdjoint.star_mul_self _
lemma ev_w (P : Path p Z) {A : Op V} (hA : IsSelfAdjoint A) (h0 : ∀ ψ, 0 ≤ ev A ψ) (hc : ∀ α, Commute A (C.w p i n α)) (ψ)
    (h : 230 ≤ Z ∧ 230 ≤ n := by omega) : ∑ α, ev A (C.w p i n α ψ) ≤ ev A ψ := by
  have c : Commute A (1 - C.PO p i n) := (Commute.one_right _).sub_right <| .sum_right _ _ _ fun α _ =>
    .mul_right (by simpa only [hA.star_eq] using (hc α).star_star) (hc α)
  have z : IsSelfAdjoint (0 : Op V) := by simp [IsSelfAdjoint]
  have := c.symm.mul_nonneg (sub_nonneg.2 ((le_iff_ev (C.PO_sa ..) sa_one).2 fun ψ => by
    --> ⊢ ev (C.PO p i n) ψ ≤ ev 1 ψ
    rw [ev_PO, ev_one]; exact C.Pn_le P i n ψ)) ((le_iff_ev z hA).2 (by simpa [ev] using h0))
  --> this : 0 ≤ (1 - C.PO p i n) * A
  have := (le_iff_ev z this.isSelfAdjoint).1 this ψ
  --> this : ev 0 ψ ≤ ev ((1 - C.PO p i n) * A) ψ
  simp only [← ev_conj, ← ev_sum, (hc _).right_comm, ← sum_mul]
  --> ⊢ ev ((∑ i_1, star (C.w p i n i_1) * C.w p i n i_1) * A) ψ ≤ ev A ψ
  rw [sub_mul, ev_sub, one_mul, ev] at this
  --> this : ⟪ψ, 0 ψ⟫.re ≤ ev A ψ - ev (C.PO p i n * A) ψ
  simpa [PO] using this

lemma vac_cs {D : B → ℝ} {c : ℝ} (h : ∀ l, 0 < D l) (hc : ∑ l, C.lam l ^ 2 / D l ≤ c) (v) :
    NN (act (C.vac p i n) v) ≤ c * ∑ l, D l * C.Pn p i n (v l) := by
  have h' l := (h l).le
  --> h' : ∀ (l : B), 0 ≤ D l
  have : 0 ≤ c := (sum_nonneg fun l _ => div_nonneg (sq_nonneg _) (h' l)).trans hc
  simp only [Pn, Fintype.sum_prod_type, mul_sum _ _ (D _)]
  --> ⊢ NN (act (C.vac p i n) v) ≤ c * ∑ x, ∑ x_1, ∑ i_1, D x * ‖(C.w p i n (x_1, i_1)) (v x)‖ ^ 2
  rw [sum_comm, mul_sum]
  --> ⊢ NN (act (C.vac p i n) v) ≤ ∑ i_1, c * ∑ x, ∑ i_2, D x * ‖(C.w p i n (i_1, i_2)) (v x)‖ ^ 2
  refine sum_le_sum fun f _ => ?_
  --> f : B;  x✝ : f ∈ univ
  --> ⊢ ‖act (C.vac p i n) v f‖ ^ 2 ≤ c * ∑ x, ∑ i_1, D x * ‖(C.w p i n (f, i_1)) (v x)‖ ^ 2
  have e : act (C.vac p i n) v f = ∑ l, ((C.lam l / √(D l) : ℝ) : ℂ) • (√(D l) : ℂ) • C.w p i n (f, l) (v l) := by
    simp [act, vac_eq, smul_smul, h', (h _).ne', -Complex.coe_smul]
  grw [e, cs_vec]
  --> ⊢ ((∑ i, (C.lam i / √(D i)) ^ 2) * NN fun l => ↑√(D l) • (C.w p i n (f, l)) (v l)) ≤ …
  simp only [div_pow, Real.sq_sqrt (h' _)]
  --> ⊢ ((∑ x, C.lam x ^ 2 / D x) * …) ≤ …
  refine mul_le_mul hc (sum_le_sum fun l _ => ?_) (NN_nonneg _) this
  --> l : B;  x✝ : l ∈ univ
  --> ⊢ ‖(fun l => ↑√(D l) • (C.w p i n (f, l)) (v l)) l‖ ^ 2 ≤ ∑ i_1, D l * ‖(C.w p i n (f, i_1)) (v l)‖ ^ 2
  rw [sq_smul, Real.sq_sqrt (h' _)]
  --> ⊢ D l * ‖(C.w p i n (f, l)) (v l)‖ ^ 2 ≤ ∑ i_1, D l * ‖(C.w p i n (f, i_1)) (v l)‖ ^ 2
  exact single_le_sum (fun b _ => mul_nonneg (h' l) (sq_nonneg ‖C.w p i n (f, b) (v l)‖)) (mem_univ l)

def Qn (p : ℕ → V) (i : ℕ) (ψ : Vec V) : ℝ := ‖ψ‖ ^ 2 - C.Pn p i 692 ψ

def AO (p : ℕ → V) (i : ℕ) : Op V := ((0.5 : ℝ) : ℂ) • (1 - ((1 + 1e-7 : ℝ) : ℂ) • C.PO p i 692)
lemma ev_AO (i ψ) : ev (C.AO p i) ψ = 0.5 * (‖ψ‖ ^ 2 - (1 + 1e-7) * C.Pn p i 692 ψ) := by
  simp only [AO, ev_smul, ev_sub, ev_one, ev_PO]
lemma AO_pw (p : ℕ → V) (i K) : PW p i (i + K * 692) (∑ k ∈ range K, C.AO p (i + k * 692)) :=
  loc_sum fun k hk => have := mem_range.1 hk; loc_smul (loc_sub loc_one (loc_smul (C.PO_pw p (i + k * 692) 692).mono _)) _
lemma dens (P : Path p Z) (K) (h : K * 692 ≤ n ∧ n + 2 ≤ Z ∧ 692 ≤ Z) (i v) :
    EV (∑ k ∈ range K, C.AO p (i + k * 692)) v ≤ C.En p i n v := by
  induction K generalizing i n v with
  --> h : 0 * 692 ≤ n ∧ n + 2 ≤ Z ∧ 692 ≤ Z  ⊢ EV (∑ k ∈ range 0, C.AO p (i + k * 692)) v ≤ C.En p i n v
  | zero => simpa [EV, ev] using C.En_nonneg P h.2.1 i v
  | succ K ih =>
    --> ih : ∀ {n : ℕ}, K * 692 ≤ n ∧ n + 2 ≤ Z ∧ 692 ≤ Z → ∀ (i : ℕ) (v : B → Vec V), EV (∑ k ∈ range K, C.AO p (i + k * 692)) v ≤ C.En p i n v
    --> h : (K + 1) * 692 ≤ n ∧ n + 2 ≤ Z ∧ 692 ≤ Z
    --> ⊢ EV (∑ k ∈ range (K + 1), C.AO p (i + k * 692)) v ≤ C.En p i n v
    obtain ⟨n, rfl⟩ : ∃ k, n = k + 692 := ⟨n - 692, by omega⟩
    --> ⊢ EV (∑ k ∈ range (K + 1), C.AO p (i + k * 692)) v ≤ C.En p i (n + 692) v
    grw [← C.En_vac P n 692 h.2.1 i (C.AO_pw p (i + 692) K).mono (ih (by omega) (i + 692)),
      C.vac_cs (D := fun _ => 1) (c := 1 + 1e-7) (by simp) (by simpa using C.lam1)]
    --> ⊢ … ≤ EV (∑ k ∈ range K, C.AO p (i + 692 + k * 692)) v + 0.5 * (NN v - (1 + 1e-7) * ∑ l, 1 * C.Pn p i 692 (v l))
    simp only [sum_range_succ', EV, ev_add, sum_add_distrib, ev_AO, ← mul_sum, sum_sub_distrib, NN]
    --> ⊢ ∑ x, ev (∑ k ∈ range K, C.AO p (i + (k + 1) * 692)) (v x) + 0.5 * (∑ x, ‖v x‖ ^ 2 - (1 + 1e-7) * ∑ i_1, C.Pn p (i + 0 * 692) 692 (v i_1)) ≤ ∑ i_1, ev … (v i_1) + 0.5 * (∑ x, ‖v x‖ ^ 2 - (1 + 1e-7) * (1 * ∑ i_1, C.Pn p i 692 (v i_1)))
    apply le_of_eq; /-> ⊢ ∑ x, ev (∑ k ∈ range K, C.AO p (i + (k + 1) * 692)) (v x) + 0.5 * (∑ x, ‖v x‖ ^ 2 - (1 + 1e-7) * ∑ i_1, C.Pn p (i + 0 * 692) 692 (v i_1)) = ∑ i_1, ev (∑ k ∈ range K, C.AO p (i + 692 + k * 692)) (v i_1) + 0.5 * (∑ x, ‖v x‖ ^ 2 - (1 + 1e-7) * (1 * ∑ i_1, C.Pn p i 692 (v i_1))) -/ ring_nf

lemma density [Nonempty B] (P : Path p Z) (K) (h : K * 692 ≤ n ∧ n + 2 ≤ Z ∧ 692 ≤ Z) (i ψ) :
    ∑ k ∈ range K, C.Qn p (i + k * 692) ψ ≤ 2 * ev (C.Y p i n) ψ + (14 + K * 1e-7) * ‖ψ‖ ^ 2 := by
  obtain ⟨b⟩ := ‹Nonempty B›
  --> b : B
  have e (A : Op V) : EV A (Pi.single b ψ) = ev A ψ := by
    rw [EV, Fintype.sum_eq_single b (by simp +contextual [ev])]; /-> ⊢ ev A (Pi.single b ψ b) = ev A ψ -/ simp
  have := C.dens P K h i (Pi.single b ψ)
  --> this : EV (∑ k ∈ range K, C.AO p (i + k * 692)) (Pi.single b ψ) ≤ C.En p i n (Pi.single b ψ)
  grw [En, Gf_le, ← EV_one, e, e, e, ev_sum, ev_one] at this
  --> this : ∑ i_1 ∈ range K, ev (C.AO p (i + i_1 * 692)) ψ ≤ 7 * ‖ψ‖ ^ 2 + ev (C.Y p i n) ψ
  have h1 (i) : C.Qn p i ψ ≤ 2 * ev (C.AO p i) ψ + 1e-7 * ‖ψ‖ ^ 2 := by rw [ev_AO, Qn]; /-> ⊢ ‖ψ‖ ^ 2 - C.Pn p i 692 ψ ≤ 2 * (0.5 * (‖ψ‖ ^ 2 - (1 + 1e-7) * C.Pn p i 692 ψ)) + 1e-7 * ‖ψ‖ ^ 2 -/ linarith [C.Pn_le P i 692 ψ]
  grw [sum_le_sum fun k _ => h1 _, sum_add_distrib, ← mul_sum, this, sum_const, card_range, nsmul_eq_mul]; /-> ⊢ 2 * (7 * ‖ψ‖ ^ 2 + ev (C.Y p i n) ψ) + ↑K * (1e-7 * ‖ψ‖ ^ 2) ≤ … -/ linarith

lemma w_split (i d j n) (f b) (h : j = i + 230 + d ∧ n = d + 460 := by omega) :
    C.w p i n (f, b) = ∑ α : B × B, C.w p j 230 (f, α.1) * C.o (C.vac p (i + 230) d) α * C.w p i 230 (α.2, b) := by
  simp only [w, o, seg_split i n (230 + d) j 230, seg_split i (230 + d) 230 (i + 230) d, Matrix.mul_apply, mul_sum, smul_sum,
    Fintype.sum_prod_type, smul_mul_smul_comm]
  --> ⊢ ∑ x, ∑ x_1, ↑(C.lam b)⁻¹ • (seg p (fun x => C.a) j 230 f x * (seg p (fun x => C.a) (i + 230) d x x_1 * seg p (fun x => C.a) i 230 x_1 b)) = ∑ x, ∑ x_1, (↑(C.lam x)⁻¹ * ↑(C.lam x) * ↑(C.lam b)⁻¹) • (C.vac p j 230 f x * C.vac p (i + 230) d x x_1 * C.vac p i 230 x_1 b)
  simp [mul_assoc]

variable {M : OM B V} {c : ℝ}

lemma row_right (h : Row (C.o M) c) (p : ℕ → V) (i n) : Row (C.o (M * C.vac p i n)) c := .of_sq h.1 fun η => by
  --> ⊢ ‖∑ i_1, (C.o (M * C.vac p i n) i_1) (η i_1)‖ ^ 2 ≤ c ^ 2 * NN η
  refine le_trans (le_of_eq ?_) ((h.sq fun α => act (C.vac p i n) (fun k => η (α.1, k)) α.2).trans ?_)
  --> ⊢ … = ‖∑ i_1, (C.o M i_1) (act (C.vac p i n) (fun k => η (i_1.1, k)) i_1.2)‖ ^ 2
  · simp only [Fintype.sum_prod_type, o, act, Matrix.mul_apply, smul_sum, map_sum, ContinuousLinearMap.sum_apply]
    --> ⊢ ‖∑ x, ∑ x_1, ∑ x_2, (↑(C.lam x) • (M x x_2 * C.vac p i n x_2 x_1)) (η (x, x_1))‖ ^ 2 = ‖∑ x, ∑ x_1, ∑ x_2, (↑(C.lam x) • M x x_1) ((C.vac p i n x_1 x_2) (η (x, x_2)))‖ ^ 2
    rw [sum_congr rfl fun _ _ => sum_comm]; /-> ⊢ ‖∑ x, ∑ y, ∑ x_1, (↑(C.lam x) • (M x y * C.vac p i n y x_1)) (η (x, x_1))‖ ^ 2 = … -/ rfl
  --> ⊢ (c ^ 2 * NN fun α => act (C.vac p i n) (fun k => η (α.1, k)) α.2) ≤ c ^ 2 * NN η
  · simp only [NN, Fintype.sum_prod_type]; gcongr _ * ∑ l, ?_; /-> l : B;  a✝ : l ∈ univ  ⊢ ∑ x, ‖act (C.vac p i n) (fun k => η (l, k)) x‖ ^ 2 ≤ ∑ y, ‖η (l, y)‖ ^ 2 -/ exact C.vac_le ..
lemma row_left (h : Row (C.o M) c) {x} (hc : ∀ s j k, Commute (dn x s) (M j k)) :
    Row (C.o (om x C.a * M)) (c * (1 + 1e-7)) := .of_sq (by linarith [h.1]) fun η => by
  --> ⊢ ‖∑ i, (C.o (om x C.a * M) i) (η i)‖ ^ 2 ≤ (c * (1 + 1e-7)) ^ 2 * NN η
  refine le_trans (le_of_eq ?_) ((h.sq fun α =>
    act (om x fun s => .of fun j l => C.lam l * C.a s l j / C.lam j) (fun l => η (l, α.2)) α.1).trans ?_)
  --> ⊢ … = ‖∑ i, (C.o M i) (act (om x fun s => Matrix.of fun j l => C.lam l * C.a s l j / C.lam j) (fun l => η (l, i.2)) i.1)‖ ^ 2
  · simp only [Fintype.sum_prod_type_right, o, act, om, Matrix.mul_apply, Matrix.of_apply, sum_mul, smul_sum, map_sum,
      ContinuousLinearMap.sum_apply]
    --> ⊢ ‖∑ x_1, ∑ x_2, ∑ x_3, ∑ x_4, (↑(C.lam x_2) • (↑(C.a x_4 x_2 x_3) • dn x x_4 * M x_3 x_1)) (η (x_2, x_1))‖ ^ 2 = ‖∑ x_1, ∑ x_2, ∑ x_3, ∑ x_4, (↑(C.lam x_2) • M x_2 x_1) ((↑(C.lam x_3 * C.a x_4 x_3 x_2 / C.lam x_2) • dn x x_4) (η (x_3, x_1)))‖ ^ 2
    rw [sum_congr rfl fun _ _ => sum_comm]; congr! 6
    --> x✝³ : B;  a✝³ : x✝³ ∈ univ;  x✝² : B;  a✝² : x✝² ∈ univ;  x✝¹ : B;  a✝¹ : x✝¹ ∈ univ;  x✝ : S
    --> a✝ : x✝ ∈ univ
    --> ⊢ (↑(C.lam x✝¹) • (↑(C.a x✝ x✝¹ x✝²) • dn x x✝ * M x✝² x✝³)) (η (x✝¹, x✝³)) = (↑(C.lam x✝²) • M x✝² x✝³) ((↑(C.lam x✝¹ * C.a x✝ x✝¹ x✝² / C.lam x✝²) • dn x x✝) (η (x✝¹, x✝³)))
    simp [comm_app (hc ..), smul_smul, -Complex.coe_smul]
  --> ⊢ (c ^ 2 * NN fun α => act (om x fun s => Matrix.of fun j l => C.lam l * C.a s l j / C.lam j) (fun l => η (l, α.2)) α.1) ≤ (c * (1 + 1e-7)) ^ 2 * NN η
  · simp only [NN, Fintype.sum_prod_type_right]
    --> ⊢ c ^ 2 * ∑ x_1, ∑ x_2, ‖act … (fun l => η (l, x_1)) x_2‖ ^ 2 ≤ (c * (1 + 1e-7)) ^ 2 * ∑ y, ∑ x, ‖η (x, y)‖ ^ 2
    rw [mul_pow, mul_assoc, mul_sum _ _ ((1 + 1e-7) ^ 2)]; gcongr _ * ∑ l, ?_; /-> l : B;  a✝ : l ∈ univ  ⊢ ∑ x_1, ‖act … (fun l_1 => η (l_1, l)) x_1‖ ^ 2 ≤ (1 + 1e-7) ^ 2 * ∑ x, ‖η (x, l)‖ ^ 2 -/ exact om_le C.right ..
lemma row_vac (P : Path p Z) (hZ : 1000 ≤ Z) (h : Row (C.o M) c) (hn : n ≤ 1000) (hc : ∀ l < n, ∀ s j k, Commute (dn (p (i + l)) s) (M j k)) :
    Row (C.o (C.vac p i n * M)) (c * 1.0002) := by
  have h0 := h.1
  --> h0 : 0 ≤ c
  suffices Row (C.o (C.vac p i n * M)) (c * (1 + n * 2e-7)) from this.congr (fun _ => rfl) (by grw [hn]; /-> this : Row (C.o (C.vac p i n * M)) (c * (1 + ↑n * 2e-7))  ⊢ c * (1 + ↑1000 * 2e-7) ≤ c * 1.0002 -/ norm_num)
  --> ⊢ Row (C.o (C.vac p i n * M)) (c * (1 + ↑n * 2e-7))
  induction n with
  --> hn : 0 ≤ 1000;  hc : ∀ l < 0, ∀ (s : S) (j k : B), Commute (dn (p (i + l)) s) (M j k)
  --> ⊢ Row (C.o (C.vac p i 0 * M)) (c * (1 + ↑0 * 2e-7))
  | zero => simpa
  | succ n ih =>
    --> ih : n ≤ 1000 → (∀ l < n, ∀ (s : S) (j k : B), Commute (dn (p (i + l)) s) (M j k)) → Row (C.o (C.vac p i n * M)) (c * (1 + ↑n * 2e-7))
    --> hn : n + 1 ≤ 1000;  hc : ∀ l < n + 1, ∀ (s : S) (j k : B), Commute (dn (p (i + l)) s) (M j k)
    --> ⊢ Row (C.o (C.vac p i (n + 1) * M)) (c * (1 + ↑(n + 1) * 2e-7))
    rw [vac, seg_succ, mul_assoc]
    --> ⊢ Row (C.o (om (p (i + n)) C.a * (seg p (fun x => C.a) i n * M))) (c * (1 + ↑(n + 1) * 2e-7))
    refine (C.row_left (ih (by omega) fun l hl => hc l (by omega)) fun s j k => ?_).congr (fun _ => rfl) ?_
    --> s : S;  j k : B  ⊢ Commute (dn (p (i + n)) s) ((C.vac p i n * M) j k)
    · rw [Matrix.mul_apply]
      --> ⊢ Commute (dn (p (i + n)) s) (∑ j_1, C.vac p i n j j_1 * M j_1 k)
      exact .sum_right _ _ _ fun _ _ => (P.comm (dn_pw p (i + n) s) (seg_pw p _ i n ..)).mul_right (hc n (by omega) ..)
    --> ⊢ c * (1 + ↑n * 2e-7) * (1 + 1e-7) ≤ c * (1 + ↑(n + 1) * 2e-7)
    · have : (n : ℝ) + 1 ≤ 1000 := by exact_mod_cast hn
      push_cast; /-> ⊢ c * (1 + ↑n * 2e-7) * (1 + 1e-7) ≤ c * (1 + (↑n + 1) * 2e-7) -/ nlinarith
lemma row_one : Row (C.o (1 : OM B V)) (1 + 1e-7) :=
  .of_norm (f := fun α => if α.1 = α.2 then C.lam α.1 else 0) (fun α => by
    --> ⊢ ‖C.o 1 α‖ ≤ if α.1 = α.2 then C.lam α.1 else 0
    split_ifs with h <;> simp [o, Matrix.one_apply, h, norm_smul, abs_of_pos (C.pos _).1]) (by norm_num)
    (by simpa [Fintype.sum_prod_type] using C.lam1.trans (by norm_num))
end Coarse

end Sg
end
end

section -- G.Swap

set_option maxHeartbeats 400000
set_option synthInstance.maxHeartbeats 200000
set_option autoImplicit false
set_option maxSynthPendingDepth 3
noncomputable section
namespace Sg
open Finset Function
open scoped ComplexInnerProductSpace ComplexConjugate

variable {V B ι κ : Type} [Fintype V] [DecidableEq V] [Fintype B] [DecidableEq B] [Fintype ι] [Fintype κ]
  [DecidableEq ι] {p p' : ℕ → V} {Z : ℕ} {c c' : ℝ}

def Bd (F : ι → Op V) (c : ℝ) : Prop := ∀ ξ : ι → ℝ, ‖∑ α, (ξ α : ℂ) • F α‖ ≤ c * √(∑ α, ξ α ^ 2)
def Pj (M : ι → Op V) (c : ℝ) : Prop := ∀ (F : ι → Op V) θ, Bd F θ → ‖∑ α, M α * F α‖ ≤ c * θ

lemma Pj.prod {M : ι → Op V} {M' : κ → Op V} (h : Pj M c) (h' : Pj M' c') :
    Pj (fun α : ι × κ => M α.1 * M' α.2) (c * c') := fun F θ hF => by
  --> ⊢ ‖∑ α, (fun α => M α.1 * M' α.2) α * F α‖ ≤ c * c' * θ
  simp only [Fintype.sum_prod_type, mul_assoc, ← mul_sum]
  --> ⊢ ‖∑ x, M x * ∑ i, M' i * F (x, i)‖ ≤ c * (c' * θ)
  refine h _ _ fun ξ => ?_
  --> ξ : ι → ℝ  ⊢ ‖∑ α, ↑(ξ α) • ∑ i, M' i * F (α, i)‖ ≤ c' * θ * √(∑ α, ξ α ^ 2)
  simp only [smul_sum, ← mul_smul_comm]; rw [sum_comm]; simp only [← mul_sum, mul_assoc]
  --> ⊢ ‖∑ x, M' x * ∑ i, ↑(ξ i) • F (i, x)‖ ≤ c' * (θ * √(∑ α, ξ α ^ 2))
  refine h' _ _ fun ζ => ?_
  --> ζ : κ → ℝ  ⊢ ‖∑ α, ↑(ζ α) • ∑ i, ↑(ξ i) • F (i, α)‖ ≤ θ * √(∑ α, ξ α ^ 2) * √(∑ α, ζ α ^ 2)
  convert hF fun α => ζ α.2 * ξ α.1 using 1
  --> ⊢ ‖∑ α, ↑(ζ α) • ∑ i, ↑(ξ i) • F (i, α)‖ = ‖∑ α, ↑(ζ α.2 * ξ α.1) • F α‖
  · simp only [Fintype.sum_prod_type_right, smul_sum, smul_smul, Complex.ofReal_mul]
  --> ⊢ θ * √(∑ α, ξ α ^ 2) * √(∑ α, ζ α ^ 2) = θ * √(∑ α, (ζ α.2 * ξ α.1) ^ 2)
  · simp only [Fintype.sum_prod_type, mul_pow, ← sum_mul, ← mul_sum]
    --> ⊢ θ * √(∑ α, ξ α ^ 2) * √(∑ α, ζ α ^ 2) = θ * √((∑ i, ζ i ^ 2) * ∑ i, ξ i ^ 2)
    rw [Real.sqrt_mul (by positivity)]; /-> ⊢ θ * √(∑ α, ξ α ^ 2) * √(∑ α, ζ α ^ 2) = θ * (√(∑ i, ζ i ^ 2) * √(∑ i, ξ i ^ 2)) -/ ring
lemma pj_dn (x : V) (X : S → ι → ℝ) : Pj (fun α => ∑ s, (X s α : ℂ) • dn x s) (∑ s, √(∑ α, X s α ^ 2)) := fun F θ hF => by
  --> ⊢ ‖∑ α, (fun α => ∑ s, ↑(X s α) • dn x s) α * F α‖ ≤ (∑ s, √(∑ α, X s α ^ 2)) * θ
  simp only [sum_mul]; rw [sum_comm]
  --> ⊢ ‖∑ y, ∑ x_1, ↑(X y x_1) • dn x y * F x_1‖ ≤ ∑ i, √(∑ α, X i α ^ 2) * θ
  refine norm_sum_le_of_le _ fun s _ => ?_
  --> s : S;  x✝ : s ∈ univ  ⊢ ‖∑ x_1, ↑(X s x_1) • dn x s * F x_1‖ ≤ √(∑ α, X s α ^ 2) * θ
  simpa only [mul_sum, smul_mul_assoc, mul_smul_comm, one_mul, mul_comm θ] using norm_mul_le_of_le (dn_le x s) (hF (X s))
lemma Row.bd {M : ι → Op V} (h : Row (fun α => star (M α)) 1) : Bd M 1 := fun ξ => by
  --> ⊢ ‖∑ α, ↑(ξ α) • M α‖ ≤ 1 * √(∑ α, ξ α ^ 2)
  rw [← norm_star]
  --> ⊢ ‖star (∑ α, ↑(ξ α) • M α)‖ ≤ 1 * √(∑ α, ξ α ^ 2)
  refine ContinuousLinearMap.opNorm_le_bound _ (by positivity) fun ψ => ?_
  --> ψ : Vec V  ⊢ ‖(star (∑ α, ↑(ξ α) • M α)) ψ‖ ≤ 1 * √(∑ α, ξ α ^ 2) * ‖ψ‖
  have := h.2 fun α => (ξ α : ℂ) • ψ
  --> this : ‖∑ i, ((fun α => star (M α)) i) (↑(ξ i) • ψ)‖ ≤ 1 * √(NN fun α => ↑(ξ α) • ψ)
  simp only [NN, sq_smul, ← sum_mul] at this
  --> this : ‖∑ x, (star (M x)) (↑(ξ x) • ψ)‖ ≤ 1 * √((∑ i, ξ i ^ 2) * ‖ψ‖ ^ 2)
  simpa [-Complex.coe_smul] using this

lemma U_loc {R : Set V} {K : Op V} (h : K ∈ Loc R) (t) : U K t ∈ Loc R := by
  classical
  obtain ⟨K, rfl⟩ := loc_range (f := (Subtype.val : R → V)) h Subtype.val_injective (by simp)
  --> K : Op { x // x ∈ R };  h : (emb Subtype.val) K ∈ Loc R  ⊢ U ((emb Subtype.val) K) t ∈ Loc R
  rw [← U_map _ (emb_one Subtype.val_injective)]; /-> ⊢ (emb Subtype.val) (U K t) ∈ Loc R -/ exact emb_mem (fun x : R => x.2) _

lemma sq_invol {σ : ι → ι} (hσ : Involutive σ) (s : ℝ) (hs : s ^ 2 = 1) (ξ : ι → ℝ) :
    ∑ β, ((ξ β + s * ξ (σ β)) / 2) ^ 2 ≤ ∑ β, ξ β ^ 2 := by
  have this (x y : ℝ) : ((x + s * y) / 2) ^ 2 ≤ (x ^ 2 + y ^ 2) / 2 := by nlinarith [sq_nonneg (x - s * y)]
  grw [sum_le_sum fun _ _ => this _ _, ← sum_div, sum_add_distrib, hσ.bijective.sum_comp (ξ · ^ 2)]; /-> ⊢ (∑ x, ξ x ^ 2 + ∑ i, ξ i ^ 2) / 2 ≤ ∑ β, ξ β ^ 2 -/ linarith

lemma swap_unitary {M : ι → Op V} {Γ : ι → ι → ℝ} {R : Set V} {σ : ι → ι} (hσ : Involutive σ) (hR : ∀ α, M α ∈ Loc R)
    (h1 : Bd M 1) (h2 : ∀ α β γ, M α * star (M β) * M γ = (Γ α β : ℂ) • M γ)
    (h3 : ∀ ξ : ι → ℝ, ∑ β, (∑ α, ξ α * Γ α β - ξ β) ^ 2 ≤ 3e-8 ^ 2 * ∑ α, ξ α ^ 2) :
    ∃ U : unitary (Op V), U.1 ∈ Loc R ∧ Bd (fun α => M α * U.1 - M (σ α)) 1.9e-7 := by
  let m (ξ : ι → ℝ) := ∑ α, (ξ α : ℂ) • M α
  let K := ((1 / 4 : ℝ) : ℂ) • ∑ α, star (M α - M (σ α)) * (M α - M (σ α))
  have hK : IsSelfAdjoint K := sa_smul (sa_sum _ fun _ => IsSelfAdjoint.star_mul_self _) _
  have e0 (ξ : ι → ℝ) : ∑ α, (ξ α : ℂ) • M (σ α) = ∑ α, (ξ (σ α) : ℂ) • M α := by
    rw [← hσ.bijective.sum_comp]; /-> ⊢ ∑ i, ↑(ξ (σ i)) • M (σ (σ i)) = ∑ α, ↑(ξ (σ α)) • M α -/ simp only [hσ _]
  have e1 (ξ) : m ξ * K = m fun β => (∑ α, ξ α * Γ α β - ∑ α, ξ α * Γ α (σ β)) / 2 := by
    have this (β γ) : m ξ * (star (M β) * M γ) = ((∑ α, ξ α * Γ α β : ℝ) : ℂ) • M γ := by
      simp only [m, sum_mul, smul_mul_assoc, ← mul_assoc, h2, Complex.ofReal_sum, sum_smul, smul_smul, Complex.ofReal_mul]
    simp only [K, mul_smul_comm, mul_sum, star_sub, sub_mul, mul_sub, this, sum_sub_distrib, e0, hσ _]
    --> ⊢ ↑(1 / 4) • (∑ x, ↑(∑ α, ξ α * Γ α x) • M x - ∑ x, ↑(∑ α, ξ α * Γ α (σ x)) • M x - (∑ x, ↑(∑ α, ξ α * Γ α (σ x)) • M x - ∑ x, ↑(∑ α, ξ α * Γ α x) • M x)) = …
    simp only [m]; generalize hg : (fun β => ∑ α, ξ α * Γ α β) = g
    --> g : ι → ℝ;  hg : (fun β => ∑ α, ξ α * Γ α β) = g
    --> ⊢ … = ∑ x, ↑((∑ α, ξ α * Γ α x - ∑ α, ξ α * Γ α (σ x)) / 2) • M x
    simp only [fun β => congrFun hg β]; simp only [← sum_sub_distrib, smul_sum]
    --> ⊢ ∑ x, ↑(1 / 4) • (↑(g x) • M x - ↑(g (σ x)) • M x - (↑(g (σ x)) • M x - ↑(g x) • M x)) = ∑ x, ↑((g x - g (σ x)) / 2) • M x
    refine sum_congr rfl fun _ _ => ?_; push_cast; /-> x✝¹ : ι;  x✝ : x✝¹ ∈ univ  ⊢ (1 / 4) • (↑(g x✝¹) • M x✝¹ - ↑(g (σ x✝¹)) • M x✝¹ - (↑(g (σ x✝¹)) • M x✝¹ - ↑(g x✝¹) • M x✝¹)) = ((↑(g x✝¹) - ↑(g (σ x✝¹))) / 2) • M x✝¹ -/ module
  have e2 (ξ : ι → ℝ) : ‖m ξ * K - m fun β => (ξ β - ξ (σ β)) / 2‖ ≤ 3e-8 * √(∑ α, ξ α ^ 2) := by
    rw [e1, show ∀ f g, m f - m g = m fun β => f β - g β by simp [m, sub_smul]]
    --> ⊢ ‖m fun β => (∑ α, ξ α * Γ α β - ∑ α, ξ α * Γ α (σ β)) / 2 - (ξ β - ξ (σ β)) / 2‖ ≤ 3e-8 * √(∑ α, ξ α ^ 2)
    grw [h1 _, one_mul, Real.sqrt_le_left (by positivity), mul_pow, Real.sq_sqrt (by positivity), ← h3]
    --> ⊢ ∑ α, ((∑ α_1, ξ α_1 * Γ α_1 α - ∑ α_1, ξ α_1 * Γ α_1 (σ α)) / 2 - (ξ α - ξ (σ α)) / 2) ^ 2 ≤ ∑ β, (∑ α, ξ α * Γ α β - ξ β) ^ 2
    refine le_trans (le_of_eq ?_) (sq_invol hσ (-1) (by norm_num) _); congr! 2; /-> x✝ : ι;  a✝ : x✝ ∈ univ  ⊢ (∑ α, ξ α * Γ α x✝ - ∑ α, ξ α * Γ α (σ x✝)) / 2 - (ξ x✝ - ξ (σ x✝)) / 2 = (∑ α, ξ α * Γ α x✝ - ξ x✝ + -1 * (∑ α, ξ α * Γ α (σ x✝) - ξ (σ x✝))) / 2 -/ ring
  refine ⟨⟨U K Real.pi, U_mem hK _⟩, U_loc (loc_smul (loc_sum fun α _ =>
    loc_mul (loc_star (loc_sub (hR _) (hR _))) (loc_sub (hR _) (hR _))) _) _, fun ξ => ?_⟩
  --> ξ : ι → ℝ  ⊢ ‖∑ α, ↑(ξ α) • (fun α => M α * ↑⟨U K Real.pi, ⋯⟩ - M (σ α)) α‖ ≤ 19e-8 * √(∑ α, ξ α ^ 2)
  let ζ (s : ℝ) (β) := (ξ β + s * ξ (σ β)) / 2
  have e3 (s : ℝ) (hs : s ^ 2 = 1) := (e2 (ζ s)).trans (mul_le_mul_of_nonneg_left (Real.sqrt_le_sqrt (sq_invol hσ s hs ξ))
    (by norm_num))
  --> e3 : ∀ (s : ℝ), s ^ 2 = 1 → ‖m (ζ s) * K - m fun β => (ζ s β - ζ s (σ β)) / 2‖ ≤ 3e-8 * √(∑ β, ξ β ^ 2)
  have a := U_near (O := m (ζ 1)) hK Real.pi_pos.le
  --> a : ‖m (ζ 1) * U K Real.pi - m (ζ 1)‖ ≤ ‖m (ζ 1) * K‖ * Real.pi
  have b := U_near (O := m (ζ (-1))) (sa_sub hK sa_one) Real.pi_pos.le
  --> b : ‖m (ζ (-1)) * U (K - 1) Real.pi - m (ζ (-1))‖ ≤ ‖m (ζ (-1)) * (K - 1)‖ * Real.pi
  have a' := e3 1 (by norm_num)
  --> a' : ‖m (ζ 1) * K - m fun β => (ζ 1 β - ζ 1 (σ β)) / 2‖ ≤ 3e-8 * √(∑ β, ξ β ^ 2)
  have b' := e3 (-1) (by norm_num)
  --> b' : ‖m (ζ (-1)) * K - m fun β => (ζ (-1) β - ζ (-1) (σ β)) / 2‖ ≤ 3e-8 * √(∑ β, ξ β ^ 2)
  rw [show (m fun β => (ζ 1 β - ζ 1 (σ β)) / 2) = 0 by simp [m, ζ, hσ _, add_comm], sub_zero] at a'
  --> a' : ‖m (ζ 1) * K‖ ≤ 3e-8 * √(∑ β, ξ β ^ 2)
  rw [show (fun β => (ζ (-1) β - ζ (-1) (σ β)) / 2) = ζ (-1) by ext; simp only [ζ, hσ _]; ring] at b'
  --> b' : ‖m (ζ (-1)) * K - m (ζ (-1))‖ ≤ 3e-8 * √(∑ β, ξ β ^ 2)
  rw [U_pi, mul_sub, mul_one, mul_neg] at b
  --> b : ‖-(m (ζ (-1)) * U K Real.pi) - m (ζ (-1))‖ ≤ ‖m (ζ (-1)) * K - m (ζ (-1))‖ * Real.pi
  refine le_trans (le_of_eq (congrArg norm ?_)) ((norm_sub_le_of_le a b).trans ?_)
  --> ⊢ … = m (ζ 1) * U K Real.pi - m (ζ 1) - (-(m (ζ (-1)) * U K Real.pi) - m (ζ (-1)))
  · simp only [smul_sub, sum_sub_distrib, e0]; simp only [m, sum_mul, smul_mul_assoc, ← sum_sub_distrib, ← sum_neg_distrib, ζ]
    --> ⊢ ∑ x, (↑(ξ x) • (M x * U K Real.pi) - ↑(ξ (σ x)) • M x) = ∑ x, (↑((ξ x + 1 * ξ (σ x)) / 2) • (M x * U K Real.pi) - ↑((ξ x + 1 * ξ (σ x)) / 2) • M x - (-(↑((ξ x + -1 * ξ (σ x)) / 2) • (M x * U K Real.pi)) - ↑((ξ x + -1 * ξ (σ x)) / 2) • M x))
    refine sum_congr rfl fun _ _ => ?_; push_cast; /-> x✝¹ : ι;  x✝ : x✝¹ ∈ univ  ⊢ ↑(ξ x✝¹) • (M x✝¹ * U K Real.pi) - ↑(ξ (σ x✝¹)) • M x✝¹ = ((↑(ξ x✝¹) + 1 * ↑(ξ (σ x✝¹))) / 2) • (M x✝¹ * U K Real.pi) - ((↑(ξ x✝¹) + 1 * ↑(ξ (σ x✝¹))) / 2) • M x✝¹ - (-(((↑(ξ x✝¹) + -1 * ↑(ξ (σ x✝¹))) / 2) • (M x✝¹ * U K Real.pi)) - ((↑(ξ x✝¹) + -1 * ↑(ξ (σ x✝¹))) / 2) • M x✝¹) -/ module
  --> ⊢ ‖m (ζ 1) * K‖ * Real.pi + ‖m (ζ (-1)) * K - m (ζ (-1))‖ * Real.pi ≤ 19e-8 * √(∑ α, ξ α ^ 2)
  · grw [a', b', Real.pi_lt_d2]; /-> ⊢ 3e-8 * √(∑ β, ξ β ^ 2) * 3.15 + 3e-8 * √(∑ β, ξ β ^ 2) * 3.15 ≤ 19e-8 * √(∑ α, ξ α ^ 2) -/ linarith [Real.sqrt_nonneg (∑ α, ξ α ^ 2)]

def Apart (p p' : ℕ → V) : Prop := ∀ i j, p i = p' j → i + 1000 ≤ j ∨ j + 1000 ≤ i
lemma Apart.symm (D : Apart p p') : Apart p' p := fun i j h => (D j i h.symm).symm
lemma Apart.comm {a b a' b' A A'} (D : Apart p p') (h : PW p a b A) (h' : PW p' a' b' A')
    (h1 : b' ≤ a + 1000 ∧ b ≤ a' + 1000 := by omega) : Commute A A' :=
  loc_comm h h' (by rintro _ ⟨i, ⟨_, _⟩, rfl⟩ ⟨j, ⟨_, _⟩, e⟩; have := D _ _ e.symm; /-> i : ℕ;  left✝¹ : a ≤ i;  right✝¹ : i < b;  j : ℕ;  e : p' j = p i;  left✝ : a' ≤ j;  right✝ : j < b';  this : i + 1000 ≤ j ∨ j + 1000 ≤ i  ⊢ False -/ omega)
def PW2 (p p' : ℕ → V) (a b : ℕ) (A : Op V) : Prop := A ∈ Loc (p '' Set.Ico a b ∪ p' '' Set.Ico a b)

lemma PW2.symm {a b A} (h : PW2 p p' a b A) : PW2 p' p a b A := by rwa [PW2, Set.union_comm]
lemma PW2.comm {a b a' b' A A'} (h' : PW2 p p' a' b' A') (P : Path p 1000) (D : Apart p p') (h : PW p a b A)
    (h1 : (b ≤ a' ∨ b' ≤ a) ∧ b' ≤ a + 1000 ∧ b ≤ a' + 1000 := by omega) : Commute A A' := loc_comm h h' <| by
  --> ⊢ ∀ x ∈ p '' Set.Ico a b, x ∉ p '' Set.Ico a' b' ∪ p' '' Set.Ico a' b'
  rintro _ ⟨i, ⟨_, _⟩, rfl⟩ (⟨j, ⟨_, _⟩, e⟩ | ⟨j, ⟨_, _⟩, e⟩)
  --> i : ℕ;  left✝¹ : a ≤ i;  right✝¹ : i < b;  j : ℕ;  e : p j = p i;  left✝ : a' ≤ j;  right✝ : j < b'
  --> ⊢ False
  · have := P _ _ e; /-> this : j < i + 1000 → i < j + 1000 → j = i -/ omega
  --> i : ℕ;  left✝¹ : a ≤ i;  right✝¹ : i < b;  j : ℕ;  e : p' j = p i;  left✝ : a' ≤ j;  right✝ : j < b'
  --> ⊢ False
  · have := D _ _ e.symm; /-> this : i + 1000 ≤ j ∨ j + 1000 ≤ i -/ omega

def Hl (p q : ℕ → V) (i : ℕ) : Op V := Hp p i 230 + hh (p (i + 230)) (q (i + 231))
lemma Hl_le (p q : ℕ → V) (i) : ‖Hl p q i‖ ≤ 277.2 := (norm_add_le_of_le (Hp_le ..) (hh_le ..)).trans (by norm_num)
lemma Hl_sa (p q : ℕ → V) (i) : IsSelfAdjoint (Hl p q i) := sa_add (Hp_sa ..) (hh_sa ..)
lemma Hl_mem (p q : ℕ → V) (i) : Hl p q i ∈ Loc (insert (q (i + 231)) (p '' Set.Ico i (i + 231))) :=
  add_mem (loc_mono (Hp_pw ..) (by grind)) (hh_mem (.inr (Set.mem_image_of_mem _ (by simp))) (.inl rfl))

namespace Coarse
variable (C : Coarse B)

lemma gram_two (ξ : (B × B) × B × B → ℝ) :
    ∑ β, (∑ α, ξ α * (gram C.a C.lam α.1 β.1 * gram C.a C.lam α.2 β.2) - ξ β) ^ 2 ≤ 3e-8 ^ 2 * ∑ α, ξ α ^ 2 := by
  have h := C.gram_near
  --> h : ∀ (ξ : B × B → ℝ), ∑ β, (∑ α, ξ α * gram C.a C.lam α β - (1 - 5e-9) * ξ β) ^ 2 ≤ (∑ α, ξ α ^ 2) * 5e-9 ^ 2
  generalize gram C.a C.lam = Γ at h
  --> Γ : B × B → B × B → ℝ
  --> h : ∀ (ξ : B × B → ℝ), ∑ β, (∑ α, ξ α * Γ α β - (1 - 5e-9) * ξ β) ^ 2 ≤ (∑ α, ξ α ^ 2) * 5e-9 ^ 2
  --> ⊢ ∑ β, (∑ α, ξ α * (Γ α.1 β.1 * Γ α.2 β.2) - ξ β) ^ 2 ≤ 3e-8 ^ 2 * ∑ α, ξ α ^ 2
  let D (ξ : B × B → ℝ) (β) := ∑ α, ξ α * Γ α β - ξ β
  have h1 (ξ) : ∑ β, D ξ β ^ 2 ≤ 1e-16 * ∑ α, ξ α ^ 2 := by
    have this (x y : ℝ) : (y - x) ^ 2 ≤ 2 * (y - (1 - 5e-9) * x) ^ 2 + 5e-17 * x ^ 2 := by linarith [sq_nonneg (y - x + 1e-8 * x)]
    simp only [D]; grw [sum_le_sum fun _ _ => this _ _, sum_add_distrib, ← mul_sum, ← mul_sum, h]; /-> ⊢ 2 * ((∑ α, ξ α ^ 2) * 5e-9 ^ 2) + 5e-17 * ∑ i, ξ i ^ 2 ≤ 1e-16 * ∑ α, ξ α ^ 2 -/ linarith
  have h2 (ξ : B × B → B × B → ℝ) : ∑ β, ∑ α, D (ξ α) β ^ 2 ≤ 1e-16 * ∑ α, ∑ β, ξ α β ^ 2 := by
    rw [sum_comm, mul_sum]; /-> ⊢ ∑ y, ∑ x, D (ξ y) x ^ 2 ≤ ∑ i, 1e-16 * ∑ β, ξ i β ^ 2 -/ exact sum_le_sum fun _ _ => h1 _
  have h3 (β : (B × B) × B × B) : ∑ α, ξ α * (Γ α.1 β.1 * Γ α.2 β.2) - ξ β =
      D (fun a => D (fun b => ξ (a, b)) β.2) β.1 + D (fun b => ξ (β.1, b)) β.2 + D (fun a => ξ (a, β.2)) β.1 := by
    rw [Fintype.sum_prod_type]
    --> ⊢ ∑ x, ∑ y, ξ (x, y) * (Γ (x, y).1 β.1 * Γ (x, y).2 β.2) - ξ β = …
    simp only [D, sub_mul, sum_sub_distrib, sum_mul, mul_assoc, mul_comm (Γ _ β.1)]; /-> ⊢ ∑ x, ∑ x_1, ξ (x, x_1) * (Γ x_1 β.2 * Γ x β.1) - ξ β = ∑ x, ∑ x_1, ξ (x, x_1) * (Γ x_1 β.2 * Γ x β.1) - ∑ x, ξ (x, β.2) * Γ x β.1 - (∑ x, ξ (β.1, x) * Γ x β.2 - ξ (β.1, β.2)) + (∑ x, ξ (β.1, x) * Γ x β.2 - ξ (β.1, β.2)) + (∑ x, ξ (x, β.2) * Γ x β.1 - ξ (β.1, β.2)) -/ ring
  have this (x y z : ℝ) : (x + y + z) ^ 2 ≤ 3 * (x ^ 2 + y ^ 2 + z ^ 2) := by
    linarith [sq_nonneg (x - y), sq_nonneg (x - z), sq_nonneg (y - z)]
  simp only [h3]
  --> ⊢ ∑ x, (D (fun a => D (fun b => ξ (a, b)) x.2) x.1 + D (fun b => ξ (x.1, b)) x.2 + D (fun a => ξ (a, x.2)) x.1) ^ 2 ≤ 3e-8 ^ 2 * ∑ α, ξ α ^ 2
  grw [sum_le_sum fun _ _ => this _ _ _, ← mul_sum, Fintype.sum_prod_type_right]
  --> ⊢ 3 * ∑ y, ∑ x, (D (fun a => D (fun b => ξ (a, b)) (x, y).2) (x, y).1 ^ 2 + D (fun b => ξ ((x, y).1, b)) (x, y).2 ^ 2 + D (fun a => ξ (a, (x, y).2)) (x, y).1 ^ 2) ≤ 3e-8 ^ 2 * ∑ α, ξ α ^ 2
  simp only [sum_add_distrib]
  --> ⊢ 3 * (∑ x, ∑ x_1, D (fun a => D (fun b => ξ (a, b)) x) x_1 ^ 2 + ∑ x, ∑ x_1, D (fun b => ξ (x_1, b)) x ^ 2 + ∑ x, ∑ x_1, D (fun a => ξ (a, x)) x_1 ^ 2) ≤ 3e-8 ^ 2 * ∑ α, ξ α ^ 2
  grw [sum_comm, h2, h2 fun a b => ξ (a, b), ← Fintype.sum_prod_type (ξ · ^ 2), sum_comm, h2,
    ← Fintype.sum_prod_type_right (ξ · ^ 2)]
  --> ⊢ 3 * (1e-16 * (1e-16 * ∑ x, ξ x ^ 2) + 1e-16 * ∑ x, ξ x ^ 2 + 1e-16 * ∑ x, ξ x ^ 2) ≤ 3e-8 ^ 2 * ∑ α, ξ α ^ 2
  linarith [show 0 ≤ ∑ α, ξ α ^ 2 by positivity]

attribute [local irreducible] gram
@[irreducible] def cap (x : V) (X : Ten B) (l j : B) : Op V := ∑ s, ((C.lam l * X s l j : ℝ) : ℂ) • dn x s
lemma cap_pw (p : ℕ → V) (i X l j) : PW p i (i + 1) (C.cap (p i) X l j) := by
  rw [cap]; /-> ⊢ PW p i (i + 1) (∑ s, ↑(C.lam l * X s l j) • dn (p i) s) -/ exact loc_sum fun s _ => loc_smul (dn_pw p i s) _

lemma cap_row {X Y X' Y'} (hX : X ∈ [C.a, C.c]) (hY : Y ∈ [C.a, C.c]) (hX' : X' ∈ [C.a, C.c]) (hY' : Y' ∈ [C.a, C.c])
    (x y x' y' : V) {F : (B × B) × B × B → Op V} (h : Bd F 1.9e-7) : Row (fun γ : (B × B) × B × B => ∑ α : (B × B) × B × B,
    C.cap y Y γ.1.1 α.1.1 * C.cap x X α.1.2 γ.1.2 * (C.cap y' Y' γ.2.1 α.2.1 * C.cap x' X' α.2.2 γ.2.2) * F α) 1.8e-6 := by
  have h4 (X : B → S → B → ℝ) (h : ∑ l, ∑ s, ∑ j, X l s j ^ 2 ≤ 1.01 ^ 2) : ∑ l, (∑ s, √(∑ j, X l s j ^ 2)) ^ 2 ≤ 3.07 := by
    grw [sum_le_sum fun _ _ => sq_sum_le_card_mul_sum_sq]
    --> ⊢ ∑ i, ↑(#univ) * ∑ i_1, √(∑ j, X i i_1 j ^ 2) ^ 2 ≤ 3.07
    simp (disch := positivity) only [Real.sq_sqrt, ← mul_sum]; grw [h]; /-> ⊢ ↑(#univ) * 1.01 ^ 2 ≤ 3.07 -/ norm_num
  have h5 (X : Ten B) (h : X ∈ [C.a, C.c]) : ∑ l, ∑ s, ∑ j, (C.lam l * X s l j) ^ 2 ≤ 1.01 ^ 2 := by
    obtain rfl | rfl := List.mem_pair.1 h; /-> hX : X ∈ [C.a, C.c];  h : C.a ∈ [C.a, C.c]  ⊢ ∑ l, ∑ s, ∑ j, (C.lam l * C.a s l j) ^ 2 ≤ 1.01 ^ 2 -/ exacts [C.an, C.cn]
  have h6 (X : Ten B) (h : X ∈ [C.a, C.c]) := h4 (fun j s l => C.lam l * X s l j)
    (by rw [sum_comm_cycle, sum_congr rfl fun _ _ => sum_comm]; /-> hX : X✝ ∈ [C.a, C.c];  h : X ∈ [C.a, C.c]  ⊢ ∑ x, ∑ y, ∑ x_1, (C.lam x * X y x x_1) ^ 2 ≤ 1.01 ^ 2 -/ exact h5 X h)
  --> h6 : ∀ X ∈ [C.a, C.c], ∑ l, (∑ s, √(∑ j, (C.lam j * X s j l) ^ 2)) ^ 2 ≤ 3.07
  simp only [cap]
  --> ⊢ Row (fun γ => ∑ x_1, ((∑ s, ↑(C.lam γ.1.1 * Y s γ.1.1 x_1.1.1) • dn y s) * ∑ s, ↑(C.lam x_1.1.2 * X s x_1.1.2 γ.1.2) • dn x s) * ((∑ s, ↑(C.lam γ.2.1 * Y' s γ.2.1 x_1.2.1) • dn y' s) * ∑ s, ↑(C.lam x_1.2.2 * X' s x_1.2.2 γ.2.2) • dn x' s) * F x_1) 18e-7
  have a (y : V) (Y : Ten B) (l) := pj_dn y fun s f => C.lam l * Y s l f
  --> a : ∀ (y : V) (Y : Ten B) (l : B), Pj (fun α => ∑ s, ↑(C.lam l * Y s l α) • dn y s) (∑ s, √(∑ α, (C.lam l * Y s l α) ^ 2))
  have b (x : V) (X : Ten B) (l) := pj_dn x fun s j => C.lam j * X s j l
  --> b : ∀ (x : V) (X : Ten B) (l : B), Pj (fun α => ∑ s, ↑(C.lam α * X s α l) • dn x s) (∑ s, √(∑ α, (C.lam α * X s α l) ^ 2))
  have c (γ : (B × B) × B × B) := ((a y Y γ.1.1).prod (b x X γ.1.2)).prod ((a y' Y' γ.2.1).prod (b x' X' γ.2.2)) F _ h
  refine Row.of_norm c (by norm_num) ?_
  --> ⊢ ∑ i, (((∑ s, √(∑ α, (C.lam i.1.1 * Y s i.1.1 α) ^ 2)) * ∑ s, √(∑ α, (C.lam α * X s α i.1.2) ^ 2)) * ((∑ s, √(∑ α, (C.lam i.2.1 * Y' s i.2.1 α) ^ 2)) * ∑ s, √(∑ α, (C.lam α * X' s α i.2.2) ^ 2)) * 19e-8) ^ 2 ≤ 18e-7 ^ 2
  simp only [Fintype.sum_prod_type, mul_pow (_ * _), mul_pow (∑ _, _), ← mul_sum, ← sum_mul]
  --> ⊢ ((∑ i, (∑ x, √(∑ x_1, (C.lam i * Y x i x_1) ^ 2)) ^ 2) * ∑ i, (∑ x, √(∑ x_1, (C.lam x_1 * X x x_1 i) ^ 2)) ^ 2) * ((∑ i, (∑ x, √(∑ x_1, (C.lam i * Y' x i x_1) ^ 2)) ^ 2) * ∑ i, (∑ x, √(∑ x_1, (C.lam x_1 * X' x x_1 i) ^ 2)) ^ 2) * 19e-8 ^ 2 ≤ 18e-7 ^ 2
  grw [h4 _ (h5 Y hY), h4 _ (h5 Y' hY'), h6 X hX, h6 X' hX']; /-> ⊢ 3.07 * 3.07 * (3.07 * 3.07) * 19e-8 ^ 2 ≤ 18e-7 ^ 2 -/ norm_num

def strand (p : ℕ → V) (i : ℕ) (y : V) (X Y : Ten B) := C.o (om y Y * C.vac p (i + 1) 230 * om (p i) X)

lemma swap (P : Path p 1000) (P' : Path p' 1000) (D : Apart p p') (i) : ∃ U : unitary (Op V),
    PW2 p p' (i + 1) (i + 231) U.1 ∧ ∀ X ∈ [C.a, C.c], ∀ Y ∈ [C.a, C.c], ∀ X' ∈ [C.a, C.c], ∀ Y' ∈ [C.a, C.c],
    Row (fun γ : (B × B) × B × B => C.strand p i (p (i + 231)) X Y γ.1 * C.strand p' i (p' (i + 231)) X' Y' γ.2 * U.1 -
      C.strand p i (p' (i + 231)) X Y' (γ.2.1, γ.1.2) * C.strand p' i (p (i + 231)) X' Y (γ.1.1, γ.2.2)) 1.8e-6 := by
  obtain ⟨b, hb, F⟩ := C.frame P (by omega) (i + 1)
  --> b : Op V;  hb : PW p (i + 1) (i + 1 + 230) b;  F : Frame (C.w p (i + 1) 230) (gram C.a C.lam) b
  obtain ⟨b', hb', F'⟩ := C.frame P' (by omega) (i + 1)
  --> b' : Op V;  hb' : PW p' (i + 1) (i + 1 + 230) b';  F' : Frame (C.w p' (i + 1) 230) (gram C.a C.lam) b'
  have w := C.w_pw p (i + 1) 230
  --> w : ∀ (α : B × B), PW p (i + 1) (i + 1 + 230) (C.w p (i + 1) 230 α)
  have w' := C.w_pw p' (i + 1) 230
  --> w' : ∀ (α : B × B), PW p' (i + 1) (i + 1 + 230) (C.w p' (i + 1) 230 α)
  let σ (α : (B × B) × B × B) := ((α.2.1, α.1.2), (α.1.1, α.2.2))
  have hσ : Involutive σ := fun _ => rfl
  obtain ⟨U, h1, h2⟩ := swap_unitary (M := fun α => C.w p (i + 1) 230 α.1 * C.w p' (i + 1) 230 α.2) hσ
    (fun α => loc_mul (loc_mono (w _) Set.subset_union_left) (loc_mono (w' _) Set.subset_union_right))
    (Row.bd (((F.row C.gram_le).prod (F'.row C.gram_le)).congr (fun α => by rw [(D.comm (w _) (w' _)).eq, star_mul])
      (by norm_num))) (fun α β γ => by
      --> α β γ : (B × B) × B × B
      --> ⊢ C.w p (i + 1) 230 α.1 * C.w p' (i + 1) 230 α.2 * star (C.w p (i + 1) 230 β.1 * C.w p' (i + 1) 230 β.2) * (C.w p (i + 1) 230 γ.1 * C.w p' (i + 1) 230 γ.2) = ↑(gram C.a C.lam α.1 β.1 * gram C.a C.lam α.2 β.2) • (C.w p (i + 1) 230 γ.1 * C.w p' (i + 1) 230 γ.2)
      rw [(D.comm (w β.1) (w' _)).eq, star_mul, (D.symm.comm (w' _) (loc_star (w _))).mul_mul_mul_comm, F.gram, F'.gram,
        smul_mul_smul_comm, smul_mul_assoc, (D.symm.comm hb' (w _)).mul_mul_mul_comm, F.fix, F'.fix, Complex.ofReal_mul])
    C.gram_two
  --> U : ↥(unitary (Op V))
  --> h1 : ↑U ∈ Loc (p '' Set.Ico (i + 1) (i + 1 + 230) ∪ p' '' Set.Ico (i + 1) (i + 1 + 230))
  --> h2 : Bd (fun α => C.w p (i + 1) 230 α.1 * C.w p' (i + 1) 230 α.2 * ↑U - C.w p (i + 1) 230 (σ α).1 * C.w p' (i + 1) 230 (σ α).2) 19e-8
  refine ⟨U, h1, fun X hX Y hY X' hX' Y' hY' => ?_⟩
  --> X : Ten B;  hX : X ∈ [C.a, C.c];  Y : Ten B;  hY : Y ∈ [C.a, C.c];  X' : Ten B;  hX' : X' ∈ [C.a, C.c]
  --> Y' : Ten B;  hY' : Y' ∈ [C.a, C.c]
  have he := C.cap_pw (V := V)
  --> he : ∀ (p : ℕ → V) (i : ℕ) (X : Ten B) (l j : B), PW p i (i + 1) (C.cap (p i) X l j)
  have h3 {p : ℕ → V} (P : Path p 1000) (y X Y γ) :
      C.strand p i y X Y γ = ∑ α : B × B, C.cap y Y γ.1 α.1 * C.cap (p i) X α.2 γ.2 * C.w p (i + 1) 230 α := by
    simp only [← (P.comm (C.w_pw p (i + 1) 230 _) (he p i _ _ _)).right_comm]
    --> ⊢ C.strand p i y X Y γ = ∑ x, C.cap y Y γ.1 x.1 * C.w p (i + 1) 230 x * C.cap (p i) X x.2 γ.2
    have this (x : V) (X l j) : C.cap x X l j = (C.lam l : ℂ) • om x X l j := by simp [cap, om, smul_sum, mul_smul]
    simp only [this, strand, o, Matrix.mul_apply, vac_eq, Fintype.sum_prod_type_right, sum_mul, smul_sum, smul_mul_assoc,
      mul_smul_comm, smul_smul, mul_comm (C.lam γ.1 : ℂ)]
  refine (C.cap_row hX hY hX' hY' (p i) (p (i + 231)) (p' i) (p' (i + 231)) h2).congr (fun γ => ?_) le_rfl
  --> γ : (B × B) × B × B
  --> ⊢ … = ∑ α, C.cap (p (i + 231)) Y γ.1.1 α.1.1 * C.cap (p i) X α.1.2 γ.1.2 * (C.cap (p' (i + 231)) Y' γ.2.1 α.2.1 * C.cap (p' i) X' α.2.2 γ.2.2) * (C.w p (i + 1) 230 α.1 * C.w p' (i + 1) 230 α.2 * ↑U - C.w p (i + 1) 230 (σ α).1 * C.w p' (i + 1) 230 (σ α).2)
  have h7 (y) (hy : y = p (i + 231) ∨ y = p' (i + 231)) (α Y l f j k) : Commute (C.w p (i + 1) 230 α) (C.cap y Y l f * C.cap (p' i) X' j k) :=
    .mul_right (by obtain rfl | rfl := hy; exacts [P.comm (w _) (he ..), D.comm (w _) (he ..)]) (D.comm (w _) (he ..))
  simp only [mul_sub, sum_sub_distrib, h3 P, h3 P', sum_mul_sum, ← Fintype.sum_prod_type', (h7 _ (.inl rfl) _ _ _ _ _ _).mul_mul_mul_comm,
    (h7 _ (.inr rfl) _ _ _ _ _ _).mul_mul_mul_comm]
  rw [sum_mul]
  refine congrArg₂ _ (sum_congr rfl fun _ _ => mul_assoc ..) (Fintype.sum_bijective σ hσ.bijective _ _ fun α => ?_)
  --> α : (B × B) × B × B
  --> ⊢ C.cap (p' (i + 231)) Y' γ.2.1 α.1.1 * C.cap (p i) X α.1.2 γ.1.2 * (C.cap (p (i + 231)) Y γ.1.1 α.2.1 * C.cap (p' i) X' α.2.2 γ.2.2) * (C.w p (i + 1) 230 α.1 * C.w p' (i + 1) 230 α.2) = C.cap (p (i + 231)) Y γ.1.1 (σ α).1.1 * C.cap (p i) X (σ α).1.2 γ.1.2 * (C.cap (p' (i + 231)) Y' γ.2.1 (σ α).2.1 * C.cap (p' i) X' (σ α).2.2 γ.2.2) * (C.w p (i + 1) 230 (σ (σ α)).1 * C.w p' (i + 1) 230 (σ (σ α)).2)
  refine congrArg (· * _) ?_
  --> ⊢ C.cap (p' (i + 231)) Y' γ.2.1 α.1.1 * C.cap (p i) X α.1.2 γ.1.2 * (C.cap (p (i + 231)) Y γ.1.1 α.2.1 * C.cap (p' i) X' α.2.2 γ.2.2) = C.cap (p (i + 231)) Y γ.1.1 (σ α).1.1 * C.cap (p i) X (σ α).1.2 γ.1.2 * (C.cap (p' (i + 231)) Y' γ.2.1 (σ α).2.1 * C.cap (p' i) X' (σ α).2.2 γ.2.2)
  rw [(D.symm.comm (he p' (i + 231) ..) (he p i ..)).eq, (D.symm.comm (he p' (i + 231) ..) (he p (i + 231) ..)).mul_mul_mul_comm,
    (P.comm (he p i ..) (he p (i + 231) ..)).eq]
end Coarse

end Sg
end
end

section -- G.Twist

set_option maxHeartbeats 400000
set_option synthInstance.maxHeartbeats 200000
set_option autoImplicit false
set_option maxSynthPendingDepth 3
noncomputable section
namespace Sg
open Finset Function
open scoped ComplexInnerProductSpace ComplexConjugate

variable {V B ι : Type} [Fintype V] [DecidableEq V] [Fintype B] [DecidableEq B] [Fintype ι]
  {p p' : ℕ → V} {Z : ℕ} {c c' : ℝ} {nx : V → V}

lemma quad_bound {W : ι → Op V} {A : Op V} (hA : IsSelfAdjoint A) (h1 : ∀ ψ, NN (W · ψ) ≤ ‖ψ‖ ^ 2) (h0 : 0 ≤ c)
    (h2 : ∀ ψ, NN (W · (A ψ)) ≤ c ^ 2 * ‖ψ‖ ^ 2) (h3 : ‖A‖ ≤ c') :
    ∃ Q : Op V, (∀ ψ, ‖Q ψ‖ ^ 2 ≤ ‖ψ‖ ^ 2 - NN (W · ψ)) ∧ ∀ ψ, |ev A ψ| ≤ 2 * c * ‖ψ‖ ^ 2 + c' * ‖Q ψ‖ ^ 2 := by
  obtain ⟨P, hP⟩ : ∃ P : Op V, ∀ ψ φ, (⟪P ψ, φ⟫).re = ∑ α, (⟪W α ψ, W α φ⟫).re :=
    ⟨∑ α, star (W α) * W α, by simp [sum_inner, star_left]⟩
  have a (ψ φ) := (hP ψ φ).symm ▸ cs_inner (W · ψ) (W · φ)
  --> a : ∀ (ψ φ : Vec V), |⟪P ψ, φ⟫.re| ≤ √(NN fun x => (W x) ψ) * √(NN fun x => (W x) φ)
  have b (ψ) : √(NN (W · ψ)) ≤ ‖ψ‖ := Real.sqrt_le_iff.2 ⟨norm_nonneg _, h1 ψ⟩
  have d (ψ φ) : |(⟪P ψ, A φ⟫).re| ≤ ‖ψ‖ * (c * ‖φ‖) := by grw [a, b ψ, h2, ← mul_pow, Real.sqrt_sq (by positivity)]
  have e (ψ) : ‖ψ - P ψ‖ ^ 2 ≤ ‖ψ‖ ^ 2 - NN (W · ψ) := by
    have := (le_abs_self _).trans (a ψ (P ψ))
    --> this : ⟪P ψ, P ψ⟫.re ≤ √(NN fun x => (W x) ψ) * √(NN fun x => (W x) (P ψ))
    grw [b (P ψ), re_self] at this
    --> this : ‖P ψ‖ ^ 2 ≤ √(NN fun x => (W x) ψ) * ‖P ψ‖
    rw [sq_sub, re_symm, hP]; simp only [re_self]; rw [← NN]
    --> ⊢ (‖ψ‖ ^ 2 - 2 * NN fun x => (W x) ψ) + ‖P ψ‖ ^ 2 ≤ ‖ψ‖ ^ 2 - NN fun x => (W x) ψ
    linarith [Real.sq_sqrt (NN_nonneg (W · ψ)), sq_nonneg (√(NN (W · ψ)) - ‖P ψ‖)]
  refine ⟨1 - P, e, fun ψ => ?_⟩
  --> ψ : Vec V  ⊢ |ev A ψ| ≤ 2 * c * ‖ψ‖ ^ 2 + c' * ‖(1 - P) ψ‖ ^ 2
  have f : ‖ψ - P ψ‖ ≤ ‖ψ‖ := le_of_sq_le_sq (by linarith [e ψ, NN_nonneg (W · ψ)]) (norm_nonneg _)
  have : ev A ψ = (⟪P ψ, A ψ⟫).re + (⟪P ψ, A (ψ - P ψ)⟫).re + ev A ((1 - P) ψ) := by
    rw [re_symm _ (A (_ - _)), sa_inner hA]; /-> ⊢ ev A ψ = ⟪P ψ, A ψ⟫.re + ⟪ψ - P ψ, A (P ψ)⟫.re + ev A ((1 - P) ψ) -/ simp [ev, inner_sub_left, inner_sub_right]
  grw [this, abs_add_three, d, d, abs_ev_le h3, f]; /-> ⊢ ‖ψ‖ * (c * ‖ψ‖) + ‖ψ‖ * (c * ‖ψ‖) + c' * ‖(1 - P) ψ‖ ^ 2 ≤ 2 * c * ‖ψ‖ ^ 2 + c' * ‖(1 - P) ψ‖ ^ 2 -/ linarith

lemma Row.comp {M : ι → Op V} (h : Row M c) {σ : ι → ι} (hσ : Involutive σ) : Row (fun i => M (σ i)) c :=
  ⟨h.1, fun η => by rw [NN, ← hσ.bijective.sum_comp, ← hσ.bijective.sum_comp (‖η ·‖ ^ 2)]; simp only [hσ _]; /-> ⊢ ‖∑ x, (M x) (η (σ x))‖ ≤ c * √(∑ i, ‖η (σ i)‖ ^ 2) -/ exact h.2 _⟩

lemma Ham_diff (s : Finset V) {nx'} {U : unitary (Op V)} (h : ∀ x ∉ s, nx' x = nx x ∧ Commute U.1 (hh x (nx x))) :
    adU U (Ham nx') - Ham nx = adU U (∑ x ∈ s, hh x (nx' x)) - ∑ x ∈ s, hh x (nx x) := by
  simp only [Ham, map_sum, ← sum_sub_distrib]
  --> ⊢ ∑ x, ((adU U) (hh x (nx' x)) - hh x (nx x)) = ∑ x ∈ s, ((adU U) (hh x (nx' x)) - hh x (nx x))
  exact (sum_subset (subset_univ _) fun x _ hx => by rw [(h x hx).1, adU_comm (h x hx).2, sub_self]).symm
lemma Path.sum {M} [AddCommMonoid M] (P : Path p Z) (i n) (h : n ≤ Z) (f : V → M) :
    ∑ x ∈ (range n).image (fun k => p (i + k)), f x = ∑ k ∈ range n, f (p (i + k)) :=
  sum_image fun a ha b hb e => by have := P _ _ e; simp at ha hb; /-> this : i + a < i + b + Z → i + b < i + a + Z → i + a = i + b;  ha : a < n;  hb : b < n  ⊢ a = b -/ omega

namespace Coarse
variable (C : Coarse B)

def Tm (p : ℕ → V) (i n : ℕ) : OM B V :=
  C.vac p i (n + 1) * .scalar B (Hp p i n - ((n * C.e : ℝ) : ℂ) • 1) -
    (om (p (i + n)) C.c * C.vac p i n - C.vac p (i + 1) n * om (p i) C.c)

lemma Tm_one (P : Path p 1000) (i l k) :
    C.Tm p i 1 l k = ∑ σ : S × S, (cres C.a C.c C.e σ.1 σ.2 l k : ℂ) • (dn (p (i + 1)) σ.2 * dn (p i) σ.1) := by
  have this (x y : V) (X Y : Ten B) : (om y Y * om x X) l k = ∑ σ : S × S, ((Y σ.2 * X σ.1) l k : ℂ) • (dn y σ.2 * dn x σ.1) := by
    simp only [Matrix.mul_apply, Complex.ofReal_sum, sum_smul]; rw [sum_comm]
    --> ⊢ ∑ j, om y Y l j * om x X j k = ∑ y_1, ∑ x_1, ↑(Y x_1.2 l y_1 * X x_1.1 y_1 k) • (dn y x_1.2 * dn x x_1.1)
    simp only [om, Matrix.of_apply, sum_mul_sum, Fintype.sum_prod_type_right, smul_mul_smul_comm, Complex.ofReal_mul]
  simp only [Tm, vac, seg_succ 1, seg_one, Matrix.sub_apply, Matrix.scalar_apply, Matrix.mul_diagonal, this, Hp, sum_range_one,
    add_zero, mul_sub, sum_mul, smul_mul_assoc, dn_hh (x := p i) (y := p (i + 1)) fun e => by have := P _ _ e; /-> e : p i = p (i + 1);  this : i < i + 1 + 1000 → i + 1 < i + 1000 → i = i + 1  ⊢ False -/ omega]
  --> ⊢ ∑ x, ↑((C.a x.2 * C.a x.1) l k) • ∑ a, ∑ b, ↑(hm x.1 x.2 a b) • (dn (p (i + 1)) b * dn (p i) a) - ∑ x, ↑((C.a x.2 * C.a x.1) l k) • (dn (p (i + 1)) x.2 * dn (p i) x.1 * ↑(↑1 * C.e) • 1) - (∑ σ, ↑((C.c σ.2 * C.a σ.1) l k) • (dn (p (i + 1)) σ.2 * dn (p i) σ.1) - ∑ σ, ↑((C.a σ.2 * C.c σ.1) l k) • (dn (p (i + 1)) σ.2 * dn (p i) σ.1)) = …
  simp only [cres, Matrix.sub_apply, Complex.ofReal_sub, sub_smul, sum_sub_distrib, ← Fintype.sum_prod_type', smul_sum]
  simp [Matrix.sum_apply, sum_smul, smul_smul, mul_comm, Fintype.sum_prod_type_right (α₁ := S × S), -Complex.coe_smul]

lemma tele (P : Path p 1000) (n) (hn : n ≤ 900) (i) : Row (C.o (C.Tm p i n)) (n * 5.001e-6) := by
  induction n generalizing i with
  --> hn : 0 ≤ 900  ⊢ Row (C.o (C.Tm p i 0)) (↑0 * 5001e-9)
  | zero => simp [Row, o, Tm, Hp]
  | succ n ih =>
    --> ih : n ≤ 900 → ∀ (i : ℕ), Row (C.o (C.Tm p i n)) (↑n * 5001e-9);  hn : n + 1 ≤ 900
    --> ⊢ Row (C.o (C.Tm p i (n + 1))) (↑(n + 1) * 5001e-9)
    have h1 : Row (C.o (C.Tm p i 1)) 5e-6 := .of_sq (by norm_num) fun η => by
      --> η : B × B → Vec V  ⊢ ‖∑ i_1, (C.o (C.Tm p i 1) i_1) (η i_1)‖ ^ 2 ≤ 5e-6 ^ 2 * NN η
      have := cs_vec (fun x : (B × B) × S × S => C.lam x.1.1 * cres C.a C.c C.e x.2.1 x.2.2 x.1.1 x.1.2)
        fun x => dn (p (i + 1)) x.2.2 (dn (p i) x.2.1 (η x.1))
      --> this : ‖∑ i_1, ↑(C.lam i_1.1.1 * cres C.a C.c C.e i_1.2.1 i_1.2.2 i_1.1.1 i_1.1.2) • (dn (p (i + 1)) i_1.2.2) ((dn (p i) i_1.2.1) (η i_1.1))‖ ^ 2 ≤ (∑ i, (C.lam i.1.1 * cres C.a C.c C.e i.2.1 i.2.2 i.1.1 i.1.2) ^ 2) * NN fun x => (dn (p (i + 1)) x.2.2) ((dn (p i) x.2.1) (η x.1))
      simp only [NN, Fintype.sum_prod_type (α₁ := B × B)] at this
      --> this : ‖∑ x, ∑ x_1, ↑(C.lam x.1 * cres C.a C.c C.e x_1.1 x_1.2 x.1 x.2) • (dn (p (i + 1)) x_1.2) ((dn (p i) x_1.1) (η x))‖ ^ 2 ≤ (∑ x, ∑ x_1, (C.lam x.1 * cres C.a C.c C.e x_1.1 x_1.2 x.1 x.2) ^ 2) * ∑ x, ∑ x_1, ‖(dn (p (i + 1)) x_1.2) ((dn (p i) x_1.1) (η x))‖ ^ 2
      grw [C.res] at this
      --> this : … ≤ 5e-6 ^ 2 * …
      simpa [o, C.Tm_one P, smul_sum, mul_smul, Fintype.sum_prod_type, dn_norm, NN] using this
    have h2 := C.row_vac (i := i + 1 + 1) (n := n) P le_rfl h1 (by omega) fun l hl s j k => by
      --> l : ℕ;  hl : l < n;  s : S;  j k : B  ⊢ Commute (dn (p (i + 1 + 1 + l)) s) (C.Tm p i 1 j k)
      rw [C.Tm_one P]
      --> ⊢ Commute (dn (p (i + 1 + 1 + l)) s) (∑ σ, ↑(cres C.a C.c C.e σ.1 σ.2 j k) • (dn (p (i + 1)) σ.2 * dn (p i) σ.1))
      exact .sum_right _ _ _ fun _ _ => ((P.comm (dn_pw ..) (dn_pw ..)).mul_right (P.comm (dn_pw ..) (dn_pw ..))).smul_right _
    --> h2 : Row (C.o (C.vac p (i + 1 + 1) n * C.Tm p i 1)) (5e-6 * 1.0002)
    refine ((C.row_right (ih (by omega) (i + 1)) p i 1).add h2).congr (fun α => ?_) (by push_cast; /-> ⊢ ↑n * 5001e-9 + 5e-6 * 1.0002 ≤ (↑n + 1) * 5001e-9 -/ linarith)
    --> α : B × B
    --> ⊢ C.o (C.Tm p i (n + 1)) α = C.o (C.Tm p (i + 1) n * C.vac p i 1) α + C.o (C.vac p (i + 1 + 1) n * C.Tm p i 1) α
    simp only [o, ← smul_add, ← Matrix.add_apply]
    --> ⊢ ↑(C.lam α.1) • C.Tm p i (n + 1) α.1 α.2 = ↑(C.lam α.1) • (C.Tm p (i + 1) n * C.vac p i 1 + C.vac p (i + 1 + 1) n * C.Tm p i 1) α.1 α.2
    refine congrArg (fun M : OM B V => _ • M _ _) ?_
    --> ⊢ C.Tm p i (n + 1) = C.Tm p (i + 1) n * C.vac p i 1 + C.vac p (i + 1 + 1) n * C.Tm p i 1
    have h3 : Hp p i (n + 1) - (((n + 1 : ℕ) * C.e : ℝ) : ℂ) • 1 =
        Hp p (i + 1) n - ((n * C.e : ℝ) : ℂ) • 1 + (Hp p i 1 - (((1 : ℕ) * C.e : ℝ) : ℂ) • 1) := by
      rw [Hp_succ]; simp only [Hp, sum_range_one, add_zero]; push_cast; /-> ⊢ ∑ k ∈ range n, hh (p (i + 1 + k)) (p (i + 1 + k + 1)) + hh (p i) (p (i + 1)) - ((↑n + 1) * ↑C.e) • 1 = ∑ k ∈ range n, hh (p (i + 1 + k)) (p (i + 1 + k + 1)) - (↑n * ↑C.e) • 1 + (hh (p i) (p (i + 1)) - (1 * ↑C.e) • 1) -/ module
    have h4 : Commute (.scalar B (Hp p (i + 1) n - ((n * C.e : ℝ) : ℂ) • 1)) (om (p i) C.a) := Matrix.ext fun l k => by
      --> l k : B
      --> ⊢ ((Matrix.scalar B) (Hp p (i + 1) n - ↑(↑n * C.e) • 1) * om (p i) C.a) l k = (om (p i) C.a * (Matrix.scalar B) (Hp p (i + 1) n - ↑(↑n * C.e) • 1)) l k
      simp only [Matrix.scalar_apply, Matrix.mul_diagonal, Matrix.diagonal_mul]
      --> ⊢ (Hp p (i + 1) n - ↑(↑n * C.e) • 1) * om (p i) C.a l k = om (p i) C.a l k * (Hp p (i + 1) n - ↑(↑n * C.e) • 1)
      exact P.comm (loc_sub (Hp_pw p (i + 1) n) (loc_smul loc_one _)) (om_pw p i ..)
    simp only [Tm, h3, map_add, vac, seg_succ', seg_zero, one_mul, sub_mul, mul_sub, mul_add, mul_assoc, h4.eq,
      show i + (n + 1) = i + 1 + n by omega]
    abel

lemma tele' (P : Path p 1000) (P' : Path p' 1000) (D : p' = p ∨ Apart p p') (i) :
    let s := C.strand p i (p' (i + 231))
    Row (fun α => s C.a C.a α * (Hp p i 230 + hh (p (i + 230)) (p' (i + 231))) -
      (((231 * C.e : ℝ) : ℂ) • s C.a C.a α + (s C.a C.c α - s C.c C.a α))) 1.156e-3 ∧ Row (s C.a C.a) 1.001 := by
  let q (j) := if j < i + 231 then p j else p' j
  have Q : Path q 1000 := fun a b => by
    --> a b : ℕ  ⊢ q a = q b → a < b + 1000 → b < a + 1000 → a = b
    have := P a b; have := P' a b
    --> this✝ : p a = p b → a < b + 1000 → b < a + 1000 → a = b
    --> this : p' a = p' b → a < b + 1000 → b < a + 1000 → a = b
    rcases D with rfl | D
    --> P : Path p' 1000
    · grind
    --> D : Apart p p'
    · have := D a b; have := D b a; /-> this✝ : p a = p' b → a + 1000 ≤ b ∨ b + 1000 ≤ a;  this : p b = p' a → b + 1000 ≤ a ∨ a + 1000 ≤ b -/ grind
  have h0 : C.vac q (i + 1) 230 = C.vac p (i + 1) 230 := seg_congr fun k hk => ⟨if_pos (by omega), rfl⟩
  have h1 : C.vac q i 231 = C.vac p (i + 1) 230 * om (p i) C.a := by rw [← h0, vac, seg_succ']; /-> ⊢ seg q (fun x => C.a) (i + 1) 230 * om (q i) C.a = C.vac q (i + 1) 230 * om (p i) C.a -/ simp [q]
  have h2 : C.vac q (i + 1) 231 = om (p' (i + 231)) C.a * C.vac p (i + 1) 230 := by rw [← h0, vac, seg_succ]; /-> ⊢ om (q (i + 1 + 230)) C.a * seg q (fun x => C.a) (i + 1) 230 = om (p' (i + 231)) C.a * C.vac q (i + 1) 230 -/ simp [q]
  refine ⟨(C.tele Q 231 (by omega) i).congr (fun α => ?_) (by norm_num),
    (C.row_right C.row_one q i (231 + 1)).congr (fun α => ?_) (by norm_num)⟩
  --> α : B × B
  --> ⊢ C.strand p i (p' (i + 231)) C.a C.a α * … - (↑(231 * C.e) • C.strand p i (p' (i + 231)) C.a C.a α + (C.strand p i (p' (i + 231)) C.a C.c α - C.strand p i (p' (i + 231)) C.c C.a α)) = C.o (C.Tm q i 231) α
  · simp only [Tm, o, Matrix.sub_apply, Matrix.scalar_apply, Matrix.mul_diagonal, seg_succ 231, h1, h2, strand, ← mul_assoc]
    rw [Hp.eq_1 q, sum_range_succ, sum_congr rfl (g := fun k => hh (p (i + k)) (p (i + k + 1))) (by grind), ← Hp]
    simp [q, mul_sub, -Complex.coe_smul]; module
  --> α : B × B  ⊢ C.strand p i (p' (i + 231)) C.a C.a α = C.o (1 * C.vac q i (231 + 1)) α
  · simp [strand, seg_succ 231, h1, mul_assoc, q]

def pads (p : ℕ → V) (i j : ℕ) (α γ : B × B) : Op V := C.w p j 230 (α.1, γ.1) * C.w p i 230 (γ.2, α.2)
lemma pads_le (P : Path p 1000) (i j ψ) : ∑ α, ∑ γ, ‖C.pads p i j α γ ψ‖ ^ 2 ≤ ‖ψ‖ ^ 2 := by
  refine le_trans (le_of_eq ?_) ((sum_le_sum fun α _ => C.Pn_le P j 230 (C.w p i 230 α ψ)).trans (C.Pn_le P i 230 ψ))
  --> ⊢ ∑ α, ∑ γ, ‖(C.pads p i j α γ) ψ‖ ^ 2 = ∑ i_1, C.Pn p j 230 ((C.w p i 230 i_1) ψ)
  simp only [Pn, pads, ContinuousLinearMap.mul_apply]
  --> ⊢ ∑ x, ∑ x_1, ‖(C.w p j 230 (x.1, x_1.1)) ((C.w p i 230 (x_1.2, x.2)) ψ)‖ ^ 2 = ∑ i_1, ∑ α, ‖(C.w p j 230 α) ((C.w p i 230 i_1) ψ)‖ ^ 2
  rw [Fintype.sum_prod_type_right, Fintype.sum_prod_type_right]; simp only [Fintype.sum_prod_type]
  --> ⊢ ∑ x, ∑ x_1, ∑ x_2, ∑ x_3, ‖(C.w p j 230 (x_1, x_2)) ((C.w p i 230 (x_3, x)) ψ)‖ ^ 2 = ∑ x, ∑ x_1, ∑ x_2, ∑ y, ‖(C.w p j 230 (x_2, y)) ((C.w p i 230 (x_1, x)) ψ)‖ ^ 2
  exact sum_congr rfl fun _ _ => sum_comm_cycle
lemma w_pads (P : Path p 1000) (i d j n) (α) (h : j = i + 230 + d ∧ n = d + 460 ∧ d ≤ 500 := by omega) :
    C.w p i n α = ∑ γ, C.o (C.vac p (i + 230) d) γ * C.pads p i j α γ := by
  rw [C.w_split i d j n α.1 α.2]
  --> ⊢ ∑ α_1, C.w p j 230 (α.1, α_1.1) * C.o (C.vac p (i + 230) d) α_1 * C.w p i 230 (α_1.2, α.2) = …
  refine sum_congr rfl fun γ _ => ?_
  --> γ : B × B;  x✝ : γ ∈ univ
  --> ⊢ C.w p j 230 (α.1, γ.1) * C.o (C.vac p (i + 230) d) γ * C.w p i 230 (γ.2, α.2) = …
  rw [o, (P.comm (C.w_pw p j 230 _) (loc_smul (seg_pw p _ (i + 230) d ..) _)).eq, mul_assoc, pads]

lemma pads_two (P : Path p 1000) (P' : Path p' 1000) (D : Apart p p') {i A} (hA : PW2 p p' (i + 230) (i + 462) A)
    (h : Row (fun γ : (B × B) × B × B => C.o (C.vac p (i + 230) 232) γ.1 * C.o (C.vac p' (i + 230) 232) γ.2 * A) c) (ψ) :
    NN (fun α : (B × B) × B × B => (C.w p i 692 α.1 * C.w p' i 692 α.2) (A ψ)) ≤ c ^ 2 * ‖ψ‖ ^ 2 := by
  have h1 (α γ) : Commute (C.pads p i (i + 462) α γ) A := .mul_left (hA.comm P D (C.w_pw ..)) (hA.comm P D (C.w_pw ..))
  have h2 (α γ) : Commute (C.pads p' i (i + 462) α γ) A :=
    .mul_left (hA.symm.comm P' D.symm (C.w_pw ..)) (hA.symm.comm P' D.symm (C.w_pw ..))
  have h3 (α γ δ) : Commute (C.pads p i (i + 462) α γ) (C.o (C.vac p' (i + 230) 232) δ) :=
    .smul_right (.mul_left (D.comm (C.w_pw ..) (seg_pw ..)) (D.comm (C.w_pw ..) (seg_pw ..))) _
  refine le_trans (le_of_eq ?_) ((sum_le_sum (s := univ) fun (α : (B × B) × B × B) _ =>
    h.sq fun γ => C.pads p i (i + 462) α.1 γ.1 (C.pads p' i (i + 462) α.2 γ.2 ψ)).trans ?_)
  --> ⊢ … = ∑ i_1, ‖∑ i_2, (C.o (C.vac p (i + 230) 232) i_2.1 * C.o (C.vac p' (i + 230) 232) i_2.2 * A) ((C.pads p i (i + 462) i_1.1 i_2.1) ((C.pads p' i (i + 462) i_1.2 i_2.2) ψ))‖ ^ 2
  · refine sum_congr rfl fun α _ => congrArg (‖·‖ ^ 2) ?_
    --> α : (B × B) × B × B;  x✝ : α ∈ univ
    --> ⊢ (fun α => …) α = ∑ i_1, (C.o (C.vac p (i + 230) 232) i_1.1 * C.o (C.vac p' (i + 230) 232) i_1.2 * A) ((C.pads p i (i + 462) α.1 i_1.1) ((C.pads p' i (i + 462) α.2 i_1.2) ψ))
    dsimp only
    --> ⊢ (C.w p i 692 α.1 * C.w p' i 692 α.2) (A ψ) = ∑ i_1, (C.o (C.vac p (i + 230) 232) i_1.1 * C.o (C.vac p' (i + 230) 232) i_1.2 * A) ((C.pads p i (i + 462) α.1 i_1.1) ((C.pads p' i (i + 462) α.2 i_1.2) ψ))
    rw [C.w_pads P i 232 (i + 462) 692 _, C.w_pads P' i 232 (i + 462) 692 _, sum_mul_sum, ← Fintype.sum_prod_type']
    --> ⊢ (∑ x, C.o (C.vac p (i + 230) 232) x.1 * C.pads p i (i + 462) α.1 x.1 * (C.o (C.vac p' (i + 230) 232) x.2 * C.pads p' i (i + 462) α.2 x.2)) (A ψ) = …
    simp only [ContinuousLinearMap.sum_apply, ContinuousLinearMap.mul_apply, comm_app (h1 ..), comm_app (h2 ..),
      comm_app (h3 ..)]
  --> ⊢ (∑ i_1, c ^ 2 * NN fun γ => (C.pads p i (i + 462) i_1.1 γ.1) ((C.pads p' i (i + 462) i_1.2 γ.2) ψ)) ≤ c ^ 2 * ‖ψ‖ ^ 2
  rw [← mul_sum]; gcongr
  --> ⊢ (∑ i_1, NN fun γ => (C.pads p i (i + 462) i_1.1 γ.1) ((C.pads p' i (i + 462) i_1.2 γ.2) ψ)) ≤ ‖ψ‖ ^ 2
  refine le_trans (le_of_eq ?_) ((sum_le_sum fun _ _ => sum_le_sum fun _ _ => C.pads_le P i (i + 462) _).trans
    (C.pads_le P' i (i + 462) ψ))
  --> ⊢ … = ∑ i_1, ∑ i_2, ∑ α, ∑ γ, ‖(C.pads p i (i + 462) α γ) ((C.pads p' i (i + 462) i_1 i_2) ψ)‖ ^ 2
  simp only [NN, Fintype.sum_prod_type_right (α₁ := B × B)]
  --> ⊢ ∑ x, ∑ x_1, ∑ x_2, ∑ x_3, ‖(C.pads p i (i + 462) x_1 x_3) ((C.pads p' i (i + 462) x x_2) ψ)‖ ^ 2 = …
  exact sum_congr rfl fun _ _ => sum_comm

lemma twist_row (P : Path p 1000) (P' : Path p' 1000) (D : Apart p p') (i) : ∃ U : unitary (Op V),
    PW2 p p' (i + 1) (i + 231) U.1 ∧
    Row (fun γ : (B × B) × B × B => C.o (C.vac p i 232) γ.1 * C.o (C.vac p' i 232) γ.2 *
      (adU U (Hl p p' i + Hl p' p i) - (Hl p p i + Hl p' p' i))) 0.0066 := by
  obtain ⟨U, h1, h2⟩ := C.swap P P' D i
  --> U : ↥(unitary (Op V));  h1 : PW2 p p' (i + 1) (i + 231) ↑U
  --> h2 : ∀ X ∈ [C.a, C.c], ∀ Y ∈ [C.a, C.c], ∀ X' ∈ [C.a, C.c], ∀ Y' ∈ [C.a, C.c], Row (fun γ => C.strand p i (p (i + 231)) X Y γ.1 * C.strand p' i (p' (i + 231)) X' Y' γ.2 * ↑U - C.strand p i (p' (i + 231)) X Y' (γ.2.1, γ.1.2) * C.strand p' i (p (i + 231)) X' Y (γ.1.1, γ.2.2)) 18e-7
  refine ⟨U, h1, ?_⟩
  --> ⊢ Row (fun γ => C.o (C.vac p i 232) γ.1 * C.o (C.vac p' i 232) γ.2 * ((adU U) (Hl p p' i + Hl p' p i) - (Hl p p i + Hl p' p' i))) 66e-4
  have m (p q : ℕ → V) (X Y γ) : C.strand p i (q (i + 231)) X Y γ ∈ Loc (insert (q (i + 231)) (p '' Set.Ico i (i + 231))) := by
    simp only [strand, o, Matrix.mul_apply]
    --> ⊢ ↑(C.lam γ.1) • ∑ j, (∑ j_1, om (q (i + 231)) Y γ.1 j_1 * C.vac p (i + 1) 230 j_1 j) * om (p i) X j γ.2 ∈ …
    exact loc_smul (loc_sum fun _ _ => loc_mul (loc_sum fun _ _ => loc_mul (loc_mono (om_pw ..) (by grind))
      (loc_mono (seg_pw ..) (by grind))) (loc_mono (om_pw ..) (by grind))) _
  have h3 (q q' : ℕ → V) (h : q = p ∧ q' = p' ∨ q = p' ∧ q' = p) :
      let s := C.strand p i (q (i + 231)); let s' := C.strand p' i (q' (i + 231))
      Row (fun γ : (B × B) × B × B => s C.a C.a γ.1 * s' C.a C.a γ.2 * (Hl p q i + Hl p' q' i - ((462 * C.e : ℝ) : ℂ) • 1) -
        ((s C.a C.c γ.1 - s C.c C.a γ.1) * s' C.a C.a γ.2 + s C.a C.a γ.1 * (s' C.a C.c γ.2 - s' C.c C.a γ.2))) 2.32e-3 := by
    have a := C.tele' (p' := q) P (by grind) (by grind) i
    --> a : have s := C.strand p i (q (i + 231)); Row (fun α => s C.a C.a α * (Hp p i 230 + hh (p (i + 230)) (q (i + 231))) - (↑(231 * C.e) • s C.a C.a α + (s C.a C.c α - s C.c C.a α))) 1156e-6 ∧ Row (s C.a C.a) 1.001
    have b := C.tele' (p' := q') P' (by grind) (by have := D.symm; grind) i
    --> b : have s := C.strand p' i (q' (i + 231)); Row (fun α => s C.a C.a α * (Hp p' i 230 + hh (p' (i + 230)) (q' (i + 231))) - (↑(231 * C.e) • s C.a C.a α + (s C.a C.c α - s C.c C.a α))) 1156e-6 ∧ Row (s C.a C.a) 1.001
    refine ((a.1.prod b.2).add (a.2.prod b.1)).congr (fun γ => ?_) (by norm_num)
    --> γ : (B × B) × B × B  ⊢ (long)
    have := (loc_comm (Hl_mem p q i) (m p' q' C.a C.a γ.2) (by
      --> ⊢ ∀ x ∈ insert (q (i + 231)) (p '' Set.Ico i (i + 231)), x ∉ insert (q' (i + 231)) (p' '' Set.Ico i (i + 231))
      unfold Path at P P'; unfold Apart at D; clear * - P P' D h; rcases h with ⟨rfl, rfl⟩ | ⟨rfl, rfl⟩ <;> grind)).eq
    --> this : Hl p q i * C.strand p' i (q' (i + 231)) C.a C.a γ.2 = C.strand p' i (q' (i + 231)) C.a C.a γ.2 * Hl p q i
    --> ⊢ (long)
    simp only [← Hl.eq_1]
    simp only [mul_sub, sub_mul, mul_add, add_mul, mul_assoc, this, mul_smul_comm, smul_mul_assoc, mul_one]
    push_cast; module
  simp only [List.forall_mem_cons] at h2
  have hU : ‖U.1‖ ≤ 1 := (CStarRing.norm_coe_unitary U).le
  have h4 : ‖Hl p p' i + Hl p' p i - ((462 * C.e : ℝ) : ℂ) • 1‖ ≤ 1017 := by
    grw [norm_sub_le, norm_add_le, Hl_le, Hl_le, norm_smul]; simp; /-> ⊢ 277.2 + 277.2 + 462 * |C.e| ≤ 1017 -/ linarith [C.he]
  refine (((((h2.1.1.1.1.mul h4).add ((h3 p' p (by simp)).comp (σ := fun α => ((α.2.1, α.1.2), α.1.1, α.2.2)) fun _ => rfl)).sub ((h3 p p' (by simp)).mul hU)).sub
    ((h2.1.2.1.1.1.sub h2.2.1.1.1.1).add (h2.1.1.1.2.1.sub h2.1.1.2.1.1))).mul ((norm_star _).trans_le hU)).congr
    (fun γ => ?_) (by norm_num)
  --> γ : (B × B) × B × B  ⊢ (long)
  have this (p : ℕ → V) : C.o (C.vac p i 232) = C.strand p i (p (i + 231)) C.a C.a := by
    rw [vac, seg_succ, seg_succ', ← mul_assoc, strand]
  simp only [this, adU_apply]
  generalize Hl p p' i + Hl p' p i = H; generalize Hl p p i + Hl p' p' i = H'
  --> H H' : Op V  ⊢ (long)
  simp only [mul_sub, sub_mul, add_mul, mul_assoc, U.2.2, mul_smul_comm, smul_mul_assoc, mul_one]
  module
end Coarse

end Sg
end
end

section -- G.Pants

set_option maxHeartbeats 400000
set_option synthInstance.maxHeartbeats 200000
set_option autoImplicit false
set_option maxSynthPendingDepth 3
noncomputable section
namespace Sg
open Finset Function
open scoped ComplexInnerProductSpace ComplexConjugate

variable {V B : Type} [Fintype V] [DecidableEq V] [Fintype B] [DecidableEq B] {p p' : ℕ → V} {Z : ℕ} {e : ℝ} {nx : V → V}
  {φ φ₁ φ₂ : Vec V}

lemma Path.mono {Z'} (P : Path p Z) (h : Z' ≤ Z := by omega) : Path p Z' := fun i j e _ _ => P i j e (by omega) (by omega)

/-- Replacing a zone by the state `u` cannot go below the ground energy. -/
lemma zone (G : Ground (Ham nx) e φ) (hi : Injective nx) (P : Path p Z) (hp : ∀ j, nx (p j) = p (j + 1))
    {u : Vec (Fin Z)} (hu : ‖u‖ = 1) (ψ) :
    ev (Hp p 1 (Z - 1)) ψ ≤ ev (Ham nx) ψ + (4.8 + ev (Hopen Z) u - e) * ‖ψ‖ ^ 2 := by
  let f (k : Fin Z) := p (1 + k)
  have hf : Injective f := fun a b e => by have := P _ _ e; /-> G : Ground (Ham nx) e✝ φ;  a b : Fin Z;  e : f a = f b;  this : 1 + ↑a < 1 + ↑b + Z → 1 + ↑b < 1 + ↑a + Z → 1 + ↑a = 1 + ↑b  ⊢ a = b -/ omega
  let K (s) := emb f (kb u (ket s))
  have h0 (A) : ∑ s, star (K s) * emb f A * K s = ⟪u, A u⟫ • 1 := by
    simp only [K, ← map_star, ← map_mul, ← map_sum, mul_assoc, kb_star]
    --> ⊢ (emb f) (∑ x, kb (ket x) u * (A * kb u (ket x))) = ⟪u, A u⟫ • 1
    simp only [mul_kb A, kb_mul, ← smul_sum, sum_kb, map_smul, emb_one hf]
  have h1 (A) : ∑ s, ev (emb f A) (K s ψ) = ev A u * ‖ψ‖ ^ 2 := by
    simp only [← ev_conj, ← ev_sum, h0]
    --> ⊢ ev (⟪u, A u⟫ • 1) ψ = ev A u * ‖ψ‖ ^ 2
    rw [ev, ContinuousLinearMap.smul_apply, inner_smul_right, ContinuousLinearMap.one_apply, inner_self',
      Complex.re_mul_ofReal, ev]
  have h2 : ∑ s, ‖K s ψ‖ ^ 2 = ‖ψ‖ ^ 2 := by simpa [emb_one hf, ev_one, hu] using h1 1
  have h3 : emb f (Hopen Z) = Hp p 1 (Z - 1) := (map_sum ..).trans <| sum_congr rfl fun k hk => by
    --> k : ℕ;  hk : k ∈ range (Z - 1)  ⊢ (emb f) (pad Z k hb) = hh (p (1 + k)) (p (1 + k + 1))
    rw [pad, dif_pos (by grind), emb_comp hf]
    --> ⊢ (emb (f ∘ fun i => ⟨k + ↑i, ⋯⟩)) hb = hh (p (1 + k)) (p (1 + k + 1))
    exact congrArg (emb · hb) (by simp [funext_iff, f, add_assoc])
  let δ (x) := ∑ s, ev (hh x (nx x)) (K s ψ) - ev (hh x (nx x)) ψ
  let X := (range (Z - 1)).image fun k => p (1 + k)
  have h4 : e * ‖ψ‖ ^ 2 - ev (Ham nx) ψ ≤ ∑ x, δ x := by
    simp only [δ, sum_sub_distrib]; rw [sum_comm, ← h2, mul_sum]; simp only [← ev_sum]
    --> ⊢ ∑ i, e * ‖(K i) ψ‖ ^ 2 - ev (Ham nx) ψ ≤ ∑ x, ev (∑ i, hh i (nx i)) ((K x) ψ) - ev (∑ i, hh i (nx i)) ψ
    exact sub_le_sub_right (sum_le_sum fun _ _ => G.le _) _
  have h5 : ∑ x ∈ X, δ x = ev (Hopen Z) u * ‖ψ‖ ^ 2 - ev (Hp p 1 (Z - 1)) ψ := by
    rw [P.sum _ _ (by omega), ← h1, h3]; simp only [δ, sum_sub_distrib, Hp, ev_sum, hp]; /-> ⊢ ∑ x ∈ range (Z - 1), ∑ x_1, ev (hh (p (1 + x)) (p (1 + x + 1))) ((K x_1) ψ) - ∑ x ∈ range (Z - 1), ev (hh (p (1 + x)) (p (1 + x + 1))) ψ = ∑ s, ∑ i ∈ range (Z - 1), ev (hh (p (1 + i)) (p (1 + i + 1))) ((K s) ψ) - ∑ x ∈ range (Z - 1), ev (hh (p (1 + x)) (p (1 + x + 1))) ψ -/ rw [sum_comm]
  have h6 (x) (hx : x ∈ Xᶜ) (h : x ∉ Xᶜ ∩ {p 0, p Z}) : δ x = 0 := by
    have h7 (k) (hk : k ≤ Z) : p k ≠ x := by
      simp [X] at hx h; have := hx (k - 1); clear * - this hx h hk; /-> hx : ∀ x_1 < Z - 1, ¬p (1 + x_1) = x;  h : (∀ x_1 < Z - 1, ¬p (1 + x_1) = x) → ¬x = p 0 ∧ ¬x = p Z;  this : k - 1 < Z - 1 → ¬p (1 + (k - 1)) = x -/ grind
    have this (s) : Commute (K s) (hh x (nx x)) := emb_comm (f := f) (g := ![x, nx x]) (fun k => Fin.forall_fin_two.2
      ⟨h7 _ (by omega), fun e => h7 k (by omega) (hi (by rw [hp, add_comm]; exact e))⟩) ..
    have h0 := h0 1
    --> h0 : ∑ s, star (K s) * (emb f) 1 * K s = ⟪u, 1 u⟫ • 1
    simp [emb_one hf, hu] at h0
    --> h0 : ∑ x, star (K x) * K x = 1
    simp only [δ, ← ev_conj, ← ev_sum, ← (this _).right_comm, ← sum_mul, h0, one_mul, sub_self]
  have h7 (x) : δ x ≤ 2.4 * ‖ψ‖ ^ 2 := by
    simp only [δ]; grw [sum_le_sum fun _ _ => (abs_le.1 (abs_ev_le (hh_le ..) _)).2, ← mul_sum, h2]
    --> ⊢ 1.2 * ‖ψ‖ ^ 2 - ev (hh x (nx x)) ψ ≤ 2.4 * ‖ψ‖ ^ 2
    linarith [(abs_le.1 (abs_ev_le (hh_le x (nx x)) ψ)).1]
  rw [← sum_add_sum_compl X, h5, ← sum_subset inter_subset_left h6] at h4
  --> h4 : e * ‖ψ‖ ^ 2 - ev (Ham nx) ψ ≤ ev (Hopen Z) u * ‖ψ‖ ^ 2 - ev (Hp p 1 (Z - 1)) ψ + ∑ x ∈ Xᶜ ∩ {p 0, p Z}, δ x
  grw [sum_le_sum fun x _ => h7 x, sum_const, nsmul_eq_mul, card_le_card inter_subset_right, card_le_two] at h4
  --> h4 : e * ‖ψ‖ ^ 2 - ev (Ham nx) ψ ≤ ev (Hopen Z) u * ‖ψ‖ ^ 2 - ev (Hp p 1 (Z - 1)) ψ + ↑2 * (2.4 * ‖ψ‖ ^ 2)
  push_cast at h4; /-> h4 : e * ‖ψ‖ ^ 2 - ev (Ham nx) ψ ≤ ev (Hopen Z) u * ‖ψ‖ ^ 2 - ev (Hp p 1 (Z - 1)) ψ + 2 * (2.4 * ‖ψ‖ ^ 2) -/ linarith

/-- The form `A` is small on the span of two vectors. -/
def Small (A : Op V) (φ₁ φ₂ : Vec V) : Prop :=
  ∀ α β : ℂ, ‖α • φ₁ + β • φ₂‖ ^ 2 = ‖α • φ₁‖ ^ 2 + ‖β • φ₂‖ ^ 2 → |ev A (α • φ₁ + β • φ₂)| ≤ 0.065 * ‖α • φ₁ + β • φ₂‖ ^ 2

namespace Coarse
variable (C : Coarse B)

lemma twist (hi : Injective nx) (P : Path p 1000) (P' : Path p' 1000) (D : Apart p p') (hp : ∀ j, nx (p j) = p (j + 1))
    (hp' : ∀ j, nx (p' j) = p' (j + 1)) (i) : ∃ U : unitary (Op V), PW2 p p' (i + 231) (i + 461) U.1 ∧
    ∃ Q : Op V, (∀ ψ, ‖Q ψ‖ ^ 2 ≤ C.Qn p i ψ + C.Qn p' i ψ) ∧
    ∀ ψ, |ev (adU U (Ham (Equiv.swap (p (i + 461)) (p' (i + 461)) ∘ nx)) - Ham nx) ψ| ≤
      2 * 0.0066 * ‖ψ‖ ^ 2 + 1109 * ‖Q ψ‖ ^ 2 := by
  obtain ⟨U, h1, h2⟩ := C.twist_row P P' D (i + 230)
  --> U : ↥(unitary (Op V));  h1 : PW2 p p' (i + 230 + 1) (i + 230 + 231) ↑U
  --> h2 : Row (fun γ => C.o (C.vac p (i + 230) 232) γ.1 * C.o (C.vac p' (i + 230) 232) γ.2 * ((adU U) (Hl p p' (i + 230) + Hl p' p (i + 230)) - (Hl p p (i + 230) + Hl p' p' (i + 230)))) 66e-4
  refine ⟨U, h1, ?_⟩
  --> ⊢ ∃ Q, (∀ (ψ : Vec V), ‖Q ψ‖ ^ 2 ≤ C.Qn p i ψ + C.Qn p' i ψ) ∧ ∀ (ψ : Vec V), |ev ((adU U) (Ham (⇑(Equiv.swap (p (i + 461)) (p' (i + 461))) ∘ nx)) - Ham nx) ψ| ≤ 2 * 66e-4 * ‖ψ‖ ^ 2 + 1109 * ‖Q ψ‖ ^ 2
  have e {p p'} (P : Path p 1000) (D : Apart p p') (hp : ∀ j, nx (p j) = p (j + 1)) :
      ∑ k ∈ range 231, hh (p (i + 230 + k)) ((Equiv.swap (p (i + 461)) (p' (i + 461)) ∘ nx) (p (i + 230 + k))) =
      Hl p p' (i + 230) ∧ ∑ k ∈ range 231, hh (p (i + 230 + k)) (nx (p (i + 230 + k))) = Hl p p (i + 230) := by
    simp only [sum_range_succ _ 230, comp_apply, hp]
    --> ⊢ ∑ x ∈ range 230, hh (p (i + 230 + x)) (… (p (i + 230 + x + 1))) + hh (p (i + 230 + 230)) ((Equiv.swap (p (i + 461)) (p' (i + 461))) (p (i + 230 + 230 + 1))) = Hl p p' (i + 230) ∧ ∑ x ∈ range 230, hh (p (i + 230 + x)) (p (i + 230 + x + 1)) + hh (p (i + 230 + 230)) (p (i + 230 + 230 + 1)) = Hl p p (i + 230)
    refine ⟨congrArg₂ _ (sum_congr rfl fun k hk => ?_) (congrArg _ (Equiv.swap_apply_left ..)), rfl⟩
    --> k : ℕ;  hk : k ∈ range 230
    --> ⊢ hh (p (i + 230 + k)) (… (p (i + 230 + k + 1))) = hh (p (i + 230 + k)) (p (i + 230 + k + 1))
    rw [mem_range] at hk
    --> hk : k < 230
    rw [Equiv.swap_apply_of_ne_of_ne (fun e => by have := P _ _ e; omega) fun e => by have := D _ _ e; /-> e : p (i + 230 + k + 1) = p' (i + 461);  this : i + 230 + k + 1 + 1000 ≤ i + 461 ∨ i + 461 + 1000 ≤ i + 230 + k + 1  ⊢ False -/ omega]
  rw [Ham_diff ((range 231).image (fun k => p (i + 230 + k)) ∪ (range 231).image fun k => p' (i + 230 + k))]
  swap
  --> ⊢ ∀ x ∉ image (fun k => p (i + 230 + k)) (range 231) ∪ image (fun k => p' (i + 230 + k)) (range 231), … x = nx x ∧ Commute (↑U) (hh x (nx x))
  · intro x hx
    --> x : V
    --> hx : x ∉ image (fun k => p (i + 230 + k)) (range 231) ∪ image (fun k => p' (i + 230 + k)) (range 231)
    have h {p : ℕ → V} (hp : ∀ j, nx (p j) = p (j + 1)) (h : ∀ k < 231, p (i + 230 + k) ≠ x) (j) (h1 : i + 231 ≤ j)
        (h2 : j ≤ i + 461) : p j ≠ nx x ∧ (j < i + 461 → p j ≠ x) :=
      ⟨fun e => h (j - (i + 231)) (by omega) (hi (by rw [hp, ← e]; congr; omega)),
        fun _ e => h (j - (i + 230)) (by omega) (by rw [← e]; congr; omega)⟩
    simp at hx
    --> hx : (∀ x_1 < 231, ¬p (i + 230 + x_1) = x) ∧ ∀ x_1 < 231, ¬p' (i + 230 + x_1) = x
    have a := h hp hx.1; have b := h hp' hx.2
    --> a : ∀ (j : ℕ), i + 231 ≤ j → j ≤ i + 461 → p j ≠ nx x ∧ (j < i + 461 → p j ≠ x)
    --> b : ∀ (j : ℕ), i + 231 ≤ j → j ≤ i + 461 → p' j ≠ nx x ∧ (j < i + 461 → p' j ≠ x)
    refine ⟨Equiv.swap_apply_of_ne_of_ne (a _ (by omega) le_rfl).1.symm (b _ (by omega) le_rfl).1.symm,
      loc_comm h1 (hh_mem (R := {x, nx x}) (.inl rfl) (.inr rfl)) (by clear * - a b; /-> ⊢ ∀ x_1 ∈ p '' Set.Ico (i + 230 + 1) (i + 230 + 231) ∪ p' '' Set.Ico (i + 230 + 1) (i + 230 + 231), x_1 ∉ {x, nx x} -/ grind)⟩
  --> ⊢ ∃ Q, … ∧ ∀ (ψ : Vec V), |ev ((adU U) (∑ x ∈ image (fun k => p (i + 230 + k)) (range 231) ∪ image (fun k => p' (i + 230 + k)) (range 231), hh x (… x)) - ∑ x ∈ image (fun k => p (i + 230 + k)) (range 231) ∪ image (fun k => p' (i + 230 + k)) (range 231), hh x (nx x)) ψ| ≤ …
  have d : Disjoint ((range 231).image fun k => p (i + 230 + k)) ((range 231).image fun k => p' (i + 230 + k)) := by
    simp [disjoint_left]; intro a _ b _ e; have := D _ _ e.symm; /-> a : ℕ;  a✝¹ : a < 231;  b : ℕ;  a✝ : b < 231;  e : p' (i + 230 + b) = p (i + 230 + a);  this : i + 230 + a + 1000 ≤ i + 230 + b ∨ i + 230 + b + 1000 ≤ i + 230 + a  ⊢ False -/ omega
  simp only [sum_union d, P.sum _ 231 (by omega), P'.sum _ 231 (by omega)]
  --> ⊢ ∃ Q, … ∧ ∀ (ψ : Vec V), |ev ((adU U) (∑ k ∈ range 231, hh (p (i + 230 + k)) (… (p (i + 230 + k))) + ∑ k ∈ range 231, hh (p' (i + 230 + k)) ((⇑(Equiv.swap (p (i + 461)) (p' (i + 461))) ∘ nx) (p' (i + 230 + k)))) - (∑ k ∈ range 231, hh (p (i + 230 + k)) (nx (p (i + 230 + k))) + ∑ k ∈ range 231, hh (p' (i + 230 + k)) (nx (p' (i + 230 + k))))) ψ| ≤ …
  rw [(e P D hp).1, (e P D hp).2, Equiv.swap_comm, (e P' D.symm hp').1, (e P' D.symm hp').2]
  --> ⊢ ∃ Q, … ∧ ∀ (ψ : Vec V), |ev ((adU U) (Hl p p' (i + 230) + Hl p' p (i + 230)) - (Hl p p (i + 230) + Hl p' p' (i + 230))) ψ| ≤ …
  have n (ψ) : NN (fun α : (B × B) × B × B => (C.w p i 692 α.1 * C.w p' i 692 α.2) ψ) =
    ∑ β, C.Pn p i 692 (C.w p' i 692 β ψ) := Fintype.sum_prod_type_right _
  have m (q q') (h : (q = p ∨ q = p') ∧ (q' = p ∨ q' = p')) : PW2 p p' (i + 230) (i + 462) (Hl q q' (i + 230)) :=
    loc_mono (Hl_mem ..) (by clear * - h; /-> q q' : ℕ → V;  h : (q = p ∨ q = p') ∧ (q' = p ∨ q' = p')  ⊢ insert (q' (i + 230 + 231)) (q '' Set.Ico (i + 230) (i + 230 + 231)) ⊆ p '' Set.Ico (i + 230) (i + 462) ∪ p' '' Set.Ico (i + 230) (i + 462) -/ rcases h with ⟨rfl | rfl, rfl | rfl⟩ <;> grind)
  have mU : PW2 p p' (i + 230) (i + 462) U.1 := loc_mono h1 (by clear * -; /-> ⊢ p '' Set.Ico (i + 230 + 1) (i + 230 + 231) ∪ p' '' Set.Ico (i + 230 + 1) (i + 230 + 231) ⊆ p '' Set.Ico (i + 230) (i + 462) ∪ p' '' Set.Ico (i + 230) (i + 462) -/ grind)
  refine (quad_bound (sa_sub ((sa_add (Hl_sa ..) (Hl_sa ..)).map _) (sa_add (Hl_sa ..) (Hl_sa ..)))
    (fun ψ => (n ψ).trans_le ((sum_le_sum fun _ _ => C.Pn_le P i 692 _).trans (C.Pn_le P' i 692 ψ))) (by norm_num)
    (C.pads_two P P' D (loc_sub (loc_mul (loc_mul mU (add_mem (m _ _ (by simp)) (m _ _ (by simp)))) (loc_star mU))
      (add_mem (m _ _ (by simp)) (m _ _ (by simp)))) h2) ?_).imp fun Q h => ⟨fun ψ => (h.1 ψ).trans ?_, h.2⟩
  --> ⊢ ‖(adU U) (Hl p p' (i + 230) + Hl p' p (i + 230)) - (Hl p p (i + 230) + Hl p' p' (i + 230))‖ ≤ 1109
  · grw [norm_sub_le, NonUnitalStarAlgHom.norm_apply_le, norm_add_le_of_le (Hl_le ..) (Hl_le ..),
      norm_add_le_of_le (Hl_le ..) (Hl_le ..)]; /-> ⊢ 277.2 + 277.2 + (277.2 + 277.2) ≤ 1109 -/ norm_num
  --> Q : Op V
  --> h : (∀ (ψ : Vec V), ‖Q ψ‖ ^ 2 ≤ ‖ψ‖ ^ 2 - NN fun x => (C.w p i 692 x.1 * C.w p' i 692 x.2) ψ) ∧ ∀ (ψ : Vec V), |ev ((adU U) (Hl p p' (i + 230) + Hl p' p (i + 230)) - (Hl p p (i + 230) + Hl p' p' (i + 230))) ψ| ≤ 2 * 66e-4 * ‖ψ‖ ^ 2 + 1109 * ‖Q ψ‖ ^ 2
  --> ψ : Vec V
  --> ⊢ (‖ψ‖ ^ 2 - NN fun x => (C.w p i 692 x.1 * C.w p' i 692 x.2) ψ) ≤ C.Qn p i ψ + C.Qn p' i ψ
  have := C.ev_w P' (i := i) (n := 692) (A := 1 - C.PO p i 692) (sa_sub sa_one (C.PO_sa ..))
    (fun ψ => by simpa [ev_sub, ev_one, ev_PO] using C.Pn_le P i 692 ψ)
    (fun α => D.comm (loc_sub loc_one (C.PO_pw ..)) (C.w_pw ..)) ψ
  --> this : ∑ α, ev (1 - C.PO p i 692) ((C.w p' i 692 α) ψ) ≤ ev (1 - C.PO p i 692) ψ
  simp only [ev_sub, ev_one, ev_PO, sum_sub_distrib] at this
  --> this : ∑ x, ‖(C.w p' i 692 x) ψ‖ ^ 2 - ∑ x, C.Pn p i 692 ((C.w p' i 692 x) ψ) ≤ ‖ψ‖ ^ 2 - C.Pn p i 692 ψ
  rw [← Pn] at this
  --> this : C.Pn p' i 692 ψ - ∑ x, C.Pn p i 692 ((C.w p' i 692 x) ψ) ≤ ‖ψ‖ ^ 2 - C.Pn p i 692 ψ
  rw [n, Qn, Qn]; /-> ⊢ ‖ψ‖ ^ 2 - ∑ β, C.Pn p i 692 ((C.w p' i 692 β) ψ) ≤ ‖ψ‖ ^ 2 - C.Pn p i 692 ψ + (‖ψ‖ ^ 2 - C.Pn p' i 692 ψ) -/ linarith

def Trial (Z : ℕ) : Prop := ∃ u : Vec (Fin Z), ‖u‖ = 1 ∧ ev (Hopen Z) u ≤ Z * C.e + 1.3

lemma twist_small [Nonempty B] (hZ : Z = 2 ^ 31) (T : C.Trial Z) (G : Ground (Ham nx) e φ) (hi : Injective nx)
    (P : Path p Z) (P' : Path p' Z) (D : Apart p p') (hp : ∀ j, nx (p j) = p (j + 1)) (hp' : ∀ j, nx (p' j) = p' (j + 1))
    {ψ} (h1 : ‖ψ‖ = 1) (h2 : ev (Ham nx) ψ ≤ e + 1) : ∃ k ≤ 2076000000, ∃ U : unitary (Op V),
    PW2 p p' k (k + 230) U.1 ∧ Small (adU U (Ham (Equiv.swap (p (k + 230)) (p' (k + 230)) ∘ nx)) - Ham nx) φ ψ := by
  obtain ⟨u, hu, hu'⟩ := T
  --> u : Vec (Fin Z);  hu : ‖u‖ = 1;  hu' : ev (Hopen Z) u ≤ ↑Z * C.e + 1.3
  obtain ⟨K, hK⟩ : ∃ K, K = 3000000 := ⟨_, rfl⟩
  have d {p ψ} (P : Path p Z) (hp : ∀ j, nx (p j) = p (j + 1)) (h1 : ‖ψ‖ = 1) (h2 : ev (Ham nx) ψ ≤ e + 1) :
      ∑ k ∈ range K, C.Qn p (1 + k * 692) ψ ≤ 35 := by
    have a := C.density P K (n := Z - 2) (by omega) 1 ψ
    --> a : ∑ k ∈ range K, C.Qn p (1 + k * 692) ψ ≤ 2 * ev (C.Y p 1 (Z - 2)) ψ + (14 + ↑K * 1e-7) * ‖ψ‖ ^ 2
    have b := zone G hi P hp hu ψ
    --> b : ev (Hp p 1 (Z - 1)) ψ ≤ ev (Ham nx) ψ + (4.8 + ev (Hopen Z) u - e) * ‖ψ‖ ^ 2
    rw [show Z - 1 = Z - 2 + 1 by omega, Hp_succ, ev_add] at b
    --> b : ev (Hp p (1 + 1) (Z - 2)) ψ + ev (hh (p 1) (p (1 + 1))) ψ ≤ …
    have c := (abs_le.1 (abs_ev_le (hh_le (p 1) (p (1 + 1))) ψ)).1
    --> c : -(1.2 * ‖ψ‖ ^ 2) ≤ ev (hh (p 1) (p (1 + 1))) ψ
    rw [Y, ev_sub, ev_smul, ev_one, Nat.cast_sub (by omega), congrArg Nat.cast hK] at a
    --> a : … ≤ 2 * (ev (Hp p (1 + 1) (Z - 2)) ψ - (↑Z - ↑2) * C.e * ‖ψ‖ ^ 2) + (14 + ↑3000000 * 1e-7) * ‖ψ‖ ^ 2
    rw [h1] at a b c; push_cast at a; /-> a : … ≤ 2 * (ev (Hp p 2 (Z - 2)) ψ - (↑Z - 2) * C.e * 1 ^ 2) + (14 + 3000000 * 1e-7) * 1 ^ 2;  b : ev (Hp p (1 + 1) (Z - 2)) ψ + ev (hh (p 1) (p (1 + 1))) ψ ≤ ev (Ham nx) ψ + (4.8 + ev (Hopen Z) u - e) * 1 ^ 2;  c : -(1.2 * 1 ^ 2) ≤ ev (hh (p 1) (p (1 + 1))) ψ -/ linarith [abs_le.1 C.he]
  have h3 : ev (Ham nx) φ ≤ e + 1 := by simp [G.eig.ev, G.unit]
  obtain ⟨k, hk, h⟩ := exists_le_of_sum_le (s := range K) (by simp; omega) (g := fun _ => 140 / 3000000)
    (f := fun k => C.Qn p (1 + k * 692) φ + C.Qn p' (1 + k * 692) φ + (C.Qn p (1 + k * 692) ψ + C.Qn p' (1 + k * 692) ψ)) (by
      --> ⊢ ∑ i ∈ range K, (C.Qn p (1 + i * 692) φ + C.Qn p' (1 + i * 692) φ + (C.Qn p (1 + i * 692) ψ + C.Qn p' (1 + i * 692) ψ)) ≤ ∑ i ∈ range K, 140 / 3000000
      simp only [sum_add_distrib, sum_const, card_range]
      --> ⊢ ∑ x ∈ range K, C.Qn p (1 + x * 692) φ + ∑ x ∈ range K, C.Qn p' (1 + x * 692) φ + (∑ x ∈ range K, C.Qn p (1 + x * 692) ψ + ∑ x ∈ range K, C.Qn p' (1 + x * 692) ψ) ≤ K • (140 / 3000000)
      grw [d P hp h1 h2, d P' hp' h1 h2, d P hp G.unit h3, d P' hp' G.unit h3, hK]; /-> ⊢ 35 + 35 + (35 + 35) ≤ 3000000 • (140 / 3000000) -/ norm_num)
  --> k : ℕ;  hk : k ∈ range K
  --> h : C.Qn p (1 + k * 692) φ + C.Qn p' (1 + k * 692) φ + (C.Qn p (1 + k * 692) ψ + C.Qn p' (1 + k * 692) ψ) ≤ 140 / 3000000
  obtain ⟨U, a, Q, b, c⟩ := C.twist hi P.mono P'.mono D hp hp' (1 + k * 692)
  --> U : ↥(unitary (Op V));  a : PW2 p p' (1 + k * 692 + 231) (1 + k * 692 + 461) ↑U;  Q : Op V
  --> b : ∀ (ψ : Vec V), ‖Q ψ‖ ^ 2 ≤ C.Qn p (1 + k * 692) ψ + C.Qn p' (1 + k * 692) ψ
  --> c : ∀ (ψ : Vec V), |ev ((adU U) (Ham (⇑(Equiv.swap (p (1 + k * 692 + 461)) (p' (1 + k * 692 + 461))) ∘ nx)) - Ham nx) ψ| ≤ 2 * 66e-4 * ‖ψ‖ ^ 2 + 1109 * ‖Q ψ‖ ^ 2
  refine ⟨1 + k * 692 + 231, by have := mem_range.1 hk; omega, U, a, fun α β e => (c _).trans ?_⟩
  --> G : Ground (Ham nx) e✝ φ;  h2 : ev (Ham nx) ψ ≤ e✝ + 1
  --> d : ∀ {p : ℕ → V} {ψ : Vec V}, Path p Z → (∀ (j : ℕ), nx (p j) = p (j + 1)) → ‖ψ‖ = 1 → ev (Ham nx) ψ ≤ e✝ + 1 → …
  --> h3 : ev (Ham nx) φ ≤ e✝ + 1;  α β : ℂ;  e : ‖α • φ + β • ψ‖ ^ 2 = ‖α • φ‖ ^ 2 + ‖β • ψ‖ ^ 2
  --> ⊢ 2 * 66e-4 * ‖α • φ + β • ψ‖ ^ 2 + 1109 * ‖Q (α • φ + β • ψ)‖ ^ 2 ≤ 65e-3 * ‖α • φ + β • ψ‖ ^ 2
  grw [← b, ← b] at h
  --> h : ‖Q φ‖ ^ 2 + ‖Q ψ‖ ^ 2 ≤ 140 / 3000000
  have cs (u v : Vec V) : ‖α • u + β • v‖ ^ 2 ≤ (‖α‖ ^ 2 + ‖β‖ ^ 2) * (‖u‖ ^ 2 + ‖v‖ ^ 2) := by
    grw [norm_add_le, norm_smul, norm_smul]; /-> ⊢ (‖α‖ * ‖u‖ + ‖β‖ * ‖v‖) ^ 2 ≤ (‖α‖ ^ 2 + ‖β‖ ^ 2) * (‖u‖ ^ 2 + ‖v‖ ^ 2) -/ linarith [sq_nonneg (‖α‖ * ‖v‖ - ‖β‖ * ‖u‖)]
  grw [e, map_add, map_smul, map_smul, cs, h, norm_smul, norm_smul, h1, G.unit]
  --> ⊢ 2 * 66e-4 * ((‖α‖ * 1) ^ 2 + (‖β‖ * 1) ^ 2) + 1109 * ((‖α‖ ^ 2 + ‖β‖ ^ 2) * (140 / 3000000)) ≤ 65e-3 * ((‖α‖ * 1) ^ 2 + (‖β‖ * 1) ^ 2)
  linarith [sq_nonneg ‖α‖, sq_nonneg ‖β‖]
end Coarse

end Sg
end
end

section -- G.Closure

set_option maxHeartbeats 400000
set_option synthInstance.maxHeartbeats 200000
set_option autoImplicit false
set_option maxSynthPendingDepth 3
noncomputable section
namespace Sg
open Finset Function
open scoped ComplexInnerProductSpace ComplexConjugate

variable {V B : Type} [Fintype V] [DecidableEq V] [Fintype B] [DecidableEq B] {L : ℕ} [NeZero L] {X X' : ℕ → Ten B}
  {ψ : Vec (ZMod L)} {z : ℂ}

lemma le_NN {ι} [Fintype ι] (v : ι → Vec V) (i) : ‖v i‖ ^ 2 ≤ NN v := single_le_sum (fun i _ => sq_nonneg ‖v i‖) (mem_univ i)

def rp (L : ℕ) (a : ℤ) (i : ℕ) : ZMod L := (a + i : ℤ)
lemma rp_path (L a) : Path (rp L a) L := fun i j e _ _ => by have := cast_inj e; /-> this : a + ↑i = a + ↑j  ⊢ i = j -/ omega
lemma rp_succ (L a j) : rp L a j + 1 = rp L a (j + 1) := by simp [rp, add_assoc]

lemma shift_seg (h : ∀ y, X' (y + 1) = X y) (i n f j) (ψ : Vec (ZMod L)) :
    shift 1 (seg (rp L 0) X i n f j ψ) = seg (rp L 0) X' (i + 1) n f j (shift 1 ψ) := by
  induction n generalizing f with
  --> ⊢ (shift 1) ((seg (rp L 0) X i 0 f j) ψ) = (seg (rp L 0) X' (i + 1) 0 f j) ((shift 1) ψ)
  | zero => by_cases h : f = j <;> simp [h]
  --> ih : ∀ (f : B), (shift 1) ((seg (rp L 0) X i n f j) ψ) = (seg (rp L 0) X' (i + 1) n f j) ((shift 1) ψ)
  --> ⊢ (shift 1) ((seg (rp L 0) X i (n + 1) f j) ψ) = (seg (rp L 0) X' (i + 1) (n + 1) f j) ((shift 1) ψ)
  | succ n ih => simp [seg_succ, Matrix.mul_apply, om, dn, shift_site, ih, add_right_comm i 1, h, rp_succ]

def JJ (L : ℕ) [NeZero L] (X : ℕ → Ten B) : Op (ZMod L) := (seg (rp L 0) X 0 L).trace

lemma JJ_blank (σ) (h : σ ≠ 0) : JJ L X ψ σ = 0 := by
  obtain ⟨x, hx⟩ := ne_iff.1 h
  --> x : ZMod L;  hx : σ x ≠ 0 x
  have : dn (rp L 0 x.val) 0 * JJ L X = JJ L X :=
    (mul_sum ..).trans (sum_congr rfl fun _ _ => seg_blank (rp_path L 0) (by simp [x.val_lt]) ..)
  rw [← this, ContinuousLinearMap.mul_apply, dn_apply, if_neg (by simpa [rp] using hx)]
lemma JJ_zero (h : JJ L X ψ 0 = 0) : JJ L X ψ = 0 := by
  ext σ; by_cases e : σ = 0; /-> σ : ZMod L → S;  e : σ = 0  ⊢ ↑((JJ L X) ψ) σ = ↑0 σ -/ exacts [e ▸ h, JJ_blank σ e]
lemma JJ_shift (M : Mom z ψ) (h : ∀ y, X' (y + 1) = X y) (h0 : X' L = X' 0) : JJ L X' ψ = z • JJ L X ψ := by
  have : shift 1 (JJ L X ψ) = JJ L X ψ := by
    ext σ; by_cases e : σ = 0
    --> σ : ZMod L → S;  e : σ = 0  ⊢ ↑((shift 1) ((JJ L X) ψ)) σ = ↑((JJ L X) ψ) σ
    · rw [e]; /-> ⊢ ↑((shift 1) ((JJ L X) ψ)) 0 = ↑((JJ L X) ψ) 0 -/ rfl
    --> σ : ZMod L → S;  e : ¬σ = 0  ⊢ ↑((shift 1) ((JJ L X) ψ)) σ = ↑((JJ L X) ψ) σ
    rw [shift_apply, JJ_blank σ e, JJ_blank]
    --> ⊢ (fun y => σ (y + 1)) ≠ 0
    exact fun h => e (funext fun x => by simpa using congrFun h (x - 1))
  conv_lhs => rw [← M, map_smul]
  --> ⊢ z • (JJ L X') ((shift 1) ψ) = z • (JJ L X) ψ
  rw [← this]
  --> ⊢ z • (JJ L X') ((shift 1) ψ) = z • (shift 1) ((JJ L X) ψ)
  obtain ⟨n, hn⟩ := Nat.exists_eq_add_one.2 (NeZero.pos L)
  --> n : ℕ;  hn : L = n + 1
  simp only [JJ, Matrix.trace, Matrix.diag, ContinuousLinearMap.sum_apply, map_sum, shift_seg h]
  --> ⊢ z • ∑ i, (seg (rp L 0) X' 0 L i i) ((shift 1) ψ) = z • ∑ x, (seg (rp L 0) X' (0 + 1) L x x) ((shift 1) ψ)
  rw [seg_split 0 L 1 1 n, seg_split 1 L n L 1, seg_one, seg_one, h0, show rp L 0 L = rp L 0 0 by simp [rp]]
  --> ⊢ z • ∑ i, ((seg (rp L 0) X' 1 n * om (rp L 0 0) (X' 0)) i i) ((shift 1) ψ) = z • ∑ x, ((om (rp L 0 0) (X' 0) * seg (rp L 0) X' 1 n) x x) ((shift 1) ψ)
  simp only [Matrix.mul_apply, ((rp_path L 0).comm (om_pw _ 0 ..) (seg_pw _ _ 1 n ..)).eq, ContinuousLinearMap.sum_apply]
  --> ⊢ z • ∑ i, ∑ i_1, (seg (rp L 0) X' 1 n i i_1 * om (rp L 0 0) (X' 0) i_1 i) ((shift 1) ψ) = z • ∑ x, ∑ i, (seg (rp L 0) X' 1 n i x * om (rp L 0 0) (X' 0) x i) ((shift 1) ψ)
  rw [sum_comm]

lemma Mom.ev_Hp (M : Mom z ψ) (hz : ‖z‖ = 1) (i n) : ev (Hp (rp L 0) i n) ψ = n / L * ev (HL L) ψ := by
  have this (x : ZMod L) : ev (hh x (x + 1)) ψ = ev (hh 0 (0 + 1)) ψ := by
    conv_lhs => rw [← M.pow x.val, ev_scale]
    --> ⊢ ‖z ^ x.val‖ ^ 2 * ev (hh x (x + 1)) ((shift ↑x.val) ψ) = ev (hh 0 (0 + 1)) ψ
    rw [ev, ev, ← shift_inner x ψ, shift_hh]; /-> ⊢ ‖z ^ x.val‖ ^ 2 * ⟪(shift ↑x.val) ψ, (hh x (x + 1)) ((shift ↑x.val) ψ)⟫.re = ⟪(shift x) ψ, (hh (0 + x) (0 + x + 1)) ((shift x) ψ)⟫.re -/ simp [hz]
  simp only [Hp, HL, Ham, ev_sum, ← rp_succ, this]; simp; /-> ⊢ ↑n * ev (hh 0 1) ψ = ↑n / ↑L * (↑L * ev (hh 0 1) ψ) -/ field_simp [NeZero.ne L]

namespace Coarse
variable (C : Coarse B)

lemma hist_sum (p : ℕ → V) (r n i v) : ∑ x ∈ range n, ∑ k, NN (act (seg p (hist C.a (C.u k) (i + x)) i (r + n)) v) ≤ NN v := by
  induction n generalizing i v with
  --> ⊢ ∑ x ∈ range 0, ∑ k, NN (act (seg p (hist C.a (C.u k) (i + x)) i (r + 0)) v) ≤ NN v
  | zero => simpa using NN_nonneg v
  | succ n ih =>
    --> ih : ∀ (i : ℕ) (v : B → Vec V), ∑ x ∈ range n, ∑ k, NN (act (seg p (hist C.a (C.u k) (i + x)) i (r + n)) v) ≤ NN v
    --> ⊢ ∑ x ∈ range (n + 1), ∑ k, NN (act (seg p (hist C.a (C.u k) (i + x)) i (r + (n + 1))) v) ≤ NN v
    have h3 (u) : seg p (hist C.a u i) (i + 1) (r + n) = C.vac p (i + 1) (r + n) :=
      seg_congr fun k _ => ⟨rfl, if_neg (by omega)⟩
    have h4 (u x) : hist C.a u (i + (x + 1)) i = C.a := if_neg (by omega)
    have h5 (u) : hist C.a u i i = u := if_pos rfl
    rw [← add_assoc r]
    --> ⊢ ∑ x ∈ range (n + 1), ∑ k, NN (act (seg p (hist C.a (C.u k) (i + x)) i (r + n + 1)) v) ≤ NN v
    simp only [sum_range_succ', seg_succ', act_mul, add_zero, h3, h4, h5]
    --> ⊢ ∑ x ∈ range n, ∑ x_1, NN (act (seg p (hist C.a (C.u x_1) (i + (x + 1))) (i + 1) (r + n)) (act (om (p i) C.a) v)) + ∑ x, NN (act (C.vac p (i + 1) (r + n)) (act (om (p i) (C.u x)) v)) ≤ NN v
    have := ih (i + 1) (act (om (p i) C.a) v)
    --> this : ∑ x ∈ range n, ∑ k, NN (act (seg p (hist C.a (C.u k) (i + 1 + x)) (i + 1) (r + n)) (act (om (p i) C.a) v)) ≤ NN (act (om (p i) C.a) v)
    simp only [add_assoc i, add_comm 1] at this
    --> this : ∑ x ∈ range n, ∑ x_1, NN (act (seg p (hist C.a (C.u x_1) (i + (x + 1))) (i + 1) (r + n)) (act (om (p i) C.a) v)) ≤ NN (act (om (p i) C.a) v)
    refine (add_le_add this (sum_le_sum fun _ _ => C.vac_le ..)).trans (le_trans ?_ (C.nn_step (p i) v).le)
    --> ⊢ NN (act (om (p i) C.a) v) + ∑ i_1, NN (act (om (p i) (C.u i_1)) v) ≤ NN (act (om (p i) C.a) v) + ∑ k, NN (act (om (p i) (C.u k)) v) + ∑ k, NN (act (om (p i) (C.f k)) v)
    exact le_add_of_nonneg_right (sum_nonneg fun _ _ => NN_nonneg _)
lemma hist_le (p : ℕ → V) (k x i n v) : NN (act (seg p (hist C.a (C.u k) x) i n) v) ≤ NN v := by
  by_cases h : ∃ y < n, i + y = x
  --> h : ∃ y < n, i + y = x
  · obtain ⟨y, h, rfl⟩ := h
    --> y : ℕ;  h : y < n  ⊢ NN (act (seg p (hist C.a (C.u k) (i + y)) i n) v) ≤ NN v
    refine le_trans ?_ (C.hist_sum p 0 n i v)
    --> ⊢ … ≤ ∑ x ∈ range n, ∑ k, NN (act (seg p (hist C.a (C.u k) (i + x)) i (0 + n)) v)
    rw [zero_add]
    --> ⊢ … ≤ ∑ x ∈ range n, ∑ k, NN (act (seg p (hist C.a (C.u k) (i + x)) i n) v)
    exact le_trans (single_le_sum (f := fun k => NN (act (seg p (hist C.a (C.u k) (i + y)) i n) v)) (fun _ _ => NN_nonneg _) (mem_univ k))
      (single_le_sum (f := fun y => ∑ k, NN (act (seg p (hist C.a (C.u k) (i + y)) i n) v))
        (fun _ _ => sum_nonneg fun _ _ => NN_nonneg _) (mem_range.2 h))
  --> h : ¬∃ y < n, i + y = x
  · rw [show seg p _ i n = C.vac p i n from seg_congr fun y hy => ⟨rfl, if_neg fun e => h ⟨y, hy, e⟩⟩]; /-> ⊢ NN (act (C.vac p i n) v) ≤ NN v -/ exact C.vac_le ..

def vv (ψ : Vec (ZMod L)) (b f : B) := C.w (rp L 0) 0 230 (f, b) ψ

lemma JJ_eq (u x r d) (h : L = 230 + r + d ∧ 230 ≤ x ∧ (x < 230 + r ∨ L ≤ x) := by omega) : JJ L (hist C.a u x) ψ =
    ∑ b, (C.lam b : ℂ) • act (C.vac (rp L 0) (230 + r) d) (act (seg (rp L 0) (hist C.a u x) 230 r) (C.vv ψ b)) b := by
  have this (i n) (h : x < i ∨ i + n ≤ x) : seg (rp L 0) (hist C.a u x) i n = C.vac (rp L 0) i n :=
    seg_congr fun y hy => ⟨rfl, if_neg (by omega)⟩
  rw [JJ, seg_split 0 L 230 230 (r + d), seg_split 230 (r + d) r (230 + r) d, this 0 _ (by omega), this _ d (by omega)]
  --> ⊢ (C.vac (rp L 0) (230 + r) d * seg (rp L 0) (hist C.a u x) 230 r * C.vac (rp L 0) 0 230).trace ψ = …
  simp only [← act_mul]; generalize C.vac (rp L 0) (230 + r) d * _ = A
  --> A : Matrix B B (Op (ZMod L))
  --> ⊢ (A * C.vac (rp L 0) 0 230).trace ψ = ∑ x, ↑(C.lam x) • act A (C.vv ψ x) x
  simp only [Matrix.trace, Matrix.diag, Matrix.mul_apply, vac_eq, act, vv]; /-> ⊢ (∑ i, ∑ x, A i x * ↑(C.lam i) • C.w (rp L 0) 0 230 (x, i)) ψ = ∑ x, ↑(C.lam x) • ∑ i, (A x i) ((C.w (rp L 0) 0 230 (i, x)) ψ) -/ simp [smul_sum]

lemma sync {q} (h1 : ‖ψ‖ = 1) (hq : ∀ i, 1 - q ≤ C.Pn (rp L 0) i 692 ψ) (r d)
    (h : L = 460 + r + d ∧ d ≤ 232 ∧ 1000 ≤ L) : ∃ δ : (B × B) × B → B → Vec (ZMod L), ∑ α, NN (δ α) ≤ q + 3e-7 ∧
    ∀ θ > (0 : ℝ), ∀ u x, 230 ≤ x ∧ (x < 230 + r ∨ L ≤ x) → ∑ b, NN (act (seg (rp L 0) (hist C.a u x) 230 (230 + r)) (C.vv ψ b)) ≤
      (1 + θ) * (1 + 1e-7) ^ 2 * ‖JJ L (hist C.a u x) ψ‖ ^ 2 + (1 + θ⁻¹) * (1 + 1e-7) * ∑ α, NN (act (seg (rp L 0) (hist C.a u x) 230 r) (δ α)) := by
  have P := rp_path L 0
  --> P : Path (rp L 0) L
  have R := C.row_right C.row_one (rp L 0) (230 + r + 230) d
  --> R : Row (C.o (1 * C.vac (rp L 0) (230 + r + 230) d)) (1 + 1e-7)
  rw [one_mul] at R
  --> R : Row (C.o (C.vac (rp L 0) (230 + r + 230) d)) (1 + 1e-7)
  set o := C.o (C.vac (rp L 0) (230 + r + 230) d)
  have ho (α) : PW (rp L 0) (230 + r + 230) (230 + r + 230 + d) (o α) := loc_smul (seg_pw ..) _
  let y (β α) := C.pads (rp L 0) (230 + r) L β α ψ
  let ξ (β) := ∑ α, o α (y β α)
  refine ⟨fun α j => y (j, α.2) α.1 - star (o α.1) (ξ (j, α.2)), ?_, fun θ hθ u x hx => ?_⟩
  --> ⊢ ∑ α, NN ((fun α j => y (j, α.2) α.1 - (star (o α.1)) (ξ (j, α.2))) α) ≤ q + 3e-7
  · have this (β) : ∑ α, ‖y β α - star (o α) (ξ β)‖ ^ 2 ≤ ∑ α, ‖y β α‖ ^ 2 - (2 - (1 + 1e-7) ^ 2) * ‖ξ β‖ ^ 2 := by
      simp only [sq_sub, star_right, sum_add_distrib, sum_sub_distrib, ← mul_sum, ← Complex.re_sum, ← sum_inner]
      --> ⊢ ∑ x, ‖y β x‖ ^ 2 - 2 * ⟪∑ i, (o i) (y β i), ξ β⟫.re + ∑ x, ‖(star (o x)) (ξ β)‖ ^ 2 ≤ ∑ x, ‖y β x‖ ^ 2 - (2 - (1 + 1e-7) ^ 2) * ‖ξ β‖ ^ 2
      have := R.col (ξ β)
      --> this : (NN fun i => (star (o i)) (ξ β)) ≤ (1 + 1e-7) ^ 2 * ‖ξ β‖ ^ 2
      rw [NN] at this; rw [re_self]; /-> this : ∑ i, ‖(star (o i)) (ξ β)‖ ^ 2 ≤ (1 + 1e-7) ^ 2 * ‖ξ β‖ ^ 2  ⊢ ∑ x, ‖y β x‖ ^ 2 - 2 * ‖∑ i, (o i) (y β i)‖ ^ 2 + ∑ x, ‖(star (o x)) (ξ β)‖ ^ 2 ≤ … -/ linarith
    refine le_trans (le_of_eq ?_) ((sum_le_sum (s := univ) fun β _ => this β).trans ?_)
    --> ⊢ … = ∑ i, ∑ α, ‖y i α - (star (o α)) (ξ i)‖ ^ 2
    · rw [sum_comm, Fintype.sum_prod_type]; /-> ⊢ ∑ x, ∑ y_1, NN (… (x, y_1)) = ∑ y_1, ∑ x, ‖y x y_1 - (star (o y_1)) (ξ x)‖ ^ 2 -/ simp only [NN, Fintype.sum_prod_type_right]
    --> ⊢ ∑ i, (∑ α, ‖y i α‖ ^ 2 - (2 - (1 + 1e-7) ^ 2) * ‖ξ i‖ ^ 2) ≤ q + 3e-7
    have := (hq (230 + r)).trans (C.Pn_mono (n := d + 460) (by omega) ψ)
    --> this : 1 - q ≤ C.Pn (rp L 0) (230 + r) (d + 460) ψ
    simp only [Pn, fun α => C.w_pads P.mono (230 + r) d L (d + 460) α, ContinuousLinearMap.sum_apply] at this
    --> this : 1 - q ≤ ∑ x, ‖∑ i, (C.o (C.vac (rp L 0) (230 + r + 230) d) i * C.pads (rp L 0) (230 + r) L x i) ψ‖ ^ 2
    change _ ≤ ∑ β, ‖ξ β‖ ^ 2 at this
    --> this : 1 - q ≤ ∑ β, ‖ξ β‖ ^ 2
    have q0 := (hq 0).trans (C.Pn_le P 0 692 ψ)
    --> q0 : 1 - q ≤ ‖ψ‖ ^ 2
    grw [sum_sub_distrib, ← mul_sum, C.pads_le P.mono, ← this]; rw [h1] at q0 ⊢; /-> q0 : 1 - q ≤ 1 ^ 2  ⊢ 1 ^ 2 - (2 - (1 + 1e-7) ^ 2) * (1 - q) ≤ q + 3e-7 -/ linarith
  --> θ : ℝ;  hθ : θ > 0;  u : Ten B;  x : ℕ;  hx : 230 ≤ x ∧ (x < 230 + r ∨ L ≤ x)
  --> ⊢ … ≤ … + (1 + θ⁻¹) * (1 + 1e-7) * ∑ α, NN (act (seg (rp L 0) (hist C.a u x) 230 r) ((fun α j => y (j, α.2) α.1 - (star (o α.1)) (ξ (j, α.2))) α))
  set X := seg (rp L 0) (hist C.a u x) 230 r with hX
  --> ⊢ … ≤ … + (1 + θ⁻¹) * (1 + 1e-7) * ∑ α, NN (act X …)
  let T (y : B × B → Vec (ZMod L)) := ∑ b, (C.lam b : ℂ) • act X (fun j => y (j, b)) b
  have hT {A} (hA : PW (rp L 0) (230 + r + 230) (230 + r + 230 + d) A) (y) : A (T y) = T fun β => A (y β) := by
    simp only [T, act, map_sum, map_smul, X, comm_app (P.comm hA (seg_pw _ _ 230 r ..))]
  have e0 : seg (rp L 0) (hist C.a u x) 230 (230 + r) = C.vac (rp L 0) (230 + r) 230 * X := by
    rw [seg_split 230 (230 + r) r (230 + r) 230]
    --> ⊢ seg (rp L 0) (hist C.a u x) (230 + r) 230 * seg (rp L 0) (hist C.a u x) 230 r = C.vac (rp L 0) (230 + r) 230 * X
    exact congrArg (· * X) (seg_congr fun y hy => ⟨rfl, if_neg (by omega)⟩)
  have e1 (b f) : act (seg (rp L 0) (hist C.a u x) 230 (230 + r)) (C.vv ψ b) f = T (y · (b, f)) := by
    have : C.vac (rp L 0) 0 230 = C.vac (rp L 0) L 230 := seg_congr (by simp [rp])
    have this (α) : C.w (rp L 0) 0 230 α = C.w (rp L 0) L 230 α := by simp only [w, this]
    simp only [e0, act_mul]
    --> ⊢ act (C.vac (rp L 0) (230 + r) 230) (act X (C.vv ψ b)) f = T fun x => y x (b, f)
    simp only [T, act, y, pads, vv, this, vac_eq, ContinuousLinearMap.smul_apply, ContinuousLinearMap.mul_apply, map_sum,
      smul_sum, X, comm_app (P.comm (C.w_pw _ (230 + r) 230 _) (seg_pw _ _ 230 r ..)),
      comm_app (P.comm (C.w_pw _ (230 + r) 230 _) (C.w_pw _ L 230 _))]
  have e2 : JJ L (hist C.a u x) ψ = T ξ := by
    trans ∑ α, o α (T (y · α))
    --> ⊢ (JJ L (hist C.a u x)) ψ = ∑ α, (o α) (T fun x => y x α)
    · rw [C.JJ_eq u x (230 + r) d, add_comm 230 (230 + r), Fintype.sum_prod_type]
      --> ⊢ ∑ b, ↑(C.lam b) • act (C.vac (rp L 0) (230 + r + 230) d) (act (seg (rp L 0) (hist C.a u x) 230 (230 + r)) (C.vv ψ b)) b = ∑ x, ∑ y_1, (o (x, y_1)) (T fun x_1 => y x_1 (x, y_1))
      simp only [act.eq_1 (C.vac _ _ d), e1, smul_sum]; /-> ⊢ ∑ x, ∑ x_1, ↑(C.lam x) • (C.vac (rp L 0) (230 + r + 230) d x x_1) (T fun x_2 => y x_2 (x, x_1)) = … -/ rfl
    --> ⊢ ∑ α, (o α) (T fun x => y x α) = T ξ
    simp only [hT (ho _)]; /-> ⊢ (∑ x, T fun β => (o x) (y β x)) = T ξ -/ simp only [T, ξ, act, map_sum, smul_sum, sum_comm (γ := B × B)]
  simp only [NN.eq_1 (act _ (C.vv ψ _)), e1, ← Fintype.sum_prod_type']
  --> ⊢ ∑ x, ‖T fun x_1 => y x_1 (x.1, x.2)‖ ^ 2 ≤ … + (1 + θ⁻¹) * (1 + 1e-7) * ∑ x, NN (act X fun j => y (j, x.2) x.1 - (star (o x.1)) (ξ (j, x.2)))
  have this (α) : ‖T (y · α)‖ ^ 2 ≤ (1 + θ) * ‖star (o α) (T ξ)‖ ^ 2 +
      (1 + θ⁻¹) * (1 + 1e-7) * ∑ b, NN (act X fun j => y (j, b) α - star (o α) (ξ (j, b))) := by
    have e : T (y · α) = star (o α) (T ξ) + T fun β => y β α - star (o α) (ξ β) := by
      rw [hT (loc_star (ho α))]; /-> ⊢ (T fun x => y x α) = (T fun β => (star (o α)) (ξ β)) + T fun β => y β α - (star (o α)) (ξ β) -/ simp only [T, act, map_sub, sum_sub_distrib, smul_sub, add_sub_cancel]
    have f (a b : ℝ) : (a + b) ^ 2 ≤ (1 + θ) * a ^ 2 + (1 + θ⁻¹) * b ^ 2 := by field_simp; /-> ⊢ (a + b) ^ 2 * θ ≤ a ^ 2 * θ * (1 + θ) + b ^ 2 * (θ + 1) -/ linarith [sq_nonneg (θ * a - b)]
    grw [e, norm_add_le, f, add_le_add_iff_left, cs_vec, ← mul_assoc]
    --> ⊢ (((1 + θ⁻¹) * ∑ i, C.lam i ^ 2) * NN fun b => act X (fun j => (fun β => y β α - (star (o α)) (ξ β)) (j, b)) b) ≤ …
    exact mul_le_mul (by grw [C.lam1]) (sum_le_sum fun b _ => le_NN _ b) (NN_nonneg _) (by positivity)
  refine (sum_le_sum fun α _ => this α).trans ?_
  --> ⊢ ∑ i, ((1 + θ) * ‖(star (o i)) (T ξ)‖ ^ 2 + (1 + θ⁻¹) * (1 + 1e-7) * ∑ b, NN (act X fun j => y (j, b) i - (star (o i)) (ξ (j, b)))) ≤ …
  grw [sum_add_distrib, ← mul_sum, ← mul_sum, ← NN, R.col, e2, Fintype.sum_prod_type (α₁ := B × B)]
  --> ⊢ (1 + θ) * ((1 + 1e-7) ^ 2 * ‖T ξ‖ ^ 2) + (1 + θ⁻¹) * (1 + 1e-7) * ∑ i, … ≤ (1 + θ) * (1 + 1e-7) ^ 2 * ‖T ξ‖ ^ 2 + (1 + θ⁻¹) * (1 + 1e-7) * ∑ x, ∑ y_1, NN (act X fun j => y (j, (x, y_1).2) (x, y_1).1 - (star (o (x, y_1).1)) (ξ (j, (x, y_1).2)))
  linarith [sq_nonneg ‖T ξ‖]

lemma JJ_pow (M : Mom z ψ) (u x) (h : 230 + x < L) : JJ L (hist C.a u (230 + x)) ψ = z ^ x • JJ L (hist C.a u 230) ψ := by
  induction x with
  --> h : 230 + 0 < L  ⊢ (JJ L (hist C.a u (230 + 0))) ψ = z ^ 0 • (JJ L (hist C.a u 230)) ψ
  | zero => simp
  | succ x ih =>
    --> ih : 230 + x < L → (JJ L (hist C.a u (230 + x))) ψ = z ^ x • (JJ L (hist C.a u 230)) ψ
    --> h : 230 + (x + 1) < L
    --> ⊢ (JJ L (hist C.a u (230 + (x + 1)))) ψ = z ^ (x + 1) • (JJ L (hist C.a u 230)) ψ
    rw [JJ_shift (X := hist C.a u (230 + x)) M (by grind [hist]) (by grind [hist]), ih (by omega), pow_succ', mul_smul]

def hop (z : ℂ) : ℝ := ‖∑ x : Fin 3, tap x * z ^ x.1‖ ^ 2

lemma hop_le (M : Mom z ψ) (hz : ‖z‖ = 1) (x) (h : x + 233 ≤ L) : hop z * NN (fun k => JJ L (hist C.a (C.u k) 230) ψ) ≤
    (1 + 1e-7) * ∑ b, C.Hop (rp L 0) (230 + x) (act (C.vac (rp L 0) 230 x) (C.vv ψ b)) := by
  simp only [Hop]; rw [sum_comm, NN, mul_sum, mul_sum]
  --> ⊢ ∑ i, hop z * ‖(JJ L (hist C.a (C.u i) 230)) ψ‖ ^ 2 ≤ ∑ i, (1 + 1e-7) * ∑ x_1, NN fun j => ∑ x_2, ↑(tap x_2) • act (seg (rp L 0) (hist C.a (C.u i) (230 + x + ↑x_2)) (230 + x) 3) (act (C.vac (rp L 0) 230 x) (C.vv ψ x_1)) j
  refine sum_le_sum fun k _ => ?_
  --> k : Fin 3;  x✝ : k ∈ univ
  --> ⊢ hop z * ‖(JJ L (hist C.a (C.u k) 230)) ψ‖ ^ 2 ≤ (1 + 1e-7) * ∑ x_1, NN fun j => ∑ x_2, ↑(tap x_2) • act (seg (rp L 0) (hist C.a (C.u k) (230 + x + ↑x_2)) (230 + x) 3) … j
  refine le_trans (le_of_eq ?_) ((cs_vec C.lam _).trans (mul_le_mul C.lam1 (sum_le_sum fun b _ =>
    (le_NN _ b).trans (C.vac_le (rp L 0) (230 + (x + 3)) (L - x - 233) _)) (NN_nonneg _) (by norm_num)))
  --> ⊢ … = ‖∑ i, ↑(C.lam i) • act (C.vac (rp L 0) (230 + (x + 3)) (L - x - 233)) (fun j => ∑ x_1, ↑(tap x_1) • act (seg (rp L 0) (hist C.a (C.u k) (230 + x + ↑x_1)) (230 + x) 3) (act (C.vac (rp L 0) 230 x) (C.vv ψ i)) j) i‖ ^ 2
  rw [hop, ← mul_pow, ← one_mul ‖JJ _ _ _‖, ← one_pow x, ← hz, ← norm_pow, ← norm_smul, ← norm_smul, sum_smul]
  --> ⊢ ‖∑ i, (↑(tap i) * z ^ ↑i) • z ^ x • (JJ L (hist C.a (C.u k) 230)) ψ‖ ^ 2 = …
  refine congrArg (‖·‖ ^ 2) ?_
  --> ⊢ ∑ i, (↑(tap i) * z ^ ↑i) • z ^ x • (JJ L (hist C.a (C.u k) 230)) ψ = ∑ i, ↑(C.lam i) • act (C.vac (rp L 0) (230 + (x + 3)) (L - x - 233)) (fun j => ∑ x_1, ↑(tap x_1) • act (seg (rp L 0) (hist C.a (C.u k) (230 + x + ↑x_1)) (230 + x) 3) (act (C.vac (rp L 0) 230 x) (C.vv ψ i)) j) i
  simp only [act.eq_1 (C.vac _ (_ + _) _), map_sum, smul_sum, sum_comm (α := Fin 3)]
  --> ⊢ … = ∑ y, ∑ x_1, ∑ x_2, ↑(C.lam x_1) • (C.vac (rp L 0) (230 + (x + 3)) (L - x - 233) x_1 x_2) (↑(tap y) • act (seg (rp L 0) (hist C.a (C.u k) (230 + x + ↑y)) (230 + x) 3) (act (C.vac (rp L 0) 230 x) (C.vv ψ x_1)) x_2)
  refine sum_congr rfl fun t _ => ?_
  --> t : Fin 3;  x✝ : t ∈ univ
  --> ⊢ (↑(tap t) * z ^ ↑t) • … = ∑ x_1, ∑ x_2, ↑(C.lam x_1) • … (↑(tap t) • act (seg (rp L 0) (hist C.a (C.u k) (230 + x + ↑t)) (230 + x) 3) … x_2)
  rw [mul_smul, ← mul_smul (z ^ _), ← pow_add, add_comm t.1, ← C.JJ_pow M _ _ (by omega), ← add_assoc 230 x t,
    C.JJ_eq _ (230 + x + t) (x + 3) (L - x - 233), seg_split 230 (x + 3) x (230 + x) 3,
    show seg (rp L 0) (hist _ _ _) 230 x = C.vac (rp L 0) 230 x from seg_congr fun y hy => ⟨rfl, if_neg (by omega)⟩]
  --> ⊢ ↑(tap t) • ∑ b, ↑(C.lam b) • act (C.vac (rp L 0) (230 + (x + 3)) (L - x - 233)) (act (seg (rp L 0) (hist C.a (C.u k) (230 + x + ↑t)) (230 + x) 3 * C.vac (rp L 0) 230 x) (C.vv ψ b)) b = …
  simp only [act.eq_1 (C.vac _ (_ + _) _), act_mul, map_smul, smul_sum, smul_comm (tap t : ℂ)]

lemma open_le [Nonempty B] {n A} (hL : n + 232 = L ∧ 692 ≤ L) (h1 : ‖ψ‖ = 1) (hA : IsSelfAdjoint A) (hp : PW (rp L 0) 230 L A)
    (h : ∀ v, EV A v ≤ C.En (rp L 0) 230 n v) : ∑ b, (C.En (rp L 0) 230 n (C.vv ψ b) - EV A (C.vv ψ b)) ≤
    ev (C.Y (rp L 0) 230 n) ψ - ev A ψ + 7 - 6.976 * C.Pn (rp L 0) 0 692 ψ := by
  have P := rp_path L 0
  --> P : Path (rp L 0) L
  have b := C.ev_w P (i := 0) (n := 230) (A := C.Y (rp L 0) 230 n - A + ((7 : ℝ) : ℂ) • 1)
    (sa_add (sa_sub (sa_sub (Hp_sa ..) (sa_smul sa_one _)) hA) (sa_smul sa_one _)) (fun φ => by
      --> φ : Vec (ZMod L)  ⊢ 0 ≤ ev (C.Y (rp L 0) 230 n - A + ↑7 • 1) φ
      have := h fun _ => φ
      --> this : (EV A fun x => φ) ≤ C.En (rp L 0) 230 n fun x => φ
      grw [En, Gf_le] at this
      --> this : (EV A fun x => φ) ≤ (7 * NN fun x => φ) + EV (C.Y (rp L 0) 230 n) fun x => φ
      simp only [NN, EV, sum_const, card_univ, nsmul_eq_mul] at this
      --> this : ↑(Fintype.card B) * ev A φ ≤ 7 * (↑(Fintype.card B) * ‖φ‖ ^ 2) + ↑(Fintype.card B) * ev (C.Y (rp L 0) 230 n) φ
      rw [ev_add, ev_sub, ev_smul, ev_one]; /-> ⊢ 0 ≤ ev (C.Y (rp L 0) 230 n) φ - ev A φ + 7 * ‖φ‖ ^ 2 -/ nlinarith [Nat.cast_pos (α := ℝ).2 (Fintype.card_pos (α := B))])
    (fun α => P.comm (a := 230) (b := L) (add_mem (loc_sub (C.Y_pw ..).mono hp) (loc_smul loc_one _)) (C.w_pw ..)) ψ
  --> b : ∑ α, ev (C.Y (rp L 0) 230 n - A + ↑7 • 1) ((C.w (rp L 0) 0 230 α) ψ) ≤ ev (C.Y (rp L 0) 230 n - A + ↑7 • 1) ψ
  have c (b) : C.Gf (rp L 0 230) (rp L 0 (230 + 1)) (C.vv ψ b) + 6.976 * NN (fun f => C.w (rp L 0) 0 692 (f, b) ψ) ≤
      7 * NN (C.vv ψ b) := by
    refine le_trans ?_ (C.Gf_le' (rp L 0) 230 _)
    --> ⊢ … ≤ C.Gf (rp L 0 230) (rp L 0 (230 + 1)) (C.vv ψ b) + ∑ l, C.D l * ‖act (C.vac (rp L 0) 230 2) (C.vv ψ b) l‖ ^ 2
    grw [C.w_act 0 692 232 232 460 ψ b, C.w_act 0 232 230 230 2 ψ b, C.vac_cs (fun l => (C.pos l).2) C.lamD, ← mul_assoc,
      mul_one_div_cancel (by norm_num), one_mul, add_le_add_iff_left]
    --> ⊢ ∑ l, C.D l * C.Pn (rp L 0) 232 460 (act (C.vac (rp L 0) 230 2) (fun f => (C.w (rp L 0) 0 230 (f, b)) ψ) l) ≤ …
    exact sum_le_sum fun l _ => mul_le_mul_of_nonneg_left (C.Pn_le P 232 460 _) (C.pos l).2.le
  replace c := sum_le_sum (s := univ) fun b _ => c b
  --> c : ∑ i, (C.Gf (rp L 0 230) (rp L 0 (230 + 1)) (C.vv ψ i) + 6.976 * NN fun f => (C.w (rp L 0) 0 692 (f, i)) ψ) ≤ ∑ i, 7 * NN (C.vv ψ i)
  simp only [En, EV, NN, vv, Pn, Fintype.sum_prod_type_right, ev_add, ev_sub, ev_smul, ev_one, sum_add_distrib, sum_sub_distrib,
    ← mul_sum, h1] at b c ⊢
  --> b : ∑ y, ∑ x, ev (C.Y (rp L 0) 230 n) ((C.w (rp L 0) 0 230 (x, y)) ψ) - ∑ y, ∑ x, ev A ((C.w (rp L 0) 0 230 (x, y)) ψ) + 7 * ∑ y, ∑ x, ‖(C.w (rp L 0) 0 230 (x, y)) ψ‖ ^ 2 ≤ ev (C.Y (rp L 0) 230 n) ψ - ev A ψ + 7 * 1 ^ 2
  --> c : ∑ x, C.Gf (rp L 0 230) (rp L 0 (230 + 1)) (C.vv ψ x) + 6.976 * ∑ i, ∑ x, ‖(C.w (rp L 0) 0 692 (x, i)) ψ‖ ^ 2 ≤ 7 * ∑ i, ∑ i_1, ‖(C.w (rp L 0) 0 230 (i_1, i)) ψ‖ ^ 2
  --> ⊢ ∑ x, C.Gf (rp L 0 230) (rp L 0 (230 + 1)) (C.vv ψ x) + ∑ x, ∑ i, ev (C.Y (rp L 0) 230 n) ((C.w (rp L 0) 0 230 (i, x)) ψ) - ∑ x, ∑ i, ev A ((C.w (rp L 0) 0 230 (i, x)) ψ) ≤ … - 6.976 * ∑ y, ∑ x, ‖(C.w (rp L 0) 0 692 (x, y)) ψ‖ ^ 2
  linarith

lemma closure [Nonempty B] (K : ℕ) {q : ℝ} (hL : K * 692 + 232 ≤ L ∧ 15 ≤ K) (hK : 2.05 ≤ (K - 14) * (q - 1e-7) ∧ q ≤ 0.01)
    (M : Mom z ψ) (hz : ‖z‖ = 1) (h1 : ‖ψ‖ = 1) (h2 : ev (HL L) ψ ≤ L * C.e + 1) (h0 : JJ L (fun _ => C.a) ψ = 0) :
    L * C.e + (0.475 - 9 * q) ≤ ev (HL L) ψ ∧ ((∀ k, JJ L (hist C.a (C.u k) 230) ψ = 0) → L * C.e + (0.975 - 10 * q) ≤ ev (HL L) ψ) ∧
    (q ≤ 1e-6 → 0.1214 ≤ hop z → L * C.e + 0.5965 ≤ ev (HL L) ψ) := by
  have P := rp_path L 0
  --> P : Path (rp L 0) L
  have hY (i n) : ev (C.Y (rp L 0) i n) ψ = n / L * (ev (HL L) ψ - L * C.e) := by
    rw [Y, ev_sub, ev_smul, ev_one, h1, M.ev_Hp hz]; /-> ⊢ ↑n / ↑L * ev (HL L) ψ - ↑n * C.e * 1 ^ 2 = ↑n / ↑L * (ev (HL L) ψ - ↑L * C.e) -/ field_simp [NeZero.ne L]
  have hn (n) (h : n ≤ L) : 0 ≤ (n / L : ℝ) ∧ (n / L : ℝ) ≤ 1 := ⟨by positivity, div_le_one_of_le₀ (by simpa) (by simp)⟩
  have hq (i) : 1 - q ≤ C.Pn (rp L 0) i 692 ψ := by
    have e (i) : C.Pn (rp L 0) i 692 ψ = C.Pn (rp L 0) 0 692 ψ := by
      induction i with
      --> ⊢ C.Pn (rp L 0) 0 692 ψ = C.Pn (rp L 0) 0 692 ψ
      | zero => rfl
      | succ i ih =>
        --> ih : C.Pn (rp L 0) i 692 ψ = C.Pn (rp L 0) 0 692 ψ
        --> ⊢ C.Pn (rp L 0) (i + 1) 692 ψ = C.Pn (rp L 0) 0 692 ψ
        conv_lhs => rw [← M]
        --> ⊢ C.Pn (rp L 0) (i + 1) 692 (z • (shift 1) ψ) = C.Pn (rp L 0) 0 692 ψ
        simp only [← ih]
        --> ⊢ C.Pn (rp L 0) (i + 1) 692 (z • (shift 1) ψ) = C.Pn (rp L 0) i 692 ψ
        simp only [Pn, w, ContinuousLinearMap.smul_apply, map_smul, norm_smul, hz, one_mul,
          ← shift_seg (X := fun _ => C.a) (X' := fun _ => C.a) (fun _ => rfl), shift_norm]
    have d := C.dens P K (n := L - 232) (by omega) 230
    --> d : ∀ (v : B → Vec (ZMod L)), EV (∑ k ∈ range K, C.AO (rp L 0) (230 + k * 692)) v ≤ C.En (rp L 0) 230 (L - 232) v
    have := (sum_nonneg fun _ _ => sub_nonneg.2 (d _)).trans <| C.open_le (by omega) h1
      (sa_sum _ fun _ => sa_smul (sa_sub sa_one (sa_smul (C.PO_sa ..) _)) _) (C.AO_pw _ 230 K).mono d
    --> this : 0 ≤ ev (C.Y (rp L 0) 230 (L - 232)) ψ - ev (∑ k ∈ range K, C.AO (rp L 0) (230 + k * 692)) ψ + 7 - 6.976 * C.Pn (rp L 0) 0 692 ψ
    simp only [ev_sum, ← AO.eq_1, ev_AO, e, hY, h1, sum_const, card_range, nsmul_eq_mul] at this
    --> this : 0 ≤ ↑(L - 232) / ↑L * (ev (HL L) ψ - ↑L * C.e) - ↑K * (0.5 * (1 ^ 2 - (1 + 1e-7) * C.Pn (rp L 0) 0 692 ψ)) + 7 - 6.976 * C.Pn (rp L 0) 0 692 ψ
    grw [h2, add_sub_cancel_left, (hn (L - 232) (by omega)).2] at this
    --> this : 0 ≤ 1 * 1 - ↑K * (0.5 * (1 ^ 2 - (1 + 1e-7) * C.Pn (rp L 0) 0 692 ψ)) + 7 - 6.976 * C.Pn (rp L 0) 0 692 ψ
    nlinarith only [this, e i, hK, h1 ▸ C.Pn_le P 0 692 ψ, show (15 : ℝ) ≤ K from mod_cast hL.2]
  obtain ⟨n, hL'⟩ : ∃ n, L = n + 692 := ⟨L - 692, by omega⟩
  have v1 : 1 - q ≤ C.Pn (rp L 0) 0 230 ψ := (hq 0).trans (C.Pn_mono (by omega) ψ)
  have v2 := C.Pn_le P 0 230 ψ
  --> v2 : C.Pn (rp L 0) 0 230 ψ ≤ ‖ψ‖ ^ 2
  have v3 : C.Pn (rp L 0) 0 230 ψ = ∑ b, NN (C.vv ψ b) := C.Pn_eq ψ
  have a := sum_le_sum (s := univ) fun b _ => C.En_two P 230 (230 + n) (by omega) 230 (C.vv ψ b)
  --> a : ∑ i, (NN (C.vv ψ i) - NN (act (C.vac (rp L 0) 230 (230 + n)) (C.vv ψ i)) - 0.5 * ∑ x ∈ range (230 + n), ∑ k, NN (act (seg (rp L 0) (hist C.a (C.u k) (230 + x)) 230 (230 + (230 + n))) (C.vv ψ i)) + ∑ x ∈ range (230 + n), C.Hop (rp L 0) (230 + x) (act (C.vac (rp L 0) 230 x) (C.vv ψ i))) ≤ ∑ i, C.En (rp L 0) 230 (230 + (230 + n)) (C.vv ψ i)
  have b := C.open_le (n := 230 + (230 + n)) (A := 0) (by omega) h1 (by simp [IsSelfAdjoint]) (Loc _).zero_mem
    (C.dens P 0 (by omega) 230)
  --> b : ∑ b, (C.En (rp L 0) 230 (230 + (230 + n)) (C.vv ψ b) - EV 0 (C.vv ψ b)) ≤ ev (C.Y (rp L 0) 230 (230 + (230 + n))) ψ - ev 0 ψ + 7 - 6.976 * C.Pn (rp L 0) 0 692 ψ
  simp only [EV, show ∀ ψ : Vec (ZMod L), ev 0 ψ = 0 by simp [ev], sum_const_zero, sub_zero] at b
  --> b : ∑ x, C.En (rp L 0) 230 (230 + (230 + n)) (C.vv ψ x) ≤ … + 7 - 6.976 * C.Pn (rp L 0) 0 692 ψ
  obtain ⟨δ, d1, d⟩ := C.sync h1 hq n 232 (by omega)
  --> δ : (B × B) × B → B → Vec (ZMod L);  d1 : ∑ α, NN (δ α) ≤ q + 3e-7
  --> d : ∀ θ > 0, ∀ (u : Ten B) (x : ℕ), 230 ≤ x ∧ (x < 230 + n ∨ L ≤ x) → ∑ b, NN (act (seg (rp L 0) (hist C.a u x) 230 (230 + n)) (C.vv ψ b)) ≤ (1 + θ) * (1 + 1e-7) ^ 2 * ‖(JJ L (hist C.a u x)) ψ‖ ^ 2 + (1 + θ⁻¹) * (1 + 1e-7) * ∑ α, NN (act (seg (rp L 0) (hist C.a u x) 230 n) (δ α))
  replace d := d 20 (by norm_num) C.a L (by omega)
  --> d : ∑ b, NN (act (seg (rp L 0) (hist C.a C.a L) 230 (230 + n)) (C.vv ψ b)) ≤ (1 + 20) * (1 + 1e-7) ^ 2 * ‖(JJ L (hist C.a C.a L)) ψ‖ ^ 2 + (1 + 20⁻¹) * (1 + 1e-7) * ∑ α, NN (act (seg (rp L 0) (hist C.a C.a L) 230 n) (δ α))
  grw [show hist C.a C.a L = fun _ => C.a from funext fun _ => ite_self _, h0, norm_zero,
    sum_le_sum fun α _ => C.vac_le _ _ _ (δ α), d1] at d
  --> d : ∑ b, NN (act (seg (rp L 0) (fun x => C.a) 230 (230 + n)) (C.vv ψ b)) ≤ (1 + 20) * (1 + 1e-7) ^ 2 * 0 ^ 2 + (1 + 20⁻¹) * (1 + 1e-7) * (q + 3e-7)
  obtain ⟨δ, e1, e⟩ := C.sync h1 hq (230 + n) 2 (by omega)
  --> d1 : ∑ α, NN (δ✝ α) ≤ q + 3e-7;  e1 : ∑ α, NN (δ α) ≤ q + 3e-7
  --> e : ∀ θ > 0, ∀ (u : Ten B) (x : ℕ), 230 ≤ x ∧ (x < 230 + (230 + n) ∨ L ≤ x) → ∑ b, NN (act (seg (rp L 0) (hist C.a u x) 230 (230 + (230 + n))) (C.vv ψ b)) ≤ (1 + θ) * (1 + 1e-7) ^ 2 * ‖(JJ L (hist C.a u x)) ψ‖ ^ 2 + (1 + θ⁻¹) * (1 + 1e-7) * ∑ α, NN (act (seg (rp L 0) (hist C.a u x) 230 (230 + n)) (δ α))
  replace e (θ : ℝ) (hθ : θ > 0) : ∑ b, ∑ x ∈ range (230 + n), ∑ k, NN (act (seg (rp L 0) (hist C.a (C.u k) (230 + x)) 230
      (230 + (230 + n))) (C.vv ψ b)) ≤ (1 + θ) * (1 + 1e-7) ^ 2 * ((230 + n : ℕ) * ∑ k, ‖JJ L (hist C.a (C.u k) 230) ψ‖ ^ 2) +
      (1 + θ⁻¹) * (1 + 1e-7) * (q + 3e-7) := by
    replace e := sum_le_sum (s := range (230 + n)) fun x hx => sum_le_sum (s := univ) fun k _ =>
      have := mem_range.1 hx; C.JJ_pow M _ x (by omega) ▸ e θ hθ (C.u k) (230 + x) (by omega)
    --> e : ∑ i ∈ range (230 + n), ∑ i_1, ∑ b, NN (act (seg (rp L 0) (hist C.a (C.u i_1) (230 + i)) 230 (230 + (230 + n))) (C.vv ψ b)) ≤ ∑ i ∈ range (230 + n), ∑ i_1, ((1 + θ) * (1 + 1e-7) ^ 2 * ‖z ^ i • (JJ L (hist C.a (C.u i_1) 230)) ψ‖ ^ 2 + (1 + θ⁻¹) * (1 + 1e-7) * ∑ α, NN (act (seg (rp L 0) (hist C.a (C.u i_1) (230 + i)) 230 (230 + n)) (δ α)))
    simp only [norm_smul, norm_pow, hz, one_pow, one_mul, sum_add_distrib, ← mul_sum, sum_const, card_range, nsmul_eq_mul,
      sum_comm (α := B), sum_comm (α := (B × B) × B)] at e
    --> e : ∑ y, ∑ x ∈ range (230 + n), ∑ x_1, NN (act (seg (rp L 0) (hist C.a (C.u x_1) (230 + x)) 230 (230 + (230 + n))) (C.vv ψ y)) ≤ (1 + θ) * (1 + 1e-7) ^ 2 * (↑(230 + n) * ∑ i, ‖(JJ L (hist C.a (C.u i) 230)) ψ‖ ^ 2) + (1 + θ⁻¹) * (1 + 1e-7) * ∑ y, ∑ x ∈ range (230 + n), ∑ x_1, NN (act (seg (rp L 0) (hist C.a (C.u x_1) (230 + x)) 230 (230 + n)) (δ y))
    grw [e, sum_le_sum fun α _ => C.hist_sum _ 0 (230 + n) 230 (δ α) |> le_of_eq_of_le (by rw [zero_add]), e1]
  have e2 := e 20 (by norm_num)
  --> e2 : ∑ b, ∑ x ∈ range (230 + n), ∑ k, NN (act (seg (rp L 0) (hist C.a (C.u k) (230 + x)) 230 (230 + (230 + n))) (C.vv ψ b)) ≤ (1 + 20) * (1 + 1e-7) ^ 2 * (↑(230 + n) * ∑ k, ‖(JJ L (hist C.a (C.u k) 230)) ψ‖ ^ 2) + (1 + 20⁻¹) * (1 + 1e-7) * (q + 3e-7)
  have f := sum_le_sum (s := univ) fun b _ => C.hist_sum (rp L 0) 230 (230 + n) 230 (C.vv ψ b)
  --> f : ∑ i, ∑ x ∈ range (230 + n), ∑ k, NN (act (seg (rp L 0) (hist C.a (C.u k) (230 + x)) 230 (230 + (230 + n))) (C.vv ψ i)) ≤ ∑ i, NN (C.vv ψ i)
  have g := sum_le_sum (s := range (230 + n)) fun x hx => have := mem_range.1 hx; C.hop_le M hz x (by omega)
  --> g : (∑ i ∈ range (230 + n), hop z * NN fun k => (JJ L (hist C.a (C.u k) 230)) ψ) ≤ ∑ i ∈ range (230 + n), (1 + 1e-7) * ∑ b, C.Hop (rp L 0) (230 + i) (act (C.vac (rp L 0) 230 i) (C.vv ψ b))
  rw [← mul_sum _ _ (1 + 1e-7), sum_comm, sum_const, card_range, nsmul_eq_mul, NN, mul_left_comm] at g
  --> g : hop z * (↑(230 + n) * ∑ i, ‖(JJ L (hist C.a (C.u i) 230)) ψ‖ ^ 2) ≤ (1 + 1e-7) * ∑ y, ∑ x ∈ range (230 + n), C.Hop (rp L 0) (230 + x) (act (C.vac (rp L 0) 230 x) (C.vv ψ y))
  simp only [En, sum_add_distrib, sum_sub_distrib, ← mul_sum, ← Pn_eq] at a b
  --> a : ∑ x, NN (C.vv ψ x) - ∑ x, NN (act (C.vac (rp L 0) 230 (230 + n)) (C.vv ψ x)) - 0.5 * ∑ i, … + ∑ x, ∑ x_1 ∈ range (230 + n), C.Hop (rp L 0) (230 + x_1) (act (C.vac (rp L 0) 230 x_1) (C.vv ψ x)) ≤ ∑ x, C.Gf (rp L 0 230) (rp L 0 (230 + 1)) (C.vv ψ x) + ∑ x, EV (C.Y (rp L 0) 230 (230 + (230 + n))) (C.vv ψ x)
  --> b : ∑ x, C.Gf (rp L 0 230) (rp L 0 (230 + 1)) (C.vv ψ x) + ∑ x, EV … (C.vv ψ x) ≤ ev (C.Y (rp L 0) 230 (230 + (230 + n))) ψ + 7 - 6.976 * C.Pn (rp L 0) 0 692 ψ
  rw [h1] at v2
  --> v2 : C.Pn (rp L 0) 0 230 ψ ≤ 1 ^ 2
  have fin (c : ℝ) (h : 0 < c) (h' : c ≤ ev (C.Y (rp L 0) 230 (230 + (230 + n))) ψ) : L * C.e + c ≤ ev (HL L) ψ := by
    rw [hY] at h'; have := hn (230 + (230 + n)) (by omega)
    --> h' : c ≤ ↑(230 + (230 + n)) / ↑L * (ev (HL L) ψ - ↑L * C.e)
    --> this : 0 ≤ ↑(230 + (230 + n)) / ↑L ∧ ↑(230 + (230 + n)) / ↑L ≤ 1
    rcases le_total (ev (HL L) ψ) (L * C.e) with k | k <;> nlinarith only [h, h', k, this]
  refine ⟨fin _ (by linarith only [hK]) ?_, fun h => fin _ (by linarith only [hK]) ?_, fun h' h => fin _ (by norm_num) ?_⟩
  --> ⊢ 0.475 - 9 * q ≤ ev (C.Y (rp L 0) 230 (230 + (230 + n))) ψ
  · linarith only [a, b, d, f, le_trans (a := 0) (mul_nonneg (sq_nonneg _) (mul_nonneg (Nat.cast_nonneg _) (NN_nonneg _))) g, v1, v2, v3, hq 0]
  --> h : ∀ (k : Fin 3), (JJ L (hist C.a (C.u k) 230)) ψ = 0
  --> ⊢ 0.975 - 10 * q ≤ ev (C.Y (rp L 0) 230 (230 + (230 + n))) ψ
  · simp only [h, norm_zero, zero_pow two_ne_zero, sum_const_zero] at e2 g
    --> e2 : … ≤ (1 + 20) * (1 + 1e-7) ^ 2 * (↑(230 + n) * 0) + …;  g : hop z * (↑(230 + n) * 0) ≤ …
    linarith only [a, b, d, e2, g, v1, v2, v3, hq 0]
  --> h' : q ≤ 1e-6;  h : 0.1214 ≤ hop z  ⊢ 0.5965 ≤ ev (C.Y (rp L 0) 230 (230 + (230 + n))) ψ
  · grw [← h] at g
    --> g : 0.1214 * … ≤ …
    linarith only [a, b, d, e 0.005 (by norm_num), f, g, v1, v2, v3, hq 0, h']
end Coarse

end Sg
end
end

section -- G.Cut

set_option maxHeartbeats 400000
set_option synthInstance.maxHeartbeats 200000
set_option autoImplicit false
set_option maxSynthPendingDepth 3
set_option exponentiation.threshold 10000
noncomputable section
namespace Sg
open Finset Function
open scoped ComplexInnerProductSpace ComplexConjugate

/-- Two strands can be reconnected at a small cost. -/
def Tw : Prop := ∀ {V : Type} [Fintype V] [DecidableEq V] {nx : V → V} {p p' e φ}, Ground (Ham nx) e φ → Injective nx →
  Path p (2 ^ 31) → Path p' (2 ^ 31) → Apart p p' → (∀ j, nx (p j) = p (j + 1)) → (∀ j, nx (p' j) = p' (j + 1)) →
  ∀ {ψ}, ‖ψ‖ = 1 → ev (Ham nx) ψ ≤ e + 1 → ∃ k ≤ 2076000000, ∃ U : unitary (Op V),
    PW2 p p' k (k + 230) U.1 ∧ Small (adU U (Ham (Equiv.swap (p (k + 230)) (p' (k + 230)) ∘ nx)) - Ham nx) φ ψ

variable {V W X : Type} [Fintype V] [DecidableEq V] [Fintype W] [DecidableEq W] [Fintype X] [DecidableEq X]
  {L L' L'' n l : ℕ} [NeZero L] [NeZero L'] [NeZero L''] {e e' e'' Δ β w ε : ℝ}

lemma Small.both {A : Op V} {φ ψ} (h : Small A φ ψ) : |ev A φ| ≤ 0.065 * ‖φ‖ ^ 2 ∧ |ev A ψ| ≤ 0.065 * ‖ψ‖ ^ 2 :=
  ⟨by simpa using h 1 0, by simpa using h 0 1⟩
lemma Split.norm (s : Split V W X) (u v) : ‖s.t u v‖ = ‖u‖ * ‖v‖ := by
  rw [← sq_eq_sq₀ (norm_nonneg _) (by positivity), ← re_self, s.inner, inner_self', Complex.re_ofReal_mul, re_self, mul_pow]
lemma Split.eig (s : Split V W X) {H H' φ} (h : Eig H e φ) (v) :
    (s.j H + s.k H') (s.t φ v) = s.t φ ((e : ℂ) • v + H' v) := by
  have := s.jt ((e : ℂ) • 1) φ v
  --> this : (s.j (↑e • 1)) ((s.t φ) v) = (s.t ((↑e • 1) φ)) v
  rw [map_smul, s.j1] at this
  --> this : (↑e • 1) ((s.t φ) v) = (s.t ((↑e • 1) φ)) v
  rw [ContinuousLinearMap.add_apply, s.jt, s.kt, h, map_add, map_smul]; /-> ⊢ (s.t (↑e • φ)) v + (s.t φ) (H' v) = ↑e • (s.t φ) v + (s.t φ) (H' v) -/ exact congrArg (· + _) this.symm

def nx2 (L' L'') : ZMod L' ⊕ ZMod L'' → ZMod L' ⊕ ZMod L'' := Sum.map (· + 1) (· + 1)
lemma Ham_two (π : ZMod L' ⊕ ZMod L'' ≃ V) :
    (Split.of π).j (HL L') + (Split.of π).k (HL L'') = emb π (Ham (nx2 L' L'')) := by
  change emb (π ∘ .inl) _ + emb (π ∘ .inr) _ = _
  --> ⊢ (emb (⇑π ∘ Sum.inl)) (HL L') + (emb (⇑π ∘ Sum.inr)) (HL L'') = (emb ⇑π) (Ham (nx2 L' L''))
  simp only [← emb_comp π.injective, HL, Ham, map_sum, map_add, Fintype.sum_sum_type, emb_hh Sum.inl_injective,
    emb_hh Sum.inr_injective]; /-> ⊢ ∑ x, (emb ⇑π) (hh (Sum.inl x) (Sum.inl (x + 1))) + ∑ x, (emb ⇑π) (hh (Sum.inr x) (Sum.inr (x + 1))) = ∑ x, (emb ⇑π) (hh (Sum.inl x) (nx2 L' L'' (Sum.inl x))) + ∑ x, (emb ⇑π) (hh (Sum.inr x) (nx2 L' L'' (Sum.inr x))) -/ rfl

lemma exists_pi (h : L = L' + L'') (a : ℤ) (x' : ZMod L') (x'' : ZMod L'') : ∃ π : ZMod L' ⊕ ZMod L'' ≃ ZMod L,
    (∀ y, π (.inl y) = rp L a (y - x').val) ∧ π (.inr x'') = (a + L' : ℤ) ∧
    ∀ y, π (nx2 L' L'' y) = Equiv.swap (a : ZMod L) (a + L' : ℤ) (π y + 1) := by
  have := NeZero.pos L'; have := NeZero.pos L''
  --> this✝ : 0 < L';  this : 0 < L''
  have key {n} [NeZero n] (hn : n < L) (b c : ℤ) (hc : (c : ZMod L) = rp L b n) (y x : ZMod n) :
      rp L b (y + 1 - x).val = Equiv.swap (b : ZMod L) c (rp L b (y - x).val + 1) := by
    rw [add_sub_right_comm, hc, rp_succ, show (b : ZMod L) = rp L b 0 by simp [rp], ZMod.val_add, ZMod.val_one_eq_one_mod,
      Nat.add_mod_mod]
    --> ⊢ rp L b (((y - x).val + 1) % n) = (Equiv.swap (rp L b 0) (rp L b n)) (rp L b ((y - x).val + 1))
    obtain e | e := (show (y - x).val + 1 ≤ n from ZMod.val_lt _).eq_or_lt
    --> e : (y - x).val + 1 = n
    · simp [e]
    --> e : (y - x).val + 1 < n
    · rw [Nat.mod_eq_of_lt e, Equiv.swap_apply_of_ne_of_ne] <;> intro e <;> have := rp_path L b _ _ e <;> omega
  refine ⟨.ofBijective (Sum.elim (fun y => rp L a (y - x').val) fun y => rp L (a + L') (y - x'').val)
    ((Fintype.bijective_iff_injective_and_card _).2 ⟨.sumElim ?_ ?_ fun y z e => ?_, by simp [h]⟩), fun _ => rfl, by simp [rp], ?_⟩
  --> ⊢ Injective fun y => rp L a (y - x').val
  iterate 2 exact fun y z e => sub_left_inj.1 (ZMod.val_injective _ (rp_path _ _ _ _ e
    ((ZMod.val_lt _).trans (by omega)) ((ZMod.val_lt _).trans (by omega))))
  --> y : ZMod L';  z : ZMod L'';  e : rp L a (y - x').val = rp L (a + ↑L') (z - x'').val  ⊢ False
  · have := (y - x').val_lt; have := (z - x'').val_lt; have := cast_inj e; /-> this✝¹ : (y - x').val < L';  this✝ : (z - x'').val < L'';  this : a + ↑(y - x').val = a + ↑L' + ↑(z - x'').val -/ omega
  --> ⊢ ∀ (y : ZMod L' ⊕ ZMod L''), (Equiv.ofBijective (Sum.elim (fun y => rp L a (y - x').val) fun y => rp L (a + ↑L') (y - x'').val) ⋯) (nx2 L' L'' y) = (Equiv.swap ↑a ↑(a + ↑L')) ((Equiv.ofBijective (Sum.elim (fun y => rp L a (y - x').val) fun y => rp L (a + ↑L') (y - x'').val) ⋯) y + 1)
  rintro (y | y)
  --> y : ZMod L'  ⊢ … (nx2 L' L'' (Sum.inl y)) = (Equiv.swap ↑a ↑(a + ↑L')) (… (Sum.inl y) + 1)
  · exact key (by omega) a _ rfl y x'
  --> y : ZMod L''  ⊢ … (nx2 L' L'' (Sum.inr y)) = (Equiv.swap ↑a ↑(a + ↑L')) (… (Sum.inr y) + 1)
  · rw [Equiv.swap_comm]; /-> ⊢ … = (Equiv.swap ↑(a + ↑L') ↑a) … -/ exact key (by omega) _ a (by simp [rp, add_assoc, ← Nat.cast_add, ← h]) y x''

variable {φ ψ : Vec (ZMod L)} {φ' : Vec (ZMod L')} {φ'' : Vec (ZMod L'')}

lemma Tw.fwd' (T : Tw) (L' L'') [NeZero L'] [NeZero L''] (G : Ground (HL L) e φ) (h1 : ‖ψ‖ = 1) (h2 : ev (HL L) ψ ≤ e + 1) (a : ℤ)
    (h : L = L' + L'' ∧ 1000 ≤ L' ∧ 2 ^ 31 ≤ L'' := by omega) : ∃ s : Split (ZMod L) (ZMod L') (ZMod L''),
    Small (s.j (HL L') + s.k (HL L'') - HL L) φ ψ ∧ (∃ k : ℕ, k ≤ 2076000000 ∧
    ∀ {n} (O : Op (Fin n)) (x), a + k + 230 ≤ x ∧ x + n ≤ a + k + L' → s.j (put L' x O) = put L x O) ∧
    ∃ y, ∀ Y, s.j Y ∈ Win L y (y + (L' + 230 : ℕ)) := by
  obtain ⟨k, hk, U, h3, h4⟩ := T G (add_left_injective 1) (rp_path L a).mono (rp_path L (a + L')).mono
    (fun i j e => by by_contra; have := cast_inj e; omega) (rp_succ _ _) (rp_succ _ _) h1 h2
  --> k : ℕ;  hk : k ≤ 2076000000;  U : ↥(unitary (Op (ZMod L)))
  --> h3 : PW2 (rp L a) (rp L (a + ↑L')) k (k + 230) ↑U
  --> h4 : Small ((adU U) (Ham (⇑(Equiv.swap (rp L a (k + 230)) (rp L (a + ↑L') (k + 230))) ∘ fun x => x + 1)) - Ham fun x => x + 1) φ ψ
  obtain ⟨b, hb⟩ : ∃ b, b = a + (k + 230 : ℕ) := ⟨_, rfl⟩
  obtain ⟨π, p1, -, p2⟩ := exists_pi h.1 b b 0
  --> π : ZMod L' ⊕ ZMod L'' ≃ ZMod L;  p1 : ∀ (y : ZMod L'), π (Sum.inl y) = rp L b (y - ↑b).val
  --> p2 : ∀ (y : ZMod L' ⊕ ZMod L''), π (nx2 L' L'' y) = (Equiv.swap ↑b ↑(b + ↑L')) (π y + 1)
  refine ⟨(Split.of π).rot U, ?_, ⟨k, hk, fun O x hn => ?_⟩, a + k, fun Y => ?_⟩
  --> ⊢ Small (((Split.of π).rot U).j (HL L') + ((Split.of π).rot U).k (HL L'') - HL L) φ ψ
  · change Small (adU U ((Split.of π).j _) + adU U ((Split.of π).k _) - _) _ _
    --> ⊢ Small ((adU U) ((Split.of π).j (HL L')) + (adU U) ((Split.of π).k (HL L'')) - HL L) φ ψ
    rwa [← map_add, Ham_two, emb_Ham π fun y => (p2 y).trans (by rw [hb, add_right_comm]; rfl : _ =
      (Equiv.swap (rp L a (k + 230)) (rp L (a + L') (k + 230)) ∘ (· + 1)) (π y))]
  --> O : Op (Fin n✝);  x : ℤ;  hn : a + ↑k + 230 ≤ x ∧ x + ↑n✝ ≤ a + ↑k + ↑L'
  --> ⊢ ((Split.of π).rot U).j ((put L' x) O) = (put L x) O
  · refine Eq.trans (congrArg (adU U) ?_) (adU_comm (loc_comm h3 (put_mem x O) ?_))
    --> ⊢ ↑(Split.of π).j.toNonUnitalAlgHom ((put L' x) O) = (put L x) O
    · refine (emb_comp (π.injective.comp Sum.inl_injective) ..).trans (congrArg (emb · O) (funext fun i => ?_))
      --> i : Fin n✝  ⊢ ((⇑π ∘ Sum.inl) ∘ fun i => ↑(x + ↑↑i)) i = ↑(x + ↑↑i)
      simp only [comp_apply, p1, rp, ← Int.cast_sub, ZMod.val_intCast]
      --> ⊢ ↑(b + (x + ↑↑i - b) % ↑L') = ↑(x + ↑↑i)
      rw [Int.emod_eq_of_lt (by omega) (by omega), add_sub_cancel]
    --> ⊢ ∀ x_1 ∈ rp L a '' Set.Ico k (k + 230) ∪ rp L (a + ↑L') '' Set.Ico k (k + 230), x_1 ∉ Int.cast '' Set.Ico x (x + ↑n✝)
    · rintro _ (⟨i, ⟨_, _⟩, rfl⟩ | ⟨i, ⟨_, _⟩, rfl⟩) ⟨j, ⟨_, _⟩, e⟩ <;> have := cast_inj e <;> omega
  --> Y : Op (ZMod L')  ⊢ ((Split.of π).rot U).j Y ∈ Win L (a + ↑k) (a + ↑k + ↑(L' + 230))
  have : U.1 ∈ Win L (a + k) (a + k + (L' + 230 : ℕ)) := loc_mono h3 <| by
    --> ⊢ rp L a '' Set.Ico k (k + 230) ∪ rp L (a + ↑L') '' Set.Ico k (k + 230) ⊆ Int.cast '' Set.Ico (a + ↑k) (a + ↑k + ↑(L' + 230))
    rintro _ (⟨i, ⟨_, _⟩, rfl⟩ | ⟨i, ⟨_, _⟩, rfl⟩) <;> exact Set.mem_image_of_mem _ ⟨by omega, by omega⟩
  refine loc_mul (loc_mul this (emb_mem (fun y => ?_) Y)) (loc_star this)
  --> y : ZMod L'  ⊢ (⇑π ∘ Sum.inl) y ∈ Int.cast '' Set.Ico (a + ↑k) (a + ↑k + ↑(L' + 230))
  rw [comp_apply, p1]; have := (y - b).val_lt; /-> this : (y - ↑b).val < L'  ⊢ rp L b (y - ↑b).val ∈ Int.cast '' Set.Ico (a + ↑k) (a + ↑k + ↑(L' + 230)) -/ exact Set.mem_image_of_mem _ ⟨by omega, by omega⟩

lemma Tw.fwd (T : Tw) (L' L'') [NeZero L'] [NeZero L''] (G : Ground (HL L) e φ) (h1 : ‖ψ‖ = 1) (h2 : ev (HL L) ψ ≤ e + 1) (x : ℤ)
    (h : L = L' + L'' ∧ 2 ^ 31 ≤ L' ∧ 2 ^ 31 ≤ L'' := by omega) : ∃ s : Split (ZMod L) (ZMod L') (ZMod L''),
    Small (s.j (HL L') + s.k (HL L'') - HL L) φ ψ ∧
    (∀ {n} (O : Op (Fin n)), n + 2076000230 ≤ L' → s.j (put L' x O) = put L x O) ∧
    ∃ y, ∀ Y, s.j Y ∈ Win L y (y + (L' + 230 : ℕ)) :=
  have ⟨s, a, ⟨_, _, b⟩, c⟩ := T.fwd' L' L'' G h1 h2 (x - 2076000230); ⟨s, a, fun O _ => b O x (by omega), c⟩

lemma Tw.bwd (T : Tw) (L) [NeZero L] (G' : Ground (HL L') e' φ') (G'' : Ground (HL L'') e'' φ'') {ψ} (h1 : ‖ψ‖ = 1)
    (h2 : ev (HL L'') ψ ≤ e'' + 1) (h : L = L' + L'' ∧ 2 ^ 31 ≤ L' ∧ 2 ^ 31 ≤ L'' := by omega) :
    ∃ (t : Vec (ZMod L'') →ₗ[ℂ] Vec (ZMod L)), (∀ v, ‖t v‖ = ‖v‖) ∧ ∀ (α β : ℂ) v, v = α • φ'' + β • ψ →
      ‖v‖ ^ 2 = ‖α • φ''‖ ^ 2 + ‖β • ψ‖ ^ 2 → ev (HL L) (t v) ≤ ev (HL L'') v + (e' + 0.065) * ‖v‖ ^ 2 := by
  have e := Ham_two (.refl (ZMod L' ⊕ ZMod L''))
  --> e : (Split.of (Equiv.refl (ZMod L' ⊕ ZMod L''))).j (HL L') + (Split.of (Equiv.refl (ZMod L' ⊕ ZMod L''))).k (HL L'') = (emb ⇑(Equiv.refl (ZMod L' ⊕ ZMod L''))) (Ham (nx2 L' L''))
  rw [Equiv.coe_refl, emb_id] at e
  --> e : … = Ham (nx2 L' L'')
  generalize Split.of (.refl (ZMod L' ⊕ ZMod L'')) = s at e
  --> s : Split (ZMod L' ⊕ ZMod L'') (ZMod L') (ZMod L'')
  --> e : s.j (HL L') + s.k (HL L'') = Ham (nx2 L' L'')
  have n (v) : ‖s.t φ' v‖ = ‖v‖ := by rw [s.norm, G'.unit, one_mul]
  have f (v) : ev (Ham (nx2 L' L'')) (s.t φ' v) = e' * ‖v‖ ^ 2 + ev (HL L'') v := by
    rw [ev, ← e, s.eig G'.eig, s.inner, inner_self', G'.unit, Complex.re_ofReal_mul, inner_add_right, inner_smul_right,
      Complex.add_re, Complex.re_ofReal_mul, re_self, ev]; /-> ⊢ 1 ^ 2 * (e' * ‖v‖ ^ 2 + ⟪v, (HL L'') v⟫.re) = e' * ‖v‖ ^ 2 + ⟪v, (HL L'') v⟫.re -/ ring
  have G : Ground (Ham (nx2 L' L'')) (e' + e'') (s.t φ' φ'') := ⟨Ham_sa _, (n _).trans G''.unit,
    by rw [Eig, ← e, s.eig G'.eig, G''.eig, ← add_smul, map_smul, Complex.ofReal_add], fun v => by
      --> v : Vec (ZMod L' ⊕ ZMod L'')  ⊢ (e' + e'') * ‖v‖ ^ 2 ≤ ev (Ham (nx2 L' L'')) v
      rw [← e, ev_add]; /-> ⊢ (e' + e'') * ‖v‖ ^ 2 ≤ ev (s.j (HL L')) v + ev (s.k (HL L'')) v -/ linarith [G'.zero.hom s.j s.j1 v, G''.zero.hom s.k s.k1 v]⟩
  obtain ⟨k, -, U, -, h3⟩ := T (p := fun i => .inl (rp L' 0 i)) (p' := fun i => .inr (rp L'' 0 i)) G
    ((add_left_injective 1).sumMap (add_left_injective 1)) (fun i j e => Path.mono (rp_path L' 0) h.2.1 i j (Sum.inl_injective e))
    (fun i j e => Path.mono (rp_path L'' 0) h.2.2 i j (Sum.inr_injective e)) (by simp [Apart]) (by simp [nx2, rp_succ])
    (by simp [nx2, rp_succ]) ((n _).trans h1) (by rw [f, h1]; /-> ⊢ e' * 1 ^ 2 + ev (HL L'') ψ ≤ e' + e'' + 1 -/ linarith)
  --> k : ℕ;  U : ↥(unitary (Op (ZMod L' ⊕ ZMod L'')))
  --> h3 : Small ((adU U) (Ham (⇑(Equiv.swap (Sum.inl (rp L' 0 (k + 230))) (Sum.inr (rp L'' 0 (k + 230)))) ∘ nx2 L' L'')) - Ham (nx2 L' L'')) ((s.t φ') φ'') ((s.t φ') ψ)
  obtain ⟨π, p1, p2, p3⟩ := exists_pi h.1 0 (rp L' 0 (k + 230)) (rp L'' 0 (k + 230))
  --> π : ZMod L' ⊕ ZMod L'' ≃ ZMod L
  --> p1 : ∀ (y : ZMod L'), π (Sum.inl y) = rp L 0 (y - rp L' 0 (k + 230)).val
  --> p2 : π (Sum.inr (rp L'' 0 (k + 230))) = ↑(0 + ↑L')
  --> p3 : ∀ (y : ZMod L' ⊕ ZMod L''), π (nx2 L' L'' y) = (Equiv.swap ↑0 ↑(0 + ↑L')) (π y + 1)
  rw [← emb_Ham π.symm (nx' := (· + 1)) (π.forall_congr_right.1 fun y => by
    --> y : ZMod L' ⊕ ZMod L''
    --> ⊢ π.symm (π y + 1) = (⇑(Equiv.swap (Sum.inl (rp L' 0 (k + 230))) (Sum.inr (rp L'' 0 (k + 230)))) ∘ nx2 L' L'') (π.symm (π y))
    rw [π.symm_apply_eq, π.symm_apply_apply, comp_apply, π.injective.map_swap, p1, p2, p3]; simp [rp])] at h3
  --> h3 : Small ((adU U) ((emb ⇑π.symm) (Ham fun x => x + 1)) - Ham (nx2 L' L'')) ((s.t φ') φ'') ((s.t φ') ψ)
  obtain ⟨t, ht⟩ : ∃ t : Vec (ZMod L'') →ₗ[ℂ] Vec (ZMod L), ∀ v, t v = relabel π.symm ((star U).1 (s.t φ' v)) :=
    ⟨(relabel π.symm).toLinearMap ∘ₗ (star U).1.toLinearMap ∘ₗ s.t φ', by simp⟩
  refine ⟨t, fun v => by rw [ht, LinearIsometryEquiv.norm_map, Unitary.norm_map, n], fun α β v hv hn => ?_⟩
  --> α β : ℂ;  v : Vec (ZMod L'');  hv : v = α • φ'' + β • ψ;  hn : ‖v‖ ^ 2 = ‖α • φ''‖ ^ 2 + ‖β • ψ‖ ^ 2
  have := h3 α β
  --> this : ‖α • (s.t φ') φ'' + β • (s.t φ') ψ‖ ^ 2 = ‖α • (s.t φ') φ''‖ ^ 2 + ‖β • (s.t φ') ψ‖ ^ 2 → |ev ((adU U) ((emb ⇑π.symm) (Ham fun x => x + 1)) - Ham (nx2 L' L'')) (α • (s.t φ') φ'' + β • (s.t φ') ψ)| ≤ 65e-3 * ‖α • (s.t φ') φ'' + β • (s.t φ') ψ‖ ^ 2
  simp only [← map_smul, ← map_add, ← hv, n, ev_sub, f] at this
  --> this : ‖v‖ ^ 2 = ‖α • φ''‖ ^ 2 + ‖β • ψ‖ ^ 2 → |ev ((adU U) …) ((s.t φ') v) - (e' * ‖v‖ ^ 2 + ev (HL L'') v)| ≤ 65e-3 * ‖v‖ ^ 2
  rw [ht, ev_relabel, ← ev_conj, Unitary.coe_star, star_star, ← adU_apply, HL]; /-> ⊢ ev ((adU U) ((emb ⇑π.symm) (Ham fun x => x + 1))) ((s.t φ') v) ≤ ev (HL L'') v + (e' + 65e-3) * ‖v‖ ^ 2 -/ linarith [abs_le.1 (this hn)]

protected lemma Ground.ev {H : Op V} {φ} (G : Ground H e φ) : ev H φ = e := by simp [G.eig.ev, G.unit]
lemma Tw.energy (T : Tw) (G : Ground (HL L) e φ) (G' : Ground (HL L') e' φ') (G'' : Ground (HL L'') e'' φ'')
    (h : L = L' + L'' ∧ 2 ^ 31 ≤ L' ∧ 2 ^ 31 ≤ L'' := by omega) : e ≤ e' + e'' + 0.065 ∧ e' + e'' ≤ e + 0.065 := by
  obtain ⟨t, a, b⟩ := T.bwd L G' G'' G''.unit (by simp [G''.ev])
  --> t : Vec (ZMod L'') →ₗ[ℂ] Vec (ZMod L);  a : ∀ (v : Vec (ZMod L'')), ‖t v‖ = ‖v‖
  --> b : ∀ (α β : ℂ) (v : Vec (ZMod L'')), v = α • φ'' + β • φ'' → ‖v‖ ^ 2 = ‖α • φ''‖ ^ 2 + ‖β • φ''‖ ^ 2 → ev (HL L) (t v) ≤ ev (HL L'') v + (e' + 65e-3) * ‖v‖ ^ 2
  obtain ⟨s, c, -⟩ := T.fwd L' L'' G G.unit (by simp [G.ev]) 0
  --> s : Split (ZMod L) (ZMod L') (ZMod L'');  c : Small (s.j (HL L') + s.k (HL L'') - HL L) φ φ
  have d := (G.le _).trans (b 1 0 φ'' (by simp) (by simp))
  --> d : e * ‖t φ''‖ ^ 2 ≤ ev (HL L'') φ'' + (e' + 65e-3) * ‖φ''‖ ^ 2
  have f := abs_le.1 c.both.1
  --> f : -(65e-3 * ‖φ‖ ^ 2) ≤ ev (s.j (HL L') + s.k (HL L'') - HL L) φ ∧ ev (s.j (HL L') + s.k (HL L'') - HL L) φ ≤ 65e-3 * ‖φ‖ ^ 2
  have g := add_le_add (G'.zero.hom s.j s.j1 φ) (G''.zero.hom s.k s.k1 φ)
  --> g : (e' + 0) * ‖φ‖ ^ 2 - 0 * ‖(s.j (kb φ' φ')) φ‖ ^ 2 + ((e'' + 0) * ‖φ‖ ^ 2 - 0 * ‖(s.k (kb φ'' φ'')) φ‖ ^ 2) ≤ ev (s.j (HL L')) φ + ev (s.k (HL L'')) φ
  simp only [a, G''.unit, G.unit, ev_sub, ev_add, G.ev, G''.ev] at d f g
  --> d : e * 1 ^ 2 ≤ e'' + (e' + 65e-3) * 1 ^ 2
  --> f : -(65e-3 * 1 ^ 2) ≤ ev (s.j (HL L')) φ + ev (s.k (HL L'')) φ - e ∧ ev (s.j (HL L')) φ + ev (s.k (HL L'')) φ - e ≤ 65e-3 * 1 ^ 2
  --> g : (e' + 0) * 1 ^ 2 - 0 * ‖(s.j (kb φ' φ')) φ‖ ^ 2 + ((e'' + 0) * 1 ^ 2 - 0 * ‖(s.k (kb φ'' φ'')) φ‖ ^ 2) ≤ …
  constructor <;> linarith

/-- The ring has a unique ground state and a gap. -/
def Gap (L : ℕ) (Δ : ℝ) : Prop := ∀ [NeZero L] {e φ}, Ground (HL L) e φ → Gapped (HL L) e φ Δ
lemma Gap.mono (g : Gap n Δ) (h : e ≤ Δ := by norm_num) : Gap n e := fun G => (g G).mono h

lemma Tw.down (T : Tw) {L L''} (g : Gap L Δ) (hΔ : Δ ≤ 1 := by norm_num) (h : 2 ^ 31 + L'' ≤ L ∧ 2 ^ 31 ≤ L'' := by omega) :
    Gap L'' (Δ - 0.13) := by
  intro _ e'' φ'' G''
  --> e'' : ℝ;  φ'' : Vec (ZMod L'');  G'' : Ground (HL L'') e'' φ''  ⊢ Gapped (HL L'') e'' φ'' (Δ - 0.13)
  have : NeZero L := ⟨by omega⟩
  have : NeZero (L - L'') := ⟨by omega⟩
  obtain ⟨e, φ, G⟩ := exists_ground (HL_sa L)
  --> e : ℝ;  φ : Vec (ZMod L);  G : Ground (HL L) e φ
  obtain ⟨e', φ', G'⟩ := exists_ground (HL_sa (L - L''))
  --> e' : ℝ;  φ' : Vec (ZMod (L - L''));  G' : Ground (HL (L - L'')) e' φ'
  refine G''.gapped fun ω ψ h0 h1 h2 => ?_
  --> ω : ℝ;  ψ : Vec (ZMod L'');  h0 : ‖ψ‖ = 1;  h1 : Eig (HL L'') ω ψ;  h2 : ω < e'' + (Δ - 0.13)
  --> ⊢ ∃ f, ∀ (α β : ℂ), f (α • φ'' + β • ψ) = 0 → ‖α • φ'' + β • ψ‖ ^ 2 = ‖α • φ''‖ ^ 2 + ‖β • ψ‖ ^ 2 → (e'' + (Δ - 0.13)) * ‖α • φ'' + β • ψ‖ ^ 2 ≤ ev (HL L'') (α • φ'' + β • ψ)
  obtain ⟨t, a, b⟩ := T.bwd L G' G'' h0 (by rw [h1.ev, h0]; /-> ⊢ ω * 1 ^ 2 ≤ e'' + 1 -/ linarith)
  --> t : Vec (ZMod L'') →ₗ[ℂ] Vec (ZMod L);  a : ∀ (v : Vec (ZMod L'')), ‖t v‖ = ‖v‖
  --> b : ∀ (α β : ℂ) (v : Vec (ZMod L'')), v = α • φ'' + β • ψ → ‖v‖ ^ 2 = ‖α • φ''‖ ^ 2 + ‖β • ψ‖ ^ 2 → ev (HL L) (t v) ≤ ev (HL L'') v + (e' + 65e-3) * ‖v‖ ^ 2
  refine ⟨innerₛₗ ℂ φ ∘ₗ t, fun α β (h3 : ⟪_, t _⟫ = 0) h4 => ?_⟩
  --> α β : ℂ;  h3 : ⟪φ, t (α • φ'' + β • ψ)⟫ = 0;  h4 : ‖α • φ'' + β • ψ‖ ^ 2 = ‖α • φ''‖ ^ 2 + ‖β • ψ‖ ^ 2
  have := ((g G).form _).trans (b α β _ rfl h4)
  --> this : (e + Δ) * ‖t (α • φ'' + β • ψ)‖ ^ 2 - Δ * ‖⟪φ, t (α • φ'' + β • ψ)⟫‖ ^ 2 ≤ ev (HL L'') (α • φ'' + β • ψ) + (e' + 65e-3) * ‖α • φ'' + β • ψ‖ ^ 2
  rw [h3, a, norm_zero] at this
  --> this : (e + Δ) * ‖α • φ'' + β • ψ‖ ^ 2 - Δ * 0 ^ 2 ≤ …
  linarith [mul_le_mul_of_nonneg_right (T.energy G G' G'').2 (sq_nonneg ‖α • φ'' + β • ψ‖)]

lemma Tw.up (T : Tw) {L L'} (g : Gap L' 0.57) (h : L = L' + L' ∧ 2 ^ 31 ≤ L' := by omega) : Gap L 0.44 := by
  intro _ e φ G
  --> e : ℝ;  φ : Vec (ZMod L);  G : Ground (HL L) e φ  ⊢ Gapped (HL L) e φ 0.44
  have : NeZero L' := ⟨by omega⟩
  obtain ⟨e', φ', G'⟩ := exists_ground (HL_sa L')
  --> e' : ℝ;  φ' : Vec (ZMod L');  G' : Ground (HL L') e' φ'
  refine G.gapped fun ω ψ h0 h1 h2 => ?_
  --> ω : ℝ;  ψ : Vec (ZMod L);  h0 : ‖ψ‖ = 1;  h1 : Eig (HL L) ω ψ;  h2 : ω < e + 0.44
  --> ⊢ ∃ f, ∀ (α β : ℂ), f (α • φ + β • ψ) = 0 → ‖α • φ + β • ψ‖ ^ 2 = ‖α • φ‖ ^ 2 + ‖β • ψ‖ ^ 2 → (e + 0.44) * ‖α • φ + β • ψ‖ ^ 2 ≤ ev (HL L) (α • φ + β • ψ)
  obtain ⟨s, c, -⟩ := T.fwd L' L' G h0 (by rw [h1.ev, h0]; linarith) 0
  --> s : Split (ZMod L) (ZMod L') (ZMod L');  c : Small (s.j (HL L') + s.k (HL L') - HL L) φ ψ
  refine ⟨innerₛₗ ℂ (s.t φ' φ'), fun α β (h3 : ⟪s.t φ' φ', _⟫ = 0) h4 => ?_⟩
  --> α β : ℂ;  h3 : ⟪(s.t φ') φ', α • φ + β • ψ⟫ = 0;  h4 : ‖α • φ + β • ψ‖ ^ 2 = ‖α • φ‖ ^ 2 + ‖β • ψ‖ ^ 2
  have h5 := abs_le.1 (c α β h4)
  --> h5 : -(65e-3 * ‖α • φ + β • ψ‖ ^ 2) ≤ ev (s.j (HL L') + s.k (HL L') - HL L) (α • φ + β • ψ) ∧ ev (s.j (HL L') + s.k (HL L') - HL L) (α • φ + β • ψ) ≤ 65e-3 * ‖α • φ + β • ψ‖ ^ 2
  generalize α • φ + β • ψ = v at h3 h5
  --> v : Vec (ZMod L);  h3 : ⟪(s.t φ') φ', v⟫ = 0
  --> h5 : -(65e-3 * ‖v‖ ^ 2) ≤ ev (s.j (HL L') + s.k (HL L') - HL L) v ∧ ev (s.j (HL L') + s.k (HL L') - HL L) v ≤ 65e-3 * ‖v‖ ^ 2
  --> ⊢ (e + 0.44) * ‖v‖ ^ 2 ≤ ev (HL L) v
  have a := (g G').hom s.j s.j1 v
  --> a : (e' + 0.57) * ‖v‖ ^ 2 - 0.57 * ‖(s.j (kb φ' φ')) v‖ ^ 2 ≤ ev (s.j (HL L')) v
  have b := (g G').hom s.k s.k1 v
  --> b : (e' + 0.57) * ‖v‖ ^ 2 - 0.57 * ‖(s.k (kb φ' φ')) v‖ ^ 2 ≤ ev (s.k (HL L')) v
  obtain ⟨u, hu⟩ := s.onto v φ' φ'
  --> u : Vec (ZMod L');  hu : (s.k (kb φ' φ')) v = (s.t u) φ'
  have d : ⟪s.j (kb φ' φ') v, s.k (kb φ' φ') v⟫ = 0 := by
    rw [← star_right, ← map_star, kb_star, hu, s.jt]
    --> ⊢ ⟪v, (s.t ((kb φ' φ') u)) φ'⟫ = 0
    erw [← s.jt (⟪φ', u⟫ • 1)]; /-> ⊢ ⟪v, (s.j (⟪φ', u⟫ • 1)) ((s.t φ') φ')⟫ = 0 -/ simp [s.j1, inner_eq_zero_symm.1 h3]
  have f := sq_nonneg ‖v - (s.j (kb φ' φ') v + s.k (kb φ' φ') v)‖
  --> f : 0 ≤ ‖v - ((s.j (kb φ' φ')) v + (s.k (kb φ' φ')) v)‖ ^ 2
  rw [sq_sub, sq_add, d, inner_add_right, Complex.add_re, ← ev, ← ev, ev_proj _ G'.unit, ev_proj _ G'.unit, Complex.zero_re] at f
  --> f : 0 ≤ ‖v‖ ^ 2 - 2 * (‖(s.j (kb φ' φ')) v‖ ^ 2 + ‖(s.k (kb φ' φ')) v‖ ^ 2) + (‖(s.j (kb φ' φ')) v‖ ^ 2 + 2 * 0 + ‖(s.k (kb φ' φ')) v‖ ^ 2)
  rw [ev_sub, ev_add] at h5
  --> h5 : -(65e-3 * ‖v‖ ^ 2) ≤ ev (s.j (HL L')) v + ev (s.k (HL L')) v - ev (HL L) v ∧ ev (s.j (HL L')) v + ev (s.k (HL L')) v - ev (HL L) v ≤ 65e-3 * ‖v‖ ^ 2
  linarith [mul_le_mul_of_nonneg_right (T.energy G G' G').1 (sq_nonneg ‖v‖)]

lemma hom_app (j : Op W →⋆ₙₐ[ℂ] Op V) {A v} {a b : ℝ} (h : ‖A‖ ≤ a) (h' : ‖v‖ ≤ b) : ‖j A v‖ ≤ a * b :=
  app_le ((NonUnitalStarAlgHom.norm_apply_le j _).trans h) h'
lemma tri {u v x : Vec V} {a b c : ℝ} (h : ‖u - v‖ ≤ a) (h' : ‖u - x‖ ≤ b) (hc : a + b ≤ c := by linarith) : ‖v - x‖ ≤ c := by
  rw [← sub_sub_sub_cancel_left x v u]; /-> ⊢ ‖u - x - (u - v)‖ ≤ c -/ exact (norm_sub_le_of_le h' h).trans (by linarith)

lemma Gapped.filt (G : Gapped (HL L) e φ Δ) (F : Fil β w n ε) (hw : w ≤ Δ) {O : Op (Fin l)} (hO : ‖O‖ ≤ 1) (x : ℤ)
    (hl : 1 ≤ l ∧ l + 2 * n + 4 ≤ L := by omega) : ‖put L (x - n) (lfilt n β 0 O) φ - ⟪φ, put L x O φ⟫ • φ‖ ≤ 5 * ε ∧
    ‖kb φ φ * put L (x - n) (lfilt n β 0 O) - ⟪φ, put L x O φ⟫ • kb φ φ‖ ≤ 5 * ε := by
  have key (g : ℝ → ℝ) (h1 : g e = 1) (h2 : ∀ ω, e + Δ ≤ ω → |g ω| ≤ ε) {A : Op (ZMod L)} (hA : ‖A‖ ≤ 1) :
      ‖fn (HL L) g (A φ) - ⟪φ, A φ⟫ • φ‖ ≤ ε * (1 * 1) := by
    have := fn_le G.sa F.pos.le fun ω h => h2 ω (G.pr (perp_inner G.unit (A φ)) h)
    --> this : ‖(fn (HL L) g) (A φ - ⟪φ, A φ⟫ • φ)‖ ≤ ε * ‖A φ - ⟪φ, A φ⟫ • φ‖
    rw [map_sub, (G.eig.smul _).fn G.sa, h1, Complex.ofReal_one, one_smul] at this
    --> this : ‖(fn (HL L) g) (A φ) - ⟪φ, A φ⟫ • φ‖ ≤ ε * ‖A φ - ⟪φ, A φ⟫ • φ‖
    refine this.trans (mul_le_mul_of_nonneg_left (le_trans ?_ (app_le hA G.unit.le)) F.pos.le)
    --> ⊢ ‖A φ - ⟪φ, A φ⟫ • φ‖ ≤ ‖A φ‖
    exact le_of_sq_le_sq (by simp [perp_norm G.unit]) (norm_nonneg _)
  have a := F.near (L := L) hO 0 x
  --> a : ‖Sg.filt (HL L) β 0 ((put L x) O) - (put L (x - ↑n)) (lfilt n β 0 O)‖ ≤ 4 * ε
  have b := (norm_star _).trans_le a
  --> b : ‖star (Sg.filt (HL L) β 0 ((put L x) O) - (put L (x - ↑n)) (lfilt n β 0 O))‖ ≤ 4 * ε
  rw [star_sub] at b
  --> b : ‖star (Sg.filt (HL L) β 0 ((put L x) O)) - star ((put L (x - ↑n)) (lfilt n β 0 O))‖ ≤ 4 * ε
  constructor
  --> ⊢ ‖((put L (x - ↑n)) (lfilt n β 0 O)) φ - ⟪φ, ((put L x) O) φ⟫ • φ‖ ≤ 5 * ε
  · refine tri (app_le a G.unit.le) (b := ε * (1 * 1)) ?_
    --> ⊢ ‖↑(Sg.filt (HL L) β 0 ((put L x) O)) φ - ⟪φ, ((put L x) O) φ⟫ • φ‖ ≤ ε * (1 * 1)
    erw [filt_app G.sa F.β0 G.eig]
    --> ⊢ ‖(fn (HL L) fun ω => gauss β 0 (ω - e)) (((put L x) O) φ) - ⟪φ, ((put L x) O) φ⟫ • φ‖ ≤ ε * (1 * 1)
    exact key _ (by simp) (fun ω h => (abs_of_pos gauss_pos).trans_le (F.tail (.inr (by linarith)))) (put_le hO x)
  --> ⊢ ‖kb φ φ * (put L (x - ↑n)) (lfilt n β 0 O) - ⟪φ, ((put L x) O) φ⟫ • kb φ φ‖ ≤ 5 * ε
  have this (A : Op (ZMod L)) (c : ℂ) : kb φ φ * A - c • kb φ φ = kb φ (star A φ - conj c • φ) := by
    ext1 v; /-> v : Vec (ZMod L)  ⊢ (kb φ φ * A - c • kb φ φ) v = (kb φ ((star A) φ - (starRingEnd ℂ) c • φ)) v -/ simp [kb_apply, inner_sub_left, star_left, inner_smul_left, sub_smul, smul_smul, mul_comm]
  rw [this, kb_norm, G.unit, one_mul, inner_conj_symm, ← star_right]
  --> ⊢ ‖(star ((put L (x - ↑n)) (lfilt n β 0 O))) φ - ⟪φ, (star ((put L x) O)) φ⟫ • φ‖ ≤ 5 * ε
  refine tri (app_le b G.unit.le) (b := ε * (1 * 1)) ?_
  --> ⊢ ‖↑(star (Sg.filt (HL L) β 0 ((put L x) O))) φ - ⟪φ, (star ((put L x) O)) φ⟫ • φ‖ ≤ ε * (1 * 1)
  erw [filt_star_app G.sa F.β0 G.eig]
  --> ⊢ ‖(fn (HL L) fun ω => gauss β 0 (e - ω)) ((star ((put L x) O)) φ) - ⟪φ, (star ((put L x) O)) φ⟫ • φ‖ ≤ ε * (1 * 1)
  exact key _ (by simp) (fun ω h => (abs_of_pos gauss_pos).trans_le (F.tail (.inl (by linarith))))
    ((norm_star _).trans_le (put_le hO x))

/-- Local indistinguishability. -/
lemma Split.li (s : Split (ZMod L) (ZMod L') (ZMod L'')) (c : Small (s.j (HL L') + s.k (HL L'') - HL L) φ φ)
    (G : Gapped (HL L) e φ Δ) (G' : Gapped (HL L') e' φ' Δ) (G'' : Ground (HL L'') e'' φ'') (E : e ≤ e' + e'' + 0.3 * Δ - 0.065)
    (hΔ : 0 < Δ) (F : Fil β w n ε) (hw : w ≤ Δ) {O : Op (Fin l)} (hO : ‖O‖ ≤ 1) (x : ℤ)
    (d : ∀ O : Op (Fin (l + 2 * n)), s.j (put L' (x - n) O) = put L (x - n) O) (h : 1 ≤ l ∧ l + 2 * n + 4 ≤ L' ∧ L' ≤ L := by omega) :
    ‖⟪φ, put L x O φ⟫ - ⟪φ', put L' x O φ'⟫‖ ≤ 12 * ε := by
  have f := abs_le.1 c.both.1
  --> f : -(65e-3 * ‖φ‖ ^ 2) ≤ ev (s.j (HL L') + s.k (HL L'') - HL L) φ ∧ ev (s.j (HL L') + s.k (HL L'') - HL L) φ ≤ 65e-3 * ‖φ‖ ^ 2
  have g := add_le_add (G'.hom s.j s.j1 φ) (G''.zero.hom s.k s.k1 φ)
  --> g : (e' + Δ) * ‖φ‖ ^ 2 - Δ * ‖(s.j (kb φ' φ')) φ‖ ^ 2 + ((e'' + 0) * ‖φ‖ ^ 2 - 0 * ‖(s.k (kb φ'' φ'')) φ‖ ^ 2) ≤ ev (s.j (HL L')) φ + ev (s.k (HL L'')) φ
  simp only [G.unit, ev_sub, ev_add, G.ev] at f g
  --> f : -(65e-3 * 1 ^ 2) ≤ ev (s.j (HL L')) φ + ev (s.k (HL L'')) φ - e ∧ ev (s.j (HL L')) φ + ev (s.k (HL L'')) φ - e ≤ 65e-3 * 1 ^ 2
  --> g : (e' + Δ) * 1 ^ 2 - Δ * ‖(s.j (kb φ' φ')) φ‖ ^ 2 + ((e'' + 0) * 1 ^ 2 - 0 * ‖(s.k (kb φ'' φ'')) φ‖ ^ 2) ≤ …
  have k : 10 / 12 ≤ ‖s.j (kb φ' φ') φ‖ := le_of_sq_le_sq (by nlinarith only [f, g, E, hΔ]) (norm_nonneg _)
  have a := hom_app s.j (kb_norm φ' φ').le (G.filt F hw hO x).1
  --> a : ‖(s.j (kb φ' φ')) (((put L (x - ↑n)) (lfilt n β 0 O)) φ - ⟪φ, ((put L x) O) φ⟫ • φ)‖ ≤ ‖φ'‖ * ‖φ'‖ * (5 * ε)
  have b := hom_app s.j (G'.filt F hw hO x).2 G.unit.le
  --> b : ‖(s.j (kb φ' φ' * (put L' (x - ↑n)) (lfilt n β 0 O) - ⟪φ', ((put L' x) O) φ'⟫ • kb φ' φ')) φ‖ ≤ 5 * ε * 1
  rw [map_sub, map_smul] at a b
  --> a : ‖(s.j (kb φ' φ')) (((put L (x - ↑n)) (lfilt n β 0 O)) φ) - ⟪φ, ((put L x) O) φ⟫ • (s.j (kb φ' φ')) φ‖ ≤ ‖φ'‖ * ‖φ'‖ * (5 * ε)
  --> b : ‖(s.j (kb φ' φ' * (put L' (x - ↑n)) (lfilt n β 0 O)) - ⟪φ', ((put L' x) O) φ'⟫ • s.j (kb φ' φ')) φ‖ ≤ 5 * ε * 1
  rw [map_mul, d] at b
  --> b : ‖(s.j (kb φ' φ') * (put L (x - ↑n)) (lfilt n β 0 O) - ⟪φ', ((put L' x) O) φ'⟫ • s.j (kb φ' φ')) φ‖ ≤ 5 * ε * 1
  have m : ‖(_ : ℂ) • s.j (kb φ' φ') φ - (_ : ℂ) • s.j (kb φ' φ') φ‖ ≤ _ := tri a b le_rfl
  --> m : ‖⟪φ, ((put L x) O) φ⟫ • (s.j (kb φ' φ')) φ - ⟪φ', ((put L' x) O) φ'⟫ • (s.j (kb φ' φ')) φ‖ ≤ ‖φ'‖ * ‖φ'‖ * (5 * ε) + 5 * ε * 1
  grw [← sub_smul, norm_smul, ← k, G'.unit] at m; /-> m : ‖⟪φ, ((put L x) O) φ⟫ - ⟪φ', ((put L' x) O) φ'⟫‖ * (10 / 12) ≤ 1 * 1 * (5 * ε) + 5 * ε * 1 -/ linarith

lemma Tw.li (T : Tw) (G : Gapped (HL L) e φ 0.44) (G' : Gapped (HL L') e' φ' 0.44) (F : Fil β w n ε) (hw : w ≤ 0.44)
    {O : Op (Fin l)} (hO : ‖O‖ ≤ 1) (x : ℤ) (h : 1 ≤ l ∧ l + 2 * n + 2076000230 ≤ L' ∧ 2 ^ 31 ≤ L' ∧ L' + 2 ^ 31 ≤ L := by omega) :
    ‖⟪φ, put L x O φ⟫ - ⟪φ', put L' x O φ'⟫‖ ≤ 12 * ε := by
  have : NeZero (L - L') := ⟨by omega⟩
  obtain ⟨e'', φ'', G''⟩ := exists_ground (HL_sa (L - L'))
  --> e'' : ℝ;  φ'' : Vec (ZMod (L - L'));  G'' : Ground (HL (L - L')) e'' φ''
  obtain ⟨s, c, d, -⟩ := T.fwd L' (L - L') G.1 G.unit (by simp [G.ev]) (x - n)
  --> s : Split (ZMod L) (ZMod L') (ZMod (L - L'));  c : Small (s.j (HL L') + s.k (HL (L - L')) - HL L) φ φ
  --> d : ∀ {n_1 : ℕ} (O : Op (Fin n_1)), n_1 + 2076000230 ≤ L' → s.j ((put L' (x - ↑n)) O) = (put L (x - ↑n)) O
  exact s.li c G G' G'' (by linarith [T.energy G.1 G'.1 G'']) (by norm_num) F hw hO x fun _ => d _ (by omega)

end Sg
end
end

section -- G.Compare


set_option maxHeartbeats 400000
set_option synthInstance.maxHeartbeats 200000
set_option autoImplicit false
set_option maxSynthPendingDepth 3
set_option exponentiation.threshold 10000
noncomputable section
namespace Sg
open Finset Function
open scoped ComplexInnerProductSpace ComplexConjugate

variable {V W X : Type} [Fintype V] [DecidableEq V] [Fintype W] [DecidableEq W] [Fintype X] [DecidableEq X]
  {L L' L₁ n l N r : ℕ} [NeZero L] [NeZero L'] {e e' Δ Δ₁ β w ε k ω M M' : ℝ} {φ ψ χ : Vec (ZMod L)}

lemma Split.angle (s : Split V W X) {φ} (h : ‖φ‖ = 1) {χ ψ} (h1 : ‖χ‖ = 1) (h2 : ‖ψ‖ = 1)
    (a : 0.49 ≤ ‖s.k (kb φ φ) χ‖ ^ 2) (b : 0.58 ≤ ‖s.k (kb φ φ) ψ‖ ^ 2) : ∃ Y, ‖Y‖ ≤ 1 ∧ 0.06 ≤ ‖⟪χ, s.j Y ψ⟫‖ := by
  obtain ⟨u, hu⟩ := s.onto χ φ φ
  --> u : Vec W;  hu : (s.k (kb φ φ)) χ = (s.t u) φ
  obtain ⟨v, hv⟩ := s.onto ψ φ φ
  --> v : Vec W;  hv : (s.k (kb φ φ)) ψ = (s.t v) φ
  have q (χ) : ‖χ - s.k (kb φ φ) χ‖ ^ 2 = ‖χ‖ ^ 2 - ‖s.k (kb φ φ) χ‖ ^ 2 := by rw [sq_sub, ← ev, ev_proj _ h]; /-> ⊢ ‖χ‖ ^ 2 - 2 * ‖(s.k (kb φ φ)) χ‖ ^ 2 + ‖(s.k (kb φ φ)) χ‖ ^ 2 = ‖χ‖ ^ 2 - ‖(s.k (kb φ φ)) χ‖ ^ 2 -/ ring
  have a1 : ‖χ - s.t u φ‖ ≤ 0.72 := le_of_sq_le_sq (by rw [← hu, q, h1]; linarith) (by norm_num)
  have b1 : ‖ψ - s.t v φ‖ ≤ 0.65 := le_of_sq_le_sq (by rw [← hv, q, h2]; linarith) (by norm_num)
  simp only [hu, hv, s.norm, h] at a b
  --> a : 0.49 ≤ (‖u‖ * 1) ^ 2;  b : 0.58 ≤ (‖v‖ * 1) ^ 2
  have a2 : 0.7 ≤ ‖u‖ := le_of_sq_le_sq (by linarith) (norm_nonneg _)
  have b2 : 0.76 ≤ ‖v‖ := le_of_sq_le_sq (by linarith) (norm_nonneg _)
  obtain ⟨Y, y1, y2⟩ : ∃ Y : Op W, ‖Y‖ ≤ 1 ∧ ‖⟪u, Y v⟫‖ = ‖u‖ * ‖v‖ :=
    ⟨(‖u‖ * ‖v‖ : ℂ)⁻¹ • kb u v, by simp [norm_smul, kb_norm]; field_simp; rfl, by simp [kb_apply]; /-> ⊢ ‖v‖⁻¹ * ‖u‖⁻¹ * (‖v‖ ^ 2 * ‖u‖ ^ 2) = ‖u‖ * ‖v‖ -/ field_simp⟩
  have p (u ψ) : ⟪s.t u φ, ψ⟫ = ⟪s.t u φ, s.k (kb φ φ) ψ⟫ := by
    rw [← star_left, ← map_star, kb_star, s.kt]; /-> ⊢ ⟪(s.t u) φ, ψ⟫ = ⟪(s.t u) ((kb φ φ) φ), ψ⟫ -/ simp [kb_apply, h]
  have e : ⟪u, Y v⟫ = ⟪χ, s.j Y ψ⟫ - ⟪χ - s.t u φ, s.j Y (ψ - s.t v φ)⟫ := by
    rw [inner_sub_left, ← star_left _ (s.t u φ), ← map_star, map_sub, s.jt, s.jt, inner_sub_right, inner_sub_right, p _ ψ,
      ← inner_conj_symm χ (s.t _ _), p _ χ, hu, hv]
    --> ⊢ ⟪u, Y v⟫ = ⟪χ, (s.j Y) ψ⟫ - (⟪χ, (s.j Y) ψ⟫ - (starRingEnd ℂ) ⟪(s.t (Y v)) φ, (s.t u) φ⟫ - (⟪(s.t ((star Y) u)) φ, (s.t v) φ⟫ - ⟪(s.t ((star Y) u)) φ, (s.t v) φ⟫))
    simp [s.inner, h]
  refine ⟨Y, y1, ?_⟩
  --> ⊢ 6e-2 ≤ ‖⟪χ, (s.j Y) ψ⟫‖
  have := y2.ge
  --> this : ‖u‖ * ‖v‖ ≤ ‖⟪u, Y v⟫‖
  grw [e, norm_sub_le, norm_inner_le_norm (_ - _), a1, hom_app s.j y1 b1, ← a2, ← b2] at this; /-> this : 0.7 * 0.76 ≤ ‖⟪χ, (s.j Y) ψ⟫‖ + 0.72 * (1 * 0.65) -/ linarith

lemma Eig.inner_le {H : Op V} (hH : IsSelfAdjoint H) {g v} (h : ∀ x, ω < x → g x = 0) :
    Sg.ev H (Sg.fn H g v) ≤ ω * ‖Sg.fn H g v‖ ^ 2 := by
  rw [← mu_id hH, ← mu_const hH]
  --> ⊢ (mu H ((Sg.fn H g) v) fun ω => ω) ≤ mu H ((Sg.fn H g) v) fun x => ω
  exact mu_mono fun x h0 => not_lt.1 fun hx => h0 (by simp [Pr_fn hH, h x hx])

lemma Tw.visible (T : Tw) (g : Gap L 0.44) (g₁ : Gap L₁ 0.57) (G : Ground (HL L) e φ) (h1 : ‖ψ‖ = 1) (h2 : Eig (HL L) ω ψ)
    (h3 : e + 0.44 ≤ ω) (h4 : ω ≤ e + 0.5752) (F : Fil β 0.02 n ε) (hε : L * ε ≤ 1e-5)
    (h : 2 * n + 2076000232 ≤ L₁ ∧ 2 ^ 31 ≤ L₁ ∧ L₁ + 2 ^ 31 ≤ L) :
    ∃ x, ∃ O : Op (Fin (L₁ + 230)), ‖O‖ ≤ 1 ∧ 1 ≤ 100 * L * ‖⟪ψ, put L x O φ⟫‖ := by
  have : NeZero L₁ := ⟨by omega⟩
  have : NeZero (L - L₁) := ⟨by omega⟩
  have L0 : (0 : ℝ) ≤ L := by simp
  obtain ⟨e', φ', G'⟩ := exists_ground (HL_sa L₁)
  --> e' : ℝ;  φ' : Vec (ZMod L₁);  G' : Ground (HL L₁) e' φ'
  obtain ⟨e'', φ'', G''⟩ := exists_ground (HL_sa (L - L₁))
  --> e'' : ℝ;  φ'' : Vec (ZMod (L - L₁));  G'' : Ground (HL (L - L₁)) e'' φ''
  obtain ⟨x, O, o1, o2, o3⟩ : ∃ x, ∃ O : Op (Fin 2), ‖O‖ ≤ 1 ∧ ⟪φ, put L x O φ⟫ = 0 ∧ 0.18 ≤ L * ev (put L x O) ψ := by
    obtain ⟨x, -, hx⟩ := exists_le_of_sum_le (s := range L) (by simp; omega) (f := fun _ => 0.44)
      (g := fun i : ℕ => L * (ev (put L (0 + i) hb) ψ - ev (put L (0 + i) hb) φ)) (by
        --> ⊢ ∑ i ∈ range L, 0.44 ≤ ∑ i ∈ range L, ↑L * (ev ((put L (0 + ↑i)) hb) ψ - ev ((put L (0 + ↑i)) hb) φ)
        rw [← mul_sum, sum_sub_distrib, ← ev_sum, ← ev_sum, ← Hs_range, ← HL_eq, G.ev, h2.ev]; simp [h1]; /-> ⊢ ↑L * 0.44 ≤ ↑L * (ω - e) -/ nlinarith)
    --> x : ℕ;  hx : 0.44 ≤ ↑L * (ev ((put L (0 + ↑x)) hb) ψ - ev ((put L (0 + ↑x)) hb) φ)
    generalize (0 + x : ℤ) = y at hx
    --> y : ℤ;  hx : 0.44 ≤ ↑L * (ev ((put L y) hb) ψ - ev ((put L y) hb) φ)
    refine ⟨y, ((1 / 2.4 : ℝ) : ℂ) • (hb - ⟪φ, put L y hb φ⟫ • 1), ?_, ?_⟩
    --> ⊢ ‖↑(1 / 2.4) • (hb - ⟪φ, ((put L y) hb) φ⟫ • 1)‖ ≤ 1
    · grw [norm_smul, norm_sub_le, norm_smul, norm_inner_le_norm, app_le (put_le hb_le y) G.unit.le, hb_le, G.unit]; /-> ⊢ ‖↑(1 / 2.4)‖ * (1.2 + 1 * (1.2 * 1) * ‖1‖) ≤ 1 -/ norm_num
    --> ⊢ ⟪φ, ((put L y) (↑(1 / 2.4) • (hb - ⟪φ, ((put L y) hb) φ⟫ • 1))) φ⟫ = 0 ∧ 0.18 ≤ ↑L * ev ((put L y) (↑(1 / 2.4) • (hb - ⟪φ, ((put L y) hb) φ⟫ • 1))) ψ
    rw [map_smul, map_sub, map_smul, put_one (by omega), ev_smul, ev_sub,
      show ev (⟪φ, put L y hb φ⟫ • 1) ψ = ev (put L y hb) φ by simp [ev, h1]]
    --> ⊢ ⟪φ, (↑(1 / 2.4) • ((put L y) hb - ⟪φ, ((put L y) hb) φ⟫ • 1)) φ⟫ = 0 ∧ 0.18 ≤ ↑L * (1 / 2.4 * (ev ((put L y) hb) ψ - ev ((put L y) hb) φ))
    exact ⟨by simp [G.unit, -Complex.coe_smul], by linarith⟩
  let f (y) := if ω + 0.02 < y then 0 else gauss β 0 (y - ω)
  have c1 := Eig.inner_le G.sa (g := f) (v := put L x O ψ) fun _ h => if_pos h
  --> c1 : ev (HL L) ((fn (HL L) f) (((put L x) O) ψ)) ≤ (ω + 2e-2) * ‖(fn (HL L) f) (((put L x) O) ψ)‖ ^ 2
  have c2 : ‖put L (x - n) (lfilt n β 0 O) ψ - fn (HL L) f (put L x O ψ)‖ ≤ 5 * ε := by
    refine tri (app_le (F.near o1 0 x) h1.le) (b := ε * (1 * 1)) ?_
    --> ⊢ ‖↑(filt (HL L) β 0 ((put L x) O)) ψ - (fn (HL L) f) (((put L x) O) ψ)‖ ≤ ε * (1 * 1)
    erw [filt_app G.sa F.β0 h2, fn_sub G.sa]
    --> ⊢ ‖(fn (HL L) fun ω_1 => gauss β 0 (ω_1 - ω) - f ω_1) (((put L x) O) ψ)‖ ≤ ε * (1 * 1)
    refine (fn_le G.sa F.pos.le fun y _ => ?_).trans (mul_le_mul_of_nonneg_left (app_le (put_le o1 x) h1.le) F.pos.le)
    --> y : ℝ;  x✝ : (Pr (HL L) y) (((put L x) O) ψ) ≠ 0  ⊢ |gauss β 0 (y - ω) - f y| ≤ ε
    simp only [f]; split_ifs
    --> h✝ : ω + 2e-2 < y  ⊢ |gauss β 0 (y - ω) - 0| ≤ ε
    · rw [sub_zero, abs_of_pos gauss_pos]; /-> ⊢ gauss β 0 (y - ω) ≤ ε -/ exact F.tail (.inr (by linarith))
    --> h✝ : ¬ω + 2e-2 < y  ⊢ |gauss β 0 (y - ω) - gauss β 0 (y - ω)| ≤ ε
    · simp [F.pos.le]
  have c3 := (le_abs_self _).trans (abs_re_le ψ (fn (HL L) f (put L x O ψ)))
  --> c3 : ⟪ψ, (fn (HL L) f) (((put L x) O) ψ)⟫.re ≤ ‖ψ‖ * ‖(fn (HL L) f) (((put L x) O) ψ)‖
  rw [h2.inner_fn G.sa, show f ω = 1 by norm_num [f], Complex.ofReal_one, h1, one_mul, one_mul] at c3
  --> c3 : ⟪ψ, ((put L x) O) ψ⟫.re ≤ ‖(fn (HL L) f) (((put L x) O) ψ)‖
  grw [ev, c3] at o3
  --> o3 : 0.18 ≤ ↑L * ‖(fn (HL L) f) (((put L x) O) ψ)‖
  generalize fn (HL L) f (put L x O ψ) = v at c1 c2 o3
  --> v : Vec (ZMod L);  c1 : ev (HL L) v ≤ (ω + 2e-2) * ‖v‖ ^ 2
  --> c2 : ‖((put L (x - ↑n)) (lfilt n β 0 O)) ψ - v‖ ≤ 5 * ε;  o3 : 0.18 ≤ ↑L * ‖v‖
  have v0 : v ≠ 0 := by rintro rfl; /-> c1 : ev (HL L) 0 ≤ (ω + 2e-2) * ‖0‖ ^ 2;  c2 : ‖((put L (x - ↑n)) (lfilt n β 0 O)) ψ - 0‖ ≤ 5 * ε;  o3 : 0.18 ≤ ↑L * ‖0‖  ⊢ False -/ norm_num at o3
  obtain ⟨z, χ, hχ, rfl⟩ : ∃ (z : ℂ) (χ : Vec _), ‖χ‖ = 1 ∧ z • χ = v := ⟨‖v‖, _, norm_smul_inv_norm (𝕜 := ℂ) v0, smul_inv_smul₀ (by simpa) _⟩
  --> z : ℂ;  χ : Vec (ZMod L);  hχ : ‖χ‖ = 1;  c1 : ev (HL L) (z • χ) ≤ (ω + 2e-2) * ‖z • χ‖ ^ 2
  --> c2 : ‖((put L (x - ↑n)) (lfilt n β 0 O)) ψ - z • χ‖ ≤ 5 * ε;  o3 : 0.18 ≤ ↑L * ‖z • χ‖
  --> v0 : z • χ ≠ 0
  have z0 := left_ne_zero_of_smul v0
  --> z0 : z ≠ 0
  rw [norm_smul, hχ, mul_one] at c1 o3
  --> c1 : ev (HL L) (z • χ) ≤ (ω + 2e-2) * ‖z‖ ^ 2;  o3 : 0.18 ≤ ↑L * ‖z‖
  rw [ev_scale, mul_comm, mul_le_mul_iff_left₀ (by positivity)] at c1
  --> c1 : ev (HL L) χ ≤ ω + 2e-2
  obtain ⟨s, s1, s2, y, s3⟩ := T.fwd L₁ (L - L₁) G hχ (by linarith) (x - n)
  --> s : Split (ZMod L) (ZMod L₁) (ZMod (L - L₁));  s1 : Small (s.j (HL L₁) + s.k (HL (L - L₁)) - HL L) φ χ
  --> s2 : ∀ {n_1 : ℕ} (O : Op (Fin n_1)), n_1 + 2076000230 ≤ L₁ → s.j ((put L₁ (x - ↑n)) O) = (put L (x - ↑n)) O
  --> y : ℤ;  s3 : ∀ (Y : Op (ZMod L₁)), s.j Y ∈ Win L y (y + ↑(L₁ + 230))
  rw [← s2 _ (by omega)] at c2
  --> c2 : ‖(s.j ((put L₁ (x - ↑n)) (lfilt n β 0 O))) ψ - z • χ‖ ≤ 5 * ε
  have G₁ := (g₁ G').mono (c := 0.44) (by norm_num)
  --> G₁ : Gapped (HL L₁) e' φ' 0.44
  have m := T.li (g G) G₁ F (by norm_num) o1 x
  --> m : ‖⟪φ, ((put L x) O) φ⟫ - ⟪φ', ((put L₁ x) O) φ'⟫‖ ≤ 12 * ε
  rw [o2, zero_sub, norm_neg] at m
  --> m : ‖⟪φ', ((put L₁ x) O) φ'⟫‖ ≤ 12 * ε
  have k := (norm_sub_norm_le _ _).trans (G₁.filt F (by norm_num) o1 x).2
  --> k : ‖kb φ' φ' * (put L₁ (x - ↑n)) (lfilt n β 0 O)‖ - ‖⟪φ', ((put L₁ x) O) φ'⟫ • kb φ' φ'‖ ≤ 5 * ε
  rw [norm_smul, kb_norm, G'.unit, sub_le_iff_le_add] at k
  --> k : ‖kb φ' φ' * (put L₁ (x - ↑n)) (lfilt n β 0 O)‖ ≤ 5 * ε + ‖⟪φ', ((put L₁ x) O) φ'⟫‖ * (1 * 1)
  have A1 := lfilt_le (n := n) (β := β) (ω₀ := 0) o1
  --> A1 : ‖lfilt n β 0 O‖ ≤ 1
  generalize lfilt n β 0 O = A at k c2 A1
  --> A : Op (Fin (2 + 2 * n))
  --> k : ‖kb φ' φ' * (put L₁ (x - ↑n)) A‖ ≤ 5 * ε + ‖⟪φ', ((put L₁ x) O) φ'⟫‖ * (1 * 1)
  --> c2 : ‖(s.j ((put L₁ (x - ↑n)) A)) ψ - z • χ‖ ≤ 5 * ε;  A1 : ‖A‖ ≤ 1
  have p : ‖s.j (kb φ' φ') χ‖ ≤ 0.01 := by
    have a := hom_app s.j k h1.le
    --> a : ‖(s.j (kb φ' φ' * (put L₁ (x - ↑n)) A)) ψ‖ ≤ (5 * ε + ‖⟪φ', ((put L₁ x) O) φ'⟫‖ * (1 * 1)) * 1
    have b := hom_app s.j (kb_norm φ' φ').le c2
    --> b : ‖(s.j (kb φ' φ')) ((s.j ((put L₁ (x - ↑n)) A)) ψ - z • χ)‖ ≤ ‖φ'‖ * ‖φ'‖ * (5 * ε)
    grw [map_sub, norm_sub_rev, ← norm_sub_norm_le, map_smul, norm_smul, G'.unit] at b
    --> b : ‖z‖ * ‖(s.j (kb φ' φ')) χ‖ - ‖(s.j (kb φ' φ')) ((s.j ((put L₁ (x - ↑n)) A)) ψ)‖ ≤ 1 * 1 * (5 * ε)
    rw [map_mul, ContinuousLinearMap.mul_apply] at a
    --> a : ‖(s.j (kb φ' φ')) ((s.j ((put L₁ (x - ↑n)) A)) ψ)‖ ≤ (5 * ε + ‖⟪φ', ((put L₁ x) O) φ'⟫‖ * (1 * 1)) * 1
    have : ‖z‖ * ‖s.j (kb φ' φ') χ‖ ≤ 22 * ε := by linarith
    nlinarith only [this, o3, hε, L0]
  have E := (T.energy G G' G'').1
  --> E : e ≤ e' + e'' + 65e-3
  have q (v) := add_le_add ((g₁ G').hom s.j s.j1 v) (T.down (L'' := L - L₁) g (by norm_num) (by omega) G'' |>.hom s.k s.k1 v)
  --> q : ∀ (v : Vec (ZMod L)), (e' + 0.57) * ‖v‖ ^ 2 - 0.57 * ‖(s.j (kb φ' φ')) v‖ ^ 2 + ((e'' + (0.44 - 0.13)) * ‖v‖ ^ 2 - (0.44 - 0.13) * ‖(s.k (kb φ'' φ'')) v‖ ^ 2) ≤ ev (s.j (HL L₁)) v + ev (s.k (HL (L - L₁))) v
  have ⟨a, b⟩ := s1.both
  --> a : |ev (s.j (HL L₁) + s.k (HL (L - L₁)) - HL L) φ| ≤ 65e-3 * ‖φ‖ ^ 2
  --> b : |ev (s.j (HL L₁) + s.k (HL (L - L₁)) - HL L) χ| ≤ 65e-3 * ‖χ‖ ^ 2
  rw [ev_sub, ev_add, abs_le] at a b
  --> a : -(65e-3 * ‖φ‖ ^ 2) ≤ ev (s.j (HL L₁)) φ + ev (s.k (HL (L - L₁))) φ - ev (HL L) φ ∧ ev (s.j (HL L₁)) φ + ev (s.k (HL (L - L₁))) φ - ev (HL L) φ ≤ 65e-3 * ‖φ‖ ^ 2
  --> b : -(65e-3 * ‖χ‖ ^ 2) ≤ ev (s.j (HL L₁)) χ + ev (s.k (HL (L - L₁))) χ - ev (HL L) χ ∧ ev (s.j (HL L₁)) χ + ev (s.k (HL (L - L₁))) χ - ev (HL L) χ ≤ 65e-3 * ‖χ‖ ^ 2
  obtain ⟨Y, y1, y2⟩ := s.angle G''.unit hχ G.unit (by have := q χ; grw [p] at this; rw [hχ] at this b; /-> b : -(65e-3 * 1 ^ 2) ≤ … ∧ … ≤ 65e-3 * 1 ^ 2;  this : (e' + 0.57) * 1 ^ 2 - 0.57 * 1e-2 ^ 2 + ((e'' + (0.44 - 0.13)) * 1 ^ 2 - (0.44 - 0.13) * ‖(s.k (kb φ'' φ'')) χ‖ ^ 2) ≤ ev (s.j (HL L₁)) χ + ev (s.k (HL (L - L₁))) χ  ⊢ 0.49 ≤ ‖(s.k (kb φ'' φ'')) χ‖ ^ 2 -/ linarith)
    (by have := q φ; grw [hom_app s.j (kb_norm φ' φ').le G.unit.le, G'.unit] at this; rw [G.unit] at this a; /-> a : -(65e-3 * 1 ^ 2) ≤ … ∧ … ≤ 65e-3 * 1 ^ 2;  this : (e' + 0.57) * 1 ^ 2 - 0.57 * (1 * 1 * 1) ^ 2 + ((e'' + (0.44 - 0.13)) * 1 ^ 2 - (0.44 - 0.13) * ‖(s.k (kb φ'' φ'')) φ‖ ^ 2) ≤ ev (s.j (HL L₁)) φ + ev (s.k (HL (L - L₁))) φ  ⊢ 0.58 ≤ ‖(s.k (kb φ'' φ'')) φ‖ ^ 2 -/ linarith [G.ev])
  --> Y : Op (ZMod L₁);  y1 : ‖Y‖ ≤ 1;  y2 : 6e-2 ≤ ‖⟪χ, (s.j Y) φ⟫‖
  obtain ⟨B, b1, b2⟩ := win_range (s3 (star (put L₁ (x - n) A) * Y)) (by omega)
  --> B : Op (Fin (L₁ + 230));  b1 : (put L y) B = s.j (star ((put L₁ (x - ↑n)) A) * Y)
  --> b2 : ‖B‖ = ‖s.j (star ((put L₁ (x - ↑n)) A) * Y)‖
  refine ⟨y, B, by grw [b2, NonUnitalStarAlgHom.norm_apply_le, norm_mul_le, norm_star, put_le A1, y1, mul_one], ?_⟩
  --> ⊢ 1 ≤ 100 * ↑L * ‖⟪ψ, ((put L y) B) φ⟫‖
  rw [b1, map_mul, map_star, ContinuousLinearMap.mul_apply, star_right]
  --> ⊢ 1 ≤ 100 * ↑L * ‖⟪(s.j ((put L₁ (x - ↑n)) A)) ψ, (s.j Y) φ⟫‖
  have := norm_inner_le_norm (𝕜 := ℂ) (s.j (put L₁ (x - n) A) ψ - z • χ) (s.j Y φ)
  --> this : ‖⟪(s.j ((put L₁ (x - ↑n)) A)) ψ - z • χ, (s.j Y) φ⟫‖ ≤ ‖(s.j ((put L₁ (x - ↑n)) A)) ψ - z • χ‖ * ‖(s.j Y) φ‖
  grw [hom_app s.j y1 G.unit.le, c2, inner_sub_left, norm_sub_rev, ← norm_sub_norm_le, inner_smul_left, norm_mul,
    Complex.norm_conj, ← y2] at this
  --> this : ‖z‖ * 6e-2 - ‖⟪(s.j ((put L₁ (x - ↑n)) A)) ψ, (s.j Y) φ⟫‖ ≤ 5 * ε * (1 * 1)
  nlinarith only [this, o3, hε, L0]

/-- The momentum of `χ` exceeds that of `φ` by `k`. -/
def RM (φ : Vec (ZMod L)) (k : ℝ) (χ : Vec (ZMod L)) : Prop := ∃ a, Mom (cis a) φ ∧ Mom (cis (a + k)) χ

lemma RM.inner (h : RM φ k χ) (O : Op (Fin l)) (x : ℤ) : ⟪χ, put L x O φ⟫ = cis (-x * k) * ⟪χ, put L 0 O φ⟫ := by
  obtain ⟨a, h1, h2⟩ := h
  --> a : ℝ;  h1 : Mom (cis a) φ;  h2 : Mom (cis (a + k)) χ
  have s (x : ℤ) : ⟪χ, put L (x + 1) O φ⟫ = cis (-k) * ⟪χ, put L x O φ⟫ := by
    conv_lhs => rw [← h1, ← h2, map_smul, inner_smul_left, inner_smul_right, cis_conj, ← mul_assoc, ← cis_add]
    --> ⊢ cis (-(a + k) + a) * ⟪(shift 1) χ, ((put L (x + 1)) O) ((shift 1) φ)⟫ = cis (-k) * ⟪χ, ((put L x) O) φ⟫
    rw [← shift_inner 1 χ, put, put, shift_emb]; /-> ⊢ cis (-(a + k) + a) * ⟪(shift 1) χ, ((emb fun i => ↑(x + 1 + ↑↑i)) O) ((shift 1) φ)⟫ = cis (-k) * ⟪(shift 1) χ, ((emb fun x_1 => ↑(x + ↑↑x_1) + 1) O) ((shift 1) φ)⟫ -/ simp [add_right_comm]
  induction x using Int.induction_on with
  --> ⊢ ⟪χ, ((put L 0) O) φ⟫ = cis (-↑0 * k) * ⟪χ, ((put L 0) O) φ⟫
  | zero => simp
  --> x : ℕ;  ih : ⟪χ, ((put L ↑x) O) φ⟫ = cis (-↑↑x * k) * ⟪χ, ((put L 0) O) φ⟫
  --> ⊢ ⟪χ, ((put L (↑x + 1)) O) φ⟫ = cis (-↑(↑x + 1) * k) * ⟪χ, ((put L 0) O) φ⟫
  | succ x ih => rw [s, ih, ← mul_assoc, ← cis_add]; congr 2; push_cast; /-> ⊢ -k + -↑x * k = -(↑x + 1) * k -/ ring
  | pred x ih =>
    --> x : ℕ;  ih : ⟪χ, ((put L (-↑x)) O) φ⟫ = cis (-↑(-↑x) * k) * ⟪χ, ((put L 0) O) φ⟫
    --> ⊢ ⟪χ, ((put L (-↑x - 1)) O) φ⟫ = cis (-↑(-↑x - 1) * k) * ⟪χ, ((put L 0) O) φ⟫
    refine mul_left_cancel₀ (a := cis (-k)) (Complex.exp_ne_zero _) ?_
    --> ⊢ cis (-k) * ⟪χ, ((put L (-↑x - 1)) O) φ⟫ = cis (-k) * (cis (-↑(-↑x - 1) * k) * ⟪χ, ((put L 0) O) φ⟫)
    rw [← s, sub_add_cancel, ih, ← mul_assoc, ← cis_add]; congr 2; push_cast; /-> ⊢ - -↑x * k = -k + -(-↑x - 1) * k -/ ring

lemma exists_mom (v : Vec (ZMod L)) : ∃ k χ, Mom (cis k) χ ∧ ‖χ‖ ≤ L * ‖v‖ ∧ ‖v‖ ^ 2 ≤ (⟪χ, v⟫).re ∧
    (∀ ω, Eig (HL L) ω v → Eig (HL L) ω χ) ∧ ∀ φ, Mom 1 φ → ⟪φ, v⟫ = 0 → ⟪φ, χ⟫ = 0 := by
  let χ (m : ℕ) := ∑ x ∈ range L, cis (0 + m * (2 * Real.pi / L)) ^ x • shift (x : ZMod L) v
  have : ∑ m ∈ range L, χ m = ∑ _ ∈ range L, v := by
    rw [sum_comm]
    --> ⊢ ∑ y ∈ range L, ∑ x ∈ range L, cis (0 + ↑x * (2 * Real.pi / ↑L)) ^ y • (shift ↑y) v = ∑ x ∈ range L, v
    trans ∑ x ∈ range L, (if (x : ℤ) = 0 then (L : ℂ) else 0) • shift (x : ZMod L) v
    --> ⊢ … = ∑ x ∈ range L, (if ↑x = 0 then ↑L else 0) • (shift ↑x) v
    · exact sum_congr rfl fun x hx => by simp only [← sum_cis x (by simpa using hx) 0, sum_smul, Int.cast_natCast, cis_pow]
    --> ⊢ ∑ x ∈ range L, (if ↑x = 0 then ↑L else 0) • (shift ↑x) v = ∑ x ∈ range L, v
    · simp [NeZero.ne, Nat.cast_smul_eq_nsmul]
  --> this : ∑ m ∈ range L, χ m = ∑ x ∈ range L, v
  obtain ⟨m, -, h⟩ := exists_le_of_sum_le (s := range L) (by simp [NeZero.ne]) (f := fun _ => (⟪v, v⟫).re)
    (g := fun m => (⟪χ m, v⟫).re) (by simp only [← Complex.re_sum, ← sum_inner, this, le_refl])
  --> m : ℕ;  h : ⟪v, v⟫.re ≤ ⟪χ m, v⟫.re
  refine ⟨_, χ m, mom_sum ?_ v, (norm_sum_le ..).trans (by simp [norm_smul, shift_norm]), by rwa [← re_self],
    fun ω h => ?_, fun φ h h0 => ?_⟩
  --> ⊢ cis (0 + ↑m * (2 * Real.pi / ↑L)) ^ L = 1
  · rw [← cis_pow, ← cis_turn m]; congr 1; push_cast; field_simp [NeZero.ne L]; /-> ⊢ ↑L * 0 + ↑m * 2 * Real.pi = ↑m * 2 * Real.pi -/ simp
  --> ω : ℝ;  h : Eig (HL L) ω v  ⊢ Eig (HL L) ω (χ m)
  · rw [Eig, map_sum, smul_sum]; /-> ⊢ ∑ x ∈ range L, (HL L) (cis (0 + ↑m * (2 * Real.pi / ↑L)) ^ x • (shift ↑x) v) = ∑ x ∈ range L, ↑ω • cis (0 + ↑m * (2 * Real.pi / ↑L)) ^ x • (shift ↑x) v -/ exact sum_congr rfl fun _ _ => (h.map (shift_HL _)).smul _
  --> φ : Vec (ZMod L);  h : Mom 1 φ;  h0 : ⟪φ, v⟫ = 0  ⊢ ⟪φ, χ m⟫ = 0
  · rw [inner_sum]; /-> ⊢ ∑ i ∈ range L, ⟪φ, cis (0 + ↑m * (2 * Real.pi / ↑L)) ^ i • (shift ↑i) v⟫ = 0 -/ exact sum_eq_zero fun x _ => by rw [← h.pow x]; /-> x : ℕ;  x✝ : x ∈ range L  ⊢ ⟪1 ^ x • (shift ↑x) φ, cis (0 + ↑m * (2 * Real.pi / ↑L)) ^ x • (shift ↑x) v⟫ = 0 -/ simp [inner_smul_right, shift_inner, h0]

lemma Gapped.mom (G : Gapped (HL L) e φ 0.44) : ∃ a, Mom (cis a) φ := by
  obtain ⟨k, χ, a, -, b, c, -⟩ := exists_mom φ
  --> k : ℝ;  χ : Vec (ZMod L);  a : Mom (cis k) χ;  b : ‖φ‖ ^ 2 ≤ ⟪χ, φ⟫.re
  --> c : ∀ (ω : ℝ), Eig (HL L) ω φ → Eig (HL L) ω χ
  rw [G.eq (by norm_num) (c e G.eig)] at a b
  --> a : Mom (cis k) (⟪φ, χ⟫ • φ);  b : ‖φ‖ ^ 2 ≤ ⟪⟪φ, χ⟫ • φ, φ⟫.re
  rw [Mom, map_smul, smul_comm] at a
  --> a : ⟪φ, χ⟫ • cis k • (shift 1) φ = ⟪φ, χ⟫ • φ
  exact ⟨k, smul_right_injective _ (fun h => by norm_num [h, G.unit] at b) a⟩

/-- A function of momentum and energy that can be applied by spreading an operator by `r` sites. -/
def Mult (F : ℝ → ℝ → ℝ) (r : ℕ) (M ε : ℝ) : Prop := ∀ {l} {O : Op (Fin l)}, ‖O‖ ≤ 1 → ∃ A : Op (Fin (l + 2 * r)), ‖A‖ ≤ M ∧
  ∀ {L} [NeZero L] {e φ χ k} (x), Eig (HL L) e φ → RM φ k χ → 1 ≤ l ∧ l + 2 * r + 4 ≤ L →
    ‖⟪χ, put L (x - r) A φ⟫ - ⟪fn (HL L) (fun ω => F k (ω - e)) χ, put L x O φ⟫‖ ≤ M * (‖χ‖ * (4 * ε * ‖φ‖))

lemma Trig.mult {f} (h : Trig f N M) (F : Fil β w n ε) (ω₀) : Mult (fun k E => f k * gauss β ω₀ E) (n + N) M ε := by
  intro l O hO
  --> l : ℕ;  O : Op (Fin l);  hO : ‖O‖ ≤ 1
  --> ⊢ ∃ A, ‖A‖ ≤ M ∧ ∀ {L : ℕ} [inst : NeZero L] {e : ℝ} {φ χ : Vec (ZMod L)} {k : ℝ} (x : ℤ), Eig (HL L) e φ → RM φ k χ → 1 ≤ l ∧ l + 2 * (n + N) + 4 ≤ L → ‖⟪χ, ((put L (x - ↑(n + N))) A) φ⟫ - ⟪(fn (HL L) fun ω => (fun k E => f k * gauss β ω₀ E) k (ω - e)) χ, ((put L x) O) φ⟫‖ ≤ M * (‖χ‖ * (4 * ε * ‖φ‖))
  obtain ⟨ι, _, c, d, a, b, h⟩ := h
  --> ι : Type;  w✝ : Fintype ι;  c : ι → ℝ;  d : ι → ℤ;  a : ∀ (i : ι), |d i| ≤ ↑N;  b : ∑ i, |c i| ≤ M
  --> h : ∀ (k : ℝ), ↑(f k) = ∑ i, ↑(c i) * cis (↑(d i) * k)
  refine ⟨∑ i, (c i : ℂ) • pad _ (N - d i).toNat (lfilt n β ω₀ O), (norm_sum_le_of_le _ fun i _ => ?_).trans b, ?_⟩
  --> i : ι;  x✝ : i ∈ univ  ⊢ ‖↑(c i) • pad (l + 2 * (n + N)) (↑N - d i).toNat (lfilt n β ω₀ O)‖ ≤ |c i|
  · grw [norm_smul, pad_le (lfilt_le hO)]; /-> ⊢ ‖↑(c i)‖ * 1 ≤ |c i| -/ simp
  --> ⊢ ∀ {L : ℕ} [inst : NeZero L] {e : ℝ} {φ χ : Vec (ZMod L)} {k : ℝ} (x : ℤ), Eig (HL L) e φ → RM φ k χ → 1 ≤ l ∧ l + 2 * (n + N) + 4 ≤ L → ‖⟪χ, ((put L (x - ↑(n + N))) (∑ i, ↑(c i) • pad (l + 2 * (n + N)) (↑N - d i).toNat (lfilt n β ω₀ O))) φ⟫ - …‖ ≤ M * (‖χ‖ * (4 * ε * ‖φ‖))
  intro L _ e φ χ k x h1 h2 h3
  --> L : ℕ;  e : ℝ;  φ χ : Vec (ZMod L);  k : ℝ;  x : ℤ;  h1 : Eig (HL L) e φ;  h2 : RM φ k χ
  --> h3 : 1 ≤ l ∧ l + 2 * (n + N) + 4 ≤ L
  have b' : ‖(f k : ℂ)‖ ≤ M := by grw [h, norm_sum_le]; /-> ⊢ ∑ i, ‖↑(c i) * cis (↑(d i) * k)‖ ≤ M -/ simpa
  refine le_trans (le_of_eq ?_) (norm_mul_le_of_le b' ((norm_inner_le_norm χ _).trans
    (mul_le_mul_of_nonneg_left (app_le (F.near hO ω₀ x) (le_refl ‖φ‖)) (norm_nonneg _))))
  --> ⊢ … = ‖↑(f k) * ⟪χ, (filt (HL L) β ω₀ ((put L x) O) - (put L (x - ↑n)) (lfilt n β ω₀ O)) φ⟫‖
  rw [norm_sub_rev, ContinuousLinearMap.sub_apply, inner_sub_right, mul_sub, filt_app (HL_sa L) F.β0 h1, sa_inner (fn_sa ..)]
  --> ⊢ ‖⟪χ, … (((put L x) O) φ)⟫ - ⟪χ, ((put L (x - ↑(n + N))) (∑ i, ↑(c i) • pad (l + 2 * (n + N)) (↑N - d i).toNat (lfilt n β ω₀ O))) φ⟫‖ = ‖↑(f k) * ⟪χ, (fn (HL L) fun ω => gauss β ω₀ (ω - e)) (((put L x) O) φ)⟫ - ↑(f k) * ⟪χ, ((put L (x - ↑n)) (lfilt n β ω₀ O)) φ⟫‖
  refine congrArg _ (congrArg₂ _ ?_ ?_)
  --> ⊢ ⟪χ, (fn (HL L) fun ω => (fun k E => f k * gauss β ω₀ E) k (ω - e)) (((put L x) O) φ)⟫ = ↑(f k) * ⟪χ, (fn (HL L) fun ω => gauss β ω₀ (ω - e)) (((put L x) O) φ)⟫
  · simp only [fn, Complex.ofReal_mul, mul_smul, ← smul_sum, ContinuousLinearMap.smul_apply, inner_smul_right]
  --> ⊢ ⟪χ, ((put L (x - ↑(n + N))) (∑ i, ↑(c i) • pad (l + 2 * (n + N)) (↑N - d i).toNat (lfilt n β ω₀ O))) φ⟫ = ↑(f k) * ⟪χ, ((put L (x - ↑n)) (lfilt n β ω₀ O)) φ⟫
  simp only [map_sum, map_smul, ContinuousLinearMap.sum_apply, ContinuousLinearMap.smul_apply, inner_sum, inner_smul_right, h, sum_mul]
  --> ⊢ ∑ x_1, ↑(c x_1) * ⟪χ, ((put L (x - ↑(n + N))) (pad (l + 2 * (n + N)) (↑N - d x_1).toNat (lfilt n β ω₀ O))) φ⟫ = ∑ i, ↑(c i) * cis (↑(d i) * k) * …
  refine sum_congr rfl fun i _ => ?_
  --> i : ι;  x✝ : i ∈ univ
  --> ⊢ ↑(c i) * ⟪χ, ((put L (x - ↑(n + N))) (pad (l + 2 * (n + N)) (↑N - d i).toNat (lfilt n β ω₀ O))) φ⟫ = …
  have := abs_le.1 (a i)
  --> this : -↑N ≤ d i ∧ d i ≤ ↑N
  rw [put_pad _, h2.inner, h2.inner _ (x - n), mul_assoc, ← mul_assoc (cis _), ← cis_add, Int.toNat_of_nonneg (by omega)]
  --> ⊢ ↑(c i) * (cis (-↑(x - ↑(n + N) + (↑N - d i)) * k) * ⟪χ, ((put L 0) (lfilt n β ω₀ O)) φ⟫) = ↑(c i) * (cis (↑(d i) * k + -↑(x - ↑n) * k) * ⟪χ, ((put L 0) (lfilt n β ω₀ O)) φ⟫)
  congr 3; push_cast; /-> ⊢ -(↑x - (↑n + ↑N) + (↑N - ↑(d i))) * k = ↑(d i) * k + -(↑x - ↑n) * k -/ ring

lemma Mult.sub {F F'} (h : Mult F r 2⁻¹ ε) (h' : Mult F' r 2⁻¹ ε) : Mult (fun k E => F k E - F' k E) r 1 ε := fun hO => by
  --> ⊢ ∃ A, ‖A‖ ≤ 1 ∧ ∀ {L : ℕ} [inst : NeZero L] {e : ℝ} {φ χ : Vec (ZMod L)} {k : ℝ} (x : ℤ), Eig (HL L) e φ → RM φ k χ → 1 ≤ l✝ ∧ l✝ + 2 * r + 4 ≤ L → ‖⟪χ, ((put L (x - ↑r)) A) φ⟫ - ⟪(fn (HL L) fun ω => (fun k E => F k E - F' k E) k (ω - e)) χ, ((put L x) O✝) φ⟫‖ ≤ 1 * (‖χ‖ * (4 * ε * ‖φ‖))
  obtain ⟨A, a, b⟩ := h hO
  --> A : Op (Fin (l✝ + 2 * r));  a : ‖A‖ ≤ 2⁻¹
  --> b : ∀ {L : ℕ} [inst : NeZero L] {e : ℝ} {φ χ : Vec (ZMod L)} {k : ℝ} (x : ℤ), Eig (HL L) e φ → RM φ k χ → 1 ≤ l✝ ∧ l✝ + 2 * r + 4 ≤ L → ‖⟪χ, ((put L (x - ↑r)) A) φ⟫ - ⟪(fn (HL L) fun ω => F k (ω - e)) χ, ((put L x) O✝) φ⟫‖ ≤ 2⁻¹ * (‖χ‖ * (4 * ε * ‖φ‖))
  obtain ⟨A', a', b'⟩ := h' hO
  --> A' : Op (Fin (l✝ + 2 * r));  a' : ‖A'‖ ≤ 2⁻¹
  --> b' : ∀ {L : ℕ} [inst : NeZero L] {e : ℝ} {φ χ : Vec (ZMod L)} {k : ℝ} (x : ℤ), Eig (HL L) e φ → RM φ k χ → 1 ≤ l✝ ∧ l✝ + 2 * r + 4 ≤ L → ‖⟪χ, ((put L (x - ↑r)) A') φ⟫ - ⟪(fn (HL L) fun ω => F' k (ω - e)) χ, ((put L x) O✝) φ⟫‖ ≤ 2⁻¹ * (‖χ‖ * (4 * ε * ‖φ‖))
  refine ⟨A - A', (norm_sub_le_of_le a a').trans (by norm_num), fun x h1 h2 h3 => ?_⟩
  --> φ✝ χ✝ : Vec (ZMod L✝);  x : ℤ;  h1 : Eig (HL L✝) e✝ φ✝;  h2 : RM φ✝ k✝ χ✝
  --> h3 : 1 ≤ l✝ ∧ l✝ + 2 * r + 4 ≤ L✝
  --> ⊢ ‖⟪χ✝, ((put L✝ (x - ↑r)) (A - A')) φ✝⟫ - ⟪(fn (HL L✝) fun ω => (fun k E => F k E - F' k E) k✝ (ω - e✝)) χ✝, ((put L✝ x) O✝) φ✝⟫‖ ≤ 1 * (‖χ✝‖ * (4 * ε * ‖φ✝‖))
  rw [map_sub, ContinuousLinearMap.sub_apply, inner_sub_right, ← fn_sub (HL_sa _), inner_sub_left, sub_sub_sub_comm]
  --> ⊢ ‖⟪χ✝, ((put L✝ (x - ↑r)) A) φ✝⟫ - ⟪(fn (HL L✝) fun ω => F k✝ (ω - e✝)) χ✝, ((put L✝ x) O✝) φ✝⟫ - (⟪χ✝, ((put L✝ (x - ↑r)) A') φ✝⟫ - ⟪(fn (HL L✝) fun ω => F' k✝ (ω - e✝)) χ✝, ((put L✝ x) O✝) φ✝⟫)‖ ≤ 1 * (‖χ✝‖ * (4 * ε * ‖φ✝‖))
  exact (norm_sub_le_of_le (b x h1 h2 h3) (b' x h1 h2 h3)).trans (by linarith)

lemma Tw.compare (T : Tw) {L φ'} (g : Gap L Δ₁) (g₁ : Gap L₁ 0.57) (G' : Gapped (HL L') e' φ' 0.44) (hΔ : 0.44 ≤ Δ₁ ∧ Δ ≤ 0.5752)
    (F : Fil β 0.02 n ε) (hε : L * ε ≤ 1e-5) (hL : 2 * n + 2076000232 ≤ L₁ ∧ 2 ^ 31 ≤ L₁ ∧ L' + 2 ^ 31 ≤ L)
    (h : ∀ k E, Δ₁ ≤ E → E < Δ → ∃ F r β n ε, Mult F r 1 ε ∧ Fil β 0.35 n ε ∧ L₁ + 2 * r + 2 * n + 2076000460 ≤ L' ∧
      ∃ c ≥ 0, (∀ k E χ, χ ≠ 0 → RM φ' k χ → Eig (HL L') (e' + E) χ → |F k E| ≤ c) ∧
      (100 * L) ^ 2 * ((L' * (4 * ε + c)) ^ 2 + 36 * ε) < F k E ^ 2) : Gap L Δ := by
  intro _ e φ G
  --> e : ℝ;  φ : Vec (ZMod L);  G : Ground (HL L) e φ  ⊢ Gapped (HL L) e φ Δ
  have g' : Gap L 0.44 := Gap.mono g hΔ.1
  refine ⟨G, fun ω v v1 v2 v3 => not_lt.1 fun hω => ?_⟩
  --> ω : ℝ;  v : Vec (ZMod L);  v1 : Eig (HL L) ω v;  v2 : ‖v‖ = 1;  v3 : ⟪φ, v⟫ = 0;  hω : ω < e + Δ
  --> ⊢ False
  have hω' := (g G).gap ω v v1 v2 v3
  --> hω' : e + Δ₁ ≤ ω
  have rm {L} [NeZero L] {e φ k χ} (G : Gapped (HL L) e φ 0.44) (h : Mom (cis k) χ) : ∃ k, RM φ k χ :=
    have ⟨a, ha⟩ := G.mom; ⟨k - a, a, ha, by simpa⟩
  obtain ⟨ψ, h1, h2, k, h3⟩ : ∃ ψ, ‖ψ‖ = 1 ∧ Eig (HL L) ω ψ ∧ ∃ k, RM φ k ψ := by
    obtain ⟨k, χ, a, -, b, c, -⟩ := exists_mom v
    --> k : ℝ;  χ : Vec (ZMod L);  a : Mom (cis k) χ;  b : ‖v‖ ^ 2 ≤ ⟪χ, v⟫.re
    --> c : ∀ (ω : ℝ), Eig (HL L) ω v → Eig (HL L) ω χ
    obtain ⟨z, hz⟩ := unit_smul (ψ := χ) (by rintro rfl; /-> a : Mom (cis k) 0;  b : ‖v‖ ^ 2 ≤ ⟪0, v⟫.re;  c : ∀ (ω : ℝ), Eig (HL L) ω v → Eig (HL L) ω 0  ⊢ False -/ norm_num [v2] at b)
    --> z : ℂ;  hz : ‖z • χ‖ = 1
    exact ⟨_, hz, (c ω v1).smul z, rm (g' G) (a.map (A := z • 1) (by simp))⟩
  obtain ⟨f, r, β', n', δ, m, F', hr, c, c0, c1, c2⟩ := h k (ω - e) (by linarith) (by linarith)
  --> f : ℝ → ℝ → ℝ;  r : ℕ;  β' : ℝ;  n' : ℕ;  δ : ℝ;  m : Mult f r 1 δ;  F' : Fil β' 0.35 n' δ
  --> hr : L₁ + 2 * r + 2 * n' + 2076000460 ≤ L';  c : ℝ;  c0 : c ≥ 0
  --> c1 : ∀ (k E : ℝ) (χ : Vec (ZMod L')), χ ≠ 0 → RM φ' k χ → Eig (HL L') (e' + E) χ → |f k E| ≤ c
  --> c2 : (100 * ↑L) ^ 2 * ((↑L' * (4 * δ + c)) ^ 2 + 36 * δ) < f k (ω - e) ^ 2
  obtain ⟨x, O, o1, o2⟩ := T.visible g' g₁ G h1 h2 (by linarith) (by linarith) F hε (by omega)
  --> x : ℤ;  O : Op (Fin (L₁ + 230));  o1 : ‖O‖ ≤ 1;  o2 : 1 ≤ 100 * ↑L * ‖⟪ψ, ((put L x) O) φ⟫‖
  obtain ⟨A, a1, a2⟩ := m o1
  --> A : Op (Fin (L₁ + 230 + 2 * r));  a1 : ‖A‖ ≤ 1
  --> a2 : ∀ {L : ℕ} [inst : NeZero L] {e : ℝ} {φ χ : Vec (ZMod L)} {k : ℝ} (x : ℤ), Eig (HL L) e φ → RM φ k χ → 1 ≤ L₁ + 230 ∧ L₁ + 230 + 2 * r + 4 ≤ L → ‖⟪χ, ((put L (x - ↑r)) A) φ⟫ - ⟪(fn (HL L) fun ω => f k (ω - e)) χ, ((put L x) O) φ⟫‖ ≤ 1 * (‖χ‖ * (4 * δ * ‖φ‖))
  have δ0 := F'.pos
  --> δ0 : 0 < δ
  have b : ‖put L' (x - r) A φ'‖ ≤ L' * (4 * δ + c) := by
    obtain ⟨_, χ, a, b, d, -⟩ := exists_mom (put L' (x - r) A φ')
    --> χ : Vec (ZMod L');  a : Mom (cis w✝) χ;  b : ‖χ‖ ≤ ↑L' * ‖((put L' (x - ↑r)) A) φ'‖
    --> d : ‖((put L' (x - ↑r)) A) φ'‖ ^ 2 ≤ ⟪χ, ((put L' (x - ↑r)) A) φ'⟫.re
    obtain ⟨k, a⟩ := rm G' a
    --> h3 : RM φ k✝ ψ;  c2 : (100 * ↑L) ^ 2 * ((↑L' * (4 * δ + c)) ^ 2 + 36 * δ) < f k✝ (ω - e) ^ 2
    --> a : RM φ' k χ
    have p := a2 x G'.eig a (by omega)
    --> p : ‖⟪χ, ((put L' (x - ↑r)) A) φ'⟫ - ⟪(fn (HL L') fun ω => f k (ω - e')) χ, ((put L' x) O) φ'⟫‖ ≤ 1 * (‖χ‖ * (4 * δ * ‖φ'‖))
    have q := fn_le (ψ := χ) G'.sa c0 fun ω h => c1 k (ω - e') _ h (a.imp fun _ h => ⟨h.1, h.2.pr ω⟩) (by simp [Pr_eig])
    --> q : ‖(fn (HL L') fun ω => f k (ω - e')) χ‖ ≤ c * ‖χ‖
    grw [← norm_sub_norm_le, norm_inner_le_norm (fn _ _ _), app_le (put_le o1 x) G'.unit.le, q, G'.unit, b] at p
    --> p : ‖⟪χ, ((put L' (x - ↑r)) A) φ'⟫‖ - c * (↑L' * ‖((put L' (x - ↑r)) A) φ'‖) * (1 * 1) ≤ 1 * (↑L' * ‖((put L' (x - ↑r)) A) φ'‖ * (4 * δ * 1))
    grw [Complex.re_le_norm] at d
    --> d : ‖((put L' (x - ↑r)) A) φ'‖ ^ 2 ≤ ‖⟪χ, ((put L' (x - ↑r)) A) φ'⟫‖
    nlinarith only [p, d, show 0 ≤ L' * (4 * δ + c) by positivity]
  have d := (Complex.re_le_norm _).trans <| T.li (g' G) G' F' (by norm_num) (O := star A * A)
    (by grw [norm_mul_le, norm_star, a1, a1, mul_one]) (x - r)
  --> d : (⟪φ, ((put L (x - ↑r)) (star A * A)) φ⟫ - ⟪φ', ((put L' (x - ↑r)) (star A * A)) φ'⟫).re ≤ 12 * δ
  simp only [Complex.sub_re, ← ev.eq_1, map_mul, map_star, ev_star_mul] at d
  --> d : ‖((put L (x - ↑r)) A) φ‖ ^ 2 - ‖((put L' (x - ↑r)) A) φ'‖ ^ 2 ≤ 12 * δ
  have p := a2 x G.eig h3 (by omega)
  --> p : ‖⟪ψ, ((put L (x - ↑r)) A) φ⟫ - ⟪(fn (HL L) fun ω => f k (ω - e)) ψ, ((put L x) O) φ⟫‖ ≤ 1 * (‖ψ‖ * (4 * δ * ‖φ‖))
  grw [norm_sub_rev, ← norm_sub_norm_le, norm_inner_le_norm ψ, show fn (HL L) _ ψ = _ from h2.fn G.sa, inner_smul_left, norm_mul, h1, G.unit] at p
  --> p : ‖(starRingEnd ℂ) ↑(f k (ω - e))‖ * ‖⟪ψ, ((put L x) O) φ⟫‖ - 1 * ‖((put L (x - ↑r)) A) φ‖ ≤ 1 * (1 * (4 * δ * 1))
  simp at p
  --> p : |f k (ω - e)| * ‖⟪ψ, ((put L x) O) φ⟫‖ ≤ 4 * δ + ‖((put L (x - ↑r)) A) φ‖
  have q : |f k (ω - e)| ≤ 100 * L * (4 * δ + ‖put L (x - r) A φ‖) := by
    nlinarith only [p, o2, abs_nonneg (f k (ω - e)), L.cast_nonneg (α := ℝ)]
  refine c2.not_ge ?_
  --> ⊢ f k (ω - e) ^ 2 ≤ (100 * ↑L) ^ 2 * ((↑L' * (4 * δ + c)) ^ 2 + 36 * δ)
  grw [← sq_abs, q, mul_pow, ← b]; gcongr
  --> ⊢ (4 * δ + ‖((put L (x - ↑r)) A) φ‖) ^ 2 ≤ ‖((put L' (x - ↑r)) A) φ'‖ ^ 2 + 36 * δ
  have : δ ≤ 1 := F'.eq.trans_le (Real.exp_le_one_iff.2 (by linarith [F'.β0]))
  nlinarith only [d, δ0, app_le (put_le a1 (x - r)) G.unit.le, this]

end Sg
end
end

section -- G.Corr

set_option maxHeartbeats 400000
set_option synthInstance.maxHeartbeats 200000
set_option autoImplicit false
set_option maxSynthPendingDepth 3
set_option exponentiation.threshold 10000
noncomputable section
namespace Sg
open Finset Function
open scoped ComplexInnerProductSpace ComplexConjugate

open Real (cos pi)
variable {L L' n : ℕ} [NeZero L] [NeZero L'] {e e' Δ β w ε k ω₀ : ℝ} {φ : Vec (ZMod L)} {φ' : Vec (ZMod L')} {g : ℝ → ℝ}

def cc (φ : Vec (ZMod L)) (g : ℝ → ℝ) (d : ZMod L) : ℝ := (⟪site d Mp φ, fn (HL L) g (site 0 Mp φ)⟫).re
def wave (R : ℕ) (k : ℝ) (φ : Vec (ZMod L)) := ∑ i ∈ range R, cis (i * k) • site (i : ZMod L) Mp φ

lemma hh_symm (x y : ZMod L) : hh x y = hh y x := by
  obtain rfl | h := eq_or_ne x y
  --> ⊢ hh x x = hh x x
  · rfl
  --> h : x ≠ y
  ext; rw [hh_apply h, hh_apply h.symm, sum_comm]
  --> x✝ : Vec (ZMod L);  s✝ : ZMod L → S
  --> ⊢ ∑ y_1, ∑ x_1, ↑(hm (s✝ x) (s✝ y) x_1 y_1) * ↑x✝ (update (update s✝ x x_1) y y_1) = ∑ a, ∑ b, ↑(hm (s✝ y) (s✝ x) a b) * ↑x✝ (update (update s✝ y a) x b)
  congr! 2; /-> x✝¹ : S;  a✝¹ : x✝¹ ∈ univ;  x✝ : S;  a✝ : x✝ ∈ univ  ⊢ ↑(hm (s✝ x) (s✝ y) x✝ x✝¹) * ↑x✝² (update (update s✝ x x✝) y x✝¹) = ↑(hm (s✝ y) (s✝ x) x✝¹ x✝) * ↑x✝² (update (update s✝ y x✝¹) x x✝) -/ rw [update_comm h, hm, (by decide : ∀ s t a b, hz s t a b = hz t s b a), hm]

lemma Gapped.refl (G : Gapped (HL L) e φ 0.35) (a x y : ZMod L) :
    ⟪site (a - y) Mp φ, fn (HL L) g (site (a - x) Mp φ)⟫ = ⟪site y Mp φ, fn (HL L) g (site x Mp φ)⟫ := by
  obtain ⟨R, h1, h2⟩ : ∃ R : Op (ZMod L), (∀ u v, ⟪R u, R v⟫ = ⟪u, v⟫) ∧ ∀ A v, R (emb (Equiv.subLeft a) A v) = A (R v) :=
    ⟨(relabel (.subLeft a)).toLinearIsometry.toContinuousLinearMap, LinearIsometry.inner_map_map _, relabel_emb _⟩
  have h3 : emb (Equiv.subLeft a) (HL L) = HL L := (map_sum ..).trans <| Fintype.sum_equiv (.subLeft (a - 1)) _ _ fun x => by
    --> ⊢ (emb ⇑(Equiv.subLeft a)) (hh x ((fun x => x + 1) x)) = hh ((Equiv.subLeft (a - 1)) x) ((fun x => x + 1) ((Equiv.subLeft (a - 1)) x))
    rw [emb_hh (Equiv.injective _), hh_symm]; simp only [Equiv.subLeft_apply]; /-> ⊢ hh (a - (x + 1)) (a - x) = hh (a - 1 - x) (a - 1 - x + 1) -/ ring_nf
  have h4 : Commute R (HL L) := ContinuousLinearMap.ext fun v => by simp only [ContinuousLinearMap.mul_apply, ← h2, h3]
  have h5 (v) : R (fn (HL L) g v) = fn (HL L) g (R v) := by simp [fn, Pr_comm G.sa h4]
  have h6 (x v) : R (site (a - x) Mp v) = site x Mp (R v) := by rw [← h2, emb_site (Equiv.injective _), Equiv.subLeft_apply]
  obtain ⟨c, h7⟩ : ∃ c : ℂ, R φ = c • φ := ⟨_, G.eq (by norm_num) (G.eig.map h4)⟩
  have h8 := h1 φ φ
  --> h8 : ⟪R φ, R φ⟫ = ⟪φ, φ⟫
  rw [h7, inner_smul_left, inner_smul_right] at h8; simp [G.unit] at h8
  --> h8 : (starRingEnd ℂ) c * c = 1
  rw [← h1, h5, h6, h6, h7]; simp only [map_smul]
  --> ⊢ ⟪c • (site y Mp) φ, c • (fn (HL L) g) ((site x Mp) φ)⟫ = ⟪(site y Mp) φ, (fn (HL L) g) ((site x Mp) φ)⟫
  rw [inner_smul_left, inner_smul_right, ← mul_assoc, h8, one_mul]

lemma Gapped.weak (G : Gapped (HL L) e φ Δ) (h : 0.35 ≤ Δ := by norm_num) : Gapped (HL L) e φ 0.35 := G.mono h
lemma Gapped.mu_wave (G : Gapped (HL L) e φ 0.35) (R k) :
    mu (HL L) (wave R k φ) g = ∑ i ∈ range R, ∑ d ∈ Ico (-i : ℤ) (-i + R), cc φ g d * cos (d * k) := by
  have this (x y) : ⟪site y Mp φ, fn (HL L) g (site x Mp φ)⟫ = cc φ g (x - y) := by
    rw [cc, ← sub_self x, G.refl, Complex.conj_eq_iff_re.1]
    --> ⊢ (starRingEnd ℂ) … = ⟪(site y Mp) φ, (fn (HL L) g) ((site x Mp) φ)⟫
    rw [inner_conj_symm, sa_inner (fn_sa ..), ← G.refl (x + y)]; /-> ⊢ ⟪(site (x + y - x) Mp) φ, (fn (HL L) g) ((site (x + y - y) Mp) φ)⟫ = … -/ simp
  rw [← ev_fn, ev, wave, sum_inner]
  --> ⊢ (∑ i ∈ range R, ⟪cis (↑i * k) • (site (↑i) Mp) φ, (fn (HL L) g) (∑ i ∈ range R, cis (↑i * k) • (site (↑i) Mp) φ)⟫).re = …
  simp only [map_sum, map_smul, inner_sum, inner_smul_left, inner_smul_right, this, ← mul_assoc, cis_conj, ← cis_add,
    Complex.re_sum, Complex.re_mul_ofReal, cis_re]
  --> ⊢ ∑ x ∈ range R, ∑ x_1 ∈ range R, cos (↑x_1 * k + -(↑x * k)) * cc φ g (↑x_1 - ↑x) = …
  simp [Int.Ico_eq_finset_map]; congr! 2; /-> a✝¹ : x✝¹ ∈ range R;  a✝ : x✝ ∈ range R  ⊢ cos (↑x✝ * k + -(↑x✝¹ * k)) * cc φ g (↑x✝ - ↑x✝¹) = cc φ g (-↑x✝¹ + ↑x✝) * cos ((-↑x✝¹ + ↑x✝) * k) -/ ring_nf

lemma put_site (x : ℤ) (M) : put L x (m1 M) = site (x : ZMod L) M := congrArg (emb · (m1 M)) (by simp)
lemma Ground.site_le (G : Ground (HL L) e φ) (x) : ‖site x Mp φ‖ ≤ 1 * 1 := hom_app _ Mp_le G.unit.le

lemma Ground.cc_near (G : Ground (HL L) e φ) (F : Fil β w n ε) (h : 2 * n + 5 ≤ L) (ω₀) (d : ℤ) :
    |cc φ (fun ω => gauss β ω₀ (ω - e)) d - ev (star (put L d (m1 Mp)) * put L (0 - n) (lfilt n β ω₀ (m1 Mp))) φ| ≤ 4 * ε := by
  have := app_le (F.near (L := L) Mp_le ω₀ 0) G.unit.le
  --> this : ‖(filt (HL L) β ω₀ ((put L 0) (m1 Mp)) - (put L (0 - ↑n)) (lfilt n β ω₀ (m1 Mp))) φ‖ ≤ 4 * ε * 1
  rw [ContinuousLinearMap.sub_apply, filt_app G.sa F.β0 G.eig, put_site, Int.cast_zero] at this
  --> this : ‖(fn (HL L) fun ω => gauss β ω₀ (ω - e)) ((site 0 Mp) φ) - ((put L (0 - ↑n)) (lfilt n β ω₀ (m1 Mp))) φ‖ ≤ 4 * ε * 1
  grw [cc, ev, ContinuousLinearMap.mul_apply, star_right, put_site, ← Complex.sub_re, ← inner_sub_right, abs_re_le, this,
    mul_le_mul_of_nonneg_right (G.site_le _) (by linarith [F.pos])]; /-> ⊢ 1 * 1 * (4 * ε * 1) ≤ 4 * ε -/ linarith

lemma Ground.cc_far (G : Ground (HL L) e φ) (F : Fil β w n ε) (hw : w ≤ ω₀) (d : ℤ) (h : 2 * n + 5 ≤ L ∧ n < |d| ∧ |d| + n < L) :
    |cc φ (fun ω => gauss β ω₀ (ω - e)) d| ≤ 20 * ε := by
  have a := G.cc_near F h.1 ω₀ d
  --> a : |cc φ (fun ω => gauss β ω₀ (ω - e)) ↑d - ev (star ((put L d) (m1 Mp)) * (put L (0 - ↑n)) (lfilt n β ω₀ (m1 Mp))) φ| ≤ 4 * ε
  have b := app_le ((norm_star _).trans_le (F.near (L := L) Mp_le ω₀ 0)) G.unit.le
  --> b : ‖(star (filt (HL L) β ω₀ ((put L 0) (m1 Mp)) - (put L (0 - ↑n)) (lfilt n β ω₀ (m1 Mp)))) φ‖ ≤ 4 * ε * 1
  have := F.pos
  --> this : 0 < ε
  grw [star_sub, ContinuousLinearMap.sub_apply, filt_star_app G.sa F.β0 G.eig, norm_sub_rev, ← norm_sub_norm_le,
    fn_le G.sa F.pos.le fun ω h => (abs_of_pos gauss_pos).trans_le (F.tail (.inl (by linarith [G.le_eig (Pr_eig ..) h]))),
    app_le ((norm_star _).trans_le (put_le Mp_le 0)) G.unit.le] at b
  --> b : ‖(star ((put L (0 - ↑n)) (lfilt n β ω₀ (m1 Mp)))) φ‖ - ε * (1 * 1) ≤ 4 * ε * 1
  grw [(win_comm (loc_star (put_mem d (m1 Mp))) (put_mem (0 - n) _) (by grind)).eq, ev, ContinuousLinearMap.mul_apply, ← star_left,
    ← abs_sub_abs_le_abs_sub, abs_re_le, app_le ((norm_star _).trans_le (put_le Mp_le d)) G.unit.le] at a
  --> a : |…| - ‖(star ((put L (0 - ↑n)) (lfilt n β ω₀ (m1 Mp)))) φ‖ * (1 * 1) ≤ 4 * ε
  linarith

lemma Ground.cc_li (G : Ground (HL L) e φ) (G' : Ground (HL L') e' φ') (F : Fil β 0.35 n ε) (d : ℤ)
    (H : ∀ O : Op (Fin (1 + 2 * n)), ‖O‖ ≤ 1 → ∀ x, ‖⟪φ, put L x O φ⟫ - ⟪φ', put L' x O φ'⟫‖ ≤ 12 * ε)
    (h : 2 * n + 5 ≤ L' ∧ L' ≤ L) (hd : |d| ≤ n) :
    |cc φ (fun ω => gauss β ω₀ (ω - e)) d - cc φ' (fun ω => gauss β ω₀ (ω - e')) d| ≤ 20 * ε := by
  obtain ⟨j, hj, rfl⟩ : ∃ j ≤ 2 * n, d = 0 - n + (j : ℕ) := ⟨(d + n).toNat, by grind⟩
  --> ⊢ |cc φ (fun ω => gauss β ω₀ (ω - e)) ↑(0 - ↑n + ↑j) - cc φ' (fun ω => gauss β ω₀ (ω - e')) ↑(0 - ↑n + ↑j)| ≤ 20 * ε
  have a := G.cc_near F (by omega) ω₀ (0 - n + j)
  --> a : |cc φ (fun ω => gauss β ω₀ (ω - e)) ↑(0 - ↑n + ↑j) - ev (star ((put L (0 - ↑n + ↑j)) (m1 Mp)) * (put L (0 - ↑n)) (lfilt n β ω₀ (m1 Mp))) φ| ≤ 4 * ε
  have b := G'.cc_near F (by omega) ω₀ (0 - n + j)
  --> b : |cc φ' (fun ω => gauss β ω₀ (ω - e')) ↑(0 - ↑n + ↑j) - ev (star ((put L' (0 - ↑n + ↑j)) (m1 Mp)) * (put L' (0 - ↑n)) (lfilt n β ω₀ (m1 Mp))) φ'| ≤ 4 * ε
  have c := (Complex.abs_re_le_norm _).trans <| H (star (pad _ j (m1 Mp)) * lfilt n β ω₀ (m1 Mp))
    ((norm_mul_le_of_le ((norm_star _).trans_le (pad_le Mp_le)) (lfilt_le Mp_le)).trans (by simp)) (0 - n)
  --> c : |(⟪φ, ((put L (0 - ↑n)) (star (pad (1 + 2 * n) j (m1 Mp)) * lfilt n β ω₀ (m1 Mp))) φ⟫ - ⟪φ', ((put L' (0 - ↑n)) (star (pad (1 + 2 * n) j (m1 Mp)) * lfilt n β ω₀ (m1 Mp))) φ'⟫).re| ≤ 12 * ε
  simp only [Complex.sub_re, ← ev.eq_1, map_mul, map_star] at c
  --> c : |ev (star ((put L (0 - ↑n)) (pad (1 + 2 * n) j (m1 Mp))) * (put L (0 - ↑n)) (lfilt n β ω₀ (m1 Mp))) φ - ev (star ((put L' (0 - ↑n)) (pad (1 + 2 * n) j (m1 Mp))) * (put L' (0 - ↑n)) (lfilt n β ω₀ (m1 Mp))) φ'| ≤ 12 * ε
  rw [put_pad _, put_pad _] at c
  --> c : |ev (star ((put L (0 - ↑n + ↑j)) (m1 Mp)) * …) φ - ev (star ((put L' (0 - ↑n + ↑j)) (m1 Mp)) * …) φ'| ≤ 12 * ε
  rw [abs_le] at a b c ⊢; constructor <;> linarith

lemma exp_small (n : ℕ) : Real.exp (-n) ≤ 0.37 ^ n := by
  grw [← mul_neg_one, Real.exp_nat_mul, Real.exp_neg_one_lt_d9]; gcongr; /-> ⊢ 0.3678794412 ≤ 0.37 -/ norm_num
lemma F0 : Fil (700 / 0.35 ^ 2) 0.35 56000 (Real.exp (-700)) := by apply Fil.of <;> norm_num
lemma eps0 : Real.exp (-700) ≤ 1e-290 := (exp_small 700).trans (by norm_num)
abbrev gs := gauss (700 / 0.35 ^ 2)
@[irreducible] def win : Finset ℤ := Icc (-56000) 56000
lemma mem_win {d} : d ∈ win ↔ |d| ≤ 56000 := by rw [win, mem_Icc, abs_le]
lemma card_win : #win = 112001 := by rw [win, Int.card_Icc]; /-> ⊢ (56000 + 1 - -56000).toNat = 112001 -/ rfl
def Sf (φ : Vec (ZMod L)) (e ω₀ k : ℝ) : ℝ := ∑ d ∈ win, cc φ (fun ω => gs ω₀ (ω - e)) d * cos (d * k)

lemma gs_le (ω₀ E) : |gs ω₀ E| ≤ 1 := (abs_of_pos gauss_pos).trans_le (gauss_le F0.β0)
lemma Ground.cc_le (G : Ground (HL L) e φ) : ∑ d ∈ win, |cc φ (fun ω => gs ω₀ (ω - e)) d| ≤ 112001 := by
  refine (sum_le_card_nsmul _ _ 1 fun d _ => ?_).trans (by simp [card_win])
  --> d : ℤ;  x✝ : d ∈ win  ⊢ |cc φ (fun ω => gs ω₀ (ω - e)) ↑d| ≤ 1
  grw [cc, abs_re_le, fn_le G.sa zero_le_one fun _ _ => gs_le .., G.site_le, G.site_le]; /-> ⊢ 1 * 1 * (1 * (1 * 1)) ≤ 1 -/ simp
lemma Ground.trig (G : Ground (HL L) e φ) (ω₀) : Trig (Sf φ e ω₀) 56000 112001 :=
  (Trig.sum win _ fun d h => .wave d (mem_win.1 h)).mono le_rfl G.cc_le
lemma Sf_poly (φ : Vec (ZMod L)) (e ω₀) : ∃ p : Polynomial ℝ, p.natDegree ≤ 56000 ∧ ∀ k, Sf φ e ω₀ k = p.eval (cos k) :=
  ⟨∑ d ∈ win, cc φ (fun ω => gs ω₀ (ω - e)) d • Polynomial.Chebyshev.T ℝ d, Polynomial.natDegree_sum_le_of_forall_le _ _ fun d h =>
    (Polynomial.natDegree_smul_le ..).trans (by simp; grind [mem_win]), by simp [Sf, Polynomial.eval_finset_sum]⟩

lemma Ground.wave_near (G : Ground (HL L) e φ) (G' : Ground (HL L') e' φ') (hw : 0.35 ≤ ω₀) (hL : 2 ^ 17 ≤ L)
    (h : ∀ d : ℤ, |d| ≤ 56000 → |cc φ (fun ω => gs ω₀ (ω - e)) d - cc φ' (fun ω => gs ω₀ (ω - e')) d| ≤ 20 * Real.exp (-700))
    (k) (a : ℤ) (R : ℕ) (hs : 56000 < a + L ∧ a + R + 56000 ≤ L) :
    |∑ d ∈ Ico a (a + R), cc φ (fun ω => gs ω₀ (ω - e)) d * cos (d * k) - Sf φ' e' ω₀ k| ≤
      R * 20e-290 + if a ≤ -56000 ∧ 56000 < a + R then 0 else 112001 := by
  rw [Sf, ← sum_inter_add_sum_sdiff win (Ico a (a + R)), inter_comm, ← sum_ite_mem, ← sub_sub, ← sum_sub_distrib]
  --> ⊢ |∑ x ∈ Ico a (a + ↑R), (cc φ (fun ω => gs ω₀ (ω - e)) ↑x * cos (↑x * k) - if x ∈ win then cc φ' (fun ω => gs ω₀ (ω - e')) ↑x * cos (↑x * k) else 0) - ∑ x ∈ win \ Ico a (a + ↑R), cc φ' (fun ω => gs ω₀ (ω - e')) ↑x * cos (↑x * k)| ≤ …
  grw [abs_sub, abs_sum_le_sum_abs, abs_sum_le_sum_abs]
  --> ⊢ ∑ i ∈ Ico a (a + ↑R), |cc φ (fun ω => gs ω₀ (ω - e)) ↑i * cos (↑i * k) - if i ∈ win then cc φ' (fun ω => gs ω₀ (ω - e')) ↑i * cos (↑i * k) else 0| + ∑ i ∈ win \ Ico a (a + ↑R), |cc φ' (fun ω => gs ω₀ (ω - e')) ↑i * cos (↑i * k)| ≤ …
  refine add_le_add ((sum_le_card_nsmul _ _ (20 * Real.exp (-700)) fun d hd => ?_).trans (by grw [eps0]; norm_num)) ?_
  --> d : ℤ;  hd : d ∈ Ico a (a + ↑R)
  --> ⊢ |cc φ (fun ω => gs ω₀ (ω - e)) ↑d * cos (↑d * k) - if d ∈ win then cc φ' (fun ω => gs ω₀ (ω - e')) ↑d * cos (↑d * k) else 0| ≤ 20 * Real.exp (-700)
  · grw [← ite_zero_mul, ← sub_mul, abs_mul, Real.abs_cos_le_one, mul_one]
    --> ⊢ |cc φ (fun ω => gs ω₀ (ω - e)) ↑d - if d ∈ win then cc φ' (fun ω => gs ω₀ (ω - e')) ↑d else 0| ≤ 20 * Real.exp (-700)
    split_ifs with h1 <;> rw [mem_win] at h1
    --> h1 : |d| ≤ 56000
    --> ⊢ |cc φ (fun ω => gs ω₀ (ω - e)) ↑d - cc φ' (fun ω => gs ω₀ (ω - e')) ↑d| ≤ 20 * Real.exp (-700)
    · exact h d h1
    --> h1 : ¬|d| ≤ 56000  ⊢ |cc φ (fun ω => gs ω₀ (ω - e)) ↑d - 0| ≤ 20 * Real.exp (-700)
    · rw [sub_zero]; /-> ⊢ |cc φ (fun ω => gs ω₀ (ω - e)) ↑d| ≤ 20 * Real.exp (-700) -/ exact G.cc_far F0 hw d (by clear * - hd h1 hs hL; /-> ⊢ 2 * 56000 + 5 ≤ L ∧ ↑56000 < |d| ∧ |d| + ↑56000 < ↑L -/ grind)
  --> ⊢ ∑ i ∈ win \ Ico a (a + ↑R), |cc φ' (fun ω => gs ω₀ (ω - e')) ↑i * cos (↑i * k)| ≤ if a ≤ -56000 ∧ 56000 < a + ↑R then 0 else 112001
  split_ifs with h1
  --> h1 : a ≤ -56000 ∧ 56000 < a + ↑R
  --> ⊢ ∑ i ∈ win \ Ico a (a + ↑R), |cc φ' (fun ω => gs ω₀ (ω - e')) ↑i * cos (↑i * k)| ≤ 0
  · rw [sdiff_eq_empty_iff_subset.2 (by clear * - h1; grind [mem_win]), sum_empty]
  --> h1 : ¬(a ≤ -56000 ∧ 56000 < a + ↑R)
  --> ⊢ ∑ i ∈ win \ Ico a (a + ↑R), |cc φ' (fun ω => gs ω₀ (ω - e')) ↑i * cos (↑i * k)| ≤ 112001
  · simp only [abs_mul]; grw [← G'.cc_le (ω₀ := ω₀), sdiff_subset]; gcongr ∑ _ ∈ _, ?_; /-> a✝ : x✝ ∈ win  ⊢ |cc φ' (fun ω => gs ω₀ (ω - e')) ↑x✝| * |cos (↑x✝ * k)| ≤ |cc φ' (fun ω => gs ω₀ (ω - e')) ↑x✝| -/ grw [Real.abs_cos_le_one, mul_one]

lemma periodic_lift {M} {f : ℤ → M} (h : Periodic f L) : ∃ F : ZMod L → M, ∀ d : ℤ, f d = F d :=
  ⟨fun x => f x.val, fun d => by simp only [ZMod.val_intCast, Int.emod_def, mul_comm (L : ℤ)]; /-> ⊢ f d = f (d - d / ↑L * ↑L) -/ exact (h.sub_int_mul_eq _).symm⟩
lemma wave_eq (h : cis k ^ L = 1) : ∃ c : ZMod L → ℂ, (∀ d : ℤ, cis (d * k) = c d) ∧ ∀ φ, wave L k φ = Tot c Mp φ := by
  obtain ⟨c, hc⟩ := periodic_lift (L := L) (f := fun d => cis (d * k)) (by simp [add_mul, cis_add, cis_pow, h])
  --> c : ZMod L → ℂ;  hc : ∀ (d : ℤ), cis (↑d * k) = c ↑d
  exact ⟨c, hc, fun φ => by simp only [Tot, sum_ring 0, ← hc]; /-> φ : Vec (ZMod L)  ⊢ wave L k φ = (∑ x ∈ range L, cis (↑(0 + ↑x) * k) • site (↑(0 + ↑x)) Mp) φ -/ simp [wave]⟩
lemma Chg.wave (h : Chg 0 φ) (R k) : Chg 1 (wave R k φ) := by
  rw [Chg, Eig, Sg.wave, map_sum, smul_sum]
  --> ⊢ ∑ x ∈ range R, (Tot 1 Mz) (cis (↑x * k) • (site (↑x) Mp) φ) = ∑ x ∈ range R, ↑1 • cis (↑x * k) • (site (↑x) Mp) φ
  refine sum_congr rfl fun i _ => Eig.smul ?_ _
  --> i : ℕ;  x✝ : i ∈ range R  ⊢ Eig (Tot 1 Mz) 1 ((site (↑i) Mp) φ)
  have := h.tot (ω := 1) Mp_rel.2.1 fun x => if x = i then 1 else 0
  --> this : Chg 1 ((Tot (fun x => if x = ↑i then 1 else 0) Mp) φ)
  simp [Tot] at this; /-> this : Chg 1 ((site (↑i) Mp) φ) -/ exact this
lemma Mom.wave (M : Mom 1 φ) (h : cis k ^ L = 1) : Mom (cis k) (wave L k φ) := by
  obtain ⟨c, a, b⟩ := wave_eq h
  --> c : ZMod L → ℂ;  a : ∀ (d : ℤ), cis (↑d * k) = c ↑d
  --> b : ∀ (φ : Vec (ZMod L)), Sg.wave L k φ = (Tot c Mp) φ
  rw [Mom, one_smul] at M
  --> M : (shift 1) φ = φ
  rw [b, Mom, shift_Tot (z := cis (-k)) (ZMod.forall.2 fun d => by
    --> d : ℤ  ⊢ c ↑d = cis (-k) * c (↑d + 1)
    rw [← Int.cast_one, ← Int.cast_add, ← a, ← a, ← cis_add]; congr 1; push_cast; ring), M, smul_smul, ← cis_add]; /-> ⊢ cis (k + -k) • (Tot c Mp) φ = (Tot c Mp) φ -/ simp
lemma Gapped.wave_le' (G : Gapped (HL L) e φ Δ) (hΔ : 0 < Δ) (h : cis k ^ L = 1) : Δ * ‖wave L k φ‖ ^ 2 ≤ 19.2 * L := by
  obtain ⟨c, a, b⟩ := wave_eq h
  --> c : ZMod L → ℂ;  a : ∀ (d : ℤ), cis (↑d * k) = c ↑d
  --> b : ∀ (φ : Vec (ZMod L)), wave L k φ = (Tot c Mp) φ
  have d := G.fsum (c := c) (ZMod.forall.2 (by simp [← a]))
  --> d : ev (Ham fun x => x + 1) ((Tot c Mp) φ) ≤ e * ‖(Tot c Mp) φ‖ ^ 2 + 19.2 * ↑(Fintype.card (ZMod L))
  rw [← b, ZMod.card] at d
  --> d : ev (Ham fun x => x + 1) (wave L k φ) ≤ e * ‖wave L k φ‖ ^ 2 + 19.2 * ↑L
  have f := (G.form _).trans d
  --> f : (e + Δ) * ‖wave L k φ‖ ^ 2 - Δ * ‖⟪φ, wave L k φ⟫‖ ^ 2 ≤ e * ‖wave L k φ‖ ^ 2 + 19.2 * ↑L
  have n := G.chg hΔ
  --> n : Chg 0 φ
  rw [n.orth Sz_sa (n.wave L k) zero_ne_one, norm_zero] at f; /-> f : (e + Δ) * ‖wave L k φ‖ ^ 2 - Δ * 0 ^ 2 ≤ e * ‖wave L k φ‖ ^ 2 + 19.2 * ↑L -/ linarith
lemma Gapped.wave_le (G : Gapped (HL L) e φ 0.575) (h : cis k ^ L = 1) : ‖wave L k φ‖ ^ 2 ≤ 33.4 * L := by
  linarith [G.wave_le' (by norm_num) h, L.cast_nonneg (α := ℝ)]

lemma Gapped.ring_wave (G : Gapped (HL L) e φ 0.35) (hw : 0.35 ≤ ω₀) (hL : 2 ^ 17 ≤ L) (h : cis k ^ L = 1) :
    |mu (HL L) (wave L k φ) (fun ω => gs ω₀ (ω - e)) / L - Sf φ e ω₀ k| ≤ L * 20e-290 := by
  have a := G.wave_near G.1 hw hL (by simp [Real.exp_nonneg]) k (-56000) L (by omega)
  --> a : |∑ d ∈ Ico (-56000) (-56000 + ↑L), cc φ (fun ω => gs ω₀ (ω - e)) ↑d * cos (↑d * k) - Sf φ e ω₀ k| ≤ ↑L * 20e-290 + if -56000 ≤ -56000 ∧ 56000 < -56000 + ↑L then 0 else 112001
  obtain ⟨c, b, -⟩ := wave_eq h
  --> c : ZMod L → ℂ;  b : ∀ (d : ℤ), cis (↑d * k) = c ↑d
  have this (f : ZMod L → ℝ) (a : ℤ) : ∑ d ∈ Ico a (a + L), f d * cos (d * k) = ∑ x, f x * (c x).re := by
    simp [← cis_re, b, sum_ring a, Int.Ico_eq_finset_map]
  rw [if_pos (by omega), add_zero, this] at a
  --> a : |∑ x, cc φ (fun ω => gs ω₀ (ω - e)) x * (c x).re - Sf φ e ω₀ k| ≤ ↑L * 20e-290
  simpa [G.mu_wave, this, NeZero.ne] using a

lemma Tw.packet (T : Tw) (G : Gapped (HL L) e φ 0.44) (G' : Gapped (HL L') e' φ' 0.44) (hw : 0.35 ≤ ω₀) (R k)
    (h : 2 ^ 31 ≤ L' ∧ L' + 2 ^ 31 + R ≤ L) :
    |mu (HL L) (wave R k φ) (fun ω => gs ω₀ (ω - e)) - R * Sf φ' e' ω₀ k| ≤ R * (R * 20e-290) + 112000 * 112001 := by
  have := (abs_sum_le_sum_abs _ (range R)).trans <| sum_le_sum fun i hi => have := mem_range.1 hi
    G.wave_near G'.1 hw (by omega) (fun d => G.cc_li G'.1 F0 d (fun O h x => T.li G G' F0 (by norm_num) h x) (by omega)) k (-(i : ℕ)) R (by omega)
  --> this : |∑ i ∈ range R, (∑ d ∈ Ico (-↑i) (-↑i + ↑R), cc φ (fun ω => gs ω₀ (ω - e)) ↑d * cos (↑d * k) - Sf φ' e' ω₀ k)| ≤ ∑ i ∈ range R, (↑R * 20e-290 + if -↑i ≤ -56000 ∧ 56000 < -↑i + ↑R then 0 else 112001)
  simp only [sum_sub_distrib, sum_add_distrib, sum_ite, sum_const, nsmul_eq_mul, card_range, mul_zero, zero_add] at this
  --> this : |∑ x ∈ range R, ∑ d ∈ Ico (-↑x) (-↑x + ↑R), … - ↑R * Sf φ' e' ω₀ k| ≤ ↑R * (↑R * 20e-290) + ↑(#({x ∈ range R | ¬(-↑x ≤ -56000 ∧ 56000 < -↑x + ↑R)})) * 112001
  have c : #(Iio 56000 ∪ Ico (R - 56000) R) ≤ 112000 := by grw [card_union_le, Nat.card_Iio, Nat.card_Ico]; /-> ⊢ 56000 + (R - (R - 56000)) ≤ 112000 -/ omega
  grw [G.weak.mu_wave, this, (card_le_card (s := Finset.filter _ _) ?_).trans c]
  --> ⊢ ↑R * (↑R * 20e-290) + ↑112000 * 112001 ≤ ↑R * (↑R * 20e-290) + 112000 * 112001
  · norm_num
  --> ⊢ {x ∈ range R | ¬(-↑x ≤ -56000 ∧ 56000 < -↑x + ↑R)} ⊆ Iio 56000 ∪ Ico (R - 56000) R
  · intro x; simp only [mem_filter, mem_range, mem_union, mem_Iio, mem_Ico]; /-> x : ℕ  ⊢ x < R ∧ ¬(-↑x ≤ -56000 ∧ 56000 < -↑x + ↑R) → x < 56000 ∨ R - 56000 ≤ x ∧ x < R -/ omega

end Sg
end
end

section -- G.Trial


set_option maxHeartbeats 400000
set_option synthInstance.maxHeartbeats 200000
set_option autoImplicit false
set_option maxSynthPendingDepth 3
set_option exponentiation.threshold 10000
noncomputable section
namespace Sg
open Finset Function
open scoped ComplexInnerProductSpace ComplexConjugate

open scoped NNReal Matrix
open Jet (tw sw two)
open Gauge
variable {n : Type} [Fintype n] [DecidableEq n] {Z : JM n n} {R R' : S × S → JM n n} {L : ℕ} [NeZero L] {C : JT n} {e ε : ℝ} {z : ℂ}

structure Trials (k e ε : ℝ) (v m : Maj) (Ψ : Vec (ZMod L)) (Φ : S → Vec (ZMod L)) : Prop where
  unit : ‖Ψ‖ = 1
  mom0 : Mom 1 Ψ
  mom : ∀ m, Mom (cis k) (Φ m)
  nrm : 0.988 * L ≤ NN Φ ∧ NN Φ ≤ 1.012 * L
  var0 : ‖HL L Ψ - ((L * e : ℝ) : ℂ) • Ψ‖ ^ 2 ≤ L * v.o
  var1 : NN (fun m => HL L (Φ m) - ((L * e + ε : ℝ) : ℂ) • Φ m) ≤ L * v.w + NN Φ * (L * v.o)
  ray : |EV (HL L) Φ - NN Φ * (ev (HL L) Ψ + ε)| ≤ L * m.w

@[simp] lemma Jet.rsmul_apply (c : ℝ) (x : Jet) (k) : (c • x).get k = c * x.get k := Jet.smul_apply x k c
def M0 : S → Matrix S S ℂ | 0 => Mp | 1 => Mz | 2 => -star Mp
def wv (k : ℝ) (M : Matrix S S ℂ) : Op (ZMod L) := ∑ i ∈ range L, cis (i * k) • site (i : ZMod L) M
def th (v : S → ℂ) : Jet := .mk fun | .p m => v m | _ => 0
def SC : JM n n →ₐ[ℂ] JM n n := (Jet.sc 0 1).mapMatrix
lemma cp_SC (k) : cp k (SC Z) = k.sc 0 1 • cp k Z := by ext; /-> i✝ j✝ : n  ⊢ (cp k) (SC Z) i✝ j✝ = (Ix.sc 0 1 k • (cp k) Z) i✝ j✝ -/ simp [cp_apply, SC]
attribute [irreducible] SC
def Ket (Z : JM n n) : Prop := cp .w Z = 0 ∧ ∀ m, cp (.q m) Z = 0

lemma lg_le {x : Jet} (hz : ‖z‖ ≤ 1) (h : ab (x - two 1 z) ≤ mL) : ‖x.lg - z‖ ≤ 0.0115 := by
  obtain ⟨y, rfl⟩ : ∃ y, two 1 z + y = x := ⟨_, add_sub_cancel ..⟩
  --> ⊢ ‖(two 1 z + y).lg - z‖ ≤ 115e-4
  rw [add_sub_cancel_left] at h
  --> h : ab y ≤ mL
  have a := Maj.le_def.1 h
  --> a : ↑(ab y).o ≤ ↑mL.o ∧ ↑(ab y).p ≤ ↑mL.p ∧ ↑(ab y).q ≤ ↑mL.q ∧ ↑(ab y).w ≤ ↑mL.w
  have b := (Maj.le_def.1 (ab_mul.trans (mul_le_mul' h h))).2.2.2
  --> b : ↑(ab (y * y)).w ≤ ↑(mL * mL).w
  simp only [ab, nm_o, nm_w, coe_nnnorm] at a b
  --> a : ‖↑y Ix.o‖ ≤ ↑mL.o ∧ ↑(nm fun x => ‖↑y x‖₊).p ≤ ↑mL.p ∧ ↑(nm fun x => ‖↑y x‖₊).q ≤ ↑mL.q ∧ ‖↑y Ix.w‖ ≤ ↑mL.w
  --> b : ‖↑(y * y) Ix.w‖ ≤ ↑(mL * mL).w
  have c : 0.99 ≤ ‖1 + y .o‖ := by grw [← norm_sub_le_norm_add, a.1]; /-> ⊢ 0.99 ≤ ‖1‖ - ↑mL.o -/ norm_num
  have d : 1 + y .o ≠ 0 := fun h => by norm_num [h] at c
  trans ‖(y .w - z * y .o) / (1 + y .o) - ((y * y).get .w / 2 - y .o * y .w) / (1 + y .o) ^ 2‖
  --> ⊢ ‖(two 1 z + y).lg - z‖ ≤ ‖(↑y Ix.w - z * ↑y Ix.o) / (1 + ↑y Ix.o) - (↑(y * y) Ix.w / 2 - ↑y Ix.o * ↑y Ix.w) / (1 + ↑y Ix.o) ^ 2‖
  · refine (congrArg _ ?_).le; simp [Jet.lg, two, Fin.sum_univ_three, sg]; field_simp; ring
  --> ⊢ ‖(↑y Ix.w - z * ↑y Ix.o) / (1 + ↑y Ix.o) - (↑(y * y) Ix.w / 2 - ↑y Ix.o * ↑y Ix.w) / (1 + ↑y Ix.o) ^ 2‖ ≤ 115e-4
  grw [norm_sub_le]; simp only [norm_div, norm_pow]
  --> ⊢ ‖↑y Ix.w - z * ↑y Ix.o‖ / ‖1 + ↑y Ix.o‖ + ‖↑(y * y) Ix.w / 2 - ↑y Ix.o * ↑y Ix.w‖ / ‖1 + ↑y Ix.o‖ ^ 2 ≤ 115e-4
  grw [← c, norm_sub_le, norm_sub_le, norm_mul, norm_mul, norm_div, b, hz, a.1, a.2.2.2]; /-> ⊢ (↑mL.w + 1 * ↑mL.o) / 0.99 + (↑(mL * mL).w / ‖2‖ + ↑mL.o * ↑mL.w) / 0.99 ^ 2 ≤ 115e-4 -/ norm_num

namespace Env
variable (E : Env n) {ψ χ : St L} {c : Ix}
def Res (C : JT n) (e ε : ℝ) : S × S → JM n n := (fun σ => ∑ a, ∑ b, (hm σ.1 σ.2 a b : ℂ) • E.AA (a, b)) - (e : ℂ) • E.AA -
  (ε / 2 : ℂ) • (E.AA - SC ∘ E.AA) - E.prod C E.A + E.prod E.A C
def Fo (z : ℂ) (s : S) : JM n n := ∑ t, th (z * M0 · s t) • E.A t
def Rf (z : ℂ) := E.prod (E.Fo z) E.A + E.prod E.A (E.Fo z)

lemma sym_Res (h : ∀ s, E.Mir (C s) (mir (fun s => TW (-E.k) (-C s)) s)) : E.Sym (E.Res C e ε) := fun σ => by
  --> ⊢ E.Mir (E.Res C e ε σ) (mir (E.Res C e ε) σ)
  have a := E.mir_prod h E.sym σ; have b := E.mir_prod E.sym h σ; have c := E.sym_AA
  --> a : E.Mir (E.prod C E.A σ) (mir (E.prod E.A fun s => -C s) σ)
  --> b : E.Mir (E.prod E.A C σ) (mir (E.prod (fun s => -C s) E.A) σ);  c : E.Sym E.AA
  have d : E.Mir (SC (E.AA σ)) (SC (mir E.AA σ)) := cp_ext fun k => by
    --> k : Ix  ⊢ (cp k) (cs E.W * (SC (E.AA σ))ᴴ) = (cp k) (SW (SC (mir E.AA σ)) * cs E.W)
    have := congrArg (cp k) (c σ)
    --> this : (cp k) (cs E.W * (E.AA σ)ᴴ) = (cp k) (SW (mir E.AA σ) * cs E.W)
    cases k <;> simp [cp_cs_mul, cp_mul_cs, cp_H, cp_SW, cp_SC] at this ⊢ <;> exact this
  have f : ∑ a, ∑ b, (hm σ.1 σ.2 a b : ℂ) • mir E.AA (a, b) = sn σ • ∑ a, ∑ b, (hm (rv σ).1 (rv σ).2 a b : ℂ) • E.AA (a, b) := by
    clear * -; fin_cases σ <;> simp [Fin.sum_univ_three, hm, hz, mir, rv, sn, sg] <;> module
  replace f := congrArg (SW · * cs E.W) f
  --> f : SW (∑ a, …) * cs E.W = SW (sn σ • …) * cs E.W
  simp [Sym, Mir, mir, Res, prod, Matrix.conjTranspose_sum, mul_add, mul_sub, add_mul, sub_mul, mul_sum, sum_mul, -Complex.coe_smul,
    -Prod.forall] at a b c d f ⊢
  --> a : cs E.W * ((E.A σ.2)ᴴ * (TW (-E.k)) (C σ.1)ᴴ) = -(sn σ • ((TW E.k) (SW (E.A (rv σ).1)) * SW (C (rv σ).2) * cs E.W))
  --> b : cs E.W * ((C σ.2)ᴴ * (TW (-E.k)) (E.A σ.1)ᴴ) = -(sn σ • ((TW E.k) (SW (C (rv σ).1)) * SW (E.A (rv σ).2) * cs E.W))
  --> c : ∀ (σ : S × S), cs E.W * (E.AA σ)ᴴ = sn σ • (SW (E.AA (rv σ)) * cs E.W)
  --> d : cs E.W * (SC (E.AA σ))ᴴ = sn σ • (SW (SC (E.AA (rv σ))) * cs E.W)
  --> f : ∑ x, ∑ x_1, ↑(hm σ.1 σ.2 x x_1) • sn (x, x_1) • (SW (E.AA (rv (x, x_1))) * cs E.W) = sn σ • ∑ x, ∑ x_1, ↑(hm (rv σ).1 (rv σ).2 x x_1) • (SW (E.AA (x, x_1)) * cs E.W)
  --> ⊢ (long)
  simp only [a, b, c, d, f]; module
lemma sym_Rf (h : cis (-E.k) * z = -conj z) : E.Sym (E.Rf z) := fun σ => by
  --> ⊢ E.Mir (E.Rf z σ) (mir (E.Rf z) σ)
  have this (s) : E.Mir (E.Fo z s) (mir (fun s => TW (-E.k) (E.Fo z s)) s) := by
    rw [Mir, Fo, sum_rv]
    --> ⊢ cs E.W * (∑ s_1, (th fun x => z * M0 x s (rv s_1)) • E.A (rv s_1))ᴴ = SW … * cs E.W
    simp [Fo, mir, Matrix.conjTranspose_sum, mul_sum, sum_mul, E.sym, smul_sum]
    --> ⊢ ∑ x, star (th fun x_1 => z * M0 x_1 s (rv x)) • sn x • ((TW E.k) (SW (E.A x)) * cs E.W) = ∑ x, sn s • sw ((tw (-E.k)) (th fun x_1 => z * M0 x_1 (rv s) x)) • ((TW E.k) (SW (E.A x)) * cs E.W)
    refine sum_congr rfl fun t _ => ?_
    --> t : S;  x✝ : t ∈ univ
    --> ⊢ star (th fun x => z * M0 x s (rv t)) • sn t • ((TW E.k) (SW (E.A t)) * cs E.W) = sn s • sw ((tw (-E.k)) (th fun x => z * M0 x (rv s) t)) • ((TW E.k) (SW (E.A t)) * cs E.W)
    rw [smul_comm, ← smul_assoc, ← smul_assoc]; congr 1
    --> ⊢ sn t • star (th fun x => z * M0 x s (rv t)) = sn s • sw ((tw (-E.k)) (th fun x => z * M0 x (rv s) t))
    ext ⟨⟩ <;> simp [th, ← mul_assoc (cis _), h]
    --> ⊢ sn t * (sg m✝ * ((starRingEnd ℂ) z * (starRingEnd ℂ) (M0 (Fin.rev m✝) s (rv t)))) = -(sn s * ((starRingEnd ℂ) z * M0 m✝ (rv s) t))
    rename_i m; clear * -; revert s t m; simp [Fin.forall_fin_succ, sn, rv, sg, M0, Mp, Mz, map_ofNat]; /-> ⊢ (starRingEnd ℂ) z = (starRingEnd ℂ) z * (2 - 1) ∧ (starRingEnd ℂ) z * (2 - 1) = (starRingEnd ℂ) z -/ norm_num
  have a := E.mir_prod this E.sym σ; have b := E.mir_prod E.sym this σ
  --> a : E.Mir (E.prod (E.Fo z) E.A σ) (mir (E.prod E.A (E.Fo z)) σ)
  --> b : E.Mir (E.prod E.A (E.Fo z) σ) (mir (E.prod (E.Fo z) E.A) σ)
  simp only [Mir] at a b; /-> a : cs E.W * (E.prod (E.Fo z) E.A σ)ᴴ = SW (mir (E.prod E.A (E.Fo z)) σ) * cs E.W;  b : cs E.W * (E.prod E.A (E.Fo z) σ)ᴴ = SW (mir (E.prod (E.Fo z) E.A) σ) * cs E.W -/ simp [Mir, Rf, mir, mul_add, add_mul, a, b, add_comm]

def rest (σ : ZMod L → S) : JM n n := TW E.k (TW E.k (E.pd (E.As (L - 2)) (ls (L - 2) fun x => σ (x + 1 + 1))))
lemma ins_apply (σ) : E.ins L R σ = (TW E.k (R (σ 0, σ 1)) * E.rest σ).trace := by
  simp [ins, mps, ls_succ, pd, dl, rest, apply_ite Matrix.trace]
lemma ins_prod (X Y) : E.ins L (E.prod X Y) = E.mps L (X :: Y :: E.As (L - 2)) := by
  funext σ; /-> σ : ZMod L → S  ⊢ E.ins L (E.prod X Y) σ = E.mps L (X :: Y :: E.As (L - 2)) σ -/ simp [ins_apply, mps, ls_succ, pd, prod, rest, mul_assoc]
def ti (L : ℕ) [NeZero L] : (S × S → JM n n) →ₗ[ℂ] St L := ⟨⟨fun R => E.tot (E.ins L R), by simp [funext_iff, tot, sh, ins_apply, add_mul, sum_add_distrib]⟩,
  by simp [funext_iff, tot, sh, ins_apply, smul_sum]⟩
lemma ti_apply (σ) : E.ti L R σ = ∑ x ∈ range L, E.sh x (E.ins L R) σ := by simp [ti, tot]
def scale (L : ℕ) [NeZero L] : ℝ := ‖Vec.mk fun σ => (E.Ψ L σ).get .o‖⁻¹
def vk (c : Ix) : St L →ₗ[ℂ] Vec (ZMod L) := ⟨⟨fun ψ => .mk fun σ => E.scale L * (ψ σ).get c, by simp [Vec.ext_iff, mul_add]⟩,
  by simp [Vec.ext_iff, mul_left_comm]⟩
lemma vk_apply (σ) : E.vk c ψ σ = E.scale L * (ψ σ).get c := by simp [vk]
attribute [irreducible] vk
lemma vk_mom (h : E.sh 1 ψ = ψ) (c : Ix) : Mom (c.sc (cis E.k) (cis (-E.k))) (E.vk c ψ) := by
  rw [Mom]; nth_rw 2 [← h]; ext; /-> s✝ : ZMod L → S  ⊢ ↑(Ix.sc (cis E.k) (cis (-E.k)) c • (shift 1) ((E.vk c) ψ)) s✝ = ↑((E.vk c) ((E.sh 1) ψ)) s✝ -/ simp [vk_apply, shift_apply, sh, mul_left_comm]
lemma Ψ_ket (h : ∀ s, Ket (E.A s)) (σ) : (E.Ψ L σ).get .w = 0 ∧ ∀ m, (E.Ψ L σ).get (.q m) = 0 := by
  suffices ∀ m l, Ket (E.pd (E.As m) l) by simp only [Ket] at this; /-> this : ∀ (m : ℕ) (l : List S), (cp Ix.w) (E.pd (E.As m) l) = 0 ∧ ∀ (m_1 : S), (cp (Ix.q m_1)) (E.pd (E.As m) l) = 0 -/ simp [mps, cp_tr, this]
  intro m l; unfold Ket at h ⊢
  --> h : ∀ (s : S), (cp Ix.w) (E.A s) = 0 ∧ ∀ (m : S), (cp (Ix.q m)) (E.A s) = 0;  m : ℕ;  l : List S
  --> ⊢ (cp Ix.w) (E.pd (E.As m) l) = 0 ∧ ∀ (m_1 : S), (cp (Ix.q m_1)) (E.pd (E.As m) l) = 0
  have this (k) : cp k (1 : JM n n) = k.sc 0 0 • 1 := by rw [← cp_cs, map_one cs]
  induction m generalizing l <;> cases l <;> simp [List.replicate, pd, cp_mul, cp_TW, *]

namespace Fit
variable {E} (F : E.Fit L)
include F
lemma ins_AA : E.ins L E.AA = E.Ψ L := (E.ins_prod ..).trans (congrArg (E.mps L <| E.As ·) (show L - 2 + 2 = L by grind [F.2.1]))
lemma ti_comm (C) : E.ti L (E.prod E.A C) = E.ti L (E.prod C E.A) := by
  refine .trans (congrArg E.tot ?_) F.tot_sh
  --> ⊢ E.ins L (E.prod E.A C) = (E.sh 1) (E.ins L (E.prod C E.A))
  simpa [ins_prod, List.replicate, ← List.replicate_succ'] using (F.cyc (C :: E.As (L - 2)) [E.A] (by grind [F.2.1])).symm
lemma ti_loc (M : S × S → S → S → Jet) (σ) : E.ti L (fun σ => ∑ a, ∑ b, M σ a b • E.AA (a, b)) σ =
    ∑ x ∈ range L, ∑ a, ∑ b, tw (x * E.k + E.k) (M (σ x, σ (x + 1)) a b) * E.Ψ L (update (update σ x a) (x + 1) b) := by
  rw [ti_apply]; refine sum_congr rfl fun x _ => ?_
  --> x : ℕ;  x✝ : x ∈ range L  ⊢ (E.sh x) (E.ins L fun σ => ∑ a, ∑ b, M σ a b • E.AA (a, b)) σ = …
  rw [← F.sh_Ψ x, ← F.ins_AA]
  --> ⊢ … = ∑ a, ∑ b, … * (E.sh x) (E.ins L E.AA) …
  have : Fact (1 < L) := ⟨by grind [F.2.1]⟩
  have this (i : Fin (L - 2)) : (i.1 + 1 + 1 : ZMod L) ≠ 0 ∧ (i.1 + 1 : ZMod L) ≠ 0 := by
    norm_cast; simp only [ZMod.natCast_eq_zero_iff]; /-> ⊢ ¬L ∣ ↑i + 1 + 1 ∧ ¬L ∣ ↑i + 1 -/ constructor <;> apply Nat.not_dvd_of_pos_of_lt <;> omega
  simp [sh, ins_apply, rest, ls, sum_mul, add_comm (x : ZMod L), this]
lemma ti_N : E.ti L (E.AA - SC ∘ E.AA) = (2 : ℂ) • (E.Ψ L - Jet.sc 0 1 ∘ E.Ψ L) := by
  set B := E.A - SC ∘ E.A with hB
  have a (X Y : JM n n) : X * Y - SC (X * Y) = (X - SC X) * Y + X * (Y - SC Y) := cp_ext fun k => by
    --> X Y : JM n n;  k : Ix  ⊢ (cp k) (X * Y - SC (X * Y)) = (cp k) ((X - SC X) * Y + X * (Y - SC Y))
    simp only [map_sub, map_add, cp_SC, cp_mul]; cases k <;> simp <;> abel
  have b (t) (X : JM n n) : TW t X - SC (TW t X) = TW t (X - SC X) := cp_ext fun k => by simp [cp_SC, cp_TW, smul_comm (k.sc 0 1)]
  have c (m) (σ : ZMod L → S) : E.pd (E.As m) (ls m σ) - SC (E.pd (E.As m) (ls m σ)) =
      ∑ x ∈ range m, E.pd (E.As x ++ B :: E.As (m - (x + 1))) (ls m σ) := by
    induction m generalizing σ with
    --> ⊢ E.pd (E.As 0) (ls 0 σ) - SC (E.pd (E.As 0) (ls 0 σ)) = ∑ x ∈ range 0, E.pd (E.As x ++ B :: E.As (0 - (x + 1))) (ls 0 σ)
    | zero => simp [pd]
    --> ih : ∀ (σ : ZMod L → S), E.pd (E.As m) (ls m σ) - SC (E.pd (E.As m) (ls m σ)) = ∑ x ∈ range m, E.pd (E.As x ++ B :: E.As (m - (x + 1))) (ls m σ)
    --> ⊢ E.pd (E.As (m + 1)) (ls (m + 1) σ) - SC (E.pd (E.As (m + 1)) (ls (m + 1) σ)) = ∑ x ∈ range (m + 1), E.pd (E.As x ++ B :: E.As (m + 1 - (x + 1))) (ls (m + 1) σ)
    | succ m ih => rw [sum_range_succ', add_comm (Finset.sum ..)]; simp only [As, List.replicate, ls_succ, pd, a, b, ih]; simp [pd, mul_sum, B]
  rw [show E.AA - SC ∘ E.AA = E.prod B E.A + E.prod E.A B from funext fun σ => (a ..).trans (by rw [b]; rfl), map_add, F.ti_comm, ← two_smul ℂ]
  --> ⊢ 2 • (E.ti L) (E.prod B E.A) = 2 • (E.Ψ L - ⇑(Jet.sc 0 1) ∘ E.Ψ L)
  congr 1; funext σ
  --> σ : ZMod L → S  ⊢ (E.ti L) (E.prod B E.A) σ = (E.Ψ L - ⇑(Jet.sc 0 1) ∘ E.Ψ L) σ
  trans (E.pd (E.As L) (ls L σ) - SC (E.pd (E.As L) (ls L σ))).trace
  swap
  --> ⊢ Matrix.trace (E.pd (E.As L) (ls L σ) - SC (E.pd (E.As L) (ls L σ))) = (E.Ψ L - ⇑(Jet.sc 0 1) ∘ E.Ψ L) σ
  · ext; /-> k✝ : Ix  ⊢ ↑(Matrix.trace …) k✝ = ↑((E.Ψ L - ⇑(Jet.sc 0 1) ∘ E.Ψ L) σ) k✝ -/ simp [mps, cp_tr, cp_SC]
  --> ⊢ (E.ti L) (E.prod B E.A) σ = Matrix.trace (E.pd (E.As L) (ls L σ) - SC (E.pd (E.As L) (ls L σ)))
  rw [ti_apply, c, Matrix.trace_sum]; refine sum_congr rfl fun x hx => ?_
  --> x : ℕ;  hx : x ∈ range L
  --> ⊢ (E.sh x) (E.ins L (E.prod B E.A)) σ = Matrix.trace (E.pd (E.As x ++ B :: E.As (L - (x + 1))) (ls L σ))
  have := F.2.1; rw [mem_range] at hx
  --> hx : x < L;  this : 200010 ≤ L
  have e := F.cyc (B :: E.As (L - (x + 1))) (E.As x) (by simp; /-> ⊢ L - (x + 1) + x + 1 = L -/ omega)
  --> e : (E.sh (E.As x).length) (E.mps L (B :: E.As (L - (x + 1)) ++ E.As x)) = E.mps L (E.As x ++ B :: E.As (L - (x + 1)))
  simp [show L - (x + 1) + x = L - 2 + 1 by omega, List.replicate] at e
  --> e : (E.sh x) (E.mps L (B :: E.A :: List.replicate (L - 2) E.A)) = E.mps L (E.As x ++ B :: E.As (L - (x + 1)))
  rw [ins_prod, e, mps]; congr 3; simp; /-> ⊢ x + (L - (x + 1) + 1) = L -/ omega

lemma vk_Res : E.vk c (E.ti L (E.Res C e ε)) = HL L (E.vk c (E.Ψ L)) - (L * e + ε * (1 - c.sc 0 1)) • E.vk c (E.Ψ L) := by
  have : Fact (1 < L) := ⟨by grind [F.2.1]⟩
  have a := F.ti_loc fun σ a b => (hm σ.1 σ.2 a b : ℂ) • 1
  --> a : ∀ (σ : ZMod L → S), (E.ti L) (fun σ => ∑ a, ∑ b, (↑(hm σ.1 σ.2 a b) • 1) • E.AA (a, b)) σ = ∑ x ∈ range L, ∑ a, ∑ b, (tw (↑x * E.k + E.k)) (↑(hm (σ ↑x, σ (↑x + 1)).1 (σ ↑x, σ (↑x + 1)).2 a b) • 1) * E.Ψ L (update (update σ (↑x) a) (↑x + 1) b)
  have b : E.ti L E.AA = (L : ℂ) • E.Ψ L := by simp [ti, tot, F.ins_AA, F.sh_Ψ, Nat.cast_smul_eq_nsmul]
  simp only [smul_one_smul, map_smul, map_one, smul_one_mul] at a; simp only [Complex.coe_smul] at a
  --> a : ∀ (σ : ZMod L → S), (E.ti L) (fun σ => ∑ x, ∑ x_1, hm σ.1 σ.2 x x_1 • E.AA (x, x_1)) σ = ∑ x ∈ range L, ∑ x_1, ∑ x_2, hm (σ ↑x) (σ (↑x + 1)) x_1 x_2 • E.Ψ L (update (update σ (↑x) x_1) (↑x + 1) x_2)
  simp only [Res, map_add, map_sub _ (_ - _), map_sub _ _ (_ • _), map_smul, F.ti_N, F.ti_comm, sub_add_cancel, b]
  --> ⊢ (E.vk c) ((E.ti L) fun σ => ∑ a, ∑ b, ↑(hm σ.1 σ.2 a b) • E.AA (a, b)) - ↑e • ↑L • (E.vk c) (E.Ψ L) - (↑ε / 2) • 2 • (E.vk c) (E.Ψ L - ⇑(Jet.sc 0 1) ∘ E.Ψ L) = …
  ext σ; simp [vk_apply, a, HL, Ham, sum_ring 0, hh_apply, mul_sum, mul_left_comm (E.scale L : ℂ)]; /-> σ : ZMod L → S  ⊢ (long) -/ ring
lemma ti_Rf (σ) : E.ti L (E.Rf z) σ = (2 : ℂ) • ∑ x ∈ range L, ∑ a, tw (x * E.k) (th (z * M0 · (σ x) a)) * E.Ψ L (update σ x a) := by
  have : Fact (1 < L) := ⟨by grind [F.2.1]⟩
  rw [Rf, map_add, F.ti_comm, ← two_smul ℂ, Pi.smul_apply]; congr 1
  --> ⊢ (E.ti L) (E.prod (E.Fo z) E.A) σ = …
  convert F.ti_loc (fun σ a b => if σ.2 = b then tw (-E.k) (th (z * M0 · σ.1 a)) else 0) σ using 3
  --> x✝ : S × S
  --> ⊢ E.prod (E.Fo z) E.A x✝ = ∑ a, ∑ b, (if x✝.2 = b then (tw (-E.k)) (th fun x => z * M0 x x✝.1 a) else 0) • E.AA (a, b)
  · simp [prod, Fo, AA, sum_mul]
  --> a✝¹ : x✝¹ ∈ range L;  x✝ : S;  a✝ : x✝ ∈ univ
  --> ⊢ (tw (↑x✝¹ * E.k)) (th fun x => z * M0 x (σ ↑x✝¹) x✝) * E.Ψ L (update σ (↑x✝¹) x✝) = ∑ b, (tw (↑x✝¹ * E.k + E.k)) (if (σ ↑x✝¹, σ (↑x✝¹ + 1)).2 = b then (tw (-E.k)) (th fun x => z * M0 x (σ ↑x✝¹, σ (↑x✝¹ + 1)).1 x✝) else 0) * E.Ψ L (update (update σ (↑x✝¹) x✝) (↑x✝¹ + 1) b)
  · simp [apply_ite (tw _)]; congr 2; /-> ⊢ update σ (↑x✝¹) x✝ = update (update σ (↑x✝¹) x✝) (↑x✝¹ + 1) (σ (↑x✝¹ + 1)) -/ exact (update_eq_self_iff.2 (by simp)).symm

variable (hA : ∀ s, Ket (E.A s))
lemma gram (h : E.sh 1 ψ = ψ) (h' : E.sh 1 χ = χ) (k : E.vk .w ψ = 0 ∧ E.vk .w χ = 0 ∧ ∀ m, E.vk (.q m) ψ = 0) :
    ⟪E.vk .o ψ, E.vk .o χ⟫ = (E.ip ψ χ).get .o ∧ ∑ m, ⟪E.vk (.p m) ψ, E.vk (.p m) χ⟫ = (E.ip ψ χ).get .w + (E.N L).lg * (E.ip ψ χ).get .o := by
  have a (k) := congrArg (Jet.get · k) (F.tw_N 1)
  --> a : ∀ (k : Ix), ↑((tw (↑1 * E.k)) (E.N L)) k = ↑(E.N L) k
  have a1 (m) := a (.p m); have a2 (m) := a (.q m)
  --> a1 : ∀ (m : S), ↑((tw (↑1 * E.k)) (E.N L)) (Ix.p m) = ↑(E.N L) (Ix.p m)
  --> a2 : ∀ (m : S), ↑((tw (↑1 * E.k)) (E.N L)) (Ix.q m) = ↑(E.N L) (Ix.q m)
  simp [mul_left_eq_self₀, F.2.2, ← cis_conj, map_eq_one_iff _ (starRingEnd ℂ).injective] at a1 a2
  --> a1 : ∀ (m : S), ↑(E.N L) (Ix.p m) = 0;  a2 : ∀ (m : S), ↑(E.N L) (Ix.q m) = 0
  have b (k) := congrArg (fun x : Jet => E.scale L ^ 2 * x.get k) (Ring.mul_inverse_cancel_left _ (raw ψ χ) F.unit)
  --> b : ∀ (k : Ix), ↑(E.scale L) ^ 2 * ↑(E.N L * (Ring.inverse (E.N L) * raw ψ χ)) k = ↑(E.scale L) ^ 2 * ↑(raw ψ χ) k
  have n := F.approx.choose_spec.2.1
  --> E : Env n✝;  n : ↑(E.N L) Ix.o ≠ 0
  have s : (E.scale L ^ 2 : ℂ) = ((E.N L).get .o)⁻¹ := by
    rw [scale, ← Complex.ofReal_pow, inv_pow, Complex.ofReal_inv, ← inner_self', Vec.inner_eq]; simp only [RCLike.inner_apply']; /-> ⊢ (∑ x, (starRingEnd ℂ) (↑(Vec.mk fun σ => ↑(E.Ψ L σ) Ix.o) x) * ↑(Vec.mk fun σ => ↑(E.Ψ L σ) Ix.o) x)⁻¹ = (↑(E.N L) Ix.o)⁻¹ -/ simp [raw]
  have d (i j) : ⟪E.vk i ψ, E.vk j χ⟫ = E.scale L ^ 2 * ∑ σ, conj ((ψ σ).get i) * (χ σ).get j := by
    simp [Vec.inner_eq, vk_apply, mul_sum]; congr! 1; /-> x✝ : ZMod L → S;  a✝ : x✝ ∈ univ  ⊢ ↑(E.scale L) * ↑(χ x✝) j * (↑(E.scale L) * (starRingEnd ℂ) (↑(ψ x✝) i)) = ↑(E.scale L) ^ 2 * ((starRingEnd ℂ) (↑(ψ x✝) i) * ↑(χ x✝) j) -/ ring
  have b1 := b .o; have b2 := b .w; have d1 := d .w .o; have d2 := d .o .w; have d3 (m) := d (.q m) (.q m)
  --> b1 : ↑(E.scale L) ^ 2 * ↑(E.N L * (Ring.inverse (E.N L) * raw ψ χ)) Ix.o = ↑(E.scale L) ^ 2 * ↑(raw ψ χ) Ix.o
  --> b2 : ↑(E.scale L) ^ 2 * ↑(E.N L * (Ring.inverse (E.N L) * raw ψ χ)) Ix.w = ↑(E.scale L) ^ 2 * ↑(raw ψ χ) Ix.w
  --> d1 : ⟪(E.vk Ix.w) ψ, (E.vk Ix.o) χ⟫ = ↑(E.scale L) ^ 2 * ∑ σ, (starRingEnd ℂ) (↑(ψ σ) Ix.w) * ↑(χ σ) Ix.o
  --> d2 : ⟪(E.vk Ix.o) ψ, (E.vk Ix.w) χ⟫ = ↑(E.scale L) ^ 2 * ∑ σ, (starRingEnd ℂ) (↑(ψ σ) Ix.o) * ↑(χ σ) Ix.w
  --> d3 : ∀ (m : S), ⟪(E.vk (Ix.q m)) ψ, (E.vk (Ix.q m)) χ⟫ = ↑(E.scale L) ^ 2 * ∑ σ, (starRingEnd ℂ) (↑(ψ σ) (Ix.q m)) * ↑(χ σ) (Ix.q m)
  simp only [← ip.eq_1] at b1 b2
  --> b1 : ↑(E.scale L) ^ 2 * ↑(E.N L * E.ip ψ χ) Ix.o = ↑(E.scale L) ^ 2 * ↑(raw ψ χ) Ix.o
  --> b2 : ↑(E.scale L) ^ 2 * ↑(E.N L * E.ip ψ χ) Ix.w = ↑(E.scale L) ^ 2 * ↑(raw ψ χ) Ix.w
  simp [d, s, n, k, a1, a2, raw.eq_1 ψ, sum_add_distrib, Fin.sum_univ_three, Jet.lg, sg, -inv_mul_cancel_left₀] at b1 b2 d1 d2 d3 ⊢
  --> b1 : ↑(E.ip ψ χ) Ix.o = (↑(E.N L) Ix.o)⁻¹ * ∑ i, (starRingEnd ℂ) (↑(ψ i) Ix.o) * ↑(χ i) Ix.o
  --> d1 : ∑ σ, (starRingEnd ℂ) (↑(ψ σ) Ix.w) * ↑(χ σ) Ix.o = 0
  --> d2 : ∑ σ, (starRingEnd ℂ) (↑(ψ σ) Ix.o) * ↑(χ σ) Ix.w = 0
  --> d3 : ∀ (m : S), ∑ σ, (starRingEnd ℂ) (↑(ψ σ) (Ix.q m)) * ↑(χ σ) (Ix.q m) = 0
  --> ⊢ (↑(E.N L) Ix.o)⁻¹ * ∑ σ, (starRingEnd ℂ) (↑(ψ σ) Ix.o) * ↑(χ σ) Ix.o = ↑(E.ip ψ χ) Ix.o ∧ (↑(E.N L) Ix.o)⁻¹ * ∑ σ, (starRingEnd ℂ) (↑(ψ σ) (Ix.p 0)) * ↑(χ σ) (Ix.p 0) + (↑(E.N L) Ix.o)⁻¹ * ∑ σ, (starRingEnd ℂ) (↑(ψ σ) (Ix.p 1)) * ↑(χ σ) (Ix.p 1) + (↑(E.N L) Ix.o)⁻¹ * ∑ σ, (starRingEnd ℂ) (↑(ψ σ) (Ix.p 2)) * ↑(χ σ) (Ix.p 2) = ↑(E.ip ψ χ) Ix.w + ↑(E.N L) Ix.w / ↑(E.N L) Ix.o * ↑(E.ip ψ χ) Ix.o
  simp only [d1, d2, d3] at b2; clear * - b1 b2 n; /-> b2 : ↑(E.N L) Ix.o * ↑(E.ip ψ χ) Ix.w + ↑(E.N L) Ix.w * ↑(E.ip ψ χ) Ix.o = 0 + 0 + (0 + 0 + 0) + (∑ x, (starRingEnd ℂ) (↑(ψ x) (Ix.p 2)) * ↑(χ x) (Ix.p 2) + ∑ x, (starRingEnd ℂ) (↑(ψ x) (Ix.p 1)) * ↑(χ x) (Ix.p 1) + ∑ x, (starRingEnd ℂ) (↑(ψ x) (Ix.p 0)) * ↑(χ x) (Ix.p 0)) -/ grind

include hA
lemma vk_ket : E.vk .w (E.Ψ L) = 0 ∧ ∀ m, E.vk (.q m) (E.Ψ L) = 0 := by simp [Vec.ext_iff, vk_apply, E.Ψ_ket hA]

theorem trials (hR : E.Sym R) (hb : ∀ σ, E.Bd 1e4 (R σ)) (h : R = E.Res C e ε) :
    Trials E.k e ε (varB L (E.r0 R) (E.r1 R) (E.r2 R) (E.mu R)) (mV * (E.mu R + tiny)) (E.vk .o (E.Ψ L)) fun m => E.vk (.p m) (E.Ψ L) := by
  have v (c) : E.vk c (E.tot (E.ins L R)) = _ := h ▸ F.vk_Res (C := C) (e := e) (ε := ε) (c := c)
  --> v : ∀ (c : Ix), (E.vk c) (E.tot (E.ins L R)) = (HL L) ((E.vk c) (E.Ψ L)) - (↑L * ↑e + ↑ε * (1 - Ix.sc 0 1 c)) • (E.vk c) (E.Ψ L)
  have k := F.vk_ket hA
  --> k : (E.vk Ix.w) (E.Ψ L) = 0 ∧ ∀ (m : S), (E.vk (Ix.q m)) (E.Ψ L) = 0
  have ⟨a1, a2⟩ := F.gram (F.sh_Ψ 1) (F.sh_Ψ 1) (by simp [k])
  --> a1 : ⟪(E.vk Ix.o) (E.Ψ L), (E.vk Ix.o) (E.Ψ L)⟫ = ↑(E.ip (E.Ψ L) (E.Ψ L)) Ix.o
  --> a2 : ∑ m, ⟪(E.vk (Ix.p m)) (E.Ψ L), (E.vk (Ix.p m)) (E.Ψ L)⟫ = ↑(E.ip (E.Ψ L) (E.Ψ L)) Ix.w + (E.N L).lg * ↑(E.ip (E.Ψ L) (E.Ψ L)) Ix.o
  have ⟨b1, b2⟩ := F.gram (F.sh_Ψ 1) (F.sh_tot (ψ := E.ins L R) 1) (by simp [k, v])
  --> b1 : ⟪(E.vk Ix.o) (E.Ψ L), (E.vk Ix.o) (E.tot (E.ins L R))⟫ = ↑(E.ip (E.Ψ L) (E.tot (E.ins L R))) Ix.o
  --> b2 : ∑ m, ⟪(E.vk (Ix.p m)) (E.Ψ L), (E.vk (Ix.p m)) (E.tot (E.ins L R))⟫ = ↑(E.ip (E.Ψ L) (E.tot (E.ins L R))) Ix.w + (E.N L).lg * ↑(E.ip (E.Ψ L) (E.tot (E.ins L R))) Ix.o
  have ⟨c1, c2⟩ := F.gram (F.sh_tot (ψ := E.ins L R) 1) (F.sh_tot (ψ := E.ins L R) 1) (by simp [k, v])
  --> c1 : ⟪(E.vk Ix.o) (E.tot (E.ins L R)), (E.vk Ix.o) (E.tot (E.ins L R))⟫ = ↑(E.ip (E.tot (E.ins L R)) (E.tot (E.ins L R))) Ix.o
  --> c2 : ∑ m, ⟪(E.vk (Ix.p m)) (E.tot (E.ins L R)), (E.vk (Ix.p m)) (E.tot (E.ins L R))⟫ = ↑(E.ip (E.tot (E.ins L R)) (E.tot (E.ins L R))) Ix.w + (E.N L).lg * ↑(E.ip (E.tot (E.ins L R)) (E.tot (E.ins L R))) Ix.o
  have p := Maj.le_def.1 (F.two_point hb hR)
  have q : ab (E.ip (E.Ψ L) (E.tot (E.ins L R))) ≤ .C L * (mV * (E.mu R + tiny)) := by
    grw [tot, ip_sum, ab_sum, ← E.m0_le hR, ← (F.one_point hb).1, ← Maj.nsmul]
    --> ⊢ ∑ i ∈ range L, ab (E.ip (E.Ψ L) ((E.sh i) (E.ins L R))) ≤ L • ab (E.ip (E.Ψ L) (E.ins L R))
    exact (sum_le_card_nsmul _ _ _ fun x _ => by rw [← F.sh_Ψ x, F.ip_sh, ab_tw]).trans (by rw [card_range])
  replace q := (Maj.le_def.1 q).2.2.2
  --> q : ↑(ab (E.ip (E.Ψ L) (E.tot (E.ins L R)))).w ≤ ↑(Maj.C ↑L * (mV * (mu R E + tiny))).w
  simp only [ip, Ring.inverse_mul_cancel _ F.unit, Jet.one_apply, Ix.sc, mul_zero, zero_add, mul_one] at a1 a2
  --> a1 : ⟪(E.vk Ix.o) (E.Ψ L), (E.vk Ix.o) (E.Ψ L)⟫ = 1
  --> a2 : ∑ m, ⟪(E.vk (Ix.p m)) (E.Ψ L), (E.vk (Ix.p m)) (E.Ψ L)⟫ = (E.N L).lg
  simp only [inner_self', ← Complex.ofReal_sum, Complex.ofReal_eq_one, ← NN.eq_1] at a1 a2 c1 c2
  --> a1 : ‖(E.vk Ix.o) (E.Ψ L)‖ ^ 2 = 1;  a2 : ↑(NN fun i => (E.vk (Ix.p i)) (E.Ψ L)) = (E.N L).lg
  --> c1 : ↑(‖(E.vk Ix.o) (E.tot (E.ins L R))‖ ^ 2) = ↑(E.ip (E.tot (E.ins L R)) (E.tot (E.ins L R))) Ix.o
  --> c2 : ↑(NN fun i => (E.vk (Ix.p i)) (E.tot (E.ins L R))) = …
  simp only [v, Ix.sc, sub_self, mul_zero, add_zero, sub_zero, mul_one, ← a2] at b1 b2 c1 c2
  --> b1 : ⟪(E.vk Ix.o) (E.Ψ L), (HL L) ((E.vk Ix.o) (E.Ψ L)) - (↑L * ↑e) • (E.vk Ix.o) (E.Ψ L)⟫ = …
  --> b2 : ∑ x, ⟪(E.vk (Ix.p x)) (E.Ψ L), (HL L) ((E.vk (Ix.p x)) (E.Ψ L)) - (↑L * ↑e + ↑ε) • (E.vk (Ix.p x)) (E.Ψ L)⟫ = … + ↑(NN fun i => (E.vk (Ix.p i)) (E.Ψ L)) * …
  --> c1 : ↑(‖(HL L) ((E.vk Ix.o) (E.Ψ L)) - (↑L * ↑e) • (E.vk Ix.o) (E.Ψ L)‖ ^ 2) = …
  --> c2 : ↑(NN fun i => (HL L) ((E.vk (Ix.p i)) (E.Ψ L)) - (↑L * ↑e + ↑ε) • (E.vk (Ix.p i)) (E.Ψ L)) = … + ↑(NN fun i => (E.vk (Ix.p i)) (E.Ψ L)) * …
  generalize varB L _ _ _ _ = V, mV * _ = M at p q
  --> V M : Maj
  --> p : ↑(ab (E.ip (E.tot (E.ins L R)) (E.tot (E.ins L R)))).o ≤ ↑(Maj.C ↑L * V).o ∧ ↑(ab (E.ip (E.tot (E.ins L R)) (E.tot (E.ins L R)))).p ≤ ↑(Maj.C ↑L * V).p ∧ ↑(ab (E.ip (E.tot (E.ins L R)) (E.tot (E.ins L R)))).q ≤ ↑(Maj.C ↑L * V).q ∧ ↑(ab (E.ip (E.tot (E.ins L R)) (E.tot (E.ins L R)))).w ≤ ↑(Maj.C ↑L * V).w
  --> q : ↑(ab (E.ip (E.Ψ L) (E.tot (E.ins L R)))).w ≤ ↑(Maj.C ↑L * M).w
  --> ⊢ Trials E.k e ε V M ((E.vk Ix.o) (E.Ψ L)) fun m => (E.vk (Ix.p m)) (E.Ψ L)
  simp [ab, -NNReal.coe_le_coe] at p q
  --> p : ‖↑… Ix.o‖ ≤ ↑L * ↑V.o ∧ ↑(l2 fun m => ‖↑… (Ix.p m)‖₊) ≤ ↑L * ↑V.p ∧ ↑(l2 fun m => ‖↑… (Ix.q m)‖₊) ≤ ↑L * ↑V.q ∧ ‖↑… Ix.w‖ ≤ ↑L * ↑V.w
  --> q : ‖↑(E.ip (E.Ψ L) (E.tot (E.ins L R))) Ix.w‖ ≤ ↑L * ↑M.w
  refine ⟨(sq_eq_sq₀ (norm_nonneg _) zero_le_one).1 (by simp [a1]), E.vk_mom (F.sh_Ψ 1) .o, fun m => E.vk_mom (F.sh_Ψ 1) (.p m), ?_, ?_, ?_, ?_⟩
  --> ⊢ (0.988 * ↑L ≤ NN fun m => (E.vk (Ix.p m)) (E.Ψ L)) ∧ (NN fun m => (E.vk (Ix.p m)) (E.Ψ L)) ≤ 1.012 * ↑L
  · obtain ⟨τ, t, -, l, -⟩ := F.approx
    --> τ : Jet;  t : ab (τ - 1) ≤ tiny;  l : τ.lg = ↑L * (E.ga E.X).lg + (E.N L).lg
    have i := E.Xn.inv.1
    --> i : E.ga E.X * (E.φ E.Y) (E.T E.X) = 1
    have j := congrArg (Jet.get · .o) i; simp at j
    --> j : ↑(E.ga E.X) Ix.o * ↑((E.φ E.Y) (E.T E.X)) Ix.o = 1
    replace j := Jet.lg_mul (left_ne_zero_of_mul_eq_one j) (right_ne_zero_of_mul_eq_one j)
    --> j : (E.ga E.X * (E.φ E.Y) (E.T E.X)).lg = (E.ga E.X).lg + ((E.φ E.Y) (E.T E.X)).lg
    rw [i, show Jet.lg 1 = 0 by simp [Jet.lg], eq_comm, add_eq_zero_iff_eq_neg] at j
    --> j : (E.ga E.X).lg = -((E.φ E.Y) (E.T E.X)).lg
    have x := abs_le.1 ((Complex.abs_re_le_norm _).trans (lg_le (by simp) E.Xn.la'))
    --> x : -115e-4 ≤ (((E.φ E.Y) (E.T E.X)).lg - 1).re ∧ (((E.φ E.Y) (E.T E.X)).lg - 1).re ≤ 115e-4
    have y := abs_le.1 ((Complex.abs_re_le_norm _).trans (lg_le (z := 0) (x := τ) (by simp)
      (by grw [show two 1 0 = 1 by ext ⟨⟩ <;> simp [two], t]; /-> ⊢ tiny ≤ mL -/ maj)))
    --> y : -115e-4 ≤ (τ.lg - 0).re ∧ (τ.lg - 0).re ≤ 115e-4
    simp only [l, j, ← a2] at y; simp at x y
    --> x : 1 ≤ ((E.φ E.Y) (E.T E.X)).lg.re + 115e-4 ∧ ((E.φ E.Y) (E.T E.X)).lg.re ≤ 115e-4 + 1
    --> y : ↑L * ((E.φ E.Y) (E.T E.X)).lg.re ≤ (NN fun i => (E.vk (Ix.p i)) (E.Ψ L)) + 115e-4 ∧ (NN fun i => (E.vk (Ix.p i)) (E.Ψ L)) ≤ ↑L * ((E.φ E.Y) (E.T E.X)).lg.re + 115e-4
    have : (200010 : ℝ) ≤ L := mod_cast F.2.1
    constructor <;> nlinarith only [x, y, this]
  --> ⊢ ‖(HL L) ((E.vk Ix.o) (E.Ψ L)) - ↑(↑L * e) • (E.vk Ix.o) (E.Ψ L)‖ ^ 2 ≤ ↑L * ↑V.o
  · grw [← p.1, ← c1]; /-> ⊢ … ≤ ‖↑(‖(HL L) ((E.vk Ix.o) (E.Ψ L)) - (↑L * ↑e) • (E.vk Ix.o) (E.Ψ L)‖ ^ 2)‖ -/ simp
  --> ⊢ (NN fun m => (HL L) ((E.vk (Ix.p m)) (E.Ψ L)) - ↑(↑L * e + ε) • (E.vk (Ix.p m)) (E.Ψ L)) ≤ ↑L * ↑V.w + (NN fun m => (E.vk (Ix.p m)) (E.Ψ L)) * (↑L * ↑V.o)
  · replace c2 := (Complex.re_le_norm _).trans (congrArg norm c2).le
    --> c2 : (↑…).re ≤ ‖…‖
    grw [norm_add_le, norm_mul, p.1, p.2.2.2, Complex.norm_of_nonneg (NN_nonneg _)] at c2; /-> c2 : … ≤ ↑L * ↑V.w + … * (↑L * ↑V.o) -/ simpa using c2
  --> ⊢ |(EV (HL L) fun m => (E.vk (Ix.p m)) (E.Ψ L)) - (NN fun m => (E.vk (Ix.p m)) (E.Ψ L)) * (ev (HL L) ((E.vk Ix.o) (E.Ψ L)) + ε)| ≤ ↑L * ↑M.w
  · grw [← q, ← Complex.abs_re_le_norm, eq_sub_of_add_eq b2.symm, ← b1]
    --> ⊢ … ≤ |(∑ x, ⟪(E.vk (Ix.p x)) (E.Ψ L), (HL L) ((E.vk (Ix.p x)) (E.Ψ L)) - (↑L * ↑e + ↑ε) • (E.vk (Ix.p x)) (E.Ψ L)⟫ - ↑(NN fun i => (E.vk (Ix.p i)) (E.Ψ L)) * ⟪(E.vk Ix.o) (E.Ψ L), (HL L) ((E.vk Ix.o) (E.Ψ L)) - (↑L * ↑e) • (E.vk Ix.o) (E.Ψ L)⟫).re|
    simp only [inner_sub_right, inner_smul_right, inner_self', a1, sum_sub_distrib, ← mul_sum, ← Complex.ofReal_sum, ← NN.eq_1]
    --> ⊢ … ≤ |(∑ x, ⟪(E.vk (Ix.p x)) (E.Ψ L), (HL L) ((E.vk (Ix.p x)) (E.Ψ L))⟫ - (↑L * ↑e + ↑ε) * ↑(NN fun m => (E.vk (Ix.p m)) (E.Ψ L)) - ↑(NN fun m => (E.vk (Ix.p m)) (E.Ψ L)) * (⟪(E.vk Ix.o) (E.Ψ L), (HL L) ((E.vk Ix.o) (E.Ψ L))⟫ - ↑L * ↑e * ↑1)).re|
    refine (congrArg _ ?_).le; simp [EV, ev]; /-> ⊢ ∑ i, ⟪(E.vk (Ix.p i)) (E.Ψ L), (HL L) ((E.vk (Ix.p i)) (E.Ψ L))⟫.re - … * (….re + ε) = (∑ i, ⟪(E.vk (Ix.p i)) (E.Ψ L), (HL L) ((E.vk (Ix.p i)) (E.Ψ L))⟫.re - (↑L * e + ε) * NN fun m => (E.vk (Ix.p m)) (E.Ψ L)) - (NN fun m => (E.vk (Ix.p m)) (E.Ψ L)) * (⟪(E.vk Ix.o) (E.Ψ L), (HL L) ((E.vk Ix.o) (E.Ψ L))⟫.re - ↑L * e) -/ ring

theorem form (hb : ∀ σ, E.Bd 1e4 (E.Rf z σ)) (hz : ‖z‖ ≤ 1) (h : ab (E.m0 (E.Rf z) E.X - two 0 6) ≤ ⟨1e-9, 1e-3, 1e-3, 3.4⟩) :
    1.2 * L ≤ ‖∑ m, ⟪E.vk (.p m) (E.Ψ L), wv E.k (M0 m) (E.vk .o (E.Ψ L))⟫‖ := by
  have k := F.vk_ket hA
  --> k : (E.vk Ix.w) (E.Ψ L) = 0 ∧ ∀ (m : S), (E.vk (Ix.q m)) (E.Ψ L) = 0
  have v : E.vk .o (E.ti L (E.Rf z)) = 0 ∧ E.vk .w (E.ti L (E.Rf z)) = 0 ∧
      ∀ m, E.vk (.p m) (E.ti L (E.Rf z)) = (2 * z) • wv E.k (M0 m) (E.vk .o (E.Ψ L)) := by
    simp [Vec.ext_iff, vk_apply, F.ti_Rf, th, E.Ψ_ket hA, wv, site_apply, mul_sum]; intros; congr! 2; /-> m✝ : S;  s✝ : ZMod L → S;  a✝¹ : x✝¹ ∈ range L;  x✝ : S;  a✝ : x✝ ∈ univ  ⊢ ↑(E.scale L) * (2 * (cis (↑x✝¹ * E.k) * (z * M0 m✝ (s✝ ↑x✝¹) x✝) * ↑(E.Ψ L (update s✝ (↑x✝¹) x✝)) Ix.o)) = 2 * z * (cis (↑x✝¹ * E.k) * (M0 m✝ (s✝ ↑x✝¹) x✝ * (↑(E.scale L) * ↑(E.Ψ L (update s✝ (↑x✝¹) x✝)) Ix.o))) -/ ring
  have ⟨a, b⟩ := F.gram (χ := E.ti L (E.Rf z)) (F.sh_Ψ 1) (F.sh_tot 1) ⟨k.1, v.2.1, k.2⟩
  --> a : ⟪(E.vk Ix.o) (E.Ψ L), (E.vk Ix.o) ((E.ti L) (E.Rf z))⟫ = ↑(E.ip (E.Ψ L) ((E.ti L) (E.Rf z))) Ix.o
  --> b : ∑ m, ⟪(E.vk (Ix.p m)) (E.Ψ L), (E.vk (Ix.p m)) ((E.ti L) (E.Rf z))⟫ = ↑(E.ip (E.Ψ L) ((E.ti L) (E.Rf z))) Ix.w + (E.N L).lg * ↑(E.ip (E.Ψ L) ((E.ti L) (E.Rf z))) Ix.o
  simp only [← a, v, inner_zero_right, inner_smul_right, ← mul_sum] at b
  --> b : 2 * z * ∑ i, ⟪(E.vk (Ix.p i)) (E.Ψ L), (wv E.k (M0 i)) ((E.vk Ix.o) (E.Ψ L))⟫ = … + (E.N L).lg * 0
  have this (x ψ) := F.sh_Ψ x ▸ F.ip_sh (ψ := E.Ψ L) (χ := ψ) x
  --> this : ∀ (x : ℕ) (ψ : St L), E.ip (E.Ψ L) ((E.sh x) ψ) = (tw (↑x * E.k)) (E.ip (E.Ψ L) ψ)
  simp [ti, tot, ip_sum, this] at b
  --> b : … = ↑L * ↑(E.ip (E.Ψ L) (E.ins L (E.Rf z))) Ix.w
  replace b := (congrArg norm b).ge; simp at b; grw [hz] at b
  --> b : ↑L * ‖…‖ ≤ 2 * 1 * ‖∑ i, ⟪(E.vk (Ix.p i)) (E.Ψ L), (wv E.k (M0 i)) ((E.vk Ix.o) (E.Ψ L))⟫‖
  have ⟨c, d⟩ := F.one_point hb
  --> c : ab (E.ip (E.Ψ L) (E.ins L (E.Rf z))) ≤ mV * (ab (m0 (E.Rf z) E E.X) + tiny)
  --> d : ab (m0 (E.Rf z) E E.X) ≤ mV * (ab (E.ip (E.Ψ L) (E.ins L (E.Rf z))) + tiny)
  generalize E.m0 _ _ = x, E.ip (E.Ψ L) _ = y at b c d h
  --> x y : Jet
  --> b : ↑L * ‖↑y Ix.w‖ ≤ 2 * 1 * ‖∑ i, ⟪(E.vk (Ix.p i)) (E.Ψ L), (wv E.k (M0 i)) ((E.vk Ix.o) (E.Ψ L))⟫‖
  --> c : ab y ≤ mV * (ab x + tiny);  d : ab x ≤ mV * (ab y + tiny)
  --> h : ab (x - two 0 6) ≤ { o := 1e-9, p := 1e-3, q := 1e-3, w := 3.4 }
  grw [← sub_add_cancel x (two 0 6), ab_add, h, ab_two] at c
  --> c : ab y ≤ mV * ({ o := 1e-9, p := 1e-3, q := 1e-3, w := 3.4 } + { o := ‖0‖₊, p := 0, q := 0, w := ‖6‖₊ } + tiny)
  rw [Maj.le_def] at c d h; norm_num [ab, two, -NNReal.coe_le_coe] at c d h
  --> h : ‖↑x Ix.o‖ ≤ 1 / 1000000000 ∧ ↑(l2 fun m => ‖↑x (Ix.p m)‖₊) ≤ 1 / 1000 ∧ ↑(l2 fun m => ‖↑x (Ix.q m)‖₊) ≤ 1 / 1000 ∧ ‖↑x Ix.w - 6‖ ≤ 17 / 5
  grw [norm_sub_rev, ← norm_sub_norm_le] at h; norm_num at h
  --> h : ‖↑x Ix.o‖ ≤ 1 / 1000000000 ∧ … ∧ … ∧ 6 ≤ 17 / 5 + ‖↑x Ix.w‖
  nlinarith only [b, show 2.4 ≤ ‖y .w‖ by linarith only [c, d, h], L.cast_nonneg (α := ℝ)]
end Fit
end Env

end Sg
end
end

section -- G.Den


set_option maxHeartbeats 400000
set_option synthInstance.maxHeartbeats 200000
set_option autoImplicit false
set_option maxSynthPendingDepth 3
set_option exponentiation.threshold 10000
noncomputable section
namespace Sg
open Finset Function
open scoped ComplexInnerProductSpace ComplexConjugate

open scoped Matrix NNReal
variable {w σ l o a c d n : ℕ} {u : ℂ} {e f : Ex} {s t m : S} {J K : JE}

def cns (s : S) (σ : ℕ) : ℕ := s + 3 * σ
scoped infixr:67 " ∷ " => cns
lemma Ex.den_ap : (o ▹ e).den w u σ = ∑ s ∈ range (3 ^ ina o), Ker w u o (σ % 3 ^ outa o) s * e.den w u (s + 3 ^ ina o * (σ / 3 ^ outa o)) := by
  cases e <;> simp [ap, den]
@[simp] lemma Ex.den_add : (e + f).den w u σ = e.den w u σ + f.den w u σ := by
  change (e.add f).den w u σ = _; unfold add; /-> ⊢ den w u (match e, f with | zero, b => b | a, zero => a | a, b => node 0 a b) σ = den w u e σ + den w u f σ -/ split <;> norm_num [den, ina, outa, Ker, lop, bop, add_comm]
attribute [simp] Ex.den.eq_1 Ex.den.eq_2
lemma cns_div : (s ∷ σ) % 3 = s ∧ (s ∷ σ) / 3 = σ ∧ (s ∷ σ) % 9 = s ∷ σ % 3 ∧ (s ∷ σ) / 9 = σ / 3 ∧ (s ∷ σ) % 27 = s ∷ σ % 9 ∧ (s ∷ σ) / 27 = σ / 9 := by
  unfold cns; /-> ⊢ (↑s + 3 * σ) % 3 = ↑s ∧ (↑s + 3 * σ) / 3 = σ ∧ (↑s + 3 * σ) % 9 = ↑s + 3 * (σ % 3) ∧ (↑s + 3 * σ) / 9 = σ / 3 ∧ (↑s + 3 * σ) % 27 = ↑s + 3 * (σ % 9) ∧ (↑s + 3 * σ) / 27 = σ / 9 -/ omega
section
local notation "D" => Ex.den w u
def LG (o : ℕ) (g : ℕ → IM w) (σ : ℕ) := ∑ s ∈ range (3 ^ ina o), (lop o (σ % 3 ^ outa o) s : ℂ) • g (s + 3 ^ ina o * (σ / 3 ^ outa o))
lemma sum_cns {E} [AddCommMonoid E] (f : ℕ → E) : ∑ σ ∈ range (3 ^ (d + 1)), f σ = ∑ s, ∑ σ ∈ range (3 ^ d), f (s ∷ σ) := by
  rw [sum_digit, sum_comm, sum_range]; /-> ⊢ ∑ i, ∑ x ∈ range (3 ^ d), f (↑i + 3 ^ 1 * x) = ∑ s, ∑ σ ∈ range (3 ^ d), f (s ∷ σ) -/ rfl
@[simp] lemma den_leg (h : o < 10) : D (o ▹ e) σ = LG o (D e) σ := by
  simp [Ex.den_ap, Ker, h, LG]
@[simp] lemma LG_lift {g : ℕ → IM w} (h : 5 ≤ o ∧ o < 10) : LG o g (m ∷ σ) = LG (o - 5) (g <| m ∷ ·) σ := by
  have : ina o = ina (o - 5) + 1 ∧ outa o = outa (o - 5) + 1 ∧ o - 5 < 5 ∧ ¬o < 5 := by obtain ⟨_, _⟩ := h; /-> left✝ : 5 ≤ o;  right✝ : o < 10 -/ interval_cases o <;> decide
  simp only [LG, this, sum_cns]
  --> ⊢ ∑ s, ∑ σ_1 ∈ range (3 ^ ina (o - 5)), ↑(lop o ((m ∷ σ) % 3 ^ (outa (o - 5) + 1)) (s ∷ σ_1)) • g (s ∷ σ_1 + 3 ^ (ina (o - 5) + 1) * ((m ∷ σ) / 3 ^ (outa (o - 5) + 1))) = ∑ x ∈ range (3 ^ ina (o - 5)), ↑(lop (o - 5) (σ % 3 ^ outa (o - 5)) x) • g (m ∷ (x + 3 ^ ina (o - 5) * (σ / 3 ^ outa (o - 5))))
  simp [lop, this, pow_succ', Nat.mod_mul_right_div_self, cns_div, Fin.val_inj, ← Nat.div_div_eq_div_mul]
  --> ⊢ ∑ x ∈ range (3 ^ ina (o - 5)), (↑(bop (o - 5) (σ % 3 ^ outa (o - 5)) x) - 1) • g (m ∷ x + 3 * 3 ^ ina (o - 5) * (σ / 3 ^ outa (o - 5))) = ∑ x ∈ range (3 ^ ina (o - 5)), (↑(bop (o - 5) (σ % 3 ^ outa (o - 5)) x) - 1) • …
  simp [cns, sub_smul, Nat.cast_smul_eq_nsmul, mul_add, add_assoc, mul_assoc]
@[simp] lemma LG_eq {g : ℕ → IM w} : LG 3 g σ = ∑ s, sg s • g (s ∷ s.rev ∷ σ) ∧ ∀ s t, LG 1 g (s ∷ t ∷ σ) = g (t ∷ s ∷ σ) ∧
    LG 2 g (s ∷ t ∷ σ) = (if s = t.rev then sg t • g σ else 0) ∧ LG 4 g (t ∷ s ∷ σ) = ∑ r, M0 t s r • g (r ∷ σ) := by
  norm_num [LG, ina, outa, cns_div, Nat.mod_one]
  --> ⊢ ∑ x ∈ range 9, lop 3 0 x • g (x + 9 * σ) = ∑ s, sg s • g (s ∷ Fin.rev s ∷ σ) ∧ ∀ (s t : S), ∑ x ∈ range 9, lop 1 (s ∷ ↑t) x • g (x + 9 * σ) = g (t ∷ s ∷ σ) ∧ (lop 2 (s ∷ ↑t) 0 • g σ = …) ∧ ∑ x ∈ range 3, lop 4 (t ∷ ↑s) x • g (x + 3 * σ) = ∑ r, M0 t s r • g (r ∷ σ)
  norm_num [sum_range_succ, Fin.sum_univ_three, Fin.forall_fin_succ, lop, bop, cns, sg, M0, Mp, Mz, mul_add, ← mul_assoc, ← add_assoc]
  simp; /-> ⊢ -g (2 + 9 * σ) + g (4 + 9 * σ) + -g (6 + 9 * σ) = -g (6 + 9 * σ) + g (4 + 9 * σ) + -g (2 + 9 * σ) -/ abel
@[simp] lemma den_let0 (h : 10 ≤ o ∧ o / 2 < 24) : D (o ▹ e) σ = (if o % 2 = 0 then Lt w u (o / 2) 0 else (Lt w u (o / 2) 0)ᴴ) * D e σ := by
  simp [Ex.den_ap, ina, outa, legs, Ker, h, h.1.not_gt, Nat.mod_one]
@[simp] lemma den_let1 (h : o = 48 ∨ o = 50 ∨ o = 52) : D (o ▹ e) (s ∷ σ) = Lt w u (o / 2) s * D e σ := by
  rcases h with h | h | h <;> simp [Ex.den_ap, ina, outa, legs, Ker, h, cns_div]
@[simp] lemma den_let2 (h : o = 54 ∨ o = 56) : D (o ▹ e) (m ∷ s ∷ σ) = Lt w u (o / 2) (m ∷ s) * D e σ := by
  rcases h with h | h <;> simp [Ex.den_ap, ina, outa, legs, Ker, h, cns_div]
@[simp] lemma den_pop1 (h : o = 49 ∨ o = 51 ∨ o = 53) : D (o ▹ e) σ = ∑ s : S, (Lt w u (o / 2) s)ᴴ * D e (s ∷ σ) := by
  rcases h with h | h | h <;> simp [Ex.den_ap, ina, outa, legs, Ker, h, sum_range, cns]
@[simp] lemma den_pop2 (h : o = 55 ∨ o = 57) : D (o ▹ e) σ = ∑ m, ∑ s : S, (Lt w u (o / 2) (m ∷ s))ᴴ * D e (m ∷ s ∷ σ) := by
  rcases h with h | h <;> simp [Ex.den_ap, ina, outa, legs, Ker, h] <;> refine (sum_cns (d := 1) _).trans ?_ <;>
    simp [sum_range, cns, mul_add, ← mul_assoc, add_assoc]
end

@[simp] lemma two_zero : Jet.two 0 0 = 0 := by ext ⟨⟩ <;> simp [Jet.two]
def jm (a : IM w) (b c : S → IM w) (d : IM w) : JM (Ind w) (Ind w) := .of fun i j => .mk fun k => (k.casesOn a b c d : IM w) i j
@[simp] lemma cp_jm {a d : IM w} {b c} : cp .o (jm a b c d) = a ∧ cp .w (jm a b c d) = d ∧ ∀ m, cp (.p m) (jm a b c d) = b m ∧ cp (.q m) (jm a b c d) = c m := by
  simp [← Matrix.ext_iff, cp_apply, jm]
def TA (w : ℕ) (u : ℂ) (c a : ℕ) (s : S) := jm (Lt w u (25 + c / 2) s) (fun m => nu u (a / 2) • Lt w u (27 + c / 2) (m ∷ s)) 0 0
def TY (w : ℕ) (u : ℂ) (a : ℕ) := let Z := jm (Lt w u 22 0) (nu u (a / 2) • Lt w u 24 ·) 0 (Lt w u 23 0); Z + Zᴴ
def JE.den (w : ℕ) (u : ℂ) (J : JE) (σ : ℕ) := jm (J.o.den w u σ) (J.p.den w u <| · ∷ σ) (J.q.den w u <| · ∷ σ) (J.w.den w u σ)
attribute [irreducible] jm TA TY JE.den
@[simp] lemma TY_H : (TY w u a)ᴴ = TY w u a := by simp [TY, add_comm]
def tval (w : ℕ) (u : ℂ) (n : ℕ) : ℂ := ∑ e ∈ range 4, pv w u (JE.T n e)
@[irreducible] def xv (w : ℕ) (u : ℂ) (n : ℕ) : ℝ≥0 := NNReal.sqrt ‖tval w u n - ctr n‖₊
@[simps] def XV (x : ℕ → ℝ≥0) (n : ℕ) : Maj := ⟨x n, x (n + 1), x (n + 2), x (n + 3)⟩

lemma xv_nE (n d) (e : Ex) (h : JE.terms.getD n [] = JE.nE d e ∧ ctr n = 0 := by exact ⟨rfl, rfl⟩) :
    (xv w u n : ℝ) ^ 2 = ∑ σ ∈ range (3 ^ d), ns (e.den w u σ) := by
  simp only [xv, tval, JE.T, h]
  --> ⊢ ↑(NNReal.sqrt ‖∑ x ∈ range 4, pv w u ((JE.nE d e).getD x (0, Ex.zero, Ex.zero)) - ↑0‖₊) ^ 2 = …
  simp [sum_range_succ, JE.nE, pv, ipf, ns_tr]; norm_cast; /-> ⊢ ‖∑ i ∈ range (3 ^ d), ns (Ex.den w u e i)‖ = ∑ i ∈ range (3 ^ d), ns (Ex.den w u e i) -/ exact abs_of_nonneg (sum_nonneg fun _ _ => ns_nonneg _)
abbrev IsN (n d : ℕ) (J : JE) := ∀ i < 4, JE.terms.getD (n + i) [] = (J.nT d).getD i [] ∧ ctr (n + i) = 0
lemma xv_nT {P Q} [Fintype P] [Fintype Q] [DecidableEq P] [DecidableEq Q] {X : JM P Q} (h : IsN n d J)
    (e : ∀ k, ns (cp k X) = ∑ σ ∈ range (3 ^ d), ns (cp k (J.den w u σ))) : Fr X = XV (xv w u) n := by
  have this (i hi d e) (c : (J.nT _).getD i [] = JE.nE d e) := xv_nE (w := w) (u := u) _ d e ((h i hi).imp_left (·.trans c))
  --> this : ∀ i < 4, ∀ (d_1 : ℕ) (e : Ex), (J.nT d).getD i [] = JE.nE d_1 e → ↑(xv w u (n + i)) ^ 2 = ∑ σ ∈ range (3 ^ d_1), ns (Ex.den w u e σ)
  ext1 <;> refine NNReal.eq ((sq_eq_sq₀ (NNReal.coe_nonneg _) (NNReal.coe_nonneg _)).1 ?_) <;>
    [specialize this 0; specialize this 1; specialize this 2; specialize this 3] <;>
    refine Eq.trans ?_ (this (by omega) _ _ rfl).symm <;> simp only [Fr, nm_p, nm_q, ← NNReal.coe_pow, l2_sq] <;> simp [← ns.eq_1, e, JE.den, sum_cns]
lemma xv0 (n J) {X} (e : JE.den w u J 0 = X) (h : IsN n 0 J := by isn) : Fr X = XV (xv w u) n := xv_nT h (by simp [e])
lemma xv1 (n J) {X} (e : ∀ s, JE.den w u J (s ∷ 0) = (X : S → _) s) (h : IsN n 1 J := by isn) : Fs X = XV (xv w u) n :=
  xv_nT h fun _ => by rw [sum_cns]; /-> ⊢ ns ((cp x✝) (stk X)) = ∑ s, ∑ σ ∈ range (3 ^ 0), ns ((cp x✝) (JE.den w u J (s ∷ σ))) -/ simp [cp_stk, ns_stk, e]
lemma xv2 (n J) {X} (e : ∀ s t, JE.den w u J (s ∷ t ∷ 0) = (X : S × S → _) (s, t)) (h : IsN n 2 J := by isn) : Fs X = XV (xv w u) n :=
  xv_nT h fun _ => by simp only [sum_cns]; /-> ⊢ ns ((cp x✝) (stk X)) = ∑ x, ∑ s, ∑ σ ∈ range (3 ^ 0), ns ((cp x✝) (JE.den w u J (x ∷ s ∷ σ))) -/ simp [cp_stk, ns_stk, e, Fintype.sum_prod_type]

class Par (w : ℕ) : Prop where lt : w < 2
variable [Fact Facts] [P : Par w]
lemma Lt_diag (h : 5 ≤ l ∧ l < 18) : Lt w u l 0 = .diagonal fun a => nu u (if 5 < l then l else if a.t = 1 ∧ a.i = 0 then 1 else 0) := by
  ext a b
  --> a b : Ind w
  --> ⊢ Lt w u l 0 a b = Matrix.diagonal (fun a => nu u (if 5 < l then l else if a.t = 1 ∧ a.i = 0 then 1 else 0)) a b
  have := (fact% 7 w P.lt l h.2).resolve_left (by omega) _ a.ok.lt.1 _ a.lt
  --> this : lo (2 * mat w l a.t 0) a.i = a.i ∧ len (2 * mat w l a.t 0) a.i = 1 ∧ off (2 * mat w l a.t 0) a.i = if l > 5 then l else if a.t = 1 ∧ a.i = 0 then 1 else 0
  simp [Lt, legs, show l < 24 by omega, tv_zero b.ok, el, Matrix.diagonal_apply, Ind.ext_iff, ← and_assoc]
  --> ⊢ (if a.t = b.t ∧ a.m = b.m then rt b.t b.m * ent u (2 * mat w l b.t 0) a.i b.i else 0) / rt b.t b.m = if (a.t = b.t ∧ a.m = b.m) ∧ a.i = b.i then … else 0
  by_cases e : a.t = b.t ∧ a.m = b.m <;> simp [e, b.ok.rt] at this ⊢
  --> e : a.t = b.t ∧ a.m = b.m
  --> this : lo (2 * mat w l b.t 0) a.i = a.i ∧ len (2 * mat w l b.t 0) a.i = 1 ∧ off (2 * mat w l b.t 0) a.i = if 5 < l then l else if b.t = 1 ∧ a.i = 0 then 1 else 0
  --> ⊢ ent u (2 * mat w l b.t 0) a.i b.i = if a.i = b.i then nu u (if 5 < l then l else if b.t = 1 ∧ a.i = 0 then 1 else 0) else 0
  simp [ent, idx, this, ← le_antisymm_iff]; /-> ⊢ nu u (if a.i = b.i then … + stp (2 * mat w l b.t 0) * (b.i - a.i) else 0) = if a.i = b.i then nu u (if 5 < l then l else if b.t = 1 ∧ a.i = 0 then 1 else 0) else 0 -/ simp +contextual [apply_ite (nu u)]
@[simp] lemma Lt_scalar (h : 5 < l ∧ l < 18) : Lt w u l 0 = nu u l • 1 := by simp [Lt_diag ⟨h.1.le, h.2⟩, h, Matrix.smul_one_eq_diagonal]

lemma Reps.even {f g : ℕ → IM w} (hf : Reps u n 0 f) (hg : Reps u l 1 g) (s : S) : ((f 0)ᴴ * g s).trace = 0 ∧ ((g s)ᴴ * f 0).trace = 0 := by
  refine (and_iff_left_of_imp fun h => by simpa [← Matrix.trace_conjTranspose, -RCLike.star_def] using congrArg star h).2 ?_
  --> ⊢ ((f 0)ᴴ * g ↑s).trace = 0
  have e {n d} {f : ℕ → IM w} (h : Reps u n d f) : ∃ X : ℕ → ℕ → ℕ → ℕ → ℂ, ∀ σ < 3 ^ d, ∀ a b,
      f σ a b = (∑ π ∈ range (3 ^ d), tv w d b.t b.m π σ (X π b.t b.i)) a / rt b.t b.m :=
    ⟨fun π t j i => VV w qq u (Pi.single j 1) (adr w n t π + i), fun σ hσ a b => by
      --> hf : Reps u n✝ 0 f✝;  d : ℕ;  h : Reps u n d f;  σ : ℕ;  hσ : σ < 3 ^ d;  a b : Ind w
      --> ⊢ f σ a b = (∑ π ∈ range (3 ^ d), tv w d b.t b.m π σ ((fun π t j i => VV w qq u (Pi.single j 1) (adr w n t π + i)) π b.t b.i)) a / rt b.t b.m
      rw [← h b.ok _ σ hσ, show el w b.t b.m (Pi.single b.i 1) = Pi.single b (rt b.t b.m) by ext; /-> ⊢ el w b.t b.m (Pi.single b.i 1) x✝ = Pi.single b (rt b.t b.m) x✝ -/ simp [el, Pi.single_apply, Ind.ext_iff, ite_and]]
      --> ⊢ f σ a b = (f σ *ᵥ Pi.single b (rt b.t b.m)) a / rt b.t b.m
      simp [b.ok.rt]⟩
  obtain ⟨X, hX⟩ := e hf; obtain ⟨Y, hY⟩ := e hg
  --> X : ℕ → ℕ → ℕ → ℕ → ℂ
  --> hX : ∀ σ < 3 ^ 0, ∀ (a b : Ind w), f σ a b = (∑ π ∈ range (3 ^ 0), tv w 0 b.t b.m π σ (X π b.t b.i)) a / rt b.t b.m
  --> Y : ℕ → ℕ → ℕ → ℕ → ℂ
  --> hY : ∀ σ < 3 ^ 1, ∀ (a b : Ind w), g σ a b = (∑ π ∈ range (3 ^ 1), tv w 1 b.t b.m π σ (Y π b.t b.i)) a / rt b.t b.m
  have k (a : Ind w) : a.t < 10 ∧ 16 ≤ a.m + a.t ∧ a.m < 16 + a.t := by simpa [Ok, ok] using a.ok
  let r (a : Ind w) : Ind w := ⟨a.t, 31 - a.m, a.i, by have := k a; simp [Ok, ok]; omega, a.lt⟩
  have i : Involutive r := fun a => Ind.ext rfl (Nat.sub_sub_self (by have := k a; omega)) rfl
  rw [← self_eq_neg]; simp only [Matrix.trace, Matrix.diag, Matrix.mul_apply, ← sum_neg_distrib]
  --> ⊢ ∑ i, ∑ j, (f 0)ᴴ i j * g (↑s) j i = ∑ x, ∑ x_1, -((f 0)ᴴ x x_1 * g (↑s) x_1 x)
  refine Fintype.sum_bijective _ i.bijective _ _ fun b => Fintype.sum_bijective _ i.bijective _ _ fun a => ?_
  --> b a : Ind w  ⊢ (f 0)ᴴ b a * g (↑s) a b = -((f 0)ᴴ (r b) (r a) * g (↑s) (r a) (r b))
  have ka := k a; have kb := k b; have r1 := b.ok.rt; have r2 := (r b).ok.rt
  --> ka : a.t < 10 ∧ 16 ≤ a.m + a.t ∧ a.m < 16 + a.t;  kb : b.t < 10 ∧ 16 ≤ b.m + b.t ∧ b.m < 16 + b.t
  --> r1 : rt b.t b.m ≠ 0 ∧ (starRingEnd ℂ) (rt b.t b.m) = rt b.t b.m ∧ ↑(met b.t b.m) = rt b.t b.m ^ 2
  --> r2 : rt (r b).t (r b).m ≠ 0 ∧ (starRingEnd ℂ) (rt (r b).t (r b).m) = rt (r b).t (r b).m ∧ ↑(met (r b).t (r b).m) = rt (r b).t (r b).m ^ 2
  simp only [r] at r2
  --> r2 : rt b.t (31 - b.m) ≠ 0 ∧ (starRingEnd ℂ) (rt b.t (31 - b.m)) = rt b.t (31 - b.m) ∧ ↑(met b.t (31 - b.m)) = rt b.t (31 - b.m) ^ 2
  simp [hX, hY s s.2, tv_zero b.ok, tv_zero (r b).ok, el]
  simp only [r, show 31 - a.m = 31 - b.m ↔ a.m = b.m by omega]
  by_cases e : a.t = b.t ∧ a.m = b.m
  swap
  --> e : ¬(a.t = b.t ∧ a.m = b.m)  ⊢ (long)
  · simp [e]
  --> e : a.t = b.t ∧ a.m = b.m  ⊢ (long)
  have c (t π) (h : 0 < t) : t = sec 1 t π ↔ π % 3 = 1 := by rw [sec]; simp; /-> ⊢ t = t + π % 3 - 1 ↔ π % 3 = 1 -/ omega
  have z := (fact% 2 _ b.ok.lt.1 _ b.ok.lt.2).resolve_left b.ok
  --> z : amp 1 b.t (31 - b.m) 1 1 = -amp 1 b.t b.m 1 1  ⊢ (long)
  simp (disch := omega) only [tv, el, e, c, Pi.smul_apply]
  fin_cases s <;> simp [sum_range_succ, r1, r2, z, mul_div_assoc (amp .. : ℂ), neg_div, Numerics.sec.eq_1 1]
lemma xv_tT (hu : conj u = -u) (n J K) (hT : ∀ e < 4, fitP (nins w) (JE.T (n + 1) e) (duo (4 * (n + 1) + e)))
    (h : JE.terms.getD n [] = (JE.tT J K).getD 0 [] ∧ JE.terms.getD (n + 1) [] = (JE.tT J K).getD 1 [] := by exact ⟨rfl, rfl⟩) :
    ab (((J.den w u 0)ᴴ * K.den w u 0).trace - .two (ctr n) (ctr (n + 1))) = ⟨xv w u n ^ 2, 0, 0, xv w u (n + 1) ^ 2⟩ := by
  simp only [JE.T, h] at hT; simp only [Nat.forall_lt_succ_right] at hT; simp [JE.tT, fitP] at hT
  have e {a b : Ex} {n d l c} (h : a.fits (nins w) n d) (h' : b.fits (nins w) l c) (x : 0 = d) (y : 1 = c) :=
    Reps.even (Ex.reps P.lt hu _ (x ▸ h)) (Ex.reps P.lt hu _ (y ▸ h'))
  --> e : ∀ {a b : Ex} {n d l c : ℕ}, Ex.fits (nins w) a n d = true → Ex.fits (nins w) b l c = true → 0 = d → 1 = c → ∀ (s : S), ((Ex.den w u a 0)ᴴ * Ex.den w u b ↑s).trace = 0 ∧ ((Ex.den w u b ↑s)ᴴ * Ex.den w u a 0).trace = 0
  obtain ⟨⟨⟨⟨⟨a, a1⟩, -⟩, ⟨b, -⟩, b1⟩, ⟨c, c1⟩, c2⟩, ⟨d, d1⟩, d2⟩ := hT
  --> a : 0 = dep (duo (4 * (n + 1)))
  --> a1 : Ex.fits (nins w) J.o (fld (duo (4 * (n + 1))) 0) (dep (duo (4 * (n + 1)))) = true
  --> b1 : Ex.fits (nins w) K.o (fld (duo (4 * (n + 1) + 1)) 1) (dep (duo (4 * (n + 1) + 1))) = true
  --> b : 0 = dep (duo (4 * (n + 1) + 1))
  --> c2 : Ex.fits (nins w) K.p (fld (duo (4 * (n + 1) + 2)) 1) (dep (duo (4 * (n + 1) + 2))) = true
  --> c : 1 = dep (duo (4 * (n + 1) + 2))
  --> c1 : Ex.fits (nins w) J.p (fld (duo (4 * (n + 1) + 2)) 0) (dep (duo (4 * (n + 1) + 2))) = true
  --> d2 : Ex.fits (nins w) K.q (fld (duo (4 * (n + 1) + 3)) 1) (dep (duo (4 * (n + 1) + 3))) = true
  --> d : 1 = dep (duo (4 * (n + 1) + 3))
  --> d1 : Ex.fits (nins w) J.q (fld (duo (4 * (n + 1) + 3)) 0) (dep (duo (4 * (n + 1) + 3))) = true
  simp only [xv, tval, JE.T, h, NNReal.sq_sqrt]; rw [← ab_two]; congr 1
  --> ⊢ … - Jet.two ↑(ctr n) ↑(ctr (n + 1)) = Jet.two (∑ x ∈ range 4, pv w u (((J.tT K).getD 0 []).getD x (0, Ex.zero, Ex.zero)) - ↑(ctr n)) (∑ x ∈ range 4, pv w u (((J.tT K).getD 1 []).getD x (0, Ex.zero, Ex.zero)) - ↑(ctr (n + 1)))
  ext ⟨⟩ <;> simp [cp_tr, cp_mul, cp_H, JE.den, Jet.two, cns, e a1 c2 a c, e a1 d2 a d, e b1 c1 b c, e b1 d1 b d, -Fin.val_rev] <;>
    simp [sum_range_succ, JE.tT, pv, ipf, Fin.sum_univ_three, sg]
  ring!

namespace JE
local notation "D" => JE.den w u
@[simp] lemma den_one : D one σ = 1 := by rw [← map_one cs]; refine cp_ext fun k => ?_; rw [cp_cs]; /-> k : Ix  ⊢ (cp k) (D one σ) = Ix.sc 0 0 k • 1 -/ cases k <;> simp [den, one]
@[simp] lemma den_add : D (J + K) σ = D J σ + D K σ := by den
@[simp] lemma den_ap (h : 10 ≤ o ∧ o / 2 < 24 ∧ o % 2 = 0) : D (J.ap o) σ = cs (Lt w u (o / 2) 0) * D J σ :=
  cp_ext fun k => by cases k <;> simp [cp_cs_mul, den, ap, h]
@[simp] lemma den_misc : D J.sw σ = SW (D J σ) ∧ D J.ket σ = D J σ - SC (D J σ) ∧ D J.om σ = Jet.two 1 1 • D J σ ∧
    D (J.leg 3) σ = ∑ s, sg s • D J (s ∷ s.rev ∷ σ) := by and_intros <;> den
@[simp] lemma den_two : D (J.leg 1) (s ∷ t ∷ σ) = D J (t ∷ s ∷ σ) ∧ D (J.leg 2) (s ∷ t ∷ σ) = (if s = t.rev then sg t • D J σ else 0) ∧
    D J.spin (s ∷ t ∷ σ) = ∑ r, th (M0 · s r) • D J (r ∷ t ∷ σ) := by and_intros <;> den
@[simp] lemma den_spin : D J.spin (s ∷ σ) = ∑ r, th (M0 · s r) • D J (r ∷ σ) := by den
@[simp] lemma den_env (h : a = 14 ∨ a = 16) : D (J.env a) σ = TY w u a * D J σ := by rcases h with rfl | rfl <;> den
@[simp] lemma den_push (h : a = 14 ∨ a = 16) (h' : c = 0 ∨ c = 2) :
    D (J.pop c a) σ = ∑ s, (TA w u c a s)ᴴ * D J (s ∷ σ) ∧ ∀ s, D (J.push c a) (s ∷ σ) = TA w u c a s * D J σ := by
  rcases h with rfl | rfl <;> rcases h' with rfl | rfl <;> refine ⟨?_, fun _ => ?_⟩ <;> den
end JE

end Sg
end
end

section -- G.Inst

set_option maxHeartbeats 400000
set_option synthInstance.maxHeartbeats 200000
set_option autoImplicit false
set_option maxSynthPendingDepth 3
set_option exponentiation.threshold 10000
noncomputable section
namespace Sg
open Finset Function
open scoped ComplexInnerProductSpace ComplexConjugate

open scoped Matrix NNReal Matrix.Norms.L2Operator
open Gauge
variable {w σ c : ℕ} {u : ℂ} {k : ℝ} {s t : S} {J : JE} (x : ℕ → ℝ≥0)

lemma all_fit : ∀ w < 2, ∀ n < nterm w, ∀ e < 4, fitP (nins w) (JE.T n e) (duo (4 * n + e)) := by decide +kernel
structure Good : Prop where
  z : XV x 32 ≤ 0 ∧ XV x 36 ≤ 0 ∧ x 40 ≤ 0 ∧ x 41 ≤ 0
  (W : x 42 ≤ 1e3) (G : x 43 ≤ 1e40) (GP : x 44 ≤ 0.08) (eta : x 45 ≤ 0.119) (a : x 46 ≤ c46!) (b : x 47 ≤ c47!)
  (Y1 : XV x 28 ≤ mE0) (Y2 : ⟨x 48 ^ 2, 0, 0, x 49 ^ 2⟩ ≤ mT0) (Y3 : XV x 16 ≤ mZ) (R : (XV x 12).size ≤ 1e4)
def oX (n) := oo (XV x 16) (XV x 20) (XV x 24) * XV x n
def rX (n m) := XV x n + mA.sw * (mA.sw * oX x m)
def muX (n m l) := muB (XV x 16) (rX x n m) ⟨x l ^ 2, 0, 0, x (l + 1) ^ 2⟩
def vX (L) := varB L (XV x 0 + oX x 12) (XV x 4 + mA.sw * oX x 12) (rX x 8 12) (muX x 8 12 50)
def mX := mV * (muX x 8 12 50 + tiny)
def e0 : ℝ := 1 / 5 - cof 16 0 / big 0
def Δ0 : ℝ := -2 * (cof 17 0 / big 0)
structure Pos (w : ℕ) (u : ℂ) (k : ℝ) : Prop extends Good (xv w u) where (hu : conj u = -u) (hk : cis (-k) * nu u 8 = nu u 7)

lemma xvE (n) {e X} (h : JE.terms.getD n [] = JE.nE 0 e ∧ ctr n = 0) (h' : e.den w u 0 = X) : fr X = xv w u n :=
  NNReal.eq ((sq_eq_sq₀ (NNReal.coe_nonneg _) (NNReal.coe_nonneg _)).1 (by simp [xv_nE n 0 e h, ns, h']))
lemma fr_sub_zero {X Y : IM w} (h : fr (X - Y) ≤ 0) : X = Y := by simpa [sub_eq_zero] using op_le_fr.trans h
variable [Fact Facts] [P : Par w]
omit P in
lemma nu_vals : nu u 6 = -1 ∧ nu u 9 = -(4 / 5) ∧ nu u 10 = -(361 / 512) ∧ nu u 11 = -cd! ∧ nu u 12 = -cE! ∧ nu u 13 = -(71 / 50) ∧ nu u 14 = -cb! := by
  norm_num [nu_lit, poly, Numerics.polyR, apply_ite Complex.ofReal, ite_div]
lemma sum_if {s : Finset ℕ} {a} {f g : ℕ → ℂ} (h : a ∈ s) : (∑ i ∈ s, if i = a then f i else g i) = f a + ∑ i ∈ s.erase a, g i := by
  rw [← add_sum_erase _ _ h, if_pos rfl, sum_ite_of_false (by simp +contextual)]
omit P in
lemma nu_p : nu u 7 = 1 - 3 / 8 * u + u ^ 2 ∧ nu u 8 = -(1 + 3 / 8 * u + u ^ 2) := by
  simp [nu_lit, poly, Numerics.polyR, apply_ite Complex.ofReal, ite_div, sum_if]; /-> ⊢ 1 + (-24000 / 64000 * u + u ^ 2) = 1 - 3 / 8 * u + u ^ 2 ∧ -1 + (-24000 / 64000 * u + -u ^ 2) = -u ^ 2 + (-(3 / 8 * u) + -1) -/ constructor <;> ring
lemma P_eq : Lt w u 5 0 = .diagonal fun a => if a.t = 1 ∧ a.i = 0 then 1 else 0 := by simp [Lt_diag, apply_ite (nu u)]
lemma P_proj : (Lt w u 5 0)ᴴ = Lt w u 5 0 ∧ Lt w u 5 0 * Lt w u 5 0 = Lt w u 5 0 := by simp +contextual [P_eq, apply_ite conj]
lemma P_top : let P := Lt w u 5 0; P.trace = 2 ∧ ∃ c : ℝ, |c| ≤ 1 / 3 ∧ ∀ U, ∑ s : S, P * Lt w u 25 s * P * U * mir (fun s : S => P * Lt w u 25 s * P) s =
    (c : ℂ) • ((2 * (P * U).trace) • P - P * U * P) := by
  have ⟨c1, c2, c3, h⟩ := fact% 12; have ⟨n, f, l⟩ := h w P.lt
  --> c1 : cg 1 15 1 1 = 1;  c2 : cg 1 16 1 1 = -1;  c3 : cg 1 15 1 2 * cg 1 16 1 0 = -2
  --> h : ∀ w < 2, dim w 1 > 0 ∧ flat (idx (2 * mat w 25 1 1) 0 0) = 0 ∧ 3 * (cof (idx (2 * mat w 25 1 1) 0 0) 0 / big 0) ^ 2 ≤ 1
  --> n : dim w 1 > 0;  f : flat (idx (2 * mat w 25 1 1) 0 0) = 0
  --> l : 3 * (cof (idx (2 * mat w 25 1 1) 0 0) 0 / big 0) ^ 2 ≤ 1
  let a : Ind w := ⟨1, 15, 0, by decide, n⟩; let b : Ind w := ⟨1, 16, 0, by decide, n⟩
  have ab : a ≠ b := by simp [a, b]
  obtain ⟨V, v1, v2⟩ : ∃ V : CM (Ind w) (Fin 2), Lt w u 5 0 = V * Vᵀ ∧ ∀ M : IM w, Vᵀ * M * V = !![M a a, M a b; M b a, M b b] := by
    refine ⟨.single a 0 1 + .single b 1 1, ?_, fun M => ?_⟩ <;> simp [Matrix.mul_add, Matrix.add_mul]
    --> ⊢ Lt w u 5 0 = Matrix.single a a 1 + Matrix.single b b 1
    · ext i j; have := i.ok; simp [P_eq, Matrix.diagonal_apply, Matrix.single_apply, Ind.ext_iff, a, b, Ok, ok] at this ⊢; clear * - this; /-> i j : Ind w;  this : i.t < 10 ∧ 16 ≤ i.m + i.t ∧ i.m < 16 + i.t  ⊢ (if i.t = j.t ∧ i.m = j.m ∧ i.i = j.i then if i.t = 1 ∧ i.i = 0 then 1 else 0 else 0) = (if (1 = i.t ∧ 15 = i.m ∧ 0 = i.i) ∧ 1 = j.t ∧ 15 = j.m ∧ 0 = j.i then 1 else 0) + if (1 = i.t ∧ 16 = i.m ∧ 0 = i.i) ∧ 1 = j.t ∧ 16 = j.m ∧ 0 = j.i then 1 else 0 -/ grind
    --> M : IM w
    --> ⊢ Matrix.single 0 0 (M a a) + Matrix.single 1 0 (M b a) + (Matrix.single 0 1 (M a b) + Matrix.single 1 1 (M b b)) = !![M a a, M a b; M b a, M b b]
    · simp [← Matrix.ext_iff]
  simp only [v1]
  --> ⊢ (V * Vᵀ).trace = 2 ∧ ∃ c, |c| ≤ 1 / 3 ∧ ∀ (U : IM w), ∑ x, V * Vᵀ * Lt w u 25 ↑x * (V * Vᵀ) * U * mir (fun s => V * Vᵀ * Lt w u 25 ↑s * (V * Vᵀ)) x = ↑c • ((2 * (V * Vᵀ * U).trace) • (V * Vᵀ) - V * Vᵀ * U * (V * Vᵀ))
  refine ⟨by norm_num [V.trace_mul_comm, Matrix.mul_one Vᵀ ▸ v2 1, ab, ab.symm], _, (abs_sq _).trans_le ((le_div_iff₀' three_pos).2 l), fun U => ?_⟩
  --> U : IM w  ⊢ … = ↑((cof (idx (2 * mat w 25 1 1) 0 0) 0 / big 0) ^ 2) • …
  trans V * (∑ s : S, Vᵀ * Lt w u 25 s * V * (Vᵀ * U * V) * mir (fun s : S => Vᵀ * Lt w u 25 s * V) s) * Vᵀ
  --> ⊢ … = (V * ∑ s, Vᵀ * Lt w u 25 ↑s * V * (Vᵀ * U * V) * mir (fun s => Vᵀ * Lt w u 25 ↑s * V) s) * Vᵀ
  · simp [mir, Matrix.mul_sum, Matrix.sum_mul, Matrix.mul_assoc]
  --> ⊢ (V * ∑ s, Vᵀ * Lt w u 25 ↑s * V * (Vᵀ * U * V) * mir (fun s => Vᵀ * Lt w u 25 ↑s * V) s) * Vᵀ = …
  replace f := nu_flat (u := u) f
  --> f : nu u (idx (2 * mat w 25 1 1) 0 0) = ↑(cof (idx (2 * mat w 25 1 1) 0 0) 0) * qq
  rw [qq, ← div_eq_mul_inv, ← Complex.ofReal_div] at f; generalize _ / big 0 = c at f
  --> c : ℝ;  f : nu u (idx (2 * mat w 25 1 1) 0 0) = ↑c  ⊢ … = ↑(c ^ 2) • …
  rw [show Finset.sum _ _ = (c ^ 2 : ℂ) • ((2 * (Vᵀ * U * V).trace) • 1 - Vᵀ * U * V) from ?_]
  --> ⊢ V * ↑c ^ 2 • ((2 * (Vᵀ * U * V).trace) • 1 - Vᵀ * U * V) * Vᵀ = …
  · rw [Matrix.trace_mul_comm]; /-> ⊢ V * ↑c ^ 2 • ((2 * (V * (Vᵀ * U)).trace) • 1 - Vᵀ * U * V) * Vᵀ = … -/ simp [Matrix.mul_sub, Matrix.sub_mul, Matrix.mul_assoc]
  --> ⊢ … = ↑c ^ 2 • ((2 * (Vᵀ * U * V).trace) • 1 - Vᵀ * U * V)
  have ra : rt 1 15 ≠ 0 := a.ok.rt.1; have rb : rt 1 16 ≠ 0 := b.ok.rt.1
  replace c3 := congrArg Complex.ofReal c3; push_cast at c3
  --> c3 : ↑(cg 1 15 1 2) * ↑(cg 1 16 1 0) = -2
  simp only [v2]; generalize U a a = x, U a b = y, U b a = z, U b b = t
  --> x y z t : ℂ
  --> ⊢ ∑ x_1, !![Lt w u 25 (↑x_1) a a, Lt w u 25 (↑x_1) a b; Lt w u 25 (↑x_1) b a, Lt w u 25 (↑x_1) b b] * !![x, y; z, t] * mir (fun s => !![Lt w u 25 (↑s) a a, Lt w u 25 (↑s) a b; Lt w u 25 (↑s) b a, Lt w u 25 (↑s) b b]) x_1 = ↑c ^ 2 • ((2 * !![x, y; z, t].trace) • 1 - !![x, y; z, t])
  simp [Fin.sum_univ_three, mir, rv, sn, sg, Lt, legs, sum_range_succ, tv, el, a, b, Numerics.sec.eq_1 1, Numerics.amp.eq_1 1, Numerics.amp.eq_1 0, ok, ent, f, c1, c2,
    ← Matrix.ext_iff]
  clear * - c3 ra rb; grind

namespace Pos
variable (H : Pos w u k)
include H
lemma tw : TW (-k) (TY w u 16) = TY w u 14 ∧ ∀ c s, TW (-k) (TA w u c 16 s) = TA w u c 14 s := by
  have this (a d : IM w) (b : S → IM w) : TW (-k) (jm a (nu u 8 • b ·) 0 d) = jm a (nu u 7 • b ·) 0 d := cp_ext fun k => by
    --> H : Pos w u k✝;  a d : IM w;  b : S → IM w;  k : Ix
    --> ⊢ (cp k) ((TW (-k✝)) (jm a (fun x => nu u 8 • b x) 0 d)) = (cp k) (jm a (fun x => nu u 7 • b x) 0 d)
    cases k <;> simp [cp_TW, smul_smul, H.hk, ← cis_add]
  simp [TY, TA, ← TW_H, this]
lemma sym (s) : cs (Lt w u 18 0) * (TA w u 0 16 s)ᴴ = SW (mir (TA w u 0 14) s) * cs (Lt w u 18 0) ∧
    cs (Lt w u 18 0) * (TA w u 2 16 s)ᴴ = -(SW (mir (TA w u 2 14) s) * cs (Lt w u 18 0)) := by
  have a := Fr_eq_zero ((Fr_le_Fs s.rev).trans ((xv1 32 (.sym 0 + .ap 12 (JE.push 0 14 .W).sw) fun _ => rfl).trans_le H.z.1))
  --> a : JE.den w u (JE.sym 0 + JE.ap 12 (JE.push 0 14 JE.W).sw) (Fin.rev s ∷ 0) = 0
  have b := Fr_eq_zero ((Fr_le_Fs s.rev).trans ((xv1 36 (.sym 2 + (JE.push 2 14 .W).sw) fun _ => rfl).trans_le H.z.2.1))
  --> b : JE.den w u (JE.sym 2 + (JE.push 2 14 JE.W).sw) (Fin.rev s ∷ 0) = 0
  simp [JE.sym, JE.W, nu_vals, add_eq_zero_iff_neg_eq] at a b; /-> a : sg s • (cs (Lt w u 18 0) * (TA w u 0 16 s)ᴴ) = SW (TA w u 0 14 (Fin.rev s)) * cs (Lt w u 18 0);  b : -(sg s • (cs (Lt w u 18 0) * (TA w u 2 16 s)ᴴ)) = SW (TA w u 2 14 (Fin.rev s)) * cs (Lt w u 18 0) -/ simp [mir, rv, sn, ← a, ← b, smul_smul]
lemma drift {n} [Fintype n] [DecidableEq n] (U : CM (Ind w) n) : ∑ s : S, ns (Lt w u 25 s * U) ≤ cD! * ns U + cE! * ns (Lt w u 5 0 * U) ∧
    ∑ m, ∑ s : S, ns (nu u 8 • Lt w u 27 (m ∷ s) * U) ≤ cB! * ns U := by
  have a := witness (M := stk fun s : S => Lt w u 25 s) (F := Lt w u 20 0) (D := (cd! : ℂ) • 1 + (cE! : ℂ) • Lt w u 5 0)
    ((xvE 46 ⟨rfl, rfl⟩ (by simp [stk_H, nu_vals]; abel)).trans_le H.a) U
  --> a : ns ((stk fun s => Lt w u 25 ↑s) * U) ≤ (Uᴴ * (((421 / 500) • 1 + (329 / 2000) • Lt w u 5 0) * U)).trace.re + ↑2e-3 * ns U
  have b := witness (M := stk fun s : S × S => nu u 8 • Lt w u 27 (s.1 ∷ s.2)) (F := Lt w u 21 0) (D := (cb! : ℂ) • 1)
    ((xvE 47 ⟨rfl, rfl⟩ (by simp [stk_H, nu_vals, Fintype.sum_prod_type, smul_sum, smul_comm (nu u 8), sub_eq_add_neg])).trans_le H.b) U
  --> b : ns ((stk fun s => nu u 8 • Lt w u 27 (s.1 ∷ ↑s.2)) * U) ≤ (Uᴴ * (54 • 1 * U)).trace.re + ↑6 * ns U
  simp only [stk_mul, ns_stk, Fintype.sum_prod_type] at a b
  --> a : ∑ s, ns (Lt w u 25 ↑s * U) ≤ …
  --> b : ∑ x, ∑ x_1, ns (nu u 8 • Lt w u 27 (x ∷ ↑x_1) * U) ≤ (Uᴴ * (54 • 1 * U)).trace.re + ↑6 * ns U
  grw [a, b, ns_re (M := _ * U)]
  --> ⊢ (Uᴴ * (((421 / 500) • 1 + (329 / 2000) • Lt w u 5 0) * U)).trace.re + ↑2e-3 * ns U ≤ 0.844 * ns U + 329 / 2000 * ((Lt w u 5 0 * U)ᴴ * (Lt w u 5 0 * U)).trace.re ∧ (Uᴴ * (54 • 1 * U)).trace.re + ↑6 * ns U ≤ 60 * ns U
  simp [Matrix.add_mul, Matrix.mul_add, ns_tr, Matrix.mul_assoc Uᴴ, ← Matrix.mul_assoc (Lt w u 5 0), P_proj]; /-> ⊢ 421 / 500 * ns U + 329 / 2000 * (Uᴴ * (Lt w u 5 0 * U)).trace.re + 2e-3 * ns U ≤ 0.844 * ns U + 329 / 2000 * (Uᴴ * (Lt w u 5 0 * U)).trace.re ∧ 54 * ns U + 6 * ns U ≤ 60 * ns U -/ constructor <;> linarith only
lemma Os_le {Q : IM w} {c : ℝ≥0} (h : ∀ U : CM (Ind w) Unit, ns (Q * U) ≤ ns U)
    (h' : ∀ U : CM (Ind w) Unit, cD! * ns (Q * U) + cE! * ns (Lt w u 5 0 * Q * U) ≤ c ^ 2 * ns U) : Os (TA w u 0 16 · * cs Q) ≤ ⟨c, cP!, 0, 0⟩ := by
  simp [Os, On, Maj.le_iff, cp_stk, cp_mul_cs, TA, show stk (fun _ : S => (0 : IM w)) = 0 from rfl]
  --> ⊢ ‖stk fun s => Lt w u 25 ↑s * Q‖₊ ≤ c ∧ (l2 fun m => ‖stk fun s => nu u 8 • (Lt w u 27 (m ∷ ↑s) * Q)‖₊) ≤ 13.42
  refine ⟨op_le fun U => ?_, (l2_mono (g := fun _ => NNReal.sqrt cB!) fun m => op_le fun U => ?_).trans (by norm_num [l2, NNReal.sqrt_le_iff_le_sq]; /-> ⊢ 180 ≤ 450241 / 2500 -/ nn)⟩
  --> U : CM (Ind w) Unit  ⊢ ns ((stk fun s => Lt w u 25 ↑s * Q) * U) ≤ ↑c ^ 2 * ns U
  · simpa [stk_mul, ns_stk, Matrix.mul_assoc] using (H.drift _).1.trans (Matrix.mul_assoc _ Q U ▸ h' U)
  --> m : S;  U : CM (Ind w) Unit
  --> ⊢ ns ((stk fun s => nu u 8 • (Lt w u 27 (m ∷ ↑s) * Q)) * U) ≤ ↑(NNReal.sqrt 60) ^ 2 * ns U
  rw [← NNReal.coe_pow, NNReal.sq_sqrt]; push_cast
  --> ⊢ ns ((stk fun s => nu u 8 • (Lt w u 27 (m ∷ ↑s) * Q)) * U) ≤ 60 * ns U
  grw [← h U, ← (H.drift _).2, stk_mul, ns_stk]
  --> ⊢ ∑ s, ns (nu u 8 • (Lt w u 27 (m ∷ ↑s) * Q) * U) ≤ ∑ m, ∑ s, ns (nu u 8 • Lt w u 27 (m ∷ ↑s) * (Q * U))
  exact le_trans (by simp [Matrix.mul_assoc]) (single_le_sum (fun _ _ => sum_nonneg fun _ _ => ns_nonneg _) (mem_univ m))

def env : Env (Ind w) where
  k := k
  W := Lt w u 18 0
  G := Lt w u 19 0
  P := Lt w u 5 0
  A := TA w u 0 16
  Y := TY w u 16
  WH := fr_sub_zero ((xvE 41 ⟨rfl, rfl⟩ (by simp [nu_vals, sub_eq_add_neg])).trans_le H.z.2.2.2)
  WG := fr_sub_zero ((xvE 40 ⟨rfl, rfl⟩ (by simp [nu_vals, sub_eq_add_neg])).trans_le H.z.2.2.1)
  Wn := (xvE 42 ⟨rfl, rfl⟩ (by simp)).trans_le H.W
  Gn := (xvE 43 ⟨rfl, rfl⟩ (by simp)).trans_le H.G
  GP := by
    --> ⊢ ‖Lt w u 19 0 * Lt w u 5 0‖₊ ≤ 1.5
    grw [← sub_add_cancel (_ * _) ((71 / 50 : ℂ) • Lt w u 5 0), nnnorm_add_le, nnnorm_smul,
      show ‖Lt w u 5 0‖₊ ≤ 1 from IsStarProjection.norm_le _ ⟨P_proj.2, P_proj.1⟩, op_le_fr,
      xvE (u := u) 44 ⟨rfl, rfl⟩ (by simp [nu_vals, sub_eq_add_neg]), H.GP]; /-> ⊢ 8e-2 + ‖71 / 50‖₊ * 1 ≤ 1.5 -/ nn
  PH := P_proj.1
  PP := P_proj.2
  trP := P_top.1
  drift U := by simpa [TA] using (H.drift U).1
  eta := by
    --> ⊢ ∑ s, ns ((1 - Lt w u 5 0) * (cp Ix.o) (TA w u 0 16 s) * Lt w u 5 0) ≤ 142e-4
    refine le_trans (le_of_eq ?_) ((pow_le_pow_left₀ (NNReal.coe_nonneg _) H.eta 2).trans (by norm_num))
    --> ⊢ ∑ s, ns ((1 - Lt w u 5 0) * (cp Ix.o) (TA w u 0 16 s) * Lt w u 5 0) = ↑(xv w u 45) ^ 2
    rw [xv_nE 45 _ _ ⟨rfl, rfl⟩, sum_cns]; /-> ⊢ … = ∑ s, ∑ σ ∈ range (3 ^ 0), ns (Ex.den w u (50 ▹ 10 ▹ Ex.one + 12 ▹ 10 ▹ 50 ▹ 10 ▹ Ex.one) (s ∷ σ)) -/ simp [TA, nu_vals, sub_eq_add_neg, add_mul, mul_assoc]
  top := by simpa only [TA, cp_jm] using P_top.2
  An := by
    --> ⊢ Os (TA w u 0 16) ≤ mA
    simpa [mA] using H.Os_le (Q := 1) (c := cA!) (by simp) fun U => by
      --> U : CM (Ind w) Unit  ⊢ 0.844 * ns (1 * U) + 329 / 2000 * ns (Lt w u 5 0 * 1 * U) ≤ ↑1.005 ^ 2 * ns U
      rw [mul_one, Matrix.one_mul]; /-> ⊢ 0.844 * ns U + 329 / 2000 * ns (Lt w u 5 0 * U) ≤ ↑1.005 ^ 2 * ns U -/ grw [ns_mul, IsStarProjection.norm_le _ ⟨P_proj.2, P_proj.1⟩] <;> push_cast <;> linarith [ns_nonneg U]
  AQ := by
    --> ⊢ (Os fun x => TA w u 0 16 x * cs (1 - Lt w u 5 0)) ≤ mQ
    have this (U : CM (Ind w) Unit) : ns ((1 - Lt w u 5 0) * U) ≤ ns U := by
      grw [ns_mul, (IsStarProjection.one_sub ⟨P_proj.2, P_proj.1⟩).norm_le] <;> simp [ns_nonneg]
    rw [mQ]; /-> ⊢ (Os fun x => TA w u 0 16 x * cs (1 - Lt w u 5 0)) ≤ { o := 0.9187, p := 13.42, q := 0, w := 0 } -/ exact H.Os_le this fun U => by simp [← Matrix.mul_assoc, mul_sub, P_proj, ns.eq_1 0]; /-> U : CM (Ind w) Unit  ⊢ 0.844 * ns ((1 - Lt w u 5 0) * U) ≤ 0.9187 ^ 2 * ns U -/ linarith [this U, ns_nonneg U]
  sym s := by simpa only [H.tw] using (H.sym s).1
  YH := TY_H
  Y1 := (xv0 28 .dev (by simp [JE.dev, JE.W, dev, nu_vals, sub_eq_add_neg])).trans_le H.Y1
  Y2 := by
    --> ⊢ ab ({ k := k, W := Lt w u 18 0, G := Lt w u 19 0, P := Lt w u 5 0, A := TA w u 0 16, WH := ⋯, WG := ⋯, Wn := ⋯, Gn := ⋯, GP := ⋯, PH := ⋯, PP := ⋯, trP := ⋯, drift := ⋯, eta := ⋯, top := ⋯, An := ⋯, AQ := ⋯, sym := ⋯ }.dev (TY w u 16) * cs (Lt w u 5 0)).trace ≤ mT0
    refine le_trans (congrArg ab ?_).le ((xv_tT H.hu 48 (.ap 10 .one) .dev (all_fit w P.lt _ (by grind [nterm]))).trans_le H.Y2)
    --> ⊢ … = ((JE.den w u (JE.ap 10 JE.one) 0)ᴴ * JE.den w u JE.dev 0).trace - Jet.two ↑(ctr 48) ↑(ctr (48 + 1))
    rw [Matrix.trace_mul_comm]; /-> ⊢ (cs (Lt w u 5 0) * …).trace = … -/ simp [JE.dev, JE.W, dev, nu_vals, sub_eq_add_neg, P_proj, ctr]
  Y3 := (xv0 16 JE.W.res (by simp [JE.res, JE.W, res, T_eq, A', H.tw, EE_apply, nu_vals, sub_eq_add_neg, add_mul, sum_mul, mul_assoc])).trans_le H.Y3
lemma env_eq : H.env.k = k ∧ H.env.W = Lt w u 18 0 ∧ H.env.A = TA w u 0 16 ∧ H.env.Y = TY w u 16 := by simp only [env, and_self]
attribute [irreducible] env

lemma env_o : H.env.ζ = XV (xv w u) 16 ∧ H.env.o = oo (XV (xv w u) 16) (XV (xv w u) 20) (XV (xv w u) 24) := by
  rw [Env.o, ← xv0 16 JE.W.res rfl, ← xv0 20 JE.one.res rfl, ← xv0 24 (.env 16 .one) rfl]
  --> ⊢ H.env.ζ = Fr (JE.den w u JE.W.res 0) ∧ oo H.env.ζ (Fr (H.env.res H.env.Y)) (Fr H.env.Y) = oo (Fr (JE.den w u JE.W.res 0)) (Fr (JE.den w u JE.one.res 0)) (Fr (JE.den w u (JE.env 16 JE.one) 0))
  simp [K, JE.res, JE.W, res, T_eq, A', H.tw, H.env_eq, EE_apply, nu_vals, sub_eq_add_neg, add_mul, sum_mul, mul_assoc]
lemma env_p {R} (h : ∀ s t, J.den w u (s ∷ t ∷ 0) = R (s, t) * cs H.env.W) : J.p2.den w u 0 = H.env.p2 H.env.Y R ∧
    ((JE.lft.den w u 0)ᴴ * J.p2.den w u 0).trace = H.env.m0 R H.env.Y := by
  rw [Env.m0, pr_apply, Env.K_p2, Matrix.trace_mul_comm]
  --> ⊢ … ∧ (JE.den w u J.p2 0 * (JE.den w u JE.lft 0)ᴴ).trace = (H.env.p2 H.env.Y R * SW ((TW (-H.env.k)) H.env.Y * cs H.env.W)).trace
  simp [JE.p2, JE.p1, JE.lft, h, Env.p2, Env.p1, Env.p0, A', H.env_eq, H.tw, H.env_eq.2.1 ▸ H.env.WH]

theorem trials (L : ℕ) [NeZero L] (F : cis (L * k) = 1 ∧ 200010 ≤ L ∧ cis k ≠ 1) {t : ℝ} (ht : nu u 15 = -t / 2) :
    ∃ Φ, ∃ Ψ : Vec (ZMod L), Trials k e0 (Δ0 + t) (vX (xv w u) L) (mX (xv w u)) Ψ Φ ∧
    (w = 1 → ‖nu u 8‖ ≤ 1 → (XV (xv w u) 52).size ≤ 1e4 → muX (xv w u) 56 52 60 ≤ ⟨1e-9, 1e-3, 1e-3, 3.4⟩ → 1.2 * L ≤ ‖∑ m, ⟪Φ m, wv k (M0 m) Ψ⟫‖) := by
  replace F : H.env.Fit L := by rwa [Env.Fit, H.env_eq.1]
  have bd {R : S × S → _} {x} (e : Fs (R · * cs H.env.W) = x) (h : x.size ≤ 1e4) (σ) : H.env.Bd 1e4 (R σ) :=
    (Maj.size_mono ((Fr_le_Fs σ).trans_eq e)).trans h
  refine ⟨fun m => H.env.vk (.p m) (H.env.Ψ L), H.env.vk .o (H.env.Ψ L), ?_, fun hw hz h1 h2 => ?_⟩; rotate_right
  --> hw : w = 1;  hz : ‖nu u 8‖ ≤ 1;  h1 : (XV (xv w u) 52).size ≤ 1e4
  --> h2 : muX (xv w u) 56 52 60 ≤ { o := 1e-9, p := 1e-3, q := 1e-3, w := 3.4 }
  --> ⊢ 1.2 * ↑L ≤ ‖∑ m, ⟪(fun m => (H.env.vk (Ix.p m)) (H.env.Ψ L)) m, (wv k (M0 m)) ((H.env.vk Ix.o) (H.env.Ψ L))⟫‖
  · have h (s t) : JE.W.Rf.den w u (s ∷ t ∷ 0) = H.env.Rf (nu u 8) (s, t) * cs H.env.W := by
      have this (z) (v : S → ℂ) : th (z * v ·) = z • th v ∧ Jet.tw (-k) (th v) = cis (-k) • th v := by constructor <;> ext ⟨⟩ <;> simp [th]
      simp [JE.Rf, JE.AA, JE.W, Env.Rf, Env.prod, Env.Fo, H.env_eq, H.tw, this, this 0, ← H.hk, mul_comm (cis _), mul_smul, add_mul, sum_mul, mul_sum, mul_assoc, smul_sum, smul_comm (th _) (_ : ℂ)]
    have a := xv2 52 JE.W.Rf (X := (H.env.Rf _ · * _)) h; have ⟨b, c⟩ := H.env_p h
    --> a : (Fs fun x => H.env.Rf (nu u 8) x * cs H.env.W) = XV (xv w u) 52
    --> b : JE.den w u JE.W.Rf.p2 0 = H.env.p2 H.env.Y (H.env.Rf (nu u 8))
    --> c : ((JE.den w u JE.lft 0)ᴴ * JE.den w u JE.W.Rf.p2 0).trace = Env.m0 (H.env.Rf (nu u 8)) H.env H.env.Y
    refine (F.form (by simp [H.env_eq, Ket, TA]) (bd a h1) hz (le_trans ?_ h2)).trans_eq (by rw [H.env_eq.1])
    --> ⊢ ab (Env.m0 (H.env.Rf (nu u 8)) H.env H.env.X - Jet.two 0 6) ≤ muX (xv w u) 56 52 60
    grw [← sub_add_sub_cancel _ (H.env.m0 (H.env.Rf (nu u 8)) H.env.Y), ab_add, H.env.m0_near (H.env.sym_Rf (by
      --> ⊢ cis (-H.env.k) * nu u 8 = -(starRingEnd ℂ) (nu u 8)
      rw [H.env_eq.1, H.hk]; simp [nu_p, H.hu, map_ofNat]; ring)), muX, ← xv_tT H.hu 60 .lft JE.W.Rf.p2 (all_fit w P.lt _ (by simp [hw, nterm])), c]
    --> ⊢ muB H.env.ζ (Env.r2 (H.env.Rf (nu u 8)) H.env) 0 + ab (Env.m0 (H.env.Rf (nu u 8)) H.env H.env.Y - Jet.two 0 6) ≤ muB (XV (xv w u) 16) (rX (xv w u) 56 52) (ab (Env.m0 (H.env.Rf (nu u 8)) H.env H.env.Y - Jet.two ↑(ctr 60) ↑(ctr (60 + 1))))
    simp only [Env.r2, H.env_o, a, xv0 56 _ b, muB, rX, oX]; simp [ctr]; apply le_of_eq; abel
  --> ⊢ Trials k e0 (Δ0 + t) (vX (xv w u) L) (mX (xv w u)) ((H.env.vk Ix.o) (H.env.Ψ L)) fun m => (H.env.vk (Ix.p m)) (H.env.Ψ L)
  have h (a b) : JE.W.Res.den w u (a ∷ b ∷ 0) = H.env.Res (TA w u 2 16) e0 (Δ0 + t) (a, b) * cs H.env.W := by
    have h (a b) : JE.W.AA.den w u (a ∷ b ∷ 0) = H.env.AA (a, b) * cs H.env.W := by simp [JE.AA, JE.W, Env.AA, Env.prod, H.env_eq, H.tw, mul_assoc]
    have c (M : IM w) : SC (cs M) = cs M := cp_ext fun k => by cases k <;> simp [cp_SC, cp_cs]
    simp [JE.Res, h, c]; simp [Env.Res, JE.W, Env.prod, H.env_eq, H.tw, nu_vals, ht, nu_flat, fact% 13, e0, Δ0, qq, sub_mul, add_mul, sum_mul, mul_assoc, -Complex.coe_smul]
    clear * -; fin_cases a <;> fin_cases b <;> simp [Fin.sum_univ_three, hm, hz, sg] <;> module
  have a := xv2 12 JE.W.Res (X := (H.env.Res _ _ _ · * _)) h; have ⟨b, c⟩ := H.env_p h
  --> a : (Fs fun x => H.env.Res (TA w u 2 16) e0 (Δ0 + t) x * cs H.env.W) = XV (xv w u) 12
  --> b : JE.den w u JE.W.Res.p2 0 = H.env.p2 H.env.Y (H.env.Res (TA w u 2 16) e0 (Δ0 + t))
  --> c : ((JE.den w u JE.lft 0)ᴴ * JE.den w u JE.W.Res.p2 0).trace = Env.m0 (H.env.Res (TA w u 2 16) e0 (Δ0 + t)) H.env H.env.Y
  have T := F.trials (by simp [H.env_eq, Ket, TA]) (H.env.sym_Res fun s => by simp [Mir, H.env_eq, H.tw, H.sym, mir]) (bd a H.R) rfl
  --> T : Trials H.env.k e0 (Δ0 + t) (varB L (Env.r0 (H.env.Res (TA w u 2 16) e0 (Δ0 + t)) H.env) (Env.r1 (H.env.Res (TA w u 2 16) e0 (Δ0 + t)) H.env) (Env.r2 (H.env.Res (TA w u 2 16) e0 (Δ0 + t)) H.env) (Env.mu (H.env.Res (TA w u 2 16) e0 (Δ0 + t)) H.env)) (mV * (Env.mu (H.env.Res (TA w u 2 16) e0 (Δ0 + t)) H.env + tiny)) ((H.env.vk Ix.o) (H.env.Ψ L)) fun m => (H.env.vk (Ix.p m)) (H.env.Ψ L)
  have d := xv_tT H.hu 50 .lft JE.W.Res.p2 (all_fit w P.lt _ (by grind [nterm]))
  --> d : ab (((JE.den w u JE.lft 0)ᴴ * JE.den w u JE.W.Res.p2 0).trace - Jet.two ↑(ctr 50) ↑(ctr (50 + 1))) = { o := xv w u 50 ^ 2, p := 0, q := 0, w := xv w u (50 + 1) ^ 2 }
  rw [c] at d; simp [ctr] at d
  --> d : ab (Env.m0 (H.env.Res (TA w u 2 16) e0 (Δ0 + t)) H.env H.env.Y) = { o := xv w u 50 ^ 2, p := 0, q := 0, w := xv w u 51 ^ 2 }
  rwa [H.env_eq.1, Env.mu, d, Env.r0, Env.r1, Env.r2, H.env_o.1, H.env_o.2, a, xv0 8 _ b, xv2 (u := u) 0 (.env 14 JE.W.Res) (by simp [h, Env.p0, H.env_eq, H.tw]),
    xv1 (u := u) 4 JE.W.Res.p1 (by simp [JE.p1, h, Env.p1, Env.p0, A', H.env_eq, H.tw])] at T
end Pos

end Sg
end
end

section -- G.Cert


set_option maxHeartbeats 400000
set_option synthInstance.maxHeartbeats 200000
set_option autoImplicit false
set_option maxSynthPendingDepth 3
set_option exponentiation.threshold 10000
noncomputable section
namespace Sg
open Finset Function
open scoped ComplexInnerProductSpace ComplexConjugate

open scoped Matrix Kronecker
open Numerics (nb sz c1 c2 c3 kq up2 up3 kx gg gx k2 k3 hp dd h5 xgx hph lmi xx vdv ka kr form fsize sos w3 w5 wq ww rho wm km muR ratio ec kc rs lamR dR eR)
attribute [local congr high] range_congr
set_option allowUnsafeReducibility true
attribute [irreducible] nb sz lamR dR eR Numerics.kxR Numerics.gR Numerics.cR Numerics.cholR Numerics.rank Numerics.charge Numerics.first Numerics.count0 Numerics.slackR Numerics.hugeR
namespace Cert
variable {ι κ : Type} [Fintype ι] [DecidableEq ι] [Fintype κ] [DecidableEq κ] {c k l m x y i : ℕ} {s t : S}

abbrev B := Fin nb
abbrev RM (ι κ) := Matrix ι κ ℝ
@[simp high] lemma enc' : (3 * x + s) / 3 = x ∧ (3 * x + s) % 3 = s := by omega
@[simp] lemma enc_mod : (3 * x + y % 3) / 3 = x := by omega
@[simp] lemma enc_inj : 3 * x + s = 3 * y + t ↔ x = y ∧ s = t := by rw [Fin.ext_iff]; /-> ⊢ 3 * x + ↑s = 3 * y + ↑t ↔ x = y ∧ ↑s = ↑t -/ omega
@[simp] lemma val_mod : s.1 % 3 = s := by omega
def QF (y : ι → ℝ) : RM ι ι →ₗ[ℝ] ℝ := ⟨⟨(y ⬝ᵥ · *ᵥ y), by simp [Matrix.add_mulVec]⟩, by simp [Matrix.smul_mulVec]⟩
lemma QF_eq (y) (M : RM ι ι) : QF y M = ∑ i, ∑ j, M i j * (y i * y j) := by simp [QF, dotProduct, Matrix.mulVec, mul_sum, mul_left_comm]
lemma QF_one (y : ι → ℝ) : QF y 1 = ∑ i, y i ^ 2 := by simp [QF, dotProduct, sq]
lemma QF_conj (y) (M : RM ι ι) (X : RM ι κ) : QF y (Xᵀ * (M * X)) = QF (X *ᵥ y) M := by
  simp [QF, ← Matrix.mulVec_mulVec]; /-> ⊢ y ⬝ᵥ Xᵀ *ᵥ M *ᵥ X *ᵥ y = X *ᵥ y ⬝ᵥ M *ᵥ X *ᵥ y -/ rw [Matrix.dotProduct_mulVec y, Matrix.vecMul_transpose]
lemma QF_gram (y) (X : RM ι κ) : QF y (Xᵀ * X) = QF (X *ᵥ y) 1 := by simp [← QF_conj]
def up (X : RM ι κ) : RM (ι × S) (κ × S) := .of fun i j => if i.2 = j.2 then X i.1 j.1 else 0
lemma up_vec (X : RM ι κ) (y) : up X *ᵥ y = fun i => (X *ᵥ fun j => y (j, i.2)) i.1 := by ext; /-> x✝ : ι × S  ⊢ (up X *ᵥ y) x✝ = (X *ᵥ fun j => y (j, x✝.2)) x✝.1 -/ simp [up, Matrix.mulVec, dotProduct, Fintype.sum_prod_type]
lemma QF_up (y) (M : RM ι ι) : QF y (up M) = ∑ r, QF (fun j => y (j, r)) M := by simp [QF_eq, up, Fintype.sum_prod_type_right]
lemma up_T (X : RM ι κ) : (up X)ᵀ = up Xᵀ := by ext; /-> i✝ : κ × S;  j✝ : ι × S  ⊢ (up X)ᵀ i✝ j✝ = up Xᵀ i✝ j✝ -/ simp [up, eq_comm]
def ten (X : RM B (B × S)) : Ten B := fun s => .of fun j i => X j (i, s)
def X (k : ℕ) : RM B (B × S) := .of fun j x => kx k j (3 * x.1 + x.2)
abbrev B2 := (B × S) × S
@[simp] def e2 (x : B2) : ℕ := 3 * (3 * x.1.1 + x.1.2) + x.2
def G : RM B2 B2 := .of fun x y => gg (e2 x) (e2 y)
@[simp] lemma G_T : Gᵀ = G := by ext; /-> i✝ j✝ : B2  ⊢ Gᵀ i✝ j✝ = G i✝ j✝ -/ simp [G, gg, max_comm, min_comm, eq_comm, -e2]
def u2 (y : B → S → S → ℝ) (x : B2) := y x.1.1 x.1.2 x.2
def u3 (y : B → S → S → S → ℝ) (x : B2 × S) := y x.1.1.1 x.1.1.2 x.1.2 x.2
lemma ap_ten (X y) : ap (ten X) y = X *ᵥ fun x => y x.1 x.2 := funext fun _ => (Fintype.sum_prod_type' _).symm
lemma h5_eq (a b : S) : h5 s t a b = 5 * hm s t a b := by simp [h5, hm, hz, dd, mul_div_cancel₀, ← ite_and, and_comm, sub_eq_add_neg, neg_ite, Fin.val_inj]
def word : ℕ → ℕ → RM B B | 0, _ => 1 | d + 1, x => ten (X 3) (.ofNat 3 x) * word d (x / 3)

lemma mixing {A} [NormedRing A] {T P C V : A} (h1 : ‖T‖ ≤ 11) (h2 : ‖P‖ ≤ 7) (h3 : ‖T * P - P‖ ≤ 1e-33) (h4 : ‖P * T - P‖ ≤ 1e-33)
    (h5 : ‖P * P - P‖ ≤ 7e-30) (h6 : ‖T ^ 5 - P‖ ≤ 0.39) (h7 : ‖T ^ 5 * C‖ ≤ 20000) (h8 : ‖C‖ ≤ 1e9)
    (h9 : ‖V * T ^ 5‖ ≤ 20000) (h0 : ‖V‖ ≤ 1e9) : ‖V * (T ^ 230 - P) * C‖ ≤ 5e-9 := by
  have this (n : ℕ) : ‖T ^ n * P - P‖ ≤ (11 ^ n - 1) * 1e-34 ∧ ‖P * T ^ n - P‖ ≤ (11 ^ n - 1) * 1e-34 := by
    induction n with
    --> ⊢ ‖T ^ 0 * P - P‖ ≤ (11 ^ 0 - 1) * 1e-34 ∧ ‖P * T ^ 0 - P‖ ≤ (11 ^ 0 - 1) * 1e-34
    | zero => simp
    | succ n ih =>
      --> ih : ‖T ^ n * P - P‖ ≤ (11 ^ n - 1) * 1e-34 ∧ ‖P * T ^ n - P‖ ≤ (11 ^ n - 1) * 1e-34
      --> ⊢ ‖T ^ (n + 1) * P - P‖ ≤ (11 ^ (n + 1) - 1) * 1e-34 ∧ ‖P * T ^ (n + 1) - P‖ ≤ (11 ^ (n + 1) - 1) * 1e-34
      grw [show T ^ (n + 1) * P - P = T * (T ^ n * P - P) + (T * P - P) by rw [pow_succ']; /-> ⊢ T * T ^ n * P - P = T * (T ^ n * P - P) + (T * P - P) -/ noncomm_ring,
        show P * T ^ (n + 1) - P = (P * T ^ n - P) * T + (P * T - P) by noncomm_ring, norm_add_le, norm_add_le, norm_mul_le, norm_mul_le, ih.1, ih.2, h1, h3, h4, pow_succ]
      --> ⊢ 11 * ((11 ^ n - 1) * 1e-34) + 1e-33 ≤ (11 ^ n * 11 - 1) * 1e-34 ∧ (11 ^ n - 1) * 1e-34 * 11 + 1e-33 ≤ (11 ^ n * 11 - 1) * 1e-34
      · constructor <;> linarith only
      --> ⊢ 0 ≤ (11 ^ n - 1) * 1e-34
      all_goals exact (norm_nonneg _).trans ih.1
  have ⟨a, b⟩ := this 5
  --> a : ‖T ^ 5 * P - P‖ ≤ (11 ^ 5 - 1) * 1e-34;  b : ‖P * T ^ 5 - P‖ ≤ (11 ^ 5 - 1) * 1e-34
  rw [pow_mul T 5 46]; generalize T ^ 5 = E at *
  --> E : A;  h6 : ‖E - P‖ ≤ 0.39;  h7 : ‖E * C‖ ≤ 20000;  h9 : ‖V * E‖ ≤ 20000
  --> a : ‖E * P - P‖ ≤ (11 ^ 5 - 1) * 1e-34;  b : ‖P * E - P‖ ≤ (11 ^ 5 - 1) * 1e-34
  --> ⊢ ‖V * (E ^ 46 - P) * C‖ ≤ 5e-9
  have c (n : ℕ) : ‖E ^ (n + 1) - P‖ ≤ 0.39 ^ (n + 1) + n * 1e-22 ∧ ‖P * E ^ (n + 1) - P‖ ≤ (n + 1) * 1e-24 ∨ 45 ≤ (n : ℝ) := by
    induction n with
    --> ⊢ ‖E ^ (0 + 1) - P‖ ≤ 0.39 ^ (0 + 1) + ↑0 * 1e-22 ∧ ‖P * E ^ (0 + 1) - P‖ ≤ (↑0 + 1) * 1e-24 ∨ 45 ≤ ↑0
    | zero => simp [h6]; grw [b]; /-> ⊢ (11 ^ 5 - 1) * 1e-34 ≤ 1e-24 ∨ 45 ≤ 0 -/ norm_num
    | succ n ih =>
      --> ih : ‖E ^ (n + 1) - P‖ ≤ 0.39 ^ (n + 1) + ↑n * 1e-22 ∧ ‖P * E ^ (n + 1) - P‖ ≤ (↑n + 1) * 1e-24 ∨ 45 ≤ ↑n
      --> ⊢ ‖E ^ (n + 1 + 1) - P‖ ≤ 0.39 ^ (n + 1 + 1) + ↑(n + 1) * 1e-22 ∧ ‖P * E ^ (n + 1 + 1) - P‖ ≤ (↑(n + 1) + 1) * 1e-24 ∨ 45 ≤ ↑(n + 1)
      push_cast; refine or_iff_not_imp_right.2 fun h => ?_
      --> h : ¬45 ≤ ↑n + 1
      --> ⊢ ‖E ^ (n + 1 + 1) - P‖ ≤ 0.39 ^ (n + 1 + 1) + (↑n + 1) * 1e-22 ∧ ‖P * E ^ (n + 1 + 1) - P‖ ≤ (↑n + 1 + 1) * 1e-24
      have ⟨x, y⟩ := ih.resolve_right (by linarith)
      --> x : ‖E ^ (n + 1) - P‖ ≤ 0.39 ^ (n + 1) + ↑n * 1e-22;  y : ‖P * E ^ (n + 1) - P‖ ≤ (↑n + 1) * 1e-24
      have := pow_le_one₀ (a := (0.39 : ℝ)) (n := n + 1) (by norm_num) (by norm_num)
      --> this : 0.39 ^ (n + 1) ≤ 1
      constructor
      --> ⊢ ‖E ^ (n + 1 + 1) - P‖ ≤ 0.39 ^ (n + 1 + 1) + (↑n + 1) * 1e-22
      · rw [pow_succ' E, pow_succ _ (n + 1)]; generalize E ^ (n + 1) = F at x y
        --> F : A;  x : ‖F - P‖ ≤ 0.39 ^ (n + 1) + ↑n * 1e-22;  y : ‖P * F - P‖ ≤ (↑n + 1) * 1e-24
        --> ⊢ ‖E * F - P‖ ≤ 0.39 ^ (n + 1) * 0.39 + (↑n + 1) * 1e-22
        grw [show E * F - P = (E - P) * (F - P) + (E * P - P) + (P * F - P) - (P * P - P) by noncomm_ring, norm_sub_le, norm_add₃_le, norm_mul_le, h6, x, y, a, h5]
        --> ⊢ 0.39 * (0.39 ^ (n + 1) + ↑n * 1e-22) + (11 ^ 5 - 1) * 1e-34 + (↑n + 1) * 1e-24 + 7e-30 ≤ …
        linarith only [n.cast_nonneg (α := ℝ)]
      --> ⊢ ‖P * E ^ (n + 1 + 1) - P‖ ≤ (↑n + 1 + 1) * 1e-24
      rw [pow_succ' E]; generalize E ^ (n + 1) = F at x y
      --> F : A;  x : ‖F - P‖ ≤ 0.39 ^ (n + 1) + ↑n * 1e-22;  y : ‖P * F - P‖ ≤ (↑n + 1) * 1e-24
      --> ⊢ ‖P * (E * F) - P‖ ≤ (↑n + 1 + 1) * 1e-24
      grw [show P * (E * F) - P = (P * E - P) * (F - P + P) + (P * F - P) by noncomm_ring, norm_add_le, norm_mul_le, norm_add_le, b, x, y, h2]; /-> ⊢ (11 ^ 5 - 1) * 1e-34 * (0.39 ^ (n + 1) + ↑n * 1e-22 + 7) + (↑n + 1) * 1e-24 ≤ (↑n + 1 + 1) * 1e-24 -/ linarith only [this, h]
  grw [pow_succ, pow_succ', show ∀ F, V * (E * F * E - P) * C = V * E * (F - P) * (E * C) + V * E * (P * E - P) * C + V * (E * P - P) * C by intro; /-> ⊢ V * (E * F✝ * E - P) * C = V * E * (F✝ - P) * (E * C) + V * E * (P * E - P) * C + V * (E * P - P) * C -/ noncomm_ring,
    norm_add₃_le, norm_mul₃_le, norm_mul₃_le (c := C), norm_mul₃_le, h7, h8, h9, h0, a, b, ((c 43).resolve_right (by norm_num)).1]; /-> ⊢ 20000 * (0.39 ^ (43 + 1) + ↑43 * 1e-22) * 20000 + 20000 * ((11 ^ 5 - 1) * 1e-34) * 1e9 + 1e9 * ((11 ^ 5 - 1) * 1e-34) * 1e9 ≤ 5e-9 -/ norm_num

variable [Fact Facts]
lemma sumS {p} [Decidable p] {f : ℕ → ℝ} (hk : k < 8) (h : ∀ j, ¬(p ∧ sz j + k = c) → f j = 0) :
    ∑ j ∈ range nb, f j = if p then ∑ e ∈ range (Numerics.count c k), f (Numerics.first c k + e) else 0 := by
  split_ifs with e
  swap
  --> e : ¬p  ⊢ ∑ j ∈ range nb, f j = 0
  · exact sum_eq_zero fun _ _ => h _ (e ·.1)
  --> e : p  ⊢ ∑ j ∈ range nb, f j = ∑ e ∈ range (Numerics.count c k), f (Numerics.first c k + e)
  rw [Numerics.count]; split_ifs with e
  --> e : c < 32  ⊢ ∑ j ∈ range nb, f j = ∑ i ∈ range (Numerics.count0 c k), f (Numerics.first c k + i)
  · have ⟨a, b⟩ := (fact% 17).1 c e k hk
    --> a : Numerics.first c k + Numerics.count c k ≤ nb
    --> b : ∀ j < nb, sz j + k ≠ c ∨ Numerics.first c k ≤ j ∧ j < Numerics.first c k + Numerics.count c k
    rw [Numerics.count, if_pos e] at a b
    --> a : Numerics.first c k + Numerics.count0 c k ≤ nb
    --> b : ∀ j < nb, sz j + k ≠ c ∨ Numerics.first c k ≤ j ∧ j < Numerics.first c k + Numerics.count0 c k
    rw [← sum_subset (s₁ := Ico (Numerics.first c k) (Numerics.first c k + Numerics.count0 c k)) (by intro; simp; /-> ⊢ Numerics.first c k ≤ x✝ → x✝ < Numerics.first c k + Numerics.count0 c k → x✝ < nb -/ omega)
      (fun j x y => h _ fun e => y (mem_Ico.2 ((b j (mem_range.1 x)).resolve_left (· e.2)))), sum_Ico_eq_sum_range]; /-> ⊢ ∑ k_1 ∈ range (Numerics.first c k + Numerics.count0 c k - Numerics.first c k), f (Numerics.first c k + k_1) = … -/ simp
  --> e : ¬c < 32  ⊢ ∑ j ∈ range nb, f j = ∑ i ∈ range 0, f (Numerics.first c k + i)
  · exact sum_eq_zero fun j hj => h _ fun e => by have := (fact% 17).2 j (mem_range.1 hj); /-> j : ℕ;  hj : j ∈ range nb;  e : p ∧ sz j + k = c;  this : sz j < 24  ⊢ False -/ omega
lemma gx_eq : gx k y x = ∑ j ∈ range nb, (if k < 3 ∧ x = up2 j y then gg x (up2 j y) + 0.5 else gg x (up2 j y)) * kx k j (y / 3 / 3) := by
  rw [gx]; symm; apply sumS (by grind [kq]); intro j h
  --> j : ℕ;  h : ¬(c2 x + kq k = c3 y ∧ sz j + kq k = c1 (y / 3 / 3))
  --> ⊢ (if k < 3 ∧ x = up2 j y then gg x (up2 j y) + 0.5 else gg x (up2 j y)) * kx k j (y / 3 / 3) = 0
  have : c2 (up2 j y) + c1 (y / 3 / 3) = sz j + c3 y := by simp [c3, c2, c1, up2]; /-> ⊢ sz j + y / 3 % 3 + y % 3 + (sz (y / 3 / 3 / 3) + y / 3 / 3 % 3) = sz j + (sz (y / 3 / 3 / 3) + y / 3 / 3 % 3 + y / 3 % 3 + y % 3) -/ omega
  simp only [gg, kx]; /-> ⊢ ((if k < 3 ∧ x = up2 j y then (if c2 x = c2 (up2 j y) then Numerics.gR (max x (up2 j y)) (min x (up2 j y)) else 0) + 0.5 else if c2 x = c2 (up2 j y) then Numerics.gR (max x (up2 j y)) (min x (up2 j y)) else 0) * if sz j + kq k = c1 (y / 3 / 3) then Numerics.kxR k j (y / 3 / 3) else 0) = 0 -/ grind
lemma k2_eq : k2 k l i y = ∑ j ∈ range nb, kx k i (3 * j + y % 3) * kx l j (y / 3) := by mask
lemma k3_eq : k3 k l m i y = ∑ j ∈ range nb, k2 k l i (up2 j y) * kx m j (y / 3 / 3) := by mask
lemma xgx_eq : xgx k x y = ∑ j ∈ range nb, kx k j (x / 3 / 3) * gx k y (up2 j x) := by mask
lemma hph_eq : hph k x y = ∑ j ∈ range nb, hp k x j * hp k y j := by
  rw [hph]; symm; apply sumS (by grind [kq]); intro j h
  --> j : ℕ;  h : ¬(c3 x = c3 y ∧ sz j + (kq k + 2) = c3 x)  ⊢ hp k x j * hp k y j = 0
  have this (x) (h : sz j + (kq k + 2) ≠ c3 x) : hp k x j = 0 := by simp (disch := omega) [hp, k3, show kq 3 = 1 from rfl, if_neg]
  clear * - h this; grind
lemma xx_eq : xx k x y = ∑ j ∈ range nb, kx k j x * kx k j y := by mask
lemma vdv_eq : vdv x y = ∑ j ∈ range nb, k2 3 3 j x * (dR j * k2 3 3 j y) := by mask
lemma w5_eq : w5 x l i = ∑ j ∈ range nb, k2 3 3 l (up2 j x) * w3 j (up3 i (x / 3 / 3)) := by mask
lemma ww_eq : ww x y i = ∑ j ∈ range nb, wm x j i * wm y j i := by mask

lemma psd (c) (hc : c < 6) (M : RM ι ι) (e : ι → ℕ) (h : ∀ i j, ¬e i < e j → form c (e i) (e j) = M i j)
    (hM : Mᵀ = M := by simp [Matrix.transpose_sum, Matrix.mul_assoc])
    (he : ∀ i j, e i < fsize c ∧ (e i = e j ↔ i = j) := by intro i j; simp [fsize, Prod.ext_iff, Fin.val_inj]; omega) (y) : 0 ≤ QF y M := by
  have a := fact% 14 c hc
  --> a : 2 * ∑ x ∈ range (fsize c), ∑ y ∈ range (x + 1), (form c x y - sos c x y - Numerics.slackR c ^ 2 * dd x y) ^ 2 ≤ Numerics.slackR c ^ 4
  generalize Numerics.slackR c = s at a
  --> s : ℝ
  --> a : 2 * ∑ x ∈ range (fsize c), ∑ y ∈ range (x + 1), (form c x y - sos c x y - s ^ 2 * dd x y) ^ 2 ≤ s ^ 4
  let R (x : ι × ι) := M x.1 x.2 - sos c (e x.1) (e x.2) - s ^ 2 * dd (e x.1) (e x.2)
  replace a : ∑ x, R x ^ 2 ≤ s ^ 4 := by
    trans 2 * ∑ x with e x.2 ≤ e x.1, R x ^ 2
    --> ⊢ ∑ x, R x ^ 2 ≤ 2 * ∑ x with e x.2 ≤ e x.1, R x ^ 2
    · rw [sum_filter, two_mul]; nth_rw 2 [← (Equiv.prodComm ..).sum_comp]
      --> ⊢ ∑ x, R x ^ 2 ≤ (∑ i, if e ((Equiv.prodComm ι ι) i).2 ≤ e ((Equiv.prodComm ι ι) i).1 then R ((Equiv.prodComm ι ι) i) ^ 2 else 0) + ∑ a, if e a.2 ≤ e a.1 then R a ^ 2 else 0
      rw [← sum_add_distrib]; gcongr with x
      --> x : ι × ι;  a✝ : x ∈ univ
      --> ⊢ R x ^ 2 ≤ (if e ((Equiv.prodComm ι ι) x).2 ≤ e ((Equiv.prodComm ι ι) x).1 then R ((Equiv.prodComm ι ι) x) ^ 2 else 0) + if e x.2 ≤ e x.1 then R x ^ 2 else 0
      have : R x.swap = R x := by simp [R, sos, dd, eq_comm, min_comm, mul_comm, ← congrFun₂ hM x.1]
      simp [this]; clear * -; /-> ⊢ R x ^ 2 ≤ (if e x.1 ≤ e x.2 then R x ^ 2 else 0) + if e x.2 ≤ e x.1 then R x ^ 2 else 0 -/ split_ifs <;> first | omega | simp [sq_nonneg]
    --> ⊢ 2 * ∑ x with e x.2 ≤ e x.1, R x ^ 2 ≤ s ^ 4
    grw [← a, sum_sigma']; gcongr _ * ?_
    --> ⊢ ∑ x with e x.2 ≤ e x.1, R x ^ 2 ≤ ∑ x ∈ (range (fsize c)).sigma fun x => range (x + 1), (form c x.fst x.snd - sos c x.fst x.snd - s ^ 2 * dd x.fst x.snd) ^ 2
    refine le_trans ?_ (sum_le_sum_of_subset_of_nonneg (s := image (fun x : ι × ι => ⟨e x.1, e x.2⟩) {x | e x.2 ≤ e x.1})
      (image_subset_iff.2 fun x => by simp [he x.1 x.1]) fun _ _ _ => sq_nonneg _)
    --> ⊢ ∑ x with e x.2 ≤ e x.1, R x ^ 2 ≤ ∑ i ∈ image (fun x => ⟨e x.1, e x.2⟩) {x | e x.2 ≤ e x.1}, (form c i.fst i.snd - sos c i.fst i.snd - s ^ 2 * dd i.fst i.snd) ^ 2
    rw [sum_image fun _ _ _ _ => by simp [he, Prod.ext_iff]]; /-> ⊢ ∑ x with e x.2 ≤ e x.1, R x ^ 2 ≤ ∑ x with e x.2 ≤ e x.1, (form c ⟨e x.1, e x.2⟩.fst ⟨e x.1, e x.2⟩.snd - sos c ⟨e x.1, e x.2⟩.fst ⟨e x.1, e x.2⟩.snd - s ^ 2 * dd ⟨e x.1, e x.2⟩.fst ⟨e x.1, e x.2⟩.snd) ^ 2 -/ exact sum_le_sum fun x hx => by rw [h _ _ (by simpa using hx)]
  have b : 0 ≤ ∑ i, ∑ j, sos c (e i) (e j) * (y i * y j) := by
    simp only [sos]; generalize Numerics.charge c = q, Numerics.rank c = r, Numerics.cholR c = F
    --> q r : ℕ → ℕ;  F : ℕ → ℕ → ℝ
    --> ⊢ 0 ≤ ∑ i, ∑ j, (if q (e i) = q (e j) then ∑ k ∈ range (min (r (e i)) (r (e j))), F (e i) k * F (e j) k else 0) * (y i * y j)
    have this (i) : range (univ.sup (r ∘ e)) ∩ range (r (e i)) = range (r (e i)) := by simp [show r (e i) ≤ _ from le_sup (f := r ∘ e) (mem_univ i)]
    trans ∑ x ∈ univ.image (q ∘ e) ×ˢ range (univ.sup (r ∘ e)), (∑ i, if q (e i) = x.1 then if x.2 ∈ range (r (e i)) then F (e i) x.2 * y i else 0 else 0) ^ 2
    --> ⊢ 0 ≤ ∑ x ∈ image (q ∘ e) univ ×ˢ range (univ.sup (r ∘ e)), (∑ i, if q (e i) = x.1 then if x.2 ∈ range (r (e i)) then F (e i) x.2 * y i else 0 else 0) ^ 2
    · positivity
    --> ⊢ ∑ x ∈ image (q ∘ e) univ ×ˢ range (univ.sup (r ∘ e)), (∑ i, if q (e i) = x.1 then if x.2 ∈ range (r (e i)) then F (e i) x.2 * y i else 0 else 0) ^ 2 ≤ …
    simp only [sq, sum_mul_sum, sum_comm (γ := ℕ × ℕ)]; gcongr with i _ j
    --> i : ι;  a✝¹ : i ∈ univ;  j : ι;  a✝ : j ∈ univ
    --> ⊢ (∑ x ∈ …, (if q (e i) = x.1 then … else 0) * if q (e j) = x.1 then if x.2 ∈ range (r (e j)) then F (e j) x.2 * y j else 0 else 0) ≤ …
    simp [sum_product, -mem_range, this, sum_mul, mul_mul_mul_comm, min_comm]
  have d := abs_le_of_sq_le_sq' (b := s ^ 2 * ∑ i, y i * y i) ((sum_mul_sq_le_sq_mul_sq univ R fun x => y x.1 * y x.2).trans (by
    --> ⊢ (∑ i, R i ^ 2) * ∑ i, (y i.1 * y i.2) ^ 2 ≤ (s ^ 2 * ∑ i, y i * y i) ^ 2
    grw [a]; simp only [Fintype.sum_prod_type, mul_pow, ← sum_mul_sum, ← sq]; linarith only)) (by simp only [← sq]; /-> ⊢ 0 ≤ s ^ 2 * ∑ x, y x ^ 2 -/ positivity)
  --> d : -(s ^ 2 * ∑ i, y i * y i) ≤ ∑ i, R i * (y i.1 * y i.2) ∧ ∑ i, R i * (y i.1 * y i.2) ≤ s ^ 2 * ∑ i, y i * y i
  simp [R, Fintype.sum_prod_type, sub_mul, dd, he, ← QF_eq, ← mul_sum] at d; /-> d : ∑ x, ∑ x_1, sos c (e x) (e x_1) * (y x * y x_1) ≤ (QF y) M ∧ (QF y) M ≤ s ^ 2 * ∑ i, y i * y i + s ^ 2 * ∑ i, y i * y i + ∑ x, ∑ x_1, sos c (e x) (e x_1) * (y x * y x_1) -/ linarith only [b, d]

lemma q0 : ∀ y, 0 ≤ QF y G := psd 1 (by simp) G e2 fun _ _ _ => by ent
lemma q2 (y) : QF y G + ∑ l : B, dR l * (X 3 *ᵥ up (X 3) *ᵥ y) l ^ 2 ≤ 7 * QF y 1 := by
  have := psd 2 (by simp) ((7 : ℝ) • 1 - G - (X 3 * up (X 3))ᵀ * (Matrix.diagonal (fun l : B => dR l) * (X 3 * up (X 3)))) e2 (fun _ _ _ => by ent; simp only [mul_comm]) (y := y)
  --> this : 0 ≤ (QF y) (7 • 1 - G - (X 3 * up (X 3))ᵀ * ((Matrix.diagonal fun l => dR ↑l) * (X 3 * up (X 3))))
  rw [map_sub, QF_conj, QF_eq (_ *ᵥ _)] at this; simp [Matrix.diagonal_apply, sq] at this ⊢; /-> this : ∑ x, dR ↑x * (((X 3 * up (X 3)) *ᵥ y) x * ((X 3 * up (X 3)) *ᵥ y) x) ≤ 7 * (QF y) 1 - (QF y) G  ⊢ (QF y) G + ∑ x, dR ↑x * (((X 3 * up (X 3)) *ᵥ y) x * ((X 3 * up (X 3)) *ᵥ y) x) ≤ 7 * (QF y) 1 -/ linarith
lemma rest : ∃ f : S → RM B (B × S), ∑ k, (f k)ᵀ * f k = 1 - ∑ k : Fin 4, (X k)ᵀ * X k ∧ ∀ y, ∑ k, QF (f k *ᵥ y) 1 ≤ 0.5 ^ 50 * QF y 1 := by
  have a (y) := psd 3 (by simp) (1 - ∑ k : Fin 4, (X k)ᵀ * X k) (fun x => 3 * x.1 + x.2) (fun _ _ _ => by ent) (y := y)
  --> a : ∀ (y : B × S → ℝ), 0 ≤ (QF y) (1 - ∑ k, (X ↑k)ᵀ * X ↑k)
  open MatrixOrder in
  obtain ⟨F, h⟩ := CStarAlgebra.nonneg_iff_eq_star_mul_self.1 (Matrix.PosSemidef.of_dotProduct_mulVec_nonneg (by simp [Matrix.IsHermitian, Matrix.transpose_sum]) a).nonneg
  --> F : Matrix (B × S) (B × S) ℝ;  h : 1 - ∑ k, (X ↑k)ᵀ * X ↑k = star F * F
  refine ⟨fun k => F.submatrix (·, k) id, (and_iff_left_of_imp fun h y => ?_).2 ?_⟩
  --> h : ∑ k, ((fun k => F.submatrix (fun x => (x, k)) id) k)ᵀ * (fun k => F.submatrix (fun x => (x, k)) id) k = 1 - ∑ k, (X ↑k)ᵀ * X ↑k
  --> y : B × S → ℝ
  --> ⊢ ∑ k, (QF ((fun k => F.submatrix (fun x => (x, k)) id) k *ᵥ y)) 1 ≤ 0.5 ^ 50 * (QF y) 1
  · have := psd 4 (by simp) (∑ k : Fin 4, (X k)ᵀ * X k - (1 - 0.5 ^ 50 : ℝ) • 1) (fun x => 3 * x.1 + x.2) (fun _ _ _ => by ent) (y := y)
    --> this : 0 ≤ (QF y) (∑ k, (X ↑k)ᵀ * X ↑k - (1 - 0.5 ^ 50) • 1)
    simp only [← QF_gram, ← map_sum, h, map_sub, map_smul, smul_eq_mul] at this ⊢; /-> this : 0 ≤ (QF y) (∑ k, (X ↑k)ᵀ * X ↑k) - (1 - 0.5 ^ 50) * (QF y) 1  ⊢ (QF y) 1 - (QF y) (∑ k, (X ↑k)ᵀ * X ↑k) ≤ 0.5 ^ 50 * (QF y) 1 -/ linarith only [this]
  --> ⊢ ∑ k, ((fun k => F.submatrix (fun x => (x, k)) id) k)ᵀ * (fun k => F.submatrix (fun x => (x, k)) id) k = 1 - ∑ k, (X ↑k)ᵀ * X ↑k
  · rw [h]; ext; /-> i✝ j✝ : B × S  ⊢ (∑ k, …) i✝ j✝ = (star F * F) i✝ j✝ -/ simp [Matrix.sum_apply, Matrix.mul_apply, Fintype.sum_prod_type_right]
def hop (k : ℕ) : RM B (B2 × S) := let f (k l m) := X k * up (X l) * up (up (X m)); (49 : ℝ) • f 3 3 k + (20 : ℝ) • f 3 k 3 - (29 : ℝ) • f k 3 3
def H : RM (B2 × S) (B2 × S) := .of fun x y => if x.1.1 = y.1.1 then hm x.1.2 x.2 y.1.2 y.2 else 0
lemma diss : ∀ y, 0 ≤ QF y ((10000 : ℝ) • (up G - eR • 1 - ∑ k : Fin 4, (up (up (X k)))ᵀ * ((G + (if k.1 < 3 then 0.5 else 0 : ℝ) • 1) * up (up (X k)))) +
    (10000 : ℝ) • H - ∑ k : S, (hop k)ᵀ * hop k) := by
  have : Hᵀ = H := by ext; /-> i✝ j✝ : B2 × S  ⊢ Hᵀ i✝ j✝ = H i✝ j✝ -/ simp [H, hm, hz, eq_comm, and_comm, add_comm]
  refine psd 0 (by simp) _ (fun x => 3 * e2 x.1 + x.2) (fun x y h => ?_) (by simp [Matrix.transpose_sum, Matrix.mul_assoc, this, up_T, -ite_smul])
  --> x y : B2 × S;  h : ¬3 * e2 x.1 + ↑x.2 < 3 * e2 y.1 + ↑y.2
  --> ⊢ form 0 (3 * e2 x.1 + ↑x.2) (3 * e2 y.1 + ↑y.2) = … x y
  have a (k j x) : hop k j x = hp k (3 * e2 x.1 + x.2) j := by simp only [hop, hp]; /-> ⊢ (49 • (X 3 * up (X 3) * up (up (X k))) + 20 • (X 3 * up (X k) * up (up (X 3))) - 29 • (X k * up (X 3) * up (up (X 3)))) j x = 49 * k3 3 3 k (↑j) (3 * e2 x.1 + ↑x.2) + 20 * k3 3 k 3 (↑j) (3 * e2 x.1 + ↑x.2) - 29 * k3 k 3 3 (↑j) (3 * e2 x.1 + ↑x.2) -/ ent
  rw [form, lmi, if_neg h]; ent; simp [a, h5_eq, ← mul_assoc (2000 : ℝ), H, Prod.ext_iff, Matrix.ite_apply, Matrix.one_apply, add_ite _ (gg _ _), ← ite_and]; /-> ⊢ (if x.1.1.1 = y.1.1.1 ∧ x.1.1.2 = y.1.1.2 then 2000 * 5 * hm x.1.2 x.2 y.1.2 y.2 else 0) = if x.1.1.1 = y.1.1.1 ∧ x.1.1.2 = y.1.1.2 then 10000 * hm x.1.2 x.2 y.1.2 y.2 else 0 -/ norm_num

open Matrix.Norms.Frobenius in
lemma mix : ∑ α, ∑ β, (gram (ten (X 3)) (lamR ·) α β - if α = β then 1 - 5e-9 else 0) ^ 2 ≤ 5e-9 ^ 2 := by
  have n (M : RM (B × B) (B × B)) : ‖M‖ ^ 2 = ∑ x : (B × B) × B × B, M x.1 x.2 ^ 2 := by
    rw [Fintype.sum_prod_type, M.frobenius_norm_def, ← Real.sqrt_eq_rpow, Real.sq_sqrt (by positivity)]; /-> ⊢ ∑ i, ∑ j, ‖M i j‖ ^ 2 = ∑ x, ∑ y, M (x, y).1 (x, y).2 ^ 2 -/ simp
  have le {M} {c : ℝ} (h0 : 0 ≤ c) (h : _ ≤ c ^ 2) := le_of_sq_le_sq ((n M).trans_le h) h0
  --> le : ∀ {M : RM (B × B) (B × B)} {c : ℝ}, 0 ≤ c → ∑ x, M x.1 x.2 ^ 2 ≤ c ^ 2 → ‖M‖ ≤ c
  have kk (U V : RM B B) : ∑ x : (B × B) × B × B, (U ⊗ₖ U) x.1 x.2 * (V ⊗ₖ V) x.1 x.2 = (∑ i, ∑ j, U j i * V j i) ^ 2 := by
    rw [sum_comm]; /-> ⊢ … = (∑ y, ∑ x, U y x * V y x) ^ 2 -/ simp [sq, sum_mul_sum, Fintype.sum_prod_type, mul_mul_mul_comm]
  have nk (U : RM B B) : ‖U ⊗ₖ U‖ ≤ ∑ i, ∑ j, U j i ^ 2 := le (by positivity) (by simp only [sq, kk, le_refl])
  obtain ⟨f1, f2, f3, f4, f5, f6, f7, f8, f9, f0, m⟩ := fact% 15
  --> f1 : ∑ x ∈ range 243, ∑ y ∈ range 243, (∑ i ∈ range nb, ww x y i) ^ 2 - 2 * ∑ x ∈ range 243, ∑ i ∈ range nb, ∑ l ∈ range nb, wm x l i * wm x l i * (muR l ^ 2 * rho i) + (∑ i ∈ range nb, (muR i ^ 2) ^ 2) * ∑ i ∈ range nb, rho i ^ 2 ≤ 0.15
  --> f2 : ∑ x ∈ range 243, ∑ i ∈ range nb, ∑ l ∈ range nb, (wm x l i * (muR i / lamR i)) ^ 2 ≤ 20000
  --> f3 : ∑ i ∈ range nb, (muR i / lamR i) ^ 2 ≤ 1000000000.0
  --> f4 : ∑ s ∈ range 3, ∑ l ∈ range nb, ∑ i ∈ range nb, km s l i ^ 2 ≤ 11
  --> f5 : (∑ i ∈ range nb, (muR i ^ 2) ^ 2) * ∑ i ∈ range nb, rho i ^ 2 ≤ 49
  --> f6 : |∑ i ∈ range nb, rho i * muR i ^ 2 - 1| ≤ 1e-30
  --> f7 : (∑ l ∈ range nb, ∑ i ∈ range nb, (∑ j ∈ range nb, ∑ s ∈ range 3, km s l j * km s i j * muR j ^ 2 - muR l ^ 2 * dd l i) ^ 2) * ∑ i ∈ range nb, rho i ^ 2 ≤ 1e-66
  --> f8 : (∑ i ∈ range nb, (muR i ^ 2) ^ 2) * ∑ l ∈ range nb, ∑ i ∈ range nb, (∑ j ∈ range nb, ∑ s ∈ range 3, rho j * (km s j l * km s j i) - rho l * dd l i) ^ 2 ≤ 1e-66
  --> f9 : (∑ x ∈ range 243, ∑ i ∈ range nb, ∑ l ∈ range nb, if sz l + 5 = sz i + wq x then (1 / muR l * wm x l i) ^ 2 else 0) ≤ 20000
  --> f0 : ∑ i ∈ range nb, (1 / muR i) ^ 2 ≤ 1000000000.0;  m : ∀ i < nb, muR i ≠ 0
  let D (f : ℕ → ℝ) := Matrix.diagonal (fun i : B => f i) ⊗ₖ Matrix.diagonal fun i : B => f i
  let U : (RM (B × B) (B × B))ˣ := .mkOfMulEqOne (D muR) (D (1 / muR ·)) (by simp [D, ← Matrix.mul_kronecker_mul, m])
  let cj (M : RM B B) : RM B B := .of fun l i => ratio l i * M l i
  have c (M) : U.1 * (M ⊗ₖ M) * U⁻¹.1 = cj M ⊗ₖ cj M := by ext; simp [U, Units.mkOfMulEqOne, D, cj, ratio, Matrix.diagonal_kronecker_diagonal]; /-> i✝ j✝ : B × B  ⊢ muR ↑i✝.1 * muR ↑i✝.2 * (M i✝.1 j✝.1 * M i✝.2 j✝.2) * ((muR ↑j✝.1)⁻¹ * (muR ↑j✝.2)⁻¹) = muR ↑i✝.1 / muR ↑j✝.1 * M i✝.1 j✝.1 * (muR ↑i✝.2 / muR ↑j✝.2 * M i✝.2 j✝.2) -/ ring
  have z (x l i) : ite (sz l + 5 = sz i + wq x) ((1 / muR l * wm x l i) ^ 2) 0 = _ := ite_eq_left_iff.2 (by simp +contextual [wm, w5])
  --> z : ∀ (x l i : ℕ), (if sz l + 5 = sz i + wq x then (1 / muR l * wm x l i) ^ 2 else 0) = (1 / muR l * wm x l i) ^ 2
  simp only [z] at f9
  --> f9 : ∑ i ∈ range 243, ∑ i_1 ∈ range nb, ∑ i_2 ∈ range nb, (1 / muR i_2 * wm i i_2 i_1) ^ 2 ≤ 20000
  unfold gram; generalize hT : ∑ s, ten (X 3) s ⊗ₖ ten (X 3) s = T
  --> T : Matrix (B × B) (B × B) ℝ
  --> hT : ∑ s, Matrix.kroneckerMap (fun x1 x2 => x1 * x2) (ten (X 3) s) (ten (X 3) s) = T
  --> ⊢ ∑ α, ∑ β, ((T ^ 230) (α.1, β.1) (α.2, β.2) / ((fun x => lamR ↑x) α.2 * (fun x => lamR ↑x) β.2) - if α = β then 1 - 5e-9 else 0) ^ 2 ≤ 5e-9 ^ 2
  have a (d) : T ^ d = ∑ x ∈ range (3 ^ d), word d x ⊗ₖ word d x := by
    induction d with
    --> ⊢ T ^ 0 = ∑ x ∈ range (3 ^ 0), Matrix.kroneckerMap (fun x1 x2 => x1 * x2) (word 0 x) (word 0 x)
    | zero => simp [word]
    --> ih : T ^ d = ∑ x ∈ range (3 ^ d), Matrix.kroneckerMap (fun x1 x2 => x1 * x2) (word d x) (word d x)
    --> ⊢ T ^ (d + 1) = ∑ x ∈ range (3 ^ (d + 1)), Matrix.kroneckerMap (fun x1 x2 => x1 * x2) (word (d + 1) x) (word (d + 1) x)
    | succ d ih => rw [pow_succ', ih, sum_cns, ← hT, sum_mul_sum]; /-> ⊢ ∑ i, ∑ j ∈ range (3 ^ d), Matrix.kroneckerMap (fun x1 x2 => x1 * x2) (ten (X 3) i) (ten (X 3) i) * Matrix.kroneckerMap (fun x1 x2 => x1 * x2) (word d j) (word d j) = ∑ s, ∑ σ ∈ range (3 ^ d), Matrix.kroneckerMap (fun x1 x2 => x1 * x2) (word (d + 1) (s ∷ σ)) (word (d + 1) (s ∷ σ)) -/ simp only [word, Fin.ofNat, cns_div, Matrix.mul_kronecker_mul]
  have b (x) (l i : B) : wm x l i = cj (word 5 x) l i := congrArg (ratio l i * ·) <| show w5 x l i = word 5 x l i by
    simp only [word, mul_one]; rw [← mul_assoc]; nth_rw 2 [← mul_assoc]; simp only [w5_eq, w3, up3, ten]; /-> ⊢ ∑ j ∈ range nb, k2 3 3 (↑l) (up2 j x) * k3 3 3 3 j (up2 (3 * ↑i + x / 3 / 3 / 3 / 3 % 3) (x / 3 / 3)) = (((Matrix.of fun j i => X 3 j (i, Fin.ofNat 3 x)) * Matrix.of fun j i => X 3 j (i, Fin.ofNat 3 (x / 3))) * (((Matrix.of fun j i => X 3 j (i, Fin.ofNat 3 (x / 3 / 3))) * Matrix.of fun j i => X 3 j (i, Fin.ofNat 3 (x / 3 / 3 / 3))) * Matrix.of fun j i => X 3 j (i, Fin.ofNat 3 (x / 3 / 3 / 3 / 3)))) l i -/ ent
  simp only [sum_range (n := nb), ww_eq, b] at f1 f2 f3 f4 f5 f6 f7 f8 f9 f0
  --> f1 : ∑ i ∈ range 243, ∑ i_1 ∈ range 243, (∑ x, ∑ x_1, cj (word 5 i) x_1 x * cj (word 5 i_1) x_1 x) ^ 2 - 2 * ∑ i ∈ range 243, ∑ x, ∑ x_1, cj (word 5 i) x_1 x * cj (word 5 i) x_1 x * (muR ↑x_1 ^ 2 * rho ↑x) + (∑ i, (muR ↑i ^ 2) ^ 2) * ∑ i, rho ↑i ^ 2 ≤ 0.15
  --> f2 : ∑ i ∈ range 243, ∑ x, ∑ x_1, (cj (word 5 i) x_1 x * (muR ↑x / lamR ↑x)) ^ 2 ≤ 20000
  --> f3 : ∑ i, (muR ↑i / lamR ↑i) ^ 2 ≤ 1000000000.0
  --> f4 : ∑ i ∈ range 3, ∑ i_1, ∑ i_2, km i ↑i_1 ↑i_2 ^ 2 ≤ 11
  --> f5 : (∑ i, (muR ↑i ^ 2) ^ 2) * ∑ i, rho ↑i ^ 2 ≤ 49;  f6 : |∑ i, rho ↑i * muR ↑i ^ 2 - 1| ≤ 1e-30
  --> f7 : (∑ i, ∑ i_1, (∑ i_2, ∑ s ∈ range 3, km s ↑i ↑i_2 * km s ↑i_1 ↑i_2 * muR ↑i_2 ^ 2 - muR ↑i ^ 2 * dd ↑i ↑i_1) ^ 2) * ∑ i, rho ↑i ^ 2 ≤ 1e-66
  --> f8 : (∑ i, (muR ↑i ^ 2) ^ 2) * ∑ i, ∑ i_1, (∑ i_2, ∑ s ∈ range 3, rho ↑i_2 * (km s ↑i_2 ↑i * km s ↑i_2 ↑i_1) - rho ↑i * dd ↑i ↑i_1) ^ 2 ≤ 1e-66
  --> f9 : ∑ i ∈ range 243, ∑ x, ∑ x_1, (1 / muR ↑x_1 * cj (word 5 i) x_1 x) ^ 2 ≤ 20000
  --> f0 : ∑ i, (1 / muR ↑i) ^ 2 ≤ 1000000000.0
  obtain ⟨T', e⟩ : ∃ T', U.1 * T * U⁻¹.1 = T' := ⟨_, rfl⟩
  replace a : T' ^ 5 = ∑ x ∈ range 243, cj (word 5 x) ⊗ₖ cj (word 5 x) := by simp only [← e, U.conj_pow, a, mul_sum, sum_mul, c]; /-> ⊢ ∑ i ∈ range (3 ^ 5), Matrix.kroneckerMap (fun x1 x2 => x1 * x2) (cj (word 5 i)) (cj (word 5 i)) = ∑ i ∈ range 243, Matrix.kroneckerMap (fun x1 x2 => x1 * x2) (cj (word 5 i)) (cj (word 5 i)) -/ rfl
  replace hT : ∑ s, cj (ten (X 3) s) ⊗ₖ cj (ten (X 3) s) = T' := by simp only [← e, ← hT, mul_sum, sum_mul, c]
  obtain ⟨W, hW⟩ : ∃ W : ℕ → RM B B, ∀ x, cj (word 5 x) = W x := ⟨_, fun _ => rfl⟩
  simp only [hW] at a f1 f2 f9
  --> a : T' ^ 5 = ∑ i ∈ range 243, Matrix.kroneckerMap (fun x1 x2 => x1 * x2) (W i) (W i)
  --> f1 : ∑ i ∈ range 243, ∑ i_1 ∈ range 243, (∑ x, ∑ x_1, W i x_1 x * W i_1 x_1 x) ^ 2 - 2 * ∑ i ∈ range 243, ∑ x, ∑ x_1, W i x_1 x * W i x_1 x * (muR ↑x_1 ^ 2 * rho ↑x) + … ≤ 0.15
  --> f2 : ∑ i ∈ range 243, ∑ x, ∑ x_1, (W i x_1 x * (muR ↑x / lamR ↑x)) ^ 2 ≤ 20000
  --> f9 : ∑ i ∈ range 243, ∑ x, ∑ x_1, (1 / muR ↑x_1 * W i x_1 x) ^ 2 ≤ 20000
  generalize range 243 = I at a f1 f2 f9
  --> I : Finset ℕ;  a : T' ^ 5 = ∑ i ∈ I, Matrix.kroneckerMap (fun x1 x2 => x1 * x2) (W i) (W i)
  --> f1 : ∑ i ∈ I, ∑ i_1 ∈ I, … - 2 * ∑ i ∈ I, … + … ≤ 0.15
  --> f2 : ∑ i ∈ I, ∑ x, ∑ x_1, (W i x_1 x * (muR ↑x / lamR ↑x)) ^ 2 ≤ 20000
  --> f9 : ∑ i ∈ I, ∑ x, ∑ x_1, (1 / muR ↑x_1 * W i x_1 x) ^ 2 ≤ 20000
  let P : RM (B × B) (B × B) := .of fun x y => if x.1 = x.2 then if y.1 = y.2 then muR x.1 ^ 2 * rho y.1 else 0 else 0
  have p : ∑ x : (B × B) × B × B, P x.1 x.2 ^ 2 = (∑ i : B, (muR i ^ 2) ^ 2) * ∑ i : B, rho i ^ 2 := by simp [P, Fintype.sum_prod_type, sum_mul_sum, mul_pow]
  have p' : ‖P‖ ≤ 7 := le (by simp) (by linarith only [p, f5])
  have d (f) (h : ∑ i : B, f i.1 ^ 2 ≤ 1000000000.0) : ‖D f‖ ≤ 1e9 := (nk _).trans (le_trans (by simp [Matrix.diagonal_apply]) (h.trans (by norm_num)))
  refine le_trans (le_of_eq ?_) (pow_le_pow_left₀ (norm_nonneg _) (mixing (T := T')
    ?_ p' (le (by norm_num) (le_trans ?_ (f7.trans (by norm_num)))) (le (by norm_num) (le_trans ?_ (f8.trans (by norm_num)))) ?_
    (le (by norm_num) (le_trans ?_ (f1.trans (by norm_num)))) ?_ (d (fun i => muR i / lamR i) f3) ?_ (d (1 / muR ·) f0)) 2)
  --> ⊢ … = ‖(D fun x => 1 / muR x) * (T' ^ 230 - P) * D fun i => muR i / lamR i‖ ^ 2
  · rw [n, ← Fintype.sum_prod_type', ← e, U.conj_pow]; generalize T ^ 230 = F; refine Fintype.sum_equiv (.prodProdProdComm ..) _ _ fun ⟨⟨i, j⟩, k, l⟩ => ?_
    --> F : Matrix (B × B) (B × B) ℝ;  x✝ : (B × B) × B × B;  i j k l : B
    --> ⊢ (F (((i, j), k, l).1.1, ((i, j), k, l).2.1) (((i, j), k, l).1.2, ((i, j), k, l).2.2) / ((fun x => lamR ↑x) ((i, j), k, l).1.2 * (fun x => lamR ↑x) ((i, j), k, l).2.2) - if ((i, j), k, l).1 = ((i, j), k, l).2 then 1 - 5e-9 else 0) ^ 2 = ((D fun x => 1 / muR x) * (↑U * F * ↑U⁻¹ - P) * D fun i => muR i / lamR i) ((Equiv.prodProdProdComm B B B B) ((i, j), k, l)).1 ((Equiv.prodProdProdComm B B B B) ((i, j), k, l)).2 ^ 2
    have := ((fact% 16).2.2.1 l l.2).1; have := m i i.2; have := m j j.2; have := m k k.2; have := m l l.2
    --> this✝³ : 0 < lamR ↑l;  this✝² : muR ↑i ≠ 0;  this✝¹ : muR ↑j ≠ 0;  this✝ : muR ↑k ≠ 0
    --> this : muR ↑l ≠ 0
    congr 1; simp +contextual [Matrix.diagonal_kronecker_diagonal, U, Units.mkOfMulEqOne, D, P, rho, sub_mul, mul_sub, ite_and]; field_simp; /-> ⊢ (F (i, k) (j, l) / lamR ↑j - lamR ↑l * if i = k then if j = l then 1 - 5e-9 else 0 else 0) = F (i, k) (j, l) / lamR ↑j - lamR ↑l * if i = k then if j = l then 0.999999995 else 0 else 0 -/ norm_num
  --> ⊢ ‖T'‖ ≤ 11
  · grw [← hT, norm_sum_le, ← f4, sum_range]; gcongr; grw [nk, sum_comm]; /-> i : S;  a✝ : i ∈ univ  ⊢ ∑ y, ∑ x, cj (ten (X 3) i) y x ^ 2 ≤ ∑ i_1, ∑ i_2, km ↑i ↑i_1 ↑i_2 ^ 2 -/ rfl
  --> ⊢ ∑ x, (T' * P - P) x.1 x.2 ^ 2 ≤ (∑ i, ∑ i_1, (∑ i_2, ∑ s ∈ range 3, km s ↑i ↑i_2 * km s ↑i_1 ↑i_2 * muR ↑i_2 ^ 2 - muR ↑i ^ 2 * dd ↑i ↑i_1) ^ 2) * ∑ i, rho ↑i ^ 2
  · simp only [sum_mul _ _ (Finset.sum ..), Fintype.sum_prod_type]; simp only [mul_sum _ _ (_ ^ 2), ← mul_pow, sub_mul]; gcongr with i _ j _ k
    --> i : B;  a✝² : i ∈ univ;  j : B;  a✝¹ : j ∈ univ;  k : B;  a✝ : k ∈ univ
    --> ⊢ ∑ y, (T' * P - P) (i, j) (k, y) ^ 2 ≤ ((∑ i_1, ∑ s ∈ range 3, km s ↑i ↑i_1 * km s ↑j ↑i_1 * muR ↑i_1 ^ 2) * rho ↑k - muR ↑i ^ 2 * dd ↑i ↑j * rho ↑k) ^ 2
    rw [Fintype.sum_eq_single k fun _ h => by simp [P, Matrix.mul_apply, h.symm]]; simp only [P, ← hT, ten, cj, km]; ent; /-> ⊢ (∑ x, (∑ x_1, ratio ↑i ↑x * kx 3 (↑i) (3 * ↑x + ↑x_1) * (ratio ↑j ↑x * kx 3 (↑j) (3 * ↑x + ↑x_1))) * (muR ↑x ^ 2 * rho ↑k) - if i = j then muR ↑i ^ 2 * rho ↑k else 0) ^ 2 ≤ ((∑ i_1, ∑ i_2, ratio ↑i ↑i_1 * kx 3 (↑i) (3 * ↑i_1 + ↑i_2) * (ratio ↑j ↑i_1 * kx 3 (↑j) (3 * ↑i_1 + ↑i_2)) * muR ↑i_1 ^ 2) * rho ↑k - if i = j then muR ↑i ^ 2 * rho ↑k else 0) ^ 2 -/ simp only [sum_mul, mul_assoc, le_refl]
  --> ⊢ ∑ x, (P * T' - P) x.1 x.2 ^ 2 ≤ (∑ i, (muR ↑i ^ 2) ^ 2) * ∑ i, ∑ i_1, (∑ i_2, ∑ s ∈ range 3, rho ↑i_2 * (km s ↑i_2 ↑i * km s ↑i_2 ↑i_1) - rho ↑i * dd ↑i ↑i_1) ^ 2
  · simp only [P, ← hT, ten, cj, km, sum_mul _ _ (Finset.sum ..)]; simp only [mul_sum _ _ (_ ^ 2), ← mul_pow, mul_sub]; ent; simp [ite_sub_ite, mul_sum, mul_assoc]
  --> ⊢ ‖P * P - P‖ ≤ 7e-30
  · grw [show P * P - P = (∑ i : B, rho i * muR i ^ 2 - 1) • P by
      ext; simp [P, Matrix.mul_apply, Fintype.sum_prod_type, sub_mul, sum_mul]; split_ifs <;> simp; congr! 1; ring, norm_smul_le, p', Real.norm_eq_abs, f6]; /-> ⊢ 1e-30 * 7 ≤ 7e-30 -/ norm_num
  --> ⊢ ∑ x, (T' ^ 5 - P) x.1 x.2 ^ 2 ≤ ∑ i ∈ I, ∑ i_1 ∈ I, (∑ x, ∑ x_1, W i x_1 x * W i_1 x_1 x) ^ 2 - 2 * ∑ i ∈ I, ∑ x, ∑ x_1, W i x_1 x * W i x_1 x * (muR ↑x_1 ^ 2 * rho ↑x) + (∑ i, (muR ↑i ^ 2) ^ 2) * ∑ i, rho ↑i ^ 2
  · simp only [Matrix.sub_apply, sub_sq, sum_add_distrib, sum_sub_distrib, p, a, Matrix.sum_apply, sq (I.sum _), sum_mul_sum I, mul_assoc (2 : ℝ), ← mul_sum _ _ (2 : ℝ), sum_mul I _ (P _ _),
      sum_comm (s := univ) (t := I), kk]
    --> ⊢ ∑ x ∈ I, ∑ x_1 ∈ I, (∑ i, ∑ j, W x j i * W x_1 j i) ^ 2 - 2 * ∑ y ∈ I, ∑ x, Matrix.kroneckerMap (fun x1 x2 => x1 * x2) (W y) (W y) x.1 x.2 * P x.1 x.2 + … ≤ ∑ i ∈ I, ∑ i_1 ∈ I, (∑ x, ∑ x_1, W i x_1 x * W i_1 x_1 x) ^ 2 - 2 * ∑ i ∈ I, ∑ x, ∑ x_1, W i x_1 x * W i x_1 x * (muR ↑x_1 ^ 2 * rho ↑x) + (∑ i, (muR ↑i ^ 2) ^ 2) * ∑ i, rho ↑i ^ 2
    simp [P, Fintype.sum_prod_type_right]
  --> ⊢ ‖T' ^ 5 * D fun i => muR i / lamR i‖ ≤ 20000
  · grw [a, sum_mul, norm_sum_le, ← f2]; gcongr; grw [← Matrix.mul_kronecker_mul, nk]; /-> i : ℕ;  a✝ : i ∈ I  ⊢ ∑ i_1, ∑ j, (W i * Matrix.diagonal fun i => (fun i => muR i / lamR i) ↑i) j i_1 ^ 2 ≤ ∑ x, ∑ x_1, (W i x_1 x * (muR ↑x / lamR ↑x)) ^ 2 -/ simp
  --> ⊢ ‖(D fun x => 1 / muR x) * T' ^ 5‖ ≤ 20000
  · grw [a, mul_sum, norm_sum_le, ← f9]; gcongr; grw [← Matrix.mul_kronecker_mul, nk]; /-> i : ℕ;  a✝ : i ∈ I  ⊢ ∑ i_1, ∑ j, ((Matrix.diagonal fun i => (fun x => 1 / muR x) ↑i) * W i) j i_1 ^ 2 ≤ ∑ x, ∑ x_1, (1 / muR ↑x_1 * W i x_1 x) ^ 2 -/ simp

instance : Nonempty B := ⟨0, (fact% 16).1⟩
theorem coarse : ∃ C : Coarse B, C.e = ec := by
  obtain ⟨f, f1, f2⟩ := rest
  --> f : S → RM B (B × S);  f1 : ∑ k, (f k)ᵀ * f k = 1 - ∑ k, (X ↑k)ᵀ * X ↑k
  --> f2 : ∀ (y : B × S → ℝ), ∑ k, (QF (f k *ᵥ y)) 1 ≤ 0.5 ^ 50 * (QF y) 1
  obtain ⟨-, a1, a2, a3, a4, a5, a6, a7⟩ := fact% 16
  --> a1 : |ec| ≤ 1;  a2 : ∀ i < nb, 0 < lamR i ∧ 0 < dR i;  a3 : ∑ i ∈ range nb, lamR i ^ 2 ≤ 1.0000001
  --> a4 : ∑ i ∈ range nb, lamR i ^ 2 / dR i ≤ 1 / 6.976
  --> a5 : ∑ l ∈ range nb, ∑ i ∈ range nb, ∑ s ∈ range 3, ∑ t ∈ range 3, (lamR l * rs s t l i) ^ 2 ≤ 6e-10
  --> a6 : ∑ l ∈ range nb, ∑ s ∈ range 3, ∑ j ∈ range nb, (lamR l * ka s l j) ^ 2 ≤ 1.02
  --> a7 : ∑ l ∈ range nb, ∑ s ∈ range 3, ∑ j ∈ range nb, (lamR l * kc s l j) ^ 2 ≤ 1.02
  simp only [sum_range] at a3 a4 a5 a6 a7
  --> a3 : ∑ i, lamR ↑i ^ 2 ≤ 1.0000001;  a4 : ∑ i, lamR ↑i ^ 2 / dR ↑i ≤ 1 / 6.976
  --> a5 : ∑ i, ∑ i_1, ∑ i_2, ∑ i_3, (lamR ↑i * rs ↑i_2 ↑i_3 ↑i ↑i_1) ^ 2 ≤ 6e-10
  --> a6 : ∑ i, ∑ i_1, ∑ i_2, (lamR ↑i * ka ↑i_1 ↑i ↑i_2) ^ 2 ≤ 1.02
  --> a7 : ∑ i, ∑ i_1, ∑ i_2, (lamR ↑i * kc ↑i_1 ↑i ↑i_2) ^ 2 ≤ 1.02
  have n (y) : n3 y = QF (u2 y) 1 := by simp [QF_one, n3, u2, Fintype.sum_prod_type]
  refine ⟨⟨ten (X 3), fun s => .of fun l i => kc s l i, fun k => ten (X k), 3, fun k => ten (f k), fun y => QF (u2 y) G, ec, (lamR ·), (dR ·), a1, fun y y' => ?_,
    ⟨fun x y => G ((x.1, x.2.1), x.2.2) ((y.1, y.2.1), y.2.2), by simp [QF_eq, u2, Fintype.sum_prod_type]⟩, fun _ => q0 _,
    fun y => by simpa only [n, ap_ten, up_vec, u2] using q2 (u2 y), fun y => ?_, fun i => a2 i i.2, by linarith only [a3], a4, fun y => ?_, mix, ?_,
    a6.trans (by norm_num), a7.trans (by norm_num)⟩, rfl⟩
  --> y y' : B → S → ℝ
  --> ⊢ ∑ j, ap (ten (X 3)) y j * ap (ten (X 3)) y' j + ∑ k, ∑ j, ap (ten (X ↑k)) y j * ap (ten (X ↑k)) y' j + ∑ k, ∑ j, ap (ten (f k)) y j * ap (ten (f k)) y' j = ∑ i, ∑ s, y i s * y' i s
  · have := congrArg (fun M => (fun x => y x.1 x.2) ⬝ᵥ M *ᵥ fun x => y' x.1 x.2) f1
    --> this : ((fun x => y x.1 x.2) ⬝ᵥ (∑ k, (f k)ᵀ * f k) *ᵥ fun x => y' x.1 x.2) = (fun x => y x.1 x.2) ⬝ᵥ (1 - ∑ k, (X ↑k)ᵀ * X ↑k) *ᵥ fun x => y' x.1 x.2
    simp only [Matrix.sub_mulVec, Matrix.sum_mulVec, ← Matrix.mulVec_mulVec, dotProduct_sub, dotProduct_sum, Matrix.dotProduct_mulVec _ _ᵀ, Matrix.vecMul_transpose] at this
    --> this : (∑ x, (f x *ᵥ fun x => y x.1 x.2) ⬝ᵥ f x *ᵥ fun x => y' x.1 x.2) = ((fun x => y x.1 x.2) ⬝ᵥ 1 *ᵥ fun x => y' x.1 x.2) - ∑ x, (X ↑x *ᵥ fun x => y x.1 x.2) ⬝ᵥ X ↑x *ᵥ fun x => y' x.1 x.2
    simp [ap_ten, dotProduct, Fin.sum_univ_castSucc (n := 3), Fintype.sum_prod_type] at this ⊢; linarith only [this]
  --> y : B → S → S → S → ℝ
  --> ⊢ (QF (u2 (st (ten (X 3)) y))) G + ∑ k, ((QF (u2 (st (ten (X ↑k)) y))) G + 0.5 * n3 (st (ten (X ↑k)) y)) + ∑ k, ((QF (u2 (st (ten (f k)) y))) G + n3 (st (ten (f k)) y)) + ∑ k, ∑ j, (∑ x, tap x * st3 (hist (ten (X 3)) (ten (X ↑k)) ↑x) y j) ^ 2 + ec * ∑ i, ∑ s, ∑ t, ∑ r, y i s t r ^ 2 ≤ ∑ r, (QF (u2 fun i s t => y i s t r)) G + ∑ i, ∑ s, ∑ t, ∑ r, y i s t r * ∑ t', ∑ r', hm t r t' r' * y i s t' r'
  · have s (X) : u2 (st (ten X) y) = up (up X) *ᵥ u3 y := by ext; /-> x✝ : B2  ⊢ u2 (st (ten X) y) x✝ = (up (up X) *ᵥ u3 y) x✝ -/ simp only [u2, st, ap_ten, up_vec, u3]
    have a : ∑ k, QF (up (up (f k)) *ᵥ u3 y) 1 ≤ 0.5 ^ 50 * QF (u3 y) 1 := by
      simp only [QF_one, up_vec, Fintype.sum_prod_type_right] at f2 ⊢
      --> f2 : ∀ (y : B × S → ℝ), ∑ x, ∑ i, (f x *ᵥ y) i ^ 2 ≤ 0.5 ^ 50 * ∑ y_1, ∑ x, y (x, y_1) ^ 2
      --> ⊢ ∑ x, ∑ x_1, ∑ x_2, ∑ x_3, (f x *ᵥ fun j => u3 y ((j, x_2), x_1)) x_3 ^ 2 ≤ 0.5 ^ 50 * ∑ x, ∑ x_1, ∑ y_1, ∑ x_2, u3 y (((x_2, y_1), x_1), x) ^ 2
      rw [← sum_comm_cycle, mul_sum]; gcongr; rw [mul_sum]; gcongr; /-> s : ∀ (X : RM B (B × S)), u2 (st (ten X) y✝) = up (up X) *ᵥ u3 y✝;  x : S;  a✝¹ : x ∈ univ;  y : S;  a✝ : y ∈ univ  ⊢ ∑ z, ∑ x_1, (f z *ᵥ fun j => u3 y✝ ((j, y), x)) x_1 ^ 2 ≤ 0.5 ^ 50 * ∑ y_1, ∑ x_1, u3 y✝ (((x_1, y_1), y), x) ^ 2 -/ apply f2
    have b (y) : QF y G ≤ 7 * QF y 1 := le_of_add_le_of_nonneg_left (q2 y) (sum_nonneg fun l _ => mul_nonneg (a2 l l.2).2.le (sq_nonneg _))
    have c (k j) : ∑ x, tap x * st3 (hist (ten (X 3)) (ten (X k)) x) y j = (hop k *ᵥ u3 y) j / 100 := by
      simp [Fin.sum_univ_three, tap, st3, st, hist, ap_ten, hop, Matrix.sub_mulVec, Matrix.add_mulVec, Matrix.smul_mulVec, ← Matrix.mulVec_mulVec, up_vec, u3]; ring
    have d := diss (u3 y)
    --> d : 0 ≤ (QF (u3 y)) (10000 • (up G - eR • 1 - ∑ k, (up (up (X ↑k)))ᵀ * ((G + (if ↑k < 3 then 0.5 else 0) • 1) * up (up (X ↑k)))) + 10000 • H - ∑ k, (hop ↑k)ᵀ * hop ↑k)
    have e : QF (u3 y) 1 = ∑ i, ∑ s, ∑ t, ∑ r, y i s t r ^ 2 ∧ QF (u3 y) H = ∑ i, ∑ s, ∑ t, ∑ r, y i s t r * ∑ t', ∑ r', hm t r t' r' * y i s t' r' := by
      rw [QF_one]; /-> ⊢ ∑ i, u3 y i ^ 2 = ∑ i, ∑ s, ∑ t, ∑ r, y i s t r ^ 2 ∧ … -/ simp [QF_eq, H, u3, Fintype.sum_prod_type, ite_and, mul_sum, mul_left_comm]
    have g : QF (u3 y) (up G) = ∑ r, QF (u2 (y · · · r)) G := QF_up ..
    simp only [map_sub, map_add, map_smul, map_sum, QF_conj] at d; simp [QF_gram, Fin.sum_univ_succ] at d
    --> d : (QF (hop 0 *ᵥ u3 y)) 1 + ((QF (hop 1 *ᵥ u3 y)) 1 + (QF (hop 2 *ᵥ u3 y)) 1) ≤ 10000 * ((QF (u3 y)) (up G) - eR * (QF (u3 y)) 1 - ((QF (up (up (X 0)) *ᵥ u3 y)) G + 0.5 * (QF (up (up (X 0)) *ᵥ u3 y)) 1 + ((QF (up (up (X 1)) *ᵥ u3 y)) G + 0.5 * (QF (up (up (X 1)) *ᵥ u3 y)) 1 + ((QF (up (up (X 2)) *ᵥ u3 y)) G + 0.5 * (QF (up (up (X 2)) *ᵥ u3 y)) 1 + (QF (up (up (X 3)) *ᵥ u3 y)) G)))) + 10000 * (QF (u3 y)) H
    simp only [← e.1, ← e.2, ← g, n, s, c, div_pow, ← sum_div, ← QF_one (hop _ *ᵥ _)]; simp [Fin.sum_univ_three, ec] at a ⊢
    --> a : (QF (up (up (f 0)) *ᵥ u3 y)) 1 + (QF (up (up (f 1)) *ᵥ u3 y)) 1 + (QF (up (up (f 2)) *ᵥ u3 y)) 1 ≤ 0.5 ^ 50 * (QF (u3 y)) 1
    --> ⊢ (long)
    replace b (k) := b (up (up (f k)) *ᵥ u3 y)
    --> b : ∀ (k : S), (QF (up (up (f k)) *ᵥ u3 y)) G ≤ 7 * (QF (up (up (f k)) *ᵥ u3 y)) 1  ⊢ (long)
    linarith only [a, d, b 0, b 1, b 2]
  --> y : B → S → ℝ
  --> ⊢ ∑ j, ap (fun s => Matrix.of fun j l => lamR ↑l * ten (X 3) s l j / lamR ↑j) y j ^ 2 ≤ (1 + 1e-7) ^ 2 * ∑ i, ∑ s, y i s ^ 2
  · let R : RM B (B × S) := .of fun j x => lamR x.1 * X 3 x.1 (j, x.2) / lamR j
    have := psd 5 (by simp) ((1 + 0.5 ^ 24 : ℝ) • 1 - Rᵀ * R) (fun x => 3 * x.1 + x.2) (fun _ _ _ => by unfold R; ent) (y := fun x => y x.1 x.2)
    --> this : 0 ≤ (QF fun x => y x.1 x.2) ((1 + 0.5 ^ 24) • 1 - Rᵀ * R)
    simp [QF_gram, QF_one, ← ap_ten, Fintype.sum_prod_type] at this
    --> this : ∑ i, ap (ten R) y i ^ 2 ≤ (1 + 0.5 ^ 24) * ∑ x, ∑ x_1, y x x_1 ^ 2
    exact this.trans (by gcongr; /-> ⊢ 1 + 0.5 ^ 24 ≤ (1 + 1e-7) ^ 2 -/ norm_num)
  --> ⊢ ∑ α, ∑ σ, (lamR ↑α.1 * cres (ten (X 3)) (fun s => Matrix.of fun l i => kc ↑s ↑l ↑i) ec σ.1 σ.2 α.1 α.2) ^ 2 ≤ 5e-6 ^ 2
  have this (s t : S) (l i : B) : cres (ten (X 3)) (fun s => .of fun l i => kc s l i) ec s t l i = rs s t l i / 5 := by
    simp only [cres, rs, ten]; ent; simp only [h5_eq, mul_assoc, ← mul_sum]; ring
  simp only [this, ← mul_div_assoc, div_pow, ← sum_div, Fintype.sum_prod_type]; /-> ⊢ (∑ x, ∑ x_1, ∑ x_2, ∑ x_3, (lamR ↑x * rs ↑x_2 ↑x_3 ↑x ↑x_1) ^ 2) / 5 ^ 2 ≤ 5e-6 ^ 2 -/ linarith only [a5]
end Cert

end Sg
end
end

section -- G.Value

set_option maxHeartbeats 400000
set_option synthInstance.maxHeartbeats 200000
set_option autoImplicit false
set_option maxSynthPendingDepth 3
noncomputable section
namespace Sg
open Finset Function
open scoped ComplexInnerProductSpace ComplexConjugate

variable {L : ℕ} [NeZero L] {M : ℕ} {ψ φ : Vec (ZMod L)} {e ω Δ : ℝ}

def ofR (f : (ZMod L → S) → ℝ) : Vec (ZMod L) := Vec.mk fun s => f s

lemma ev_energy (h : 1 < L) (ψ : Vec (ZMod L)) :
    ev (HL L) ψ = Problem.energy L (fun s => (ψ s).re) + Problem.energy L fun s => (ψ s).im := by
  have := Fact.mk h
  --> this : Fact (1 < L)
  simp only [HL, Ham, ev_sum, Problem.energy, ← sum_add_distrib, bond_eq]
  --> ⊢ ∑ i, ev (hh i (i + 1)) ψ = ∑ x, ∑ x_1, ∑ x_2, ∑ x_3, ((↑ψ x_1).re * hm (x_1 x) (x_1 (x + 1)) x_2 x_3 * (↑ψ (update (update x_1 x x_2) (x + 1) x_3)).re + (↑ψ x_1).im * hm (x_1 x) (x_1 (x + 1)) x_2 x_3 * (↑ψ (update (update x_1 x x_2) (x + 1) x_3)).im)
  refine sum_congr rfl fun x _ => ?_
  --> x : ZMod L;  x✝ : x ∈ univ  ⊢ ev (hh x (x + 1)) ψ = …
  simp only [ev, Vec.inner_eq, hh_apply (show x ≠ x + 1 by simp), inner_sum, Complex.re_sum]
  --> ⊢ ∑ x_1, ∑ x_2, ∑ i, ⟪↑ψ x_1, ↑(hm (x_1 x) (x_1 (x + 1)) x_2 i) * ↑ψ (update (update x_1 x x_2) (x + 1) i)⟫.re = …
  congr! 3; simp; ring
lemma ev_ofR (h : 1 < L) (f) : Problem.energy L f = ev (HL L) (ofR f) := by
  simp [ev_energy h, ofR]; /-> ⊢ (Problem.energy L fun s => 0) = 0 -/ simp [Problem.energy]
lemma norm_ofR (f : (ZMod L → S) → ℝ) : ∑ s, f s ^ 2 = ‖ofR f‖ ^ 2 := by simp [Vec.norm_sq, ofR]
lemma chg_nat : Chg M ψ ↔ ∀ s, ψ s ≠ 0 → ∑ x, (s x).1 = L + M := by
  simp only [chg_iff, ZMod.card, ← Nat.cast_add, Nat.cast_inj]

lemma lowest_bounds (h : 1 < L) (h1 : Chg M ψ) (h0 : ψ ≠ 0) (h2 : Eig (HL L) ω ψ)
    (h3 : ∀ ψ, Chg M ψ → e * ‖ψ‖ ^ 2 ≤ ev (HL L) ψ) : e ≤ Problem.lowest L M ∧ Problem.lowest L M ≤ ω := by
  unfold Problem.lowest
  --> ⊢ e ≤ sInf (Problem.energy L '' {ψ | ∑ s, ψ s ^ 2 = 1 ∧ ∀ (s : ZMod L → Fin 3), ψ s ≠ 0 → ∑ x, ↑(s x) = L + M}) ∧ sInf (Problem.energy L '' {ψ | ∑ s, ψ s ^ 2 = 1 ∧ ∀ (s : ZMod L → Fin 3), ψ s ≠ 0 → ∑ x, ↑(s x) = L + M}) ≤ ω
  set X := Problem.energy L '' {ψ | ∑ s, ψ s ^ 2 = 1 ∧ ∀ s, ψ s ≠ 0 → ∑ x, (s x).val = L + M}
  --> ⊢ e ≤ sInf X ∧ sInf X ≤ ω
  have h4 : e ∈ lowerBounds X := by
    rintro _ ⟨f, ⟨a, b⟩, rfl⟩
    --> f : (ZMod L → Fin 3) → ℝ;  a : ∑ s, f s ^ 2 = 1
    --> b : ∀ (s : ZMod L → Fin 3), f s ≠ 0 → ∑ x, ↑(s x) = L + M  ⊢ e ≤ Problem.energy L f
    simpa [← norm_ofR, a, ← ev_ofR h] using h3 (ofR f) (chg_nat.2 (by simpa [ofR] using b))
  have h5 (c) (hc : c ∈ lowerBounds X) : c ≤ ω := by
    have (f : (ZMod L → S) → ℝ) (hf : ∀ s, ψ s = 0 → f s = 0) : c * ∑ s, f s ^ 2 ≤ Problem.energy L f := by
      rw [norm_ofR, ev_ofR h]
      --> ⊢ c * ‖ofR f‖ ^ 2 ≤ ev (HL L) (ofR f)
      by_cases h0 : ofR f = 0
      --> h0 : ofR f = 0
      · simp [h0, ev]
      --> h0 : ¬ofR f = 0
      have e : ofR (‖ofR f‖⁻¹ • f) = (‖ofR f‖⁻¹ : ℂ) • ofR f := by generalize ‖ofR f‖ = r; ext; /-> r : ℝ;  s✝ : ZMod L → S  ⊢ ↑(ofR (r⁻¹ • f)) s✝ = ↑((↑r)⁻¹ • ofR f) s✝ -/ simp [ofR]
      have := hc ⟨‖ofR f‖⁻¹ • f, ⟨by rw [norm_ofR, e]; /-> ⊢ ‖(↑‖ofR f‖)⁻¹ • ofR f‖ ^ 2 = 1 -/ simp [norm_smul, h0],
        fun s hs => chg_nat.1 h1 s fun h => hs (by simp [hf s h])⟩, rfl⟩
      --> this : c ≤ Problem.energy L (‖ofR f‖⁻¹ • f)
      rw [ev_ofR h, e, ev_scale] at this
      --> this : c ≤ ‖(↑‖ofR f‖)⁻¹‖ ^ 2 * ev (HL L) (ofR f)
      rw [mul_comm, ← le_inv_mul_iff₀ (by positivity)]; /-> ⊢ c ≤ (‖ofR f‖ ^ 2)⁻¹ * ev (HL L) (ofR f) -/ simpa using this
    have := add_le_add (this (fun s => (ψ s).re) (by simp +contextual)) (this (fun s => (ψ s).im) (by simp +contextual))
    --> this : c * ∑ s, (↑ψ s).re ^ 2 + c * ∑ s, (↑ψ s).im ^ 2 ≤ (Problem.energy L fun s => (↑ψ s).re) + Problem.energy L fun s => (↑ψ s).im
    rw [← ev_energy h, h2.ev, ← mul_add, ← sum_add_distrib] at this
    --> this : c * ∑ x, ((↑ψ x).re ^ 2 + (↑ψ x).im ^ 2) ≤ ω * ‖ψ‖ ^ 2
    refine le_of_mul_le_mul_right (le_trans (le_of_eq ?_) this) (by positivity)
    --> ⊢ c * ‖ψ‖ ^ 2 = c * ∑ x, ((↑ψ x).re ^ 2 + (↑ψ x).im ^ 2)
    simp only [Vec.norm_sq, Complex.sq_norm, Complex.normSq_apply, ← sq]
  refine ⟨le_csInf (Set.nonempty_iff_ne_empty.2 fun h => ?_) h4, h5 _ fun x => csInf_le ⟨e, h4⟩⟩
  --> h : X = ∅  ⊢ False
  linarith [h5 (ω + 1) (by simp [h])]

theorem value_bounds {lo hi : ℝ} (N : ℕ) (h0 : 0 < lo)
    (up : ∀ (L) [NeZero L] (e φ), N ≤ L → Ground (HL L) e φ → Chg 0 φ →
      ∃ ω ψ, Chg 1 ψ ∧ ψ ≠ 0 ∧ Eig (HL L) ω ψ ∧ ω ≤ e + hi)
    (low : ∀ j ≥ N, ∀ (L) [NeZero L], L = 2 ^ j → ∃ e φ, Gapped (HL L) e φ lo) : lo ≤ value ∧ value ≤ hi := by
  have key (L) [NeZero L] (hL : N ≤ L) (h : 1 < L) {e φ c} (G : Ground (HL L) e φ)
      (hc : ∀ ψ, Chg 1 ψ → (e + c) * ‖ψ‖ ^ 2 ≤ ev (HL L) ψ) :
      c ≤ Problem.lowest L 1 - Problem.lowest L 0 ∧ Problem.lowest L 1 - Problem.lowest L 0 ≤ hi := by
    obtain ⟨φ, G, h1⟩ := G.neutral
    --> G✝ : Ground (HL L) e φ✝;  G : Ground (Ham fun x => x + 1) e φ;  h1 : Chg 0 φ
    obtain ⟨ω, ψ, a, b, d, f⟩ := up L e φ hL G h1
    --> ω : ℝ;  ψ : Vec (ZMod L);  a : Chg 1 ψ;  b : ψ ≠ 0;  d : Eig (HL L) ω ψ;  f : ω ≤ e + hi
    have := lowest_bounds (M := 0) h (by simpa using h1) (by rintro rfl; simpa using G.unit) G.eig fun ψ _ => G.le ψ
    --> this : e ≤ Problem.lowest L 0 ∧ Problem.lowest L 0 ≤ e
    have := lowest_bounds (M := 1) h (by simpa using a) b d (by simpa using hc)
    --> this : e + c ≤ Problem.lowest L 1 ∧ Problem.lowest L 1 ≤ ω
    grind
  have h1 : ∀ᶠ n : ℕ in .atTop, 0 ≤ Problem.lowest (2 * n + 2) 1 - Problem.lowest (2 * n + 2) 0 ∧
      Problem.lowest (2 * n + 2) 1 - Problem.lowest (2 * n + 2) 0 ≤ hi := Filter.eventually_atTop.2 ⟨N, fun n hn => by
    --> n : ℕ;  hn : N ≤ n
    --> ⊢ 0 ≤ Problem.lowest (2 * n + 2) 1 - Problem.lowest (2 * n + 2) 0 ∧ Problem.lowest (2 * n + 2) 1 - Problem.lowest (2 * n + 2) 0 ≤ hi
    obtain ⟨e, φ, G⟩ := exists_ground (HL_sa (2 * n + 2))
    --> e : ℝ;  φ : Vec (ZMod (2 * n + 2));  G : Ground (HL (2 * n + 2)) e φ
    exact key _ (by omega) (by omega) G fun ψ _ => by simpa using G.le ψ⟩
  refine ⟨Filter.le_limsup_of_frequently_le (Filter.frequently_atTop.2 fun n => ?_) ⟨hi, h1.mono fun _ h => h.2⟩,
    Filter.limsup_le_of_le (Filter.isCoboundedUnder_le_of_eventually_le _ (h1.mono fun _ h => h.1)) (h1.mono fun _ h => h.2)⟩
  --> n : ℕ  ⊢ ∃ b, n ≤ b ∧ lo ≤ Problem.lowest (2 * b + 2) 1 - Problem.lowest (2 * b + 2) 0
  have := Nat.lt_two_pow_self (n := n + N)
  --> this : n + N < 2 ^ (n + N)
  obtain ⟨e, φ, G⟩ := low (n + N + 1) (by omega) (2 * (2 ^ (n + N) - 1) + 2) (by omega)
  --> e : ℝ;  φ : Vec (ZMod (2 * (2 ^ (n + N) - 1) + 2))
  --> G : Gapped (HL (2 * (2 ^ (n + N) - 1) + 2)) e φ lo
  refine ⟨2 ^ (n + N) - 1, by omega, (key _ (by omega) (by omega) G.1 fun ψ h => ?_).1⟩
  --> ψ : Vec (ZMod (2 * (2 ^ (n + N) - 1) + 2));  h : Chg 1 ψ
  --> ⊢ (e + lo) * ‖ψ‖ ^ 2 ≤ ev (HL (2 * (2 ^ (n + N) - 1) + 2)) ψ
  simpa [(G.chg h0).orth Sz_sa h zero_ne_one] using G.form ψ

end Sg
end
end

section -- G.Large


set_option maxHeartbeats 400000
set_option synthInstance.maxHeartbeats 200000
set_option autoImplicit false
set_option maxSynthPendingDepth 3
set_option exponentiation.threshold 10000
noncomputable section
namespace Sg
open Finset Function
open scoped ComplexInnerProductSpace ComplexConjugate

open Real (cos pi)
variable {L : ℕ} [NeZero L] {e Δ k ω₀ : ℝ} {φ χ : Vec (ZMod L)} {i j : ℕ}

/-- What the certificates say about one ring. -/
structure Band (L : ℕ) [NeZero L] (e : ℝ) (φ : Vec (ZMod L)) (Δ : ℝ) : Prop where
  gap : Gapped (HL L) e φ 0.575
  mom : Mom 1 φ
  range : 0.575 ≤ Δ ∧ Δ ≤ 0.5752
  far : ∀ {k E χ}, χ ≠ 0 → Mom (cis k) χ → Eig (HL L) (e + E) χ → 0.105 ≤ 1 + cos k → E = 0 ∨ 0.5762 ≤ E
  near : ∀ {k}, cis k ^ L = 1 → 1 + cos k ≤ 0.105 → ∃ t, (cos k = -1 → t = 0) ∧
    |t - 4.5 * (1 + cos k)| ≤ 2 * (1 + cos k) + 2e-16 ∧
    (∀ {E χ}, χ ≠ 0 → Mom (cis k) χ → Eig (HL L) (e + E) χ → E = Δ + t ∨ 0.95 ≤ E) ∧
    0.01 * L ≤ ‖Pr (HL L) (e + (Δ + t)) (wave L k φ)‖ ^ 2

lemma Gap.at (g : Gap L Δ) (G : Ground (HL L) e φ) : Gapped (HL L) e φ Δ := g G
lemma Gapped.all (G : Gapped (HL L) e φ 0.575) : Gap L 0.575 := fun G' => G'.gapped fun _ ψ _ _ _ =>
  ⟨innerₛₗ ℂ φ, fun α β (h : ⟪φ, _⟫ = 0) _ => by
    --> ⊢ (e✝ + 0.575) * ‖α • φ✝ + β • ψ‖ ^ 2 ≤ ev (HL L) (α • φ✝ + β • ψ)
    have := G'.le φ
    --> this : e✝ * ‖φ‖ ^ 2 ≤ ev (HL L) φ
    rw [G.ev, G.unit, one_pow, mul_one] at this
    --> this : e✝ ≤ e
    grw [← G.form, h, this]; /-> ⊢ (e + 0.575) * ‖α • φ✝ + β • ψ‖ ^ 2 ≤ (e + 0.575) * ‖α • φ✝ + β • ψ‖ ^ 2 - 0.575 * ‖0‖ ^ 2 -/ simp⟩
attribute [local irreducible] Gap Mult

lemma exp_cube (j : ℕ) : (2 ^ j) ^ 3 * Real.exp (-(3 * j : ℕ)) ≤ 1 := by
  grw [exp_small, ← pow_mul', ← mul_pow, pow_le_one₀] <;> norm_num

lemma Tw.step (T : Tw) (hj : 31 ≤ j) (g : Gap (2 ^ j) 0.57) (g' : Gap (2 ^ (j + 1)) (Δ + 60500 * 0.55 ^ j)) (h1 : 0.57 ≤ Δ)
    (h2 : Δ + 60500 * 0.55 ^ j ≤ 0.5752) : Gap (2 ^ (j + 2)) (Δ + 60500 * 0.55 ^ (j + 1)) := by
  obtain ⟨n, hn, a, b⟩ : ∃ n, 2 ^ j = 128 * n ∧ 2 ^ 24 ≤ n ∧ 28 * (3 * (j + 2) : ℕ) ≤ (n : ℕ) * (27225 * 0.55 ^ j : ℝ) := by
    clear * - hj
    induction j, hj using Nat.le_induction with
    --> ⊢ ∃ n, 2 ^ 31 = 128 * n ∧ 2 ^ 24 ≤ n ∧ 28 * ↑(3 * (31 + 2)) ≤ ↑n * (27225 * 0.55 ^ 31)
    | base => exact ⟨2 ^ 24, by norm_num⟩
    | succ j hj ih =>
      --> ih : ∃ n, 2 ^ j = 128 * n ∧ 2 ^ 24 ≤ n ∧ 28 * ↑(3 * (j + 2)) ≤ ↑n * (27225 * 0.55 ^ j)
      --> ⊢ ∃ n, 2 ^ (j + 1) = 128 * n ∧ 2 ^ 24 ≤ n ∧ 28 * ↑(3 * (j + 1 + 2)) ≤ ↑n * (27225 * 0.55 ^ (j + 1))
      obtain ⟨n, a, b, c⟩ := ih
      --> n : ℕ;  a : 2 ^ j = 128 * n;  b : 2 ^ 24 ≤ n;  c : 28 * ↑(3 * (j + 2)) ≤ ↑n * (27225 * 0.55 ^ j)
      exact ⟨2 * n, by omega, by omega, by rify at hj; push_cast at c ⊢; rw [pow_succ]; /-> hj : 31 ≤ ↑j;  c : 28 * (3 * (↑j + 2)) ≤ ↑n * (27225 * 0.55 ^ j)  ⊢ 28 * (3 * (↑j + 1 + 2)) ≤ 2 * ↑n * (27225 * (0.55 ^ j * 0.55)) -/ linarith⟩
  have p0 : (0 : ℝ) < 0.55 ^ j := by positivity
  have p1 : (0.55 : ℝ) ^ j ≤ 1e-8 := (pow_le_pow_of_le_one (by norm_num) (by norm_num) hj).trans (by norm_num)
  have F (w) (h : 27225 * 0.55 ^ j ≤ w) h' := Fil.of (w := w) (n := n) (Nat.cast_nonneg _) (by linarith) h' (b.trans (by gcongr))
  --> F : ∀ (w : ℝ), 27225 * 0.55 ^ j ≤ w → w ≤ 1 → Fil (↑(3 * (j + 2)) / w ^ 2) w n (Real.exp (-↑(3 * (j + 2))))
  have c := exp_cube (j + 2)
  --> c : (2 ^ (j + 2)) ^ 3 * Real.exp (-↑(3 * (j + 2))) ≤ 1
  have := Nat.pow_add 2 j 2
  --> this : 2 ^ (j + 2) = 2 ^ j * 2 ^ 2
  have c0 := Real.exp_pos (-(3 * (j + 2) : ℕ))
  --> c0 : 0 < Real.exp (-↑(3 * (j + 2)))
  have l : (2 ^ 31 : ℝ) ≤ 2 ^ j := by gcongr; /-> ⊢ 1 ≤ 2 -/ simp
  generalize Real.exp _ = ε at F c c0
  --> ε : ℝ;  F : ∀ (w : ℝ), 27225 * 0.55 ^ j ≤ w → w ≤ 1 → Fil (↑(3 * (j + 2)) / w ^ 2) w n ε
  --> c : (2 ^ (j + 2)) ^ 3 * ε ≤ 1;  c0 : 0 < ε
  have c2 : (2 ^ j) ^ 2 * ε ≤ 1e-10 := by rw [pow_add 2] at c; /-> c : (2 ^ j * 2 ^ 2) ^ 3 * ε ≤ 1 -/ nlinarith only [c, l]
  have c1 : 2 ^ j * ε ≤ 1e-10 := by nlinarith only [c2, l]
  obtain ⟨e', φ', G'⟩ := exists_ground (HL_sa (2 ^ (j + 1)))
  --> e' : ℝ;  φ' : Vec (ZMod (2 ^ (j + 1)));  G' : Ground (HL (2 ^ (j + 1))) e' φ'
  refine T.compare (T.up (Gap.mono g' (by linarith))) g ((g'.at G').mono (by linarith)) ⟨le_rfl, by rw [pow_succ]; /-> ⊢ Δ + 60500 * (0.55 ^ j * 0.55) ≤ 0.5752 -/ linarith⟩
    (F 0.02 (by linarith) (by norm_num)) (by push_cast [pow_succ]; linarith) (by omega) fun k E e1 e2 => ?_
  --> k E : ℝ;  e1 : 0.44 ≤ E;  e2 : E < Δ + 60500 * 0.55 ^ (j + 1)
  --> ⊢ ∃ F r β n ε, Mult F r 1 ε ∧ Fil β 0.35 n ε ∧ 2 ^ j + 2 * r + 2 * n + 2076000460 ≤ 2 ^ (j + 1) ∧ ∃ c ≥ 0, (∀ (k E : ℝ) (χ : Vec (ZMod (2 ^ (j + 1)))), χ ≠ 0 → RM φ' k χ → Eig (HL (2 ^ (j + 1))) (e' + E) χ → |F k E| ≤ c) ∧ (100 * ↑(2 ^ (j + 2))) ^ 2 * ((↑(2 ^ (j + 1)) * (4 * ε + c)) ^ 2 + 36 * ε) < F k E ^ 2
  have F' := F _ le_rfl (by linarith)
  --> F' : Fil (↑(3 * (j + 2)) / (27225 * 0.55 ^ j) ^ 2) (27225 * 0.55 ^ j) n ε
  rw [pow_succ] at e2
  --> e2 : E < Δ + 60500 * (0.55 ^ j * 0.55)
  refine ⟨_, _, _, _, _, ((Trig.const 1).mono (M' := 1) le_rfl).mult F' E, F 0.35 (by linarith) (by norm_num), by omega, ε, c0.le,
    fun k E' χ h0 _ h => ?_, ?_⟩
  --> E' : ℝ;  χ : Vec (ZMod (2 ^ (j + 1)));  h0 : χ ≠ 0;  x✝ : RM φ' k χ
  --> h : Eig (HL (2 ^ (j + 1))) (e' + E') χ
  --> ⊢ |1 * gauss (↑(3 * (j + 2)) / (27225 * 0.55 ^ j) ^ 2) E E'| ≤ ε
  · rw [one_mul, abs_of_pos gauss_pos]
    --> ⊢ gauss (↑(3 * (j + 2)) / (27225 * 0.55 ^ j) ^ 2) E E' ≤ ε
    refine F'.tail ((eq_or_ne e' (e' + E')).imp (fun _ => by linarith) fun ne => ?_)
    --> ne : e' ≠ e' + E'  ⊢ E + 27225 * 0.55 ^ j ≤ E'
    linarith [(g'.at G').gap' h h0 (G'.eig.orth G'.sa h ne)]
  --> ⊢ (100 * ↑(2 ^ (j + 2))) ^ 2 * ((↑(2 ^ (j + 1)) * (4 * ε + ε)) ^ 2 + 36 * ε) < (1 * gauss (↑(3 * (j + 2)) / (27225 * 0.55 ^ j) ^ 2) E E) ^ 2
  · push_cast [pow_add 2, gauss_self]; /-> ⊢ (100 * (2 ^ j * 4)) ^ 2 * ((2 ^ j * 2 * (4 * ε + ε)) ^ 2 + 36 * ε) < (1 * 1) ^ 2 -/ nlinarith only [c2, show 0 ≤ (2 ^ j) ^ 2 * ε by positivity]

lemma Tw.iterate (T : Tw) (hi : 31 ≤ i) (g : Gap (2 ^ i) 0.57) (g' : Gap (2 ^ (i + 1)) (Δ + 60500 * 0.55 ^ i)) (h1 : 0.57 ≤ Δ)
    (h2 : Δ + 60500 * 0.55 ^ i ≤ 0.5752) (j) (hj : i ≤ j) : Gap (2 ^ (j + 1)) Δ := by
  suffices Gap (2 ^ j) 0.57 ∧ Gap (2 ^ (j + 1)) (Δ + 60500 * 0.55 ^ j) from Gap.mono this.2 (le_add_of_nonneg_right (by positivity))
  induction j, hj using Nat.le_induction with
  --> ⊢ Gap (2 ^ i) 0.57 ∧ Gap (2 ^ (i + 1)) (Δ + 60500 * 0.55 ^ i)
  | base => exact ⟨g, g'⟩
  --> ih : Gap (2 ^ j) 0.57 ∧ Gap (2 ^ (j + 1)) (Δ + 60500 * 0.55 ^ j)
  --> ⊢ Gap (2 ^ (j + 1)) 0.57 ∧ Gap (2 ^ (j + 1 + 1)) (Δ + 60500 * 0.55 ^ (j + 1))
  | succ j hj ih => exact ⟨Gap.mono ih.2 (le_add_of_le_of_nonneg h1 (by positivity)), T.step (by omega) ih.1 ih.2 h1
      (by linarith [pow_le_pow_of_le_one (a := (0.55 : ℝ)) (by norm_num) (by norm_num) hj])⟩

lemma gs_ratio (Δ E : ℝ) : gs (Δ - 4.375e-5) E * (E - Δ + 1) ≤ gs (Δ + 4.375e-5) E ∧
    gs (Δ + 4.375e-5) E * (Δ - E + 1) ≤ gs (Δ - 4.375e-5) E := by
  unfold gs gauss
  --> ⊢ Real.exp (-(700 / 0.35 ^ 2 * (E - (Δ - 4375e-8)) ^ 2)) * (E - Δ + 1) ≤ Real.exp (-(700 / 0.35 ^ 2 * (E - (Δ + 4375e-8)) ^ 2)) ∧ Real.exp (-(700 / 0.35 ^ 2 * (E - (Δ + 4375e-8)) ^ 2)) * (Δ - E + 1) ≤ Real.exp (-(700 / 0.35 ^ 2 * (E - (Δ - 4375e-8)) ^ 2))
  constructor <;> grw [Real.add_one_le_exp, ← Real.exp_add, Real.exp_le_exp] <;> linarith
lemma gs_ge {E} (h : ω₀ ≤ E + 0.008) (h' : E ≤ ω₀ + 0.008) : 0.5 ≤ gs ω₀ E :=
  le_trans (by nlinarith) (Real.add_one_le_exp _)
lemma Mom.root {z} (h : Mom z χ) (h0 : χ ≠ 0) : z ^ L = 1 := smul_left_injective ℂ h0 (by simpa using h.pow L)

namespace Band
variable (B : Band L e φ Δ) (hL : L = 2 ^ 27 * 34)
include B

lemma crude : Gapped (HL L) e φ 0.44 := B.gap.mono (by norm_num)
lemma rm : RM φ k χ → Mom (cis k) χ
  | ⟨a, h, h'⟩ => by
    --> ⊢ Mom (cis k) χ
    rwa [cis_add, smul_left_injective ℂ (norm_ne_zero_iff.1 (by simp only [shift_norm, B.gap.unit]; simp)) (h.trans B.mom.symm), one_mul] at h'

include hL

lemma bound (h : cis k ^ L = 1) (hw : 0.35 ≤ ω₀) : -0.1 ≤ Sf φ e ω₀ k ∧ Sf φ e ω₀ k ≤ 34 := by
  have a := abs_le.1 (B.gap.weak.ring_wave hw (by omega) h)
  --> a : -(↑L * 20e-290) ≤ (mu (HL L) (wave L k φ) fun ω => gs ω₀ (ω - e)) / ↑L - Sf φ e ω₀ k ∧ (mu (HL L) (wave L k φ) fun ω => gs ω₀ (ω - e)) / ↑L - Sf φ e ω₀ k ≤ ↑L * 20e-290
  have b := mu_mono (H := HL L) (ψ := wave L k φ) (g := fun ω => gs ω₀ (ω - e)) fun ω _ => gauss_le (ω₀ := ω₀) (ω := ω - e) F0.β0
  --> b : (mu (HL L) (wave L k φ) fun ω => gs ω₀ (ω - e)) ≤ mu (HL L) (wave L k φ) fun ω => 1
  have c := mu_nonneg (H := HL L) (ψ := wave L k φ) (g := fun ω => gs ω₀ (ω - e)) fun ω _ => gauss_pos.le
  --> c : 0 ≤ mu (HL L) (wave L k φ) fun ω => gs ω₀ (ω - e)
  grw [mu_const (HL_sa L), B.gap.wave_le h] at b
  --> b : (mu (HL L) (wave L k φ) fun ω => gs ω₀ (ω - e)) ≤ 1 * (33.4 * ↑L)
  rw [show (L : ℝ) = 2 ^ 27 * 34 by exact_mod_cast hL] at a b
  --> a : -(2 ^ 27 * 34 * 20e-290) ≤ … / (2 ^ 27 * 34) - Sf φ e ω₀ k ∧ … / (2 ^ 27 * 34) - Sf φ e ω₀ k ≤ 2 ^ 27 * 34 * 20e-290
  --> b : (mu (HL L) (wave L k φ) fun ω => gs ω₀ (ω - e)) ≤ 1 * (33.4 * (2 ^ 27 * 34))
  constructor <;> linarith

lemma level (h : cis k ^ L = 1) {E₀} (h1 : ∀ {E χ}, χ ≠ 0 → Mom (cis k) χ → Eig (HL L) (e + E) χ → E = E₀ ∨ 0.95 ≤ E)
    (h2 : 0.01 * L ≤ ‖Pr (HL L) (e + E₀) (wave L k φ)‖ ^ 2) :
    ∃ Z ≥ 0.01, Z ≤ 34 ∧ |Sf φ e (Δ - 4.375e-5) k - gs (Δ - 4.375e-5) E₀ * Z| ≤ 1e-278 ∧
      |Sf φ e (Δ + 4.375e-5) k - gs (Δ + 4.375e-5) E₀ * Z| ≤ 1e-278 := by
  have l : (L : ℝ) = 2 ^ 27 * 34 := by exact_mod_cast hL
  have n := B.gap.wave_le h
  --> n : ‖wave L k φ‖ ^ 2 ≤ 33.4 * ↑L
  have this (ω₀) (hw : 0.35 ≤ ω₀) (hw' : ω₀ ≤ 0.6) :
      |Sf φ e ω₀ k - gs ω₀ E₀ * (‖Pr (HL L) (e + E₀) (wave L k φ)‖ ^ 2 / L)| ≤ 1e-278 := by
    have a := abs_le.1 (B.gap.weak.ring_wave hw (by omega) h)
    --> a : -(↑L * 20e-290) ≤ (mu (HL L) (wave L k φ) fun ω => gs ω₀ (ω - e)) / ↑L - Sf φ e ω₀ k ∧ (mu (HL L) (wave L k φ) fun ω => gs ω₀ (ω - e)) / ↑L - Sf φ e ω₀ k ≤ ↑L * 20e-290
    have b := mu_mono (H := HL L) (ψ := wave L k φ) (g := fun ω => gs ω₀ (ω - e))
      (g' := fun ω => (if ω = e + E₀ then gs ω₀ E₀ else 0) + 1e-290) fun ω h0 => by
        --> ω : ℝ;  h0 : (Pr (HL L) ω) (wave L k φ) ≠ 0
        --> ⊢ gs ω₀ (ω - e) ≤ (if ω = e + E₀ then gs ω₀ E₀ else 0) + 1e-290
        split_ifs with e'
        --> e' : ω = e + E₀  ⊢ gs ω₀ (ω - e) ≤ gs ω₀ E₀ + 1e-290
        · norm_num [e']
        --> e' : ¬ω = e + E₀  ⊢ gs ω₀ (ω - e) ≤ 0 + 1e-290
        have := h1 (E := ω - e) h0 ((B.mom.wave h).pr ω) (by simp [Pr_eig])
        --> this : ω - e = E₀ ∨ 0.95 ≤ ω - e
        grw [gs, F0.tail (by clear * - this e' hw'; grind), eps0, zero_add]
    --> b : (mu (HL L) (wave L k φ) fun ω => gs ω₀ (ω - e)) ≤ mu (HL L) (wave L k φ) fun ω => (if ω = e + E₀ then gs ω₀ E₀ else 0) + 1e-290
    have c := mu_single (HL_sa L) (ψ := wave L k φ) (g := fun ω => gs ω₀ (ω - e)) (fun ω _ => gauss_pos.le) (e + E₀)
    --> c : gs ω₀ (e + E₀ - e) * ‖(Pr (HL L) (e + E₀)) (wave L k φ)‖ ^ 2 ≤ mu (HL L) (wave L k φ) fun ω => gs ω₀ (ω - e)
    rw [mu_add, mu_const (HL_sa L), mu.eq_1 _ _ fun _ => ite ..] at b
    --> b : … ≤ ∑ ω ∈ spec (HL L), … * ‖(Pr (HL L) ω) (wave L k φ)‖ ^ 2 + 1e-290 * ‖wave L k φ‖ ^ 2
    simp only [ite_zero_mul, sum_ite_eq', add_sub_cancel_left] at b c
    --> b : … ≤ (if e + E₀ ∈ spec (HL L) then gs ω₀ E₀ * ‖(Pr (HL L) (e + E₀)) (wave L k φ)‖ ^ 2 else 0) + 1e-290 * ‖wave L k φ‖ ^ 2
    --> c : gs ω₀ E₀ * ‖(Pr (HL L) (e + E₀)) (wave L k φ)‖ ^ 2 ≤ mu (HL L) (wave L k φ) fun ω => gs ω₀ (ω - e)
    rw [l] at a n h2 ⊢
    --> h2 : 1e-2 * (2 ^ 27 * 34) ≤ ‖(Pr (HL L) (e + E₀)) (wave L k φ)‖ ^ 2
    --> n : ‖wave L k φ‖ ^ 2 ≤ 33.4 * (2 ^ 27 * 34)
    --> a : -(2 ^ 27 * 34 * 20e-290) ≤ … / (2 ^ 27 * 34) - Sf φ e ω₀ k ∧ … / (2 ^ 27 * 34) - Sf φ e ω₀ k ≤ 2 ^ 27 * 34 * 20e-290
    --> ⊢ |Sf φ e ω₀ k - gs ω₀ E₀ * (‖(Pr (HL L) (e + E₀)) (wave L k φ)‖ ^ 2 / (2 ^ 27 * 34))| ≤ 1e-278
    rw [if_pos ((Pr_eig _ _ (wave L k φ)).mem (HL_sa L) fun h => by norm_num [h] at h2)] at b
    --> b : … ≤ … + 1e-290 * ‖wave L k φ‖ ^ 2
    rw [abs_le]; /-> ⊢ -1e-278 ≤ … ∧ Sf φ e ω₀ k - gs ω₀ E₀ * (‖(Pr (HL L) (e + E₀)) (wave L k φ)‖ ^ 2 / (2 ^ 27 * 34)) ≤ 1e-278 -/ constructor <;> linarith
  have r := B.range
  --> r : 0.575 ≤ Δ ∧ Δ ≤ 0.5752
  refine ⟨_, ?_, ?_, this _ (by linarith) (by linarith), this _ (by linarith) (by linarith)⟩
  --> ⊢ ‖(Pr (HL L) (e + E₀)) (wave L k φ)‖ ^ 2 / ↑L ≥ 1e-2
  · grw [← h2, l]; /-> ⊢ 1e-2 * (2 ^ 27 * 34) / (2 ^ 27 * 34) ≥ 1e-2 -/ norm_num
  --> ⊢ ‖(Pr (HL L) (e + E₀)) (wave L k φ)‖ ^ 2 / ↑L ≤ 34
  · grw [Pr_le, n, l]; /-> ⊢ 33.4 * (2 ^ 27 * 34) / (2 ^ 27 * 34) ≤ 34 -/ norm_num

lemma positive (hk : 1 + cos k ≤ 0.001) :
    0.001 ≤ Sf φ e (Δ - 4.375e-5) k ∧ Sf φ e (Δ - 4.375e-5) k - 2e-278 ≤ Sf φ e (Δ + 4.375e-5) k := by
  have r := B.range
  --> r : 0.575 ≤ Δ ∧ Δ ≤ 0.5752
  obtain ⟨p, p1, p2⟩ := Sf_poly φ e (Δ - 4.375e-5)
  --> p : Polynomial ℝ;  p1 : p.natDegree ≤ 56000
  --> p2 : ∀ (k : ℝ), Sf φ e (Δ - 4375e-8) k = Polynomial.eval (cos k) p
  obtain ⟨p', p3, p4⟩ := Sf_poly φ e (Δ + 4.375e-5)
  --> p' : Polynomial ℝ;  p3 : p'.natDegree ≤ 56000
  --> p4 : ∀ (k : ℝ), Sf φ e (Δ + 4375e-8) k = Polynomial.eval (cos k) p'
  obtain ⟨q, q1, d, q2⟩ : ∃ q : Polynomial ℝ, q.natDegree ≤ 56000 ∧ ∃ d, ∀ k, Sf φ e (Δ + 4.375e-5) k =
      Sf φ e (Δ - 4.375e-5) k + d + (1 + cos k) * q.eval (cos k) := by
    refine ⟨(p' - p) /ₘ (.X - .C (-1)), ?_, (p' - p).eval (-1), fun k => ?_⟩
    --> ⊢ ((p' - p) /ₘ (Polynomial.X - Polynomial.C (-1))).natDegree ≤ 56000
    · grw [Polynomial.natDegree_divByMonic _ (Polynomial.monic_X_sub_C _), Polynomial.natDegree_sub_le]; /-> ⊢ max p'.natDegree p.natDegree - (Polynomial.X - Polynomial.C (-1)).natDegree ≤ 56000 -/ omega
    --> hk : 1 + cos k✝ ≤ 1e-3
    --> ⊢ Sf φ e (Δ + 4375e-8) k = Sf φ e (Δ - 4375e-8) k + Polynomial.eval (-1) (p' - p) + (1 + cos k) * Polynomial.eval (cos k) ((p' - p) /ₘ (Polynomial.X - Polynomial.C (-1)))
    have := congrArg (·.eval (cos k)) ((p' - p).modByMonic_add_div (.X - .C (-1)))
    --> this : Polynomial.eval (cos k) ((p' - p) %ₘ (Polynomial.X - Polynomial.C (-1)) + (Polynomial.X - Polynomial.C (-1)) * ((p' - p) /ₘ (Polynomial.X - Polynomial.C (-1)))) = Polynomial.eval (cos k) (p' - p)
    rw [Polynomial.modByMonic_X_sub_C_eq_C_eval] at this; simp [p2, p4] at this ⊢; /-> this : Polynomial.eval (-1) p' - Polynomial.eval (-1) p + (cos k + 1) * Polynomial.eval (cos k) ((p' - p) /ₘ (Polynomial.X + 1)) = Polynomial.eval (cos k) p' - Polynomial.eval (cos k) p  ⊢ Polynomial.eval (cos k) p' = Polynomial.eval (cos k) p + (Polynomial.eval (-1) p' - Polynomial.eval (-1) p) + (1 + cos k) * Polynomial.eval (cos k) ((p' - p) /ₘ (Polynomial.X + 1)) -/ linarith
  have d0 : -2e-278 ≤ d ∧ d ≤ 2e-278 := by
    have h : cis pi ^ L = 1 := by rw [cis_pi, Even.neg_one_pow ⟨L / 2, by omega⟩]
    obtain ⟨t, a, -, b, c⟩ := B.near h (by norm_num)
    --> t : ℝ;  a : cos Real.pi = -1 → t = 0
    --> b : ∀ {E : ℝ} {χ : Vec (ZMod L)}, χ ≠ 0 → Mom (cis Real.pi) χ → Eig (HL L) (e + E) χ → E = Δ + t ∨ 0.95 ≤ E
    --> c : 1e-2 * ↑L ≤ ‖(Pr (HL L) (e + (Δ + t))) (wave L Real.pi φ)‖ ^ 2
    obtain ⟨Z, -, -, b, c⟩ := B.level hL h b c
    --> Z : ℝ;  b : |Sf φ e (Δ - 4375e-8) Real.pi - gs (Δ - 4375e-8) (Δ + t) * Z| ≤ 1e-278
    --> c : |Sf φ e (Δ + 4375e-8) Real.pi - gs (Δ + 4375e-8) (Δ + t) * Z| ≤ 1e-278
    have := gs_ratio Δ Δ; simp only [sub_self, zero_add, mul_one, ← le_antisymm_iff] at this
    --> this : gs (Δ - 4375e-8) Δ = gs (Δ + 4375e-8) Δ
    simp only [a Real.cos_pi, add_zero, this, q2, Real.cos_pi, abs_le] at b c
    --> b : -1e-278 ≤ Sf φ e (Δ - 4375e-8) Real.pi - gs (Δ + 4375e-8) Δ * Z ∧ Sf φ e (Δ - 4375e-8) Real.pi - gs (Δ + 4375e-8) Δ * Z ≤ 1e-278
    --> c : -1e-278 ≤ Sf φ e (Δ - 4375e-8) Real.pi + d + (1 + -1) * Polynomial.eval (-1) q - gs (Δ + 4375e-8) Δ * Z ∧ Sf φ e (Δ - 4375e-8) Real.pi + d + (1 + -1) * Polynomial.eval (-1) q - gs (Δ + 4375e-8) Δ * Z ≤ 1e-278
    constructor <;> linarith
  have key (k) (h : cis k ^ 2 ^ 26 = -1) : (|p.eval (cos k)| ≤ 330 ∧ |q.eval (cos k)| ≤ 330) ∧
      (1 + cos k ≤ 0.00101 → 0.006 ≤ p.eval (cos k) ∧ 0.006 ≤ q.eval (cos k)) := by
    have x0 := grid_ge h
    --> x0 : 4e-16 ≤ 1 + cos k
    replace h : cis k ^ L = 1 := by rw [show L = 2 ^ 26 * 68 by omega, pow_mul, h]; /-> ⊢ (-1) ^ 68 = 1 -/ norm_num
    have b1 := B.bound hL h (ω₀ := Δ - 4.375e-5) (by linarith)
    --> b1 : -0.1 ≤ Sf φ e (Δ - 4375e-8) k ∧ Sf φ e (Δ - 4375e-8) k ≤ 34
    have b2 := B.bound hL h (ω₀ := Δ + 4.375e-5) (by linarith)
    --> b2 : -0.1 ≤ Sf φ e (Δ + 4375e-8) k ∧ Sf φ e (Δ + 4375e-8) k ≤ 34
    rw [q2] at b2
    --> b2 : -0.1 ≤ Sf φ e (Δ - 4375e-8) k + d + (1 + cos k) * Polynomial.eval (cos k) q ∧ Sf φ e (Δ - 4375e-8) k + d + (1 + cos k) * Polynomial.eval (cos k) q ≤ 34
    rw [← p2, abs_le, abs_le, and_iff_right (a := _ ≤ _ ∧ _) ⟨by linarith, by linarith⟩]
    --> ⊢ (-330 ≤ Polynomial.eval (cos k) q ∧ Polynomial.eval (cos k) q ≤ 330) ∧ (1 + cos k ≤ 101e-5 → 6e-3 ≤ Sf φ e (Δ - 4375e-8) k ∧ 6e-3 ≤ Polynomial.eval (cos k) q)
    rcases le_total 0.105 (1 + cos k) with x1 | x1
    --> x1 : 0.105 ≤ 1 + cos k
    · exact ⟨by constructor <;> nlinarith only [b1, b2, x1, d0], fun _ => by linarith⟩
    --> x1 : 1 + cos k ≤ 0.105
    obtain ⟨t, -, a, b, c⟩ := B.near h x1
    --> t : ℝ;  a : |t - 4.5 * (1 + cos k)| ≤ 2 * (1 + cos k) + 2e-16
    --> b : ∀ {E : ℝ} {χ : Vec (ZMod L)}, χ ≠ 0 → Mom (cis k) χ → Eig (HL L) (e + E) χ → E = Δ + t ∨ 0.95 ≤ E
    --> c : 1e-2 * ↑L ≤ ‖(Pr (HL L) (e + (Δ + t))) (wave L k φ)‖ ^ 2
    obtain ⟨Z, z1, z2, b, c⟩ := B.level hL h b c
    --> Z : ℝ;  z1 : Z ≥ 1e-2;  z2 : Z ≤ 34
    --> b : |Sf φ e (Δ - 4375e-8) k - gs (Δ - 4375e-8) (Δ + t) * Z| ≤ 1e-278
    --> c : |Sf φ e (Δ + 4375e-8) k - gs (Δ + 4375e-8) (Δ + t) * Z| ≤ 1e-278
    simp only [q2, abs_le] at a b c
    --> a : -(2 * (1 + cos k) + 2e-16) ≤ t - 4.5 * (1 + cos k) ∧ t - 4.5 * (1 + cos k) ≤ 2 * (1 + cos k) + 2e-16
    --> b : -1e-278 ≤ … ∧ Sf φ e (Δ - 4375e-8) k - gs (Δ - 4375e-8) (Δ + t) * Z ≤ 1e-278
    --> c : -1e-278 ≤ Sf φ e (Δ - 4375e-8) k + d + (1 + cos k) * Polynomial.eval (cos k) q - gs (Δ + 4375e-8) (Δ + t) * Z ∧ Sf φ e (Δ - 4375e-8) k + d + (1 + cos k) * Polynomial.eval (cos k) q - gs (Δ + 4375e-8) (Δ + t) * Z ≤ 1e-278
    have ⟨g1, g2⟩ := gs_ratio Δ (Δ + t)
    --> g1 : gs (Δ - 4375e-8) (Δ + t) * (Δ + t - Δ + 1) ≤ gs (Δ + 4375e-8) (Δ + t)
    --> g2 : gs (Δ + 4375e-8) (Δ + t) * (Δ - (Δ + t) + 1) ≤ gs (Δ - 4375e-8) (Δ + t)
    have g3 : 0 < gs (Δ - 4.375e-5) (Δ + t) := gauss_pos
    have t0 : 0 ≤ t := by linarith
    have t1 : 2 * (1 + cos k) ≤ t := by linarith
    have lo : gs (Δ - 4.375e-5) (Δ + t) * Z * t - 4e-278 ≤ (1 + cos k) * q.eval (cos k) := by nlinarith only [b, c, d0, g1, z1]
    have hi : (1 + cos k) * q.eval (cos k) ≤ gs (Δ + 4.375e-5) (Δ + t) * Z * t + 4e-278 := by nlinarith only [b, c, d0, g2, z1]
    grw [gs, gauss_le F0.β0, z2] at hi
    --> hi : (1 + cos k) * Polynomial.eval (cos k) q ≤ 1 * 34 * t + 4e-278
    refine ⟨⟨by grw [← t0] at lo; nlinarith only [lo, x0], by nlinarith only [hi, a, x0]⟩, fun x2 => ?_⟩
    --> x2 : 1 + cos k ≤ 101e-5  ⊢ 6e-3 ≤ Sf φ e (Δ - 4375e-8) k ∧ 6e-3 ≤ Polynomial.eval (cos k) q
    have g4 : 0.7 ≤ gs (Δ - 4.375e-5) (Δ + t) := le_trans (by nlinarith only [t0, show t ≤ 0.0071 by linarith]) (Real.add_one_le_exp _)
    grw [← g4, ← z1.le, ← t1] at lo
    --> lo : 0.7 * 1e-2 * (2 * (1 + cos k)) - 4e-278 ≤ (1 + cos k) * Polynomial.eval (cos k) q
    exact ⟨by nlinarith only [b.1, g4, z1], by nlinarith only [lo, x0]⟩
  refine ⟨p2 k ▸ off_grid p1 (fun k h => ⟨(key k h).1.1, fun x => ((key k h).2 x).1⟩) hk, ?_⟩
  --> ⊢ Sf φ e (Δ - 4375e-8) k - 2e-278 ≤ Sf φ e (Δ + 4375e-8) k
  have := off_grid q1 (fun k h => ⟨(key k h).1.2, fun x => ((key k h).2 x).2⟩) hk
  --> this : 1e-3 ≤ Polynomial.eval (cos k) q
  nlinarith only [this, q2 k, d0, Real.neg_one_le_cos k]

lemma direct (T : Tw) (g₁ : Gap (2 ^ 31) 0.57) {N} (hN : N = 2 ^ 212) (g : Gap N 0.57) : Gap N (Δ - 1e-50) := by
  have r := B.range
  --> r : 0.575 ≤ Δ ∧ Δ ≤ 0.5752
  have l : (L : ℝ) = 2 ^ 27 * 34 := by exact_mod_cast hL
  have n : (N : ℝ) = 2 ^ 212 := by exact_mod_cast hN
  refine T.compare g g₁ B.crude ⟨by norm_num, by linarith⟩ (.of (T := 700) (n := 980000) (by norm_num) (by norm_num) (by norm_num) (by norm_num))
    (by grw [n, eps0]; norm_num) (by omega) fun k E e1 e2 => ?_
  --> k E : ℝ;  e1 : 0.57 ≤ E;  e2 : E < Δ - 1e-50
  --> ⊢ ∃ F r β n ε, Mult F r 1 ε ∧ Fil β 0.35 n ε ∧ 2 ^ 31 + 2 * r + 2 * n + 2076000460 ≤ L ∧ ∃ c ≥ 0, (∀ (k E : ℝ) (χ : Vec (ZMod L)), χ ≠ 0 → RM φ k χ → Eig (HL L) (e + E) χ → |F k E| ≤ c) ∧ (100 * ↑N) ^ 2 * ((↑L * (4 * ε + c)) ^ 2 + 36 * ε) < F k E ^ 2
  have cs (k) := abs_le.1 (Real.abs_cos_le_one k)
  --> cs : ∀ (k : ℝ), -1 ≤ cos k ∧ cos k ≤ 1
  rcases le_total 0.001 (1 + cos k) with x | x
  --> x : 1e-3 ≤ 1 + cos k
  · have F w n := Fil.of (T := 5100) (w := w) (n := n) (by norm_num)
    --> F : ∀ (w : ℝ) (n : ℕ), 0 < w → w ≤ 1 → 28 * 5100 ≤ ↑n * w → Fil (5100 / w ^ 2) w n (Real.exp (-5100))
    have F' := F 0.001 142800000 (by norm_num) (by norm_num) (by norm_num)
    --> F' : Fil (5100 / 1e-3 ^ 2) 1e-3 142800000 (Real.exp (-5100))
    have s : Real.exp (-5100) ≤ 1e-2200 := (exp_small 5100).trans (by norm_num)
    refine ⟨_, _, _, _, _, ((Trig.half 1 abs_one).pow 300).mult F' E, F _ 408000 (by norm_num) (by norm_num) (by norm_num), by omega,
      0.00025 ^ 300, by norm_num, fun k E' χ h0 h1 h2 => ?_, ?_⟩
    swap
    --> ⊢ (100 * ↑N) ^ 2 * ((↑L * (4 * Real.exp (-5100) + 25e-5 ^ 300)) ^ 2 + 36 * Real.exp (-5100)) < (((1 + cos k * 1) * 2⁻¹) ^ 300 * gauss (5100 / 1e-3 ^ 2) E E) ^ 2
    · grw [l, n, s, gauss_self, mul_one, mul_one, ← x]; /-> ⊢ (100 * 2 ^ 212) ^ 2 * ((2 ^ 27 * 34 * (4 * 1e-2200 + 25e-5 ^ 300)) ^ 2 + 36 * 1e-2200) < ((1e-3 * 2⁻¹) ^ 300) ^ 2 -/ norm_num
    --> x : 1e-3 ≤ 1 + cos k✝;  E' : ℝ;  χ : Vec (ZMod L);  h0 : χ ≠ 0;  h1 : RM φ k χ
    --> h2 : Eig (HL L) (e + E') χ
    --> ⊢ |((1 + cos k * 1) * 2⁻¹) ^ 300 * gauss (5100 / 1e-3 ^ 2) E E'| ≤ 25e-5 ^ 300
    replace h1 := B.rm h1
    --> h1 : Mom (cis k) χ
    have c := cs k
    --> c : -1 ≤ cos k ∧ cos k ≤ 1
    have c0 : 0 ≤ 1 + cos k := by linarith
    rw [abs_mul, abs_of_pos gauss_pos, mul_one, abs_of_nonneg (by positivity)]
    --> ⊢ ((1 + cos k) * 2⁻¹) ^ 300 * gauss (5100 / 1e-3 ^ 2) E E' ≤ 25e-5 ^ 300
    rcases le_total (1 + cos k) 0.0005 with x | x
    --> x : 1 + cos k ≤ 5e-4
    · grw [gauss_le F'.β0, x]; /-> ⊢ (5e-4 * 2⁻¹) ^ 300 * 1 ≤ 25e-5 ^ 300 -/ norm_num
    --> x : 5e-4 ≤ 1 + cos k
    grw [F'.tail, s, c.2]; /-> ⊢ ((1 + 1) * 2⁻¹) ^ 300 * 1e-2200 ≤ 25e-5 ^ 300 -/ norm_num
    --> ⊢ E' + 1e-3 ≤ E ∨ E + 1e-3 ≤ E'
    rcases le_total 0.105 (1 + cos k) with x' | x'
    --> x' : 0.105 ≤ 1 + cos k
    · exact (B.far h0 h1 h2 x').imp (fun _ => by linarith) fun _ => by linarith
    --> x' : 1 + cos k ≤ 0.105
    obtain ⟨t, -, a, b, -⟩ := B.near (h1.root h0) x'
    --> t : ℝ;  a : |t - 4.5 * (1 + cos k)| ≤ 2 * (1 + cos k) + 2e-16
    --> b : ∀ {E : ℝ} {χ : Vec (ZMod L)}, χ ≠ 0 → Mom (cis k) χ → Eig (HL L) (e + E) χ → E = Δ + t ∨ 0.95 ≤ E
    right; /-> ⊢ E + 1e-3 ≤ E' -/ rcases b h0 h1 h2 with h | h <;> linarith [abs_le.1 a]
  --> x : 1 + cos k ≤ 1e-3
  have m (a b) := (((((Trig.half (-1) (by simp)).pow (1000 * 7)).mul (.const 4e-6)).mul (B.gap.trig a)).mono (M' := 2⁻¹) le_rfl).mult F0 b
  --> m : ∀ (a b : ℝ), Mult (fun k E => ((1 + cos k * -1) * 2⁻¹) ^ (1000 * 7) * 4e-6 * Sf φ e a k * gauss (700 / 0.35 ^ 2) b E) (56000 + (1 * (1000 * 7) + 0 + 56000)) 2⁻¹ (Real.exp (-700))
  refine ⟨_, _, _, _, _, Mult.sub (m (Δ + 4.375e-5) (Δ - 4.375e-5)) (m (Δ - 4.375e-5) (Δ + 4.375e-5)), F0, by omega, 1e-150, by norm_num,
    fun k E' χ h0 h1 h2 => ?_, ?_⟩ <;> simp only [mul_assoc (_ * 4e-6 : ℝ), ← mul_sub]
  swap
  --> ⊢ (100 * ↑N) ^ 2 * ((↑L * (4 * Real.exp (-700) + 1e-150)) ^ 2 + 36 * Real.exp (-700)) < (((1 + cos k * -1) * 2⁻¹) ^ (1000 * 7) * 4e-6 * (Sf φ e (Δ + 4375e-8) k * gauss (700 / 0.35 ^ 2) (Δ - 4375e-8) E - Sf φ e (Δ - 4375e-8) k * gauss (700 / 0.35 ^ 2) (Δ + 4375e-8) E)) ^ 2
  · have ⟨a, b⟩ := B.positive hL x
    --> a : 1e-3 ≤ Sf φ e (Δ - 4375e-8) k;  b : Sf φ e (Δ - 4375e-8) k - 2e-278 ≤ Sf φ e (Δ + 4375e-8) k
    have c : 0.5 ≤ ((1 + cos k * -1) * 2⁻¹) ^ 1000 := by grw [← show 1.999 ≤ 1 + cos k * -1 by linarith]; /-> ⊢ 0.5 ≤ (1.999 * 2⁻¹) ^ 1000 -/ norm_num
    have d := (gs_ratio Δ E).2
    --> d : gs (Δ + 4375e-8) E * (Δ - E + 1) ≤ gs (Δ - 4375e-8) E
    have f := gs_ge (ω₀ := Δ + 4.375e-5) (E := E) (by linarith) (by linarith)
    --> f : 0.5 ≤ gs (Δ + 4375e-8) E
    have i := abs_le.1 (gs_le (Δ - 4.375e-5) E)
    --> i : -1 ≤ gs (Δ - 4375e-8) E ∧ gs (Δ - 4375e-8) E ≤ 1
    replace d : gs (Δ + 4.375e-5) E + 5e-51 ≤ gs (Δ - 4.375e-5) E := by nlinarith only [d, f, e2]
    have : 4e-54 ≤ Sf φ e (Δ + 4.375e-5) k * gs (Δ - 4.375e-5) E - Sf φ e (Δ - 4.375e-5) k * gs (Δ + 4.375e-5) E := by
      nlinarith only [a, b, d, f, i]
    grw [l, n, eps0, pow_mul, ← c, ← this]; /-> ⊢ (100 * 2 ^ 212) ^ 2 * ((2 ^ 27 * 34 * (4 * 1e-290 + 1e-150)) ^ 2 + 36 * 1e-290) < (0.5 ^ 7 * 4e-6 * 4e-54) ^ 2 -/ norm_num
  --> x : 1 + cos k✝ ≤ 1e-3;  E' : ℝ;  χ : Vec (ZMod L);  h0 : χ ≠ 0;  h1 : RM φ k χ
  --> h2 : Eig (HL L) (e + E') χ
  --> ⊢ |((1 + cos k * -1) * 2⁻¹) ^ (1000 * 7) * 4e-6 * (Sf φ e (Δ + 4375e-8) k * gauss (700 / 0.35 ^ 2) (Δ - 4375e-8) E' - Sf φ e (Δ - 4375e-8) k * gauss (700 / 0.35 ^ 2) (Δ + 4375e-8) E')| ≤ 1e-150
  replace h1 := B.rm h1
  --> h1 : Mom (cis k) χ
  have c := cs k
  --> c : -1 ≤ cos k ∧ cos k ≤ 1
  rw [abs_mul, abs_mul, abs_pow]
  --> ⊢ |(1 + cos k * -1) * 2⁻¹| ^ (1000 * 7) * |4e-6| * |… - …| ≤ 1e-150
  rcases le_total 0.105 (1 + cos k) with x | x
  --> x : 0.105 ≤ 1 + cos k
  · have this (ω₀) (hw) : |Sf φ e ω₀ k| ≤ 34 := abs_le.2 ((B.bound hL (h1.root h0) hw).imp_left (le_trans (by norm_num)))
    grw [show |(1 + cos k * -1) * 2⁻¹| ≤ 0.95 from abs_le.2 ⟨by linarith, by linarith⟩, abs_sub, abs_mul, abs_mul, gs_le, gs_le,
      this _ (by linarith), this _ (by linarith)]; /-> ⊢ 0.95 ^ (1000 * 7) * |4e-6| * (34 * 1 + 34 * 1) ≤ 1e-150 -/ norm_num
  --> x : 1 + cos k ≤ 0.105
  obtain ⟨t, -, -, a, b⟩ := B.near (h1.root h0) x
  --> t : ℝ
  --> a : ∀ {E : ℝ} {χ : Vec (ZMod L)}, χ ≠ 0 → Mom (cis k) χ → Eig (HL L) (e + E) χ → E = Δ + t ∨ 0.95 ≤ E
  --> b : 1e-2 * ↑L ≤ ‖(Pr (HL L) (e + (Δ + t))) (wave L k φ)‖ ^ 2
  obtain ⟨Z, -, -, b, d⟩ := B.level hL (h1.root h0) a b
  --> Z : ℝ;  b : |Sf φ e (Δ - 4375e-8) k - gs (Δ - 4375e-8) (Δ + t) * Z| ≤ 1e-278
  --> d : |Sf φ e (Δ + 4375e-8) k - gs (Δ + 4375e-8) (Δ + t) * Z| ≤ 1e-278
  grw [show |(1 + cos k * -1) * 2⁻¹| ≤ 1 from abs_le.2 ⟨by linarith, by linarith⟩, one_pow]
  --> ⊢ 1 * |4e-6| * … ≤ 1e-150
  rcases a h0 h1 h2 with rfl | h
  --> h2 : Eig (HL L) (e + (Δ + t)) χ
  --> ⊢ 1 * |4e-6| * |Sf φ e (Δ + 4375e-8) k * gauss (700 / 0.35 ^ 2) (Δ - 4375e-8) (Δ + t) - Sf φ e (Δ - 4375e-8) k * gauss (700 / 0.35 ^ 2) (Δ + 4375e-8) (Δ + t)| ≤ 1e-150
  · grw [show ∀ a b c d : ℝ, a * b - c * d = (a - d * Z) * b - (c - b * Z) * d by intros; ring, abs_sub, abs_mul, abs_mul, b, d,
      gs_le, gs_le]; /-> ⊢ 1 * |4e-6| * (1e-278 * 1 + 1e-278 * 1) ≤ 1e-150 -/ norm_num
  --> h : 0.95 ≤ E'
  have this (ω₀) (hw) : |Sf φ e ω₀ k| ≤ 34 := abs_le.2 ((B.bound hL (h1.root h0) hw).imp_left (le_trans (by norm_num)))
  have s (ω₀) (hw : ω₀ ≤ 0.6) : |gs ω₀ E'| ≤ 1e-290 := (abs_of_pos gauss_pos).trans_le ((F0.tail (.inr (by linarith))).trans eps0)
  grw [abs_sub, abs_mul, abs_mul, s _ (by linarith), s _ (by linarith), this _ (by linarith), this _ (by linarith)]; /-> ⊢ 1 * |4e-6| * (34 * 1e-290 + 34 * 1e-290) ≤ 1e-150 -/ norm_num

lemma upper (T : Tw) {N} [NeZero N] (hN : 10 ^ 71 ≤ N) {e' φ'} (G : Gapped (HL N) e' φ' 0.44) (h : Chg 0 φ') :
    ∃ ω ψ, Chg 1 ψ ∧ ψ ≠ 0 ∧ Eig (HL N) ω ψ ∧ ω ≤ e' + (Δ + 1e-49) := by
  have r := B.range
  --> r : 0.575 ≤ Δ ∧ Δ ≤ 0.5752
  obtain ⟨R, hR⟩ : ∃ R, R = 10 ^ 70 := ⟨_, rfl⟩
  by_contra! hc
  --> hc : ∀ (ω : ℝ) (ψ : Vec (ZMod N)), Chg 1 ψ → ψ ≠ 0 → Eig (HL N) ω ψ → e' + (Δ + 1e-49) < ω  ⊢ False
  have a := mu_mono (H := HL N) (ψ := wave R pi φ') (g := fun ω => (1e-49 + 1) * gs (Δ - 4.375e-5) (ω - e')) fun ω h0 =>
    le_trans (by
      --> ω : ℝ;  h0 : (Pr (HL N) ω) (wave R Real.pi φ') ≠ 0
      --> ⊢ (1e-49 + 1) * gs (Δ - 4375e-8) (ω - e') ≤ gs (Δ - 4375e-8) (ω - e') * (ω - e' - Δ + 1)
      have := hc ω _ (by rw [Chg, Eig, Pr_comm G.sa (Ham_Mz _), h.wave R pi, map_smul]) h0 (Pr_eig ..)
      --> this : e' + (Δ + 1e-49) < ω
      rw [mul_comm]; exact mul_le_mul_of_nonneg_left (by linarith) gauss_pos.le) (gs_ratio Δ (ω - e')).1
  --> a : (mu (HL N) (wave R Real.pi φ') fun ω => (1e-49 + 1) * gs (Δ - 4375e-8) (ω - e')) ≤ mu (HL N) (wave R Real.pi φ') fun ω => gs (Δ + 4375e-8) (ω - e')
  have b := T.packet (ω₀ := Δ - 4.375e-5) G B.crude (by linarith) R pi (by omega)
  --> b : |(mu (HL N) (wave R Real.pi φ') fun ω => gs (Δ - 4375e-8) (ω - e')) - ↑R * Sf φ e (Δ - 4375e-8) Real.pi| ≤ ↑R * (↑R * 20e-290) + 112000 * 112001
  have c := T.packet (ω₀ := Δ + 4.375e-5) G B.crude (by linarith) R pi (by omega)
  --> c : |(mu (HL N) (wave R Real.pi φ') fun ω => gs (Δ + 4375e-8) (ω - e')) - ↑R * Sf φ e (Δ + 4375e-8) Real.pi| ≤ ↑R * (↑R * 20e-290) + 112000 * 112001
  have h : cis pi ^ L = 1 := by rw [cis_pi, Even.neg_one_pow ⟨L / 2, by omega⟩]
  obtain ⟨t, t0, -, d, f⟩ := B.near h (by norm_num)
  --> t : ℝ;  t0 : cos Real.pi = -1 → t = 0
  --> d : ∀ {E : ℝ} {χ : Vec (ZMod L)}, χ ≠ 0 → Mom (cis Real.pi) χ → Eig (HL L) (e + E) χ → E = Δ + t ∨ 0.95 ≤ E
  --> f : 1e-2 * ↑L ≤ ‖(Pr (HL L) (e + (Δ + t))) (wave L Real.pi φ)‖ ^ 2
  obtain ⟨Z, -, -, d, f⟩ := B.level hL h d f
  --> Z : ℝ;  d : |Sf φ e (Δ - 4375e-8) Real.pi - gs (Δ - 4375e-8) (Δ + t) * Z| ≤ 1e-278
  --> f : |Sf φ e (Δ + 4375e-8) Real.pi - gs (Δ + 4375e-8) (Δ + t) * Z| ≤ 1e-278
  have := gs_ratio Δ Δ; simp only [sub_self, zero_add, mul_one, ← le_antisymm_iff] at this
  --> this : gs (Δ - 4375e-8) Δ = gs (Δ + 4375e-8) Δ
  simp only [t0 Real.cos_pi, add_zero, this, abs_le, mu_mul, show (R : ℝ) = 10 ^ 70 by exact_mod_cast hR] at a b c d f
  --> a : ((1e-49 + 1) * mu (HL N) (wave R Real.pi φ') fun ω => gs (Δ - 4375e-8) (ω - e')) ≤ …
  --> b : -(10 ^ 70 * (10 ^ 70 * 20e-290) + 112000 * 112001) ≤ … - 10 ^ 70 * Sf φ e (Δ - 4375e-8) Real.pi ∧ (mu (HL N) (wave R Real.pi φ') fun ω => gs (Δ - 4375e-8) (ω - e')) - 10 ^ 70 * Sf φ e (Δ - 4375e-8) Real.pi ≤ 10 ^ 70 * (10 ^ 70 * 20e-290) + 112000 * 112001
  --> c : -(10 ^ 70 * (10 ^ 70 * 20e-290) + 112000 * 112001) ≤ … - 10 ^ 70 * Sf φ e (Δ + 4375e-8) Real.pi ∧ (mu (HL N) (wave R Real.pi φ') fun ω => gs (Δ + 4375e-8) (ω - e')) - 10 ^ 70 * Sf φ e (Δ + 4375e-8) Real.pi ≤ 10 ^ 70 * (10 ^ 70 * 20e-290) + 112000 * 112001
  --> d : -1e-278 ≤ Sf φ e (Δ - 4375e-8) Real.pi - gs (Δ + 4375e-8) Δ * Z ∧ Sf φ e (Δ - 4375e-8) Real.pi - gs (Δ + 4375e-8) Δ * Z ≤ 1e-278
  --> f : -1e-278 ≤ Sf φ e (Δ + 4375e-8) Real.pi - gs (Δ + 4375e-8) Δ * Z ∧ Sf φ e (Δ + 4375e-8) Real.pi - gs (Δ + 4375e-8) Δ * Z ≤ 1e-278
  linarith only [a, b, c, d, f, B.positive hL (k := pi) (by norm_num)]

theorem limit (T : Tw) (g : Gap (2 ^ 31) 0.575) (g' : Gap (2 ^ 32) 0.575) : Δ - 1e-49 ≤ value ∧ value ≤ Δ + 1e-49 := by
  have r := B.range
  --> r : 0.575 ≤ Δ ∧ Δ ≤ 0.5752
  have g₁ : Gap (2 ^ 31) 0.57 := Gap.mono g
  have a := T.iterate le_rfl g₁ (Gap.mono g') le_rfl (by norm_num)
  --> a : ∀ (j : ℕ), 31 ≤ j → Gap (2 ^ (j + 1)) 0.57
  have s : (0.55 : ℝ) ^ 211 ≤ 1e-54 := by norm_num
  have b := T.iterate (i := 211) (Δ := Δ - 1e-49) (by omega) (a 210 (by omega))
    (Gap.mono (B.direct hL T g₁ rfl (a 211 (by omega))) (by linarith)) (by linarith) (by linarith)
  --> b : ∀ (j : ℕ), 211 ≤ j → Gap (2 ^ (j + 1)) (Δ - 1e-49)
  refine value_bounds (10 ^ 71) (by linarith) (fun N _ e φ h G => ?_) fun j hj N _ h => ?_
  --> B : Band L e✝ φ✝ Δ;  N : ℕ;  x✝ : NeZero N;  φ : Vec (ZMod N);  h : 10 ^ 71 ≤ N
  --> G : Ground (HL N) e φ  ⊢ Chg 0 φ → ∃ ω ψ, Chg 1 ψ ∧ ψ ≠ 0 ∧ Eig (HL N) ω ψ ∧ ω ≤ e + (Δ + 1e-49)
  · have := N.lt_two_pow_self
    --> this : N < 2 ^ N
    exact B.upper hL T h ((T.down (a N (by omega)) |>.at G).mono (by norm_num))
  --> j : ℕ;  hj : j ≥ 10 ^ 71;  N : ℕ;  x✝ : NeZero N;  h : N = 2 ^ j
  --> ⊢ ∃ e φ, Gapped (HL N) e φ (Δ - 1e-49)
  · obtain ⟨e, φ, G⟩ := exists_ground (HL_sa N)
    --> B : Band L e✝ φ✝ Δ;  φ : Vec (ZMod N);  G : Ground (HL N) e φ
    have := @b (j - 1) (by omega)
    --> this : Gap (2 ^ (j - 1 + 1)) (Δ - 1e-49)
    rw [Nat.sub_add_cancel (by omega), ← h] at this
    --> this : Gap N (Δ - 1e-49)
    exact ⟨e, φ, this.at G⟩
end Band

end Sg
end
end

section -- G.Level


set_option maxHeartbeats 400000
set_option synthInstance.maxHeartbeats 200000
set_option autoImplicit false
set_option maxSynthPendingDepth 3
set_option exponentiation.threshold 10000
noncomputable section
namespace Sg
open Finset Function
open scoped ComplexInnerProductSpace ComplexConjugate

open Real (cos pi)
variable {L : ℕ} [NeZero L] {a b c e e₀ ε k ω ω₀ E₁ Δ g : ℝ} {φ ψ χ Ψ : Vec (ZMod L)} {Φ : S → Vec (ZMod L)} {v m : Maj} {z : ℂ}

def Count (L : ℕ) [NeZero L] (a b c : ℝ) : Prop := ∃ (J0 : Vec (ZMod L) →ₗ[ℂ] ℂ) (J1 : Vec (ZMod L) →ₗ[ℂ] S → ℂ), ∀ k ψ, Mom (cis k) ψ →
  (cis k ≠ 1 → J0 ψ = 0) ∧ (‖ψ‖ = 1 → J0 ψ = 0 → a ≤ ev (HL L) ψ ∧ (0.105 ≤ 1 + cos k → b ≤ ev (HL L) ψ) ∧ (J1 ψ = 0 → c ≤ ev (HL L) ψ))

lemma Coarse.count {B} [Fintype B] [DecidableEq B] [Nonempty B] (C : Coarse B) (K : ℕ) (q : ℝ) (hL : K * 692 + 232 ≤ L ∧ 15 ≤ K)
    (hK : 2.05 ≤ (K - 14) * (q - 1e-7) ∧ q ≤ 0.01) (h0 : 0 ≤ q) (ha : a ≤ L * C.e + (0.475 - 9 * q))
    (hb : b ≤ a ∨ q ≤ 1e-6 ∧ b ≤ L * C.e + 0.5965) (hc : c ≤ L * C.e + (0.975 - 10 * q)) : Count L a b c := by
  refine ⟨Vec.eval 0 ∘ₗ (JJ L fun _ => C.a).toLinearMap, .pi fun k => Vec.eval 0 ∘ₗ (JJ L (hist C.a (C.u k) 230)).toLinearMap,
    fun k ψ M => ⟨fun h => ?_, fun h1 h2 => ?_⟩⟩
  --> k : ℝ;  ψ : Vec (ZMod L);  M : Mom (cis k) ψ;  h : cis k ≠ 1
  --> ⊢ (Vec.eval 0 ∘ₗ ↑(JJ L fun x => C.a)) ψ = 0
  · exact (mul_left_eq_self₀.1 (congrArg (Vec.get · 0) (JJ_shift (X' := fun _ => C.a) M (fun _ => rfl) rfl)).symm).resolve_left h
  --> k : ℝ;  ψ : Vec (ZMod L);  M : Mom (cis k) ψ;  h1 : ‖ψ‖ = 1
  --> h2 : (Vec.eval 0 ∘ₗ ↑(JJ L fun x => C.a)) ψ = 0
  --> ⊢ a ≤ ev (HL L) ψ ∧ (0.105 ≤ 1 + cos k → b ≤ ev (HL L) ψ) ∧ ((LinearMap.pi fun k => Vec.eval 0 ∘ₗ ↑(JJ L (hist C.a (C.u k) 230))) ψ = 0 → c ≤ ev (HL L) ψ)
  rcases le_total (L * C.e + 1) (ev (HL L) ψ) with h | h
  --> h : ↑L * C.e + 1 ≤ ev (HL L) ψ
  · exact ⟨by linarith, fun _ => by rcases hb with h | h <;> linarith, fun _ => by linarith⟩
  --> h : ev (HL L) ψ ≤ ↑L * C.e + 1
  have ⟨x, y, z⟩ := C.closure K hL hK M cis_norm h1 h (JJ_zero h2)
  --> x : ↑L * C.e + (0.475 - 9 * q) ≤ ev (HL L) ψ
  --> y : (∀ (k : Fin 3), (JJ L (hist C.a (C.u k) 230)) ψ = 0) → ↑L * C.e + (0.975 - 10 * q) ≤ ev (HL L) ψ
  --> z : q ≤ 1e-6 → 0.1214 ≤ hop (cis k) → ↑L * C.e + 0.5965 ≤ ev (HL L) ψ
  refine ⟨ha.trans x, fun h => hb.elim (fun _ => by linarith) fun hb => hb.2.trans (z hb.1 ?_), fun h => hc.trans (y fun k => JJ_zero (congrFun h k))⟩
  --> h : 0.105 ≤ 1 + cos k;  hb : q ≤ 1e-6 ∧ b ≤ ↑L * C.e + 0.5965  ⊢ 0.1214 ≤ hop (cis k)
  have s : (cis k).im ^ 2 = 1 - cos k ^ 2 := by simp [cis, Real.sin_sq]
  rw [show Coarse.hop (cis k) = 2 * (1 + cos k) * (0.3242 - 0.2842 * cos k) by
    rw [Coarse.hop, Complex.sq_norm, Complex.normSq_apply]; norm_num [Fin.sum_univ_succ, tap, sq]; clear * - s; /-> ⊢ (49 / 100 + (1 / 5 * cos k + -(29 / 100 * (cos k * cos k - (cis k).im * (cis k).im)))) * (49 / 100 + (1 / 5 * cos k + -(29 / 100 * (cos k * cos k - (cis k).im * (cis k).im)))) + (1 / 5 * (cis k).im + -(29 / 100 * (cos k * (cis k).im + (cis k).im * cos k))) * (1 / 5 * (cis k).im + -(29 / 100 * (cos k * (cis k).im + (cis k).im * cos k))) = 2 * (1 + cos k) * (1621 / 5000 - 1421 / 5000 * cos k) -/ grind]
  --> ⊢ 0.1214 ≤ 2 * (1 + cos k) * (0.3242 - 0.2842 * cos k)
  nlinarith only [h, Real.cos_le_one k]

lemma low_count {N M} [AddCommGroup M] [Module ℂ M] [FiniteDimensional ℂ M] (J : Vec (ZMod L) →ₗ[ℂ] M)
    (hJ : ∀ ψ, Mom z ψ → ‖ψ‖ = 1 → J ψ = 0 → c ≤ ev (HL L) ψ) (v : Fin N → Vec (ZMod L)) (ω : Fin N → ℝ)
    (h : ∀ i, v i ≠ 0 ∧ Mom z (v i) ∧ Eig (HL L) (ω i) (v i) ∧ ω i < c) (ho : ∀ i j, i < j → ⟪v i, v j⟫ = 0) : N ≤ Module.finrank ℂ M := by
  refine le_trans (by simp) ((Fintype.linearIndependent_iff (v := J ∘ v)).2 fun g hg i => ?_).fintype_card_le_finrank
  --> g : Fin N → ℂ;  hg : ∑ i, g i • (⇑J ∘ v) i = 0;  i : Fin N  ⊢ g i = 0
  have a (ψ) (M : Mom z ψ) (h : J ψ = 0) : c * ‖ψ‖ ^ 2 ≤ ev (HL L) ψ := by
    obtain rfl | h0 := eq_or_ne ψ 0
    --> M : Mom z 0;  h : J 0 = 0  ⊢ c * ‖0‖ ^ 2 ≤ ev (HL L) 0
    · simp [ev]
    --> h0 : ψ ≠ 0
    obtain ⟨x, hx⟩ := unit_smul h0
    --> x : ℂ;  hx : ‖x • ψ‖ = 1
    grw [hJ (x • ψ) (M.map (A := x • 1) (by simp)) hx (by simp [h]), ev_scale, mul_right_comm, ← mul_pow, ← norm_smul, hx]; /-> ⊢ 1 ^ 2 * ev (HL L) ψ ≤ ev (HL L) ψ -/ simp
  have b (j) : ⟪∑ i, g i • v i, g j • v j⟫ = (‖g j • v j‖ ^ 2 : ℝ) := by
    rw [sum_inner, Fintype.sum_eq_single j fun i h => ?_, inner_self']
    --> h : i ≠ j  ⊢ ⟪g i • v i, g j • v j⟫ = 0
    rcases h.lt_or_gt with h | h <;> simp [inner_smul_left, inner_smul_right, ho _ _ h, inner_eq_zero_symm.1 (ho _ _ h)]
  have d := a (∑ i, g i • v i) (by simp [Mom, smul_sum, smul_comm z, fun i => show _ = _ from (h i).2.1]) (by simpa using hg)
  --> d : c * ‖∑ i, g i • v i‖ ^ 2 ≤ ev (HL L) (∑ i, g i • v i)
  rw [← re_self, ev, map_sum] at d
  --> d : c * ⟪∑ i, g i • v i, ∑ i, g i • v i⟫.re ≤ ⟪∑ i, g i • v i, ∑ x, (HL L) (g x • v x)⟫.re
  simp only [fun i => show _ = _ from (h i).2.2.1.smul (g i), inner_sum, inner_smul_right _ _ (ω _ : ℂ), b, Complex.re_sum,
    Complex.re_ofReal_mul, Complex.ofReal_re, mul_sum] at d
  --> d : ∑ i, c * ‖g i • v i‖ ^ 2 ≤ ∑ x, ω x * ‖g x • v x‖ ^ 2
  by_contra h0; have := smul_ne_zero h0 (h i).1
  --> h0 : ¬g i = 0;  this : g i • v i ≠ 0  ⊢ False
  exact d.not_gt (sum_lt_sum (fun i _ => by grw [(h i).2.2.2]) ⟨i, mem_univ _, by gcongr; /-> ⊢ ω i < c -/ exact (h i).2.2.2⟩)

lemma temple {ι} [Fintype ι] {Φ : ι → Vec (ZMod L)} (h0 : 0 < NN Φ) (h1 : |E₁ - ω₀| ≤ 0.02) (hg : 0.025 ≤ g) (hc : c ≤ 1e-6)
    (h2 : NN (fun m => HL L (Φ m) - (ω₀ : ℂ) • Φ m) ≤ c * NN Φ) (h : ∀ m ω, Pr (HL L) ω (Φ m) ≠ 0 → ω = E₁ ∨ ω₀ + g + 0.002 ≤ ω) :
    E₁ * NN Φ ≤ EV (HL L) Φ ∧ EV (HL L) Φ ≤ (E₁ + c / g) * NN Φ := by
  have key (x y z : ℝ) (hz : 0 ≤ z) (e : ∀ ω, ω = E₁ ∨ ω₀ + g + 0.002 ≤ ω → x + y * ω ≤ z * (ω - ω₀) ^ 2) :
      x * NN Φ + y * EV (HL L) Φ ≤ z * (c * NN Φ) := by
    grw [← h2]
    --> ⊢ x * NN Φ + y * EV (HL L) Φ ≤ z * NN fun m => (HL L) (Φ m) - ↑ω₀ • Φ m
    simpa only [mu_add, mu_mul, mu_mul (g := fun x => x), mu_const (HL_sa L), mu_id (HL_sa L), norm_res (HL_sa L), NN, EV, sum_add_distrib, mul_sum] using
      sum_le_sum (s := univ) fun m _ => mu_mono fun ω h0 => e ω (h m ω h0)
  rw [abs_le] at h1
  --> h1 : -2e-2 ≤ E₁ - ω₀ ∧ E₁ - ω₀ ≤ 2e-2
  have a := key ((E₁ - ω₀) ^ 2) 0 1 (by simp) (by rintro ω (rfl | h); simp; /-> ω : ℝ;  h : ω₀ + g + 2e-3 ≤ ω  ⊢ (E₁ - ω₀) ^ 2 + 0 * ω ≤ 1 * (ω - ω₀) ^ 2 -/ nlinarith only [h, h1, hg])
  --> a : (E₁ - ω₀) ^ 2 * NN Φ + 0 * EV (HL L) Φ ≤ 1 * (c * NN Φ)
  have a : (E₁ - ω₀) ^ 2 ≤ 1e-6 := by nlinarith only [a, h0, hc]
  have a : ω₀ - 1e-3 ≤ E₁ := by nlinarith only [a]
  refine ⟨by linarith [key E₁ (-1) 0 le_rfl (by rintro ω (h | h) <;> linarith)], ?_⟩
  --> ⊢ EV (HL L) Φ ≤ (E₁ + c / g) * NN Φ
  have := key (-E₁) 1 g⁻¹ (by positivity) (by
    --> ⊢ ∀ (ω : ℝ), ω = E₁ ∨ ω₀ + g + 2e-3 ≤ ω → -E₁ + 1 * ω ≤ g⁻¹ * (ω - ω₀) ^ 2
    rintro ω (rfl | h); simp; /-> ω : ℝ;  h1 : -2e-2 ≤ ω - ω₀ ∧ ω - ω₀ ≤ 2e-2;  h : ∀ (m : ι) (ω_1 : ℝ), (Pr (HL L) ω_1) (Φ m) ≠ 0 → ω_1 = ω ∨ ω₀ + g + 2e-3 ≤ ω_1;  key : ∀ (x y z : ℝ), 0 ≤ z → (∀ (ω_1 : ℝ), ω_1 = ω ∨ ω₀ + g + 2e-3 ≤ ω_1 → x + y * ω_1 ≤ z * (ω_1 - ω₀) ^ 2) → …;  a✝¹ : (ω - ω₀) ^ 2 * NN Φ + 0 * EV (HL L) Φ ≤ 1 * (c * NN Φ);  a✝ : (ω - ω₀) ^ 2 ≤ 1e-6;  a : ω₀ - 1e-3 ≤ ω  ⊢ 0 ≤ g⁻¹ * (ω - ω₀) ^ 2 -/ positivity
    --> ω : ℝ;  h : ω₀ + g + 2e-3 ≤ ω
    rw [le_inv_mul_iff₀ (by linarith)]; /-> ⊢ g * (-E₁ + 1 * ω) ≤ (ω - ω₀) ^ 2 -/ nlinarith only [h, a, hg])
  --> this : -E₁ * NN Φ + 1 * EV (HL L) Φ ≤ g⁻¹ * (c * NN Φ)
  rw [div_eq_mul_inv]; /-> ⊢ EV (HL L) Φ ≤ (E₁ + c * g⁻¹) * NN Φ -/ linarith

structure Vac (e a b c e₀ : ℝ) (φ : Vec (ZMod L)) : Prop extends Ground (HL L) e₀ φ where
  count : Count L a b c
  ha : L * e + 0.4146 ≤ a
  mom : Mom 1 φ
  near : |e₀ - L * e| ≤ 2e-6
  low : ∀ {k ω χ}, χ ≠ 0 → Mom (cis k) χ → Eig (HL L) ω χ → ⟪φ, χ⟫ = 0 → a ≤ ω ∧ (0.105 ≤ 1 + cos k → b ≤ ω)

lemma Count.vac (C : Count L a b c) (ha : L * e + 0.4146 ≤ a) (T : Trials k e ε v m Ψ Φ) (hv : L * (v.o : ℝ) ≤ 1e-12) :
    ∃ e₀, ∃ φ : Vec (ZMod L), Vac e a b c e₀ φ := by
  have ⟨J, _, hJ⟩ := C
  --> J : Vec (ZMod L) →ₗ[ℂ] ℂ;  w✝ : Vec (ZMod L) →ₗ[ℂ] S → ℂ
  --> hJ : ∀ (k : ℝ) (ψ : Vec (ZMod L)), Mom (cis k) ψ → (cis k ≠ 1 → J ψ = 0) ∧ (‖ψ‖ = 1 → J ψ = 0 → a ≤ ev (HL L) ψ ∧ (0.105 ≤ 1 + cos k → b ≤ ev (HL L) ψ) ∧ (w✝ ψ = 0 → c ≤ ev (HL L) ψ))
  obtain ⟨ω, h1, h2⟩ : ∃ ω, Pr (HL L) ω Ψ ≠ 0 ∧ |ω - L * e| ≤ 2e-6 := by
    by_contra! h
    --> h : ∀ (ω : ℝ), (Pr (HL L) ω) Ψ ≠ 0 → 2e-6 < |ω - ↑L * e|  ⊢ False
    have := mu_mono fun ω h0 => (pow_le_pow_left₀ (by norm_num) (h ω h0).le 2).trans_eq (sq_abs _)
    --> this : (mu (HL L) Ψ fun ω => 2e-6 ^ 2) ≤ mu (HL L) Ψ fun ω => (ω - ↑L * e) ^ 2
    rw [mu_const (HL_sa L), ← norm_res (HL_sa L), T.unit] at this; /-> this : 2e-6 ^ 2 * 1 ^ 2 ≤ ‖(HL L) Ψ - ↑(↑L * e) • Ψ‖ ^ 2 -/ linarith [T.var0]
  obtain ⟨φ, u, M, E⟩ : ∃ φ, ‖φ‖ = 1 ∧ Mom 1 φ ∧ Eig (HL L) ω φ :=
    have ⟨z, hz⟩ := unit_smul h1; ⟨_, hz, (T.mom0.pr ω).map (A := z • 1) (by simp), (Pr_eig ..).smul z⟩
  have φ0 : φ ≠ 0 := by rintro rfl; /-> u : ‖0‖ = 1;  M : Mom 1 0;  E : Eig (HL L) ω 0  ⊢ False -/ simp at u
  have l : ω < a := by linarith [abs_le.1 h2]
  have key {k ω' χ} (h0 : χ ≠ 0) (M' : Mom (cis k) χ) (E' : Eig (HL L) ω' χ) (o : ⟪φ, χ⟫ = 0) : a ≤ ω' ∧ (0.105 ≤ 1 + cos k → b ≤ ω') := by
    have this (c) (l : ω < c) (h : ∀ ψ, Mom (cis k) ψ → ‖ψ‖ = 1 → J ψ = 0 → c ≤ ev (HL L) ψ) : c ≤ ω' := not_lt.1 fun l' => by
      --> C : Count L a b c✝
      --> hJ : ∀ (k : ℝ) (ψ : Vec (ZMod L)), Mom (cis k) ψ → (cis k ≠ 1 → J ψ = 0) ∧ (‖ψ‖ = 1 → J ψ = 0 → a ≤ ev (HL L) ψ ∧ … ∧ (w✝ ψ = 0 → c✝ ≤ ev (HL L) ψ))
      --> l : ω < c;  h : ∀ (ψ : Vec (ZMod L)), Mom (cis k) ψ → ‖ψ‖ = 1 → J ψ = 0 → c ≤ ev (HL L) ψ
      --> l' : ω' < c  ⊢ False
      by_cases e : cis k = 1
      --> ha : ↑L * e✝ + 0.4146 ≤ a;  T : Trials k✝ e✝ ε v m Ψ Φ;  h2 : |ω - ↑L * e✝| ≤ 2e-6;  e : cis k = 1
      · simpa using low_count J h ![φ, χ] ![ω, ω'] (by simp [M', E, E', l, l', h0, φ0]; rwa [e]) (by simpa)
      --> ha : ↑L * e✝ + 0.4146 ≤ a;  T : Trials k✝ e✝ ε v m Ψ Φ;  h2 : |ω - ↑L * e✝| ≤ 2e-6;  e : ¬cis k = 1
      · simpa using low_count (M := Fin 0 → ℂ) 0 (fun ψ M u _ => h ψ M u ((hJ k ψ M).1 e)) ![χ] ![ω'] (by simp [M', E', l', h0]) (by simp)
    have x := this a l fun ψ M u h => ((hJ k ψ M).2 u h).1
    --> x : a ≤ ω'
    exact ⟨x, fun hk => (le_total b a).elim (·.trans x) fun h => this b (l.trans_le h) fun ψ M u h => ((hJ k ψ M).2 u h).2.1 hk⟩
  refine ⟨ω, φ, ⟨HL_sa L, u, E, fun ψ => ?_⟩, C, ha, M, h2, key⟩
  --> ψ : Vec (ZMod L)  ⊢ ω * ‖ψ‖ ^ 2 ≤ ev (HL L) ψ
  obtain ⟨e', v, G⟩ := exists_ground (HL_sa L)
  --> T : Trials k e ε v✝ m Ψ Φ;  hv : ↑L * ↑v✝.o ≤ 1e-12;  e' : ℝ;  v : Vec (ZMod L)
  --> G : Ground (HL L) e' v
  obtain ⟨k, χ, x, -, y, z, -⟩ := exists_mom v
  --> T : Trials k✝ e ε v✝ m Ψ Φ;  χ : Vec (ZMod L);  x : Mom (cis k) χ;  y : ‖v‖ ^ 2 ≤ ⟪χ, v⟫.re
  --> z : ∀ (ω : ℝ), Eig (HL L) ω v → Eig (HL L) ω χ
  grw [← G.le]; gcongr; by_contra! h
  --> h : e' < ω  ⊢ False
  linarith [(key (by rintro rfl; norm_num [G.unit] at y) x (z _ G.eig) (E.orth G.sa (z _ G.eig) h.ne')).1]

lemma Vac.gap (G : Vac e a b c e₀ φ) (h : ∀ {k ω χ}, χ ≠ 0 → Mom (cis k) χ → Eig (HL L) ω χ → ⟪φ, χ⟫ = 0 → e₀ + Δ ≤ ω) :
    Gapped (HL L) e₀ φ Δ := ⟨G.1, fun ω v E u o =>
  have ⟨k, χ, x, _, y, z, w⟩ := exists_mom v; h (by rintro rfl; norm_num [u] at y) x (z _ E) (w _ G.mom o)⟩
lemma Vac.crude (G : Vac e a b c e₀ φ) : Gapped (HL L) e₀ φ 0.35 :=
  G.gap fun a b c d => by linarith [(G.low a b c d).1, G.ha, abs_le.1 G.near]
lemma Vac.temple (G : Vac e a b c e₀ φ) (T : Trials k e ε v m Ψ Φ) (hv : L * (v.o : ℝ) ≤ 1e-12) :
    e₀ ≤ ev (HL L) Ψ ∧ ev (HL L) Ψ ≤ e₀ + L * v.o * 2.43 := by
  grw [← show (0.412 : ℝ)⁻¹ ≤ 2.43 by norm_num]
  --> ⊢ e₀ ≤ ev (HL L) Ψ ∧ ev (HL L) Ψ ≤ e₀ + ↑L * ↑v.o * 0.412⁻¹
  simpa [NN, EV, T.unit, div_eq_mul_inv] using Sg.temple (Φ := ![Ψ]) (g := 0.412) (c := L * v.o) (by simp [NN, T.unit]) (G.near.trans (by norm_num))
    (by norm_num) (by linarith) (by simpa [NN, T.unit] using T.var0) (Fin.forall_fin_one.2 fun ω h => (eq_or_ne ω e₀).imp id fun n => by
      --> ω : ℝ;  h : (Pr (HL L) ω) (![Ψ] 0) ≠ 0;  n : ω ≠ e₀  ⊢ ↑L * e + 0.412 + 2e-3 ≤ ω
      linarith [(G.low (k := 0) h (by simpa using T.mom0.pr ω) (Pr_eig ..) (G.eig.orth G.sa (Pr_eig ..) n.symm)).1, G.ha])

lemma Gapped.wigner (G : Gapped (HL L) e φ 0.35) (h : cis k ^ L = 1) (m ω) : ‖Pr (HL L) ω (wv k (M0 m) φ)‖ = ‖Pr (HL L) ω (wave L k φ)‖ := by
  obtain ⟨c, a, b⟩ := wave_eq h
  --> c : ZMod L → ℂ;  a : ∀ (d : ℤ), cis (↑d * k) = c ↑d
  --> b : ∀ (φ : Vec (ZMod L)), wave L k φ = (Tot c Mp) φ
  have w (M) : wv k M = Tot c M := by simp only [Tot, sum_ring 0, ← a]; /-> ⊢ wv k M = ∑ x ∈ range L, cis (↑(0 + ↑x) * k) • site (↑(0 + ↑x)) M -/ simp [wv]
  have n := G.chg (by norm_num)
  --> n : Chg 0 φ
  have z {d : ℝ} {M} (hM : Mz * M - M * Mz = (d : ℂ) • M) (h : Commute (Tot 1 M) (HL L)) (h0 : 0 ≠ d) (N) :
      Tot 1 M (Tot c N φ) = Tot c (M * N - N * M) φ := by
    have := G.eq (by norm_num) (G.eig.map h)
    --> this : (Tot 1 M) φ = ⟪φ, (Tot 1 M) φ⟫ • φ
    rw [n.orth Sz_sa (n.tot (ω := d) hM 1) h0, zero_smul] at this; /-> this : (Tot 1 M) φ = 0 -/ simp [← Tot_lie, this]
  have key (M N) (h1 : Mp * M - M * Mp = N) (h2 : star Mp * N - N * star Mp = M) : ‖Pr (HL L) ω (Tot c M φ)‖ = ‖Pr (HL L) ω (Tot c N φ)‖ := by
    have := star_right (Tot 1 Mp) (Pr (HL L) ω (Tot c M φ)) (Pr (HL L) ω (Tot c N φ))
    --> this : ⟪(Pr (HL L) ω) ((Tot c M) φ), (star (Tot 1 Mp)) ((Pr (HL L) ω) ((Tot c N) φ))⟫ = ⟪(Tot 1 Mp) ((Pr (HL L) ω) ((Tot c M) φ)), (Pr (HL L) ω) ((Tot c N) φ)⟫
    rw [Tot_star, star_one, Pr_comm G.sa (Ham_Mm _), Pr_comm G.sa (Ham_Mp _), z Mp_rel.2.1 (Ham_Mp _) (by simp),
      z Mp_rel.2.2.1 (Ham_Mm _) (by simp), h1, h2, inner_self', inner_self', Complex.ofReal_inj] at this
    --> this : ‖(Pr (HL L) ω) ((Tot c M) φ)‖ ^ 2 = ‖(Pr (HL L) ω) ((Tot c N) φ)‖ ^ 2
    simpa using this
  have s (M) : Tot c (-M) = -Tot c M := by
    rw [← neg_one_smul ℂ M]; simp only [Tot, site_smul]; /-> ⊢ ∑ x, c x • -1 • site x M = -∑ x, c x • site x M -/ simp
  have ⟨r1, r2, r3, _⟩ := Mp_rel; simp at r2 r3
  --> r1 : Mp * star Mp - star Mp * Mp = Mz;  right✝ : Mp * (star Mp * Mp) = Mp
  --> r2 : Mz * Mp - Mp * Mz = Mp;  r3 : Mz * star Mp - star Mp * Mz = -star Mp
  have k1 := key Mz (-Mp) (by rw [← neg_sub, r2]) (by rw [← r1]; /-> ⊢ star Mp * -Mp - -Mp * star Mp = Mp * star Mp - star Mp * Mp -/ noncomm_ring)
  --> k1 : ‖(Pr (HL L) ω) ((Tot c Mz) φ)‖ = ‖(Pr (HL L) ω) ((Tot c (-Mp)) φ)‖
  have k2 := key _ _ r1 (by rw [← neg_sub, r3, neg_neg])
  --> k2 : ‖(Pr (HL L) ω) ((Tot c (star Mp)) φ)‖ = ‖(Pr (HL L) ω) ((Tot c Mz) φ)‖
  fin_cases m <;> simp [w, b, M0, s, k1, k2]

def Lone (L : ℕ) [NeZero L] (k E₁ c : ℝ) : Prop := ∀ {ω χ}, χ ≠ 0 → Mom (cis k) χ → Eig (HL L) ω χ → ω = E₁ ∨ c ≤ ω

lemma Count.lone (C : Count L a b c) (hk : cis k ≠ 1) (h0 : ψ ≠ 0) (M : Mom (cis k) ψ) (E : Eig (HL L) E₁ ψ) (q : Chg 1 ψ) (l : E₁ < c) :
    Lone L k E₁ c := fun {ω χ} h1 M' E' => by
  --> ⊢ ω = E₁ ∨ c ≤ ω
  by_contra! h
  --> h : ω ≠ E₁ ∧ ω < c  ⊢ False
  obtain ⟨_, J, hJ⟩ := C
  --> w✝ : Vec (ZMod L) →ₗ[ℂ] ℂ;  J : Vec (ZMod L) →ₗ[ℂ] S → ℂ
  --> hJ : ∀ (k : ℝ) (ψ : Vec (ZMod L)), Mom (cis k) ψ → (cis k ≠ 1 → w✝ ψ = 0) ∧ (‖ψ‖ = 1 → w✝ ψ = 0 → a ≤ ev (HL L) ψ ∧ (0.105 ≤ 1 + cos k → b ≤ ev (HL L) ψ) ∧ (J ψ = 0 → c ≤ ev (HL L) ψ))
  have q0 := q.tot (ω := 0) Mp_rel.2.2.1 1
  --> q0 : Chg 0 ((Tot 1 (star Mp)) ψ)
  have q1 := q0.tot (ω := -1) Mp_rel.2.2.1 1
  --> q1 : Chg (-1) ((Tot 1 (star Mp)) ((Tot 1 (star Mp)) ψ))
  have t := q.triplet h0
  --> t : (Tot 1 (star Mp)) ((Tot 1 (star Mp)) ψ) ≠ 0
  have s (ψ : Vec (ZMod L)) (M : Mom (cis k) ψ) : Mom (cis k) (Tot 1 (star Mp) ψ) := M.map (by simp [shift_Tot (z := 1)])
  have f (ψ) (E : Eig (HL L) E₁ ψ) := E.map (Ham_Mm _)
  --> f : ∀ (ψ : Vec (ZMod L)), Eig (HL L) E₁ ψ → Eig (HL L) E₁ ((Tot 1 (star Mp)) ψ)
  have o (ψ) (E : Eig (HL L) E₁ ψ) := E'.orth (HL_sa L) E h.1
  --> o : ∀ (ψ : Vec (ZMod L)), Eig (HL L) E₁ ψ → ⟪χ, ψ⟫ = 0
  generalize Tot (1 : ZMod L → ℂ) (star Mp) = T at q0 q1 t s f
  --> T : Op (ZMod L);  q0 : Chg 0 (T ψ);  q1 : Chg (-1) (T (T ψ));  t : T (T ψ) ≠ 0
  --> s : ∀ (ψ : Vec (ZMod L)), Mom (cis k) ψ → Mom (cis k) (T ψ)
  --> f : ∀ (ψ : Vec (ZMod L)), Eig (HL L) E₁ ψ → Eig (HL L) E₁ (T ψ)
  simpa using low_count J (fun ψ M u => ((hJ k ψ M).2 u ((hJ k ψ M).1 hk)).2.2) ![χ, ψ, T ψ, T (T ψ)] ![ω, E₁, E₁, E₁]
    (by simp [Fin.forall_fin_succ, t, s, f, M, M', E, E', h, l, h0, h1, show T ψ ≠ 0 from fun h => t (by simp [h])])
    (by simp [Fin.forall_fin_succ, o, f, E, o _ (f _ (f _ E)), q.orth Sz_sa q0, q.orth Sz_sa q1 (by norm_num), q0.orth Sz_sa q1])

lemma Vac.level (G : Vac e a b c e₀ φ) (T : Trials k e ε v m Ψ Φ) (hk : cis k ^ L = 1) (hk' : cis k ≠ 1)
    (hf : 1.2 * L ≤ ‖∑ m, ⟪Φ m, wv k (M0 m) Ψ⟫‖) (hL : (L : ℝ) ≤ 5e9) (h0 : (v.o : ℝ) ≤ 1e-26) (h1 : (v.w : ℝ) ≤ 3e-7) (hc : L * e + ε + 0.02 < c) :
    ∃ E₁, |E₁ - (L * e + ε)| ≤ 0.02 ∧ Lone L k E₁ c ∧ 0.01 * L ≤ ‖Pr (HL L) E₁ (wave L k φ)‖ ^ 2 := by
  set f : ℝ → ℝ := fun ω => if |ω - (L * e + ε)| ≤ 0.02 then 1 else 0
  have L0 : (0 : ℝ) < L := by simp [NeZero.pos]
  have lv : L * (v.o : ℝ) ≤ 1e-16 := by grw [hL, h0]; /-> ⊢ 5e9 * 1e-26 ≤ 1e-16 -/ norm_num
  have p : ‖Ψ - ⟪φ, Ψ⟫ • φ‖ ^ 2 ≤ 7 * (L * v.o) := by
    have := G.crude.form Ψ; rw [perp_norm G.unit]; rw [T.unit] at this ⊢; /-> this : (e₀ + 0.35) * 1 ^ 2 - 0.35 * ‖⟪φ, Ψ⟫‖ ^ 2 ≤ ev (HL L) Ψ  ⊢ 1 ^ 2 - ‖⟪φ, Ψ⟫‖ ^ 2 ≤ 7 * (↑L * ↑v.o) -/ linarith [G.temple T (by linarith)]
  have key (m) : ‖⟪Φ m, wv k (M0 m) Ψ⟫‖ ≤ 0.3 * ‖Φ m‖ ^ 2 + 1e6 * ‖HL L (Φ m) - ((L * e + ε : ℝ) : ℂ) • Φ m‖ ^ 2 +
      (mu (HL L) (wave L k φ) f + 0.04 * L) := by
    have a : ‖⟪Φ m, wv k (M0 m) φ⟫‖ ≤ mu (HL L) (Φ m) (fun ω => 0.25 + 1e6 * (ω - (L * e + ε)) ^ 2) +
        mu (HL L) (wave L k φ) fun ω => f ω + 1 / 1600 := by
      grw [← sum_Pr G.sa (wv _ _ _), inner_sum, norm_sum_le, mu, mu, ← sum_add_distrib]; gcongr with ω
      --> ω : ℝ;  a✝ : ω ∈ spec (HL L)
      --> ⊢ ‖⟪Φ m, (Pr (HL L) ω) ((wv k (M0 m)) φ)⟫‖ ≤ (0.25 + 1e6 * (ω - (↑L * e + ε)) ^ 2) * ‖(Pr (HL L) ω) (Φ m)‖ ^ 2 + (f ω + 1 / 1600) * ‖(Pr (HL L) ω) (wave L k φ)‖ ^ 2
      grw [← (Pr_eig ..).pr, ← sa_inner (Pr_sa ..), norm_inner_le_norm, G.crude.wigner hk]
      --> ⊢ ‖(Pr (HL L) ω) (Φ m)‖ * ‖(Pr (HL L) ω) (wave L k φ)‖ ≤ …
      generalize ‖Pr (HL L) ω (Φ m)‖ = x, ‖Pr (HL L) ω (wave L k φ)‖ = y
      --> x y : ℝ  ⊢ x * y ≤ (0.25 + 1e6 * (ω - (↑L * e + ε)) ^ 2) * x ^ 2 + (f ω + 1 / 1600) * y ^ 2
      simp only [f]; split_ifs with h
      --> h : |ω - (↑L * e + ε)| ≤ 2e-2
      --> ⊢ x * y ≤ (0.25 + 1e6 * (ω - (↑L * e + ε)) ^ 2) * x ^ 2 + (1 + 1 / 1600) * y ^ 2
      · grw [← sq_nonneg (ω - _)]; /-> ⊢ x * y ≤ (0.25 + 1e6 * 0) * x ^ 2 + (1 + 1 / 1600) * y ^ 2 -/ linarith only [sq_nonneg (x - 2 * y), sq_nonneg y]
      --> h : ¬|ω - (↑L * e + ε)| ≤ 2e-2
      --> ⊢ x * y ≤ (0.25 + 1e6 * (ω - (↑L * e + ε)) ^ 2) * x ^ 2 + (0 + 1 / 1600) * y ^ 2
      · grw [← sq_abs (ω - _), ← not_le.1 h]; /-> ⊢ x * y ≤ (0.25 + 1e6 * 2e-2 ^ 2) * x ^ 2 + (0 + 1 / 1600) * y ^ 2 -/ linarith only [sq_nonneg (800 * x - y), sq_nonneg x]
    have s (x : ZMod L) : ‖site x (M0 m)‖ ≤ 2 := by
      have a : ‖site x Mp‖ ≤ 1 := (emb_le ..).trans Mp_le
      have b := (norm_star _).trans_le a
      --> G : Vac e a✝¹ b✝ c e₀ φ;  b : ‖star (site x Mp)‖ ≤ 1
      have c := comm_le a b
      --> G : Vac e a✝¹ b✝ c✝ e₀ φ;  hc : ↑L * e + ε + 2e-2 < c✝
      --> c : ‖site x Mp * star (site x Mp) - star (site x Mp) * site x Mp‖ ≤ 2 * 1 * 1
      simp only [site_star, site_mul, ← site_sub, Mp_rel.1] at b c
      --> b : ‖site x (star Mp)‖ ≤ 1;  c : ‖site x Mz‖ ≤ 2 * 1 * 1
      clear * - a b c
      fin_cases m <;> simp only [M0, ← neg_one_smul ℂ (star Mp)] <;> simp [-neg_smul, site_smul, norm_smul] <;> linarith only [a, b, c]
    have w : ‖wv (L := L) k (M0 m)‖ ≤ L * 2 := (norm_sum_le_of_le _ (n := fun _ => 2) (by simp [norm_smul, s])).trans (by simp)
    have u (x y : ℝ) : x * y ≤ 0.05 * x ^ 2 + 5 * y ^ 2 := by linarith only [sq_nonneg (x - 10 * y)]
    rw [mu_add, mu_add, mu_mul, mu_const G.sa, mu_const G.sa, ← norm_res G.sa] at a
    --> a : ‖⟪Φ m, (wv k (M0 m)) φ⟫‖ ≤ 0.25 * ‖Φ m‖ ^ 2 + 1e6 * ‖(HL L) (Φ m) - ↑(↑L * e + ε) • Φ m‖ ^ 2 + (mu (HL L) (wave L k φ) f + 1 / 1600 * ‖wave L k φ‖ ^ 2)
    grw [← sub_add_cancel Ψ (⟪φ, Ψ⟫ • φ), map_add, inner_add_right, norm_add_le, map_smul, inner_smul_right, norm_mul,
      norm_inner_le_norm φ, G.unit, T.unit, a, norm_inner_le_norm, app_le w le_rfl, u, mul_pow, p, h0]
    --> ⊢ 5e-2 * ‖Φ m‖ ^ 2 + 5 * ((↑L * 2) ^ 2 * (7 * (↑L * 1e-26))) + 1 * 1 * (0.25 * ‖Φ m‖ ^ 2 + … + (mu (HL L) (wave L k φ) f + 1 / 1600 * ‖wave L k φ‖ ^ 2)) ≤ 0.3 * ‖Φ m‖ ^ 2 + 1e6 * ‖(HL L) (Φ m) - ↑(↑L * e + ε) • Φ m‖ ^ 2 + …
    nth_grw 1 [hL]; /-> ⊢ 5e-2 * ‖Φ m‖ ^ 2 + 5 * ((5e9 * 2) ^ 2 * (7 * (↑L * 1e-26))) + … ≤ … -/ linarith only [G.crude.wave_le' (by norm_num) hk, L0]
  have z : 0.01 * L ≤ mu (HL L) (wave L k φ) f := by
    grw [norm_sum_le_of_le _ fun m _ => key m, sum_add_distrib, sum_add_distrib, ← mul_sum, ← mul_sum, ← NN, ← NN, T.var1, T.nrm.2,
      lv, h1, Fin.sum_univ_three] at hf
    --> hf : 1.2 * ↑L ≤ 0.3 * (1.012 * ↑L) + 1e6 * (↑L * 3e-7 + 1.012 * ↑L * 1e-16) + (mu (HL L) (wave L k φ) f + 4e-2 * ↑L + (mu (HL L) (wave L k φ) f + 4e-2 * ↑L) + (mu (HL L) (wave L k φ) f + 4e-2 * ↑L))
    linarith only [hf, L0, T.nrm]
  obtain ⟨E₁, m1, m2⟩ := exists_ne_zero_of_sum_ne_zero (lt_of_lt_of_le (by linarith) z).ne'
  --> E₁ : ℝ;  m1 : E₁ ∈ spec (HL L);  m2 : f E₁ * ‖(Pr (HL L) E₁) (wave L k φ)‖ ^ 2 ≠ 0
  simp only [f, ne_eq, mul_eq_zero, ite_eq_right_iff, one_ne_zero, imp_false, not_or, not_not, sq_eq_zero_iff, norm_eq_zero] at m2
  --> m2 : |E₁ - (↑L * e + ε)| ≤ 2e-2 ∧ ¬(Pr (HL L) E₁) (wave L k φ) = 0
  have l : Lone L k E₁ c := G.count.lone hk' m2.2 ((G.mom.wave hk).pr _) (Pr_eig ..)
    (by rw [Chg, Eig, Pr_comm G.sa (Ham_Mz _), (G.crude.chg (by norm_num)).wave L k, map_smul]) (by linarith [abs_le.1 m2.1])
  refine ⟨E₁, m2.1, l, z.trans_eq ((sum_eq_single_of_mem E₁ m1 fun ω _ h => ?_).trans (by simp [f, m2.1]))⟩
  --> ω : ℝ;  x✝ : ω ∈ spec (HL L);  h : ω ≠ E₁  ⊢ f ω * ‖(Pr (HL L) ω) (wave L k φ)‖ ^ 2 = 0
  simp [f]; intro h'; by_contra h0
  --> h' : |ω - (↑L * e + ε)| ≤ 2e-2;  h0 : ¬(Pr (HL L) ω) (wave L k φ) = 0  ⊢ False
  linarith [(l h0 ((G.mom.wave hk).pr _) (Pr_eig ..)).resolve_left h, abs_le.1 h']

lemma Vac.enclose (G : Vac e a b c e₀ φ) (T : Trials k e ε v m Ψ Φ) (h : |E₁ - (L * e + ε)| ≤ 0.02) (l : Lone L k E₁ c) (g u : ℝ)
    (hg : 0.025 ≤ g ∧ g⁻¹ ≤ u) (hc : L * e + ε + g + 0.002 ≤ c) (h0 : L * (v.o : ℝ) ≤ 1e-12) (h1 : (v.w : ℝ) ≤ 3e-7) :
    ε - m.w * 1.013 - (L * v.o + v.w * 1.013) * u ≤ E₁ - e₀ ∧ E₁ - e₀ ≤ ε + m.w * 1.013 + L * v.o * 2.43 := by
  have n : 0 < NN Φ := lt_of_lt_of_le (by norm_num [NeZero.pos]) T.nrm.1
  have a := G.temple T h0
  --> G : Vac e a✝ b c e₀ φ;  a : e₀ ≤ ev (HL L) Ψ ∧ ev (HL L) Ψ ≤ e₀ + ↑L * ↑v.o * 2.43
  have b := Sg.temple (c := L * v.o + v.w * 1.013) n h hg.1 (by linarith) (by nlinarith only [T.var1, T.nrm.1, v.w.coe_nonneg, n])
    fun m ω h => (l h ((T.mom m).pr ω) (Pr_eig ..)).imp id hc.trans
  --> G : Vac e a✝ b✝ c e₀ φ
  --> b : E₁ * NN Φ ≤ EV (HL L) Φ ∧ EV (HL L) Φ ≤ (E₁ + (↑L * ↑v.o + ↑v.w * 1.013) / g) * NN Φ
  have d := abs_le.1 (T.ray.trans (mul_le_mul_of_nonneg_right (show L ≤ NN Φ * 1.013 by linarith [T.nrm]) m.w.coe_nonneg))
  --> d : -(NN Φ * 1.013 * ↑m.w) ≤ EV (HL L) Φ - NN Φ * (ev (HL L) Ψ + ε) ∧ EV (HL L) Φ - NN Φ * (ev (HL L) Ψ + ε) ≤ NN Φ * 1.013 * ↑m.w
  grw [div_eq_mul_inv, hg.2] at b
  --> b : E₁ * NN Φ ≤ EV (HL L) Φ ∧ EV (HL L) Φ ≤ (E₁ + (↑L * ↑v.o + ↑v.w * 1.013) * u) * NN Φ
  constructor <;> refine le_of_mul_le_mul_right ?_ n <;> nlinarith only [a, b, d, n]

def BandC (e Δ : ℝ) : Prop := ∀ (L) [NeZero L] (k), 200010 ≤ L ∧ L ≤ 2 ^ 27 * 34 → cis k ^ L = 1 → 1 + cos k ≤ 0.105 →
  ∃ t v m Φ, ∃ Ψ : Vec (ZMod L), Trials k e (Δ + t) v m Ψ Φ ∧ 1.2 * L ≤ ‖∑ m, ⟪Φ m, wv k (M0 m) Ψ⟫‖ ∧ (v.o : ℝ) ≤ 2e-27 ∧
    2.6 * (1 + cos k) ≤ t ∧ t ≤ 6.4 * (1 + cos k) ∧ t ≤ 0.352 ∧ v.w ≤ 1.8e-17 + 2.5e-6 * (1 + cos k) ∧ m.w ≤ 2e-17 + 0.05 * (1 + cos k)

variable {B : Type} [Fintype B] [DecidableEq B] [Nonempty B] (C : Coarse B) (H : BandC e Δ)
  (he : e - 4.4e-12 ≤ C.e ∧ 0.5751 ≤ Δ ∧ Δ ≤ 0.57516)
include H he
lemma BandC.big (hL : 2 ^ 31 ≤ L ∧ L ≤ 2 ^ 27 * 34 ∧ L % 2 = 0) : ∃ e₀ φ Δ₀, Band L e₀ φ Δ₀ ∧ |e₀ - L * e| ≤ 2e-6 := by
  have l : (L : ℝ) ≤ 2 ^ 27 * 34 := mod_cast hL.2.1
  have le : L * e ≤ L * C.e + 0.0201 := by grw [← he.1]; /-> ⊢ ↑L * e ≤ ↑L * (e - 44e-13) + 201e-4 -/ linarith
  have p : cis pi ^ L = 1 := by rw [cis_pi, Even.neg_one_pow ⟨L / 2, by omega⟩]
  obtain ⟨e₀, φ, G⟩ : ∃ e₀, ∃ φ : Vec (ZMod L), Vac e (L * e + 0.4146) (L * e + 0.5764) (L * e + 0.9548) e₀ φ :=
    have ⟨_, _, _, _, _, T, _, h, _⟩ := H L pi (by omega) p (by norm_num)
    (C.count 3000000 1e-6 (by omega) (by norm_num) (by norm_num) (by linarith) (.inr ⟨le_rfl, by linarith⟩) (by linarith)).vac le_rfl T
      (by grw [l, h]; /-> w✝³ w✝² : Maj;  w✝¹ : S → Vec (ZMod L);  w✝ : Vec (ZMod L);  T : Trials Real.pi e (Δ + w✝⁴) w✝³ w✝² w✝ w✝¹;  left✝ : 1.2 * ↑L ≤ ‖∑ m, ⟪w✝¹ m, (wv Real.pi (M0 m)) w✝⟫‖;  h : ↑w✝³.o ≤ 2e-27;  right✝ : 2.6 * (1 + cos Real.pi) ≤ w✝⁴ ∧ w✝⁴ ≤ 6.4 * (1 + cos Real.pi) ∧ w✝⁴ ≤ 0.352 ∧ ↑w✝³.w ≤ 18e-18 + 25e-7 * (1 + cos Real.pi) ∧ ↑w✝².w ≤ 2e-17 + 5e-2 * (1 + cos Real.pi)  ⊢ 2 ^ 27 * 34 * 2e-27 ≤ 1e-12 -/ norm_num)
  have n := abs_le.1 G.near
  --> n : -2e-6 ≤ e₀ - ↑L * e ∧ e₀ - ↑L * e ≤ 2e-6
  have key (k) (h : cis k ^ L = 1) (x : 1 + cos k ≤ 0.105) : ∃ E₁, Lone L k E₁ (L * e + 0.9548) ∧ 0.01 * L ≤ ‖Pr (HL L) E₁ (wave L k φ)‖ ^ 2 ∧
      Δ + 2.5 * (1 + cos k) - 12e-17 ≤ E₁ - e₀ ∧ E₁ - e₀ ≤ Δ + 6.5 * (1 + cos k) + 7e-17 := by
    obtain ⟨t, v, m, Φ, Ψ, T, f, a, b⟩ := H L k (by omega) h x
    --> t : ℝ;  v m : Maj;  Φ : S → Vec (ZMod L);  Ψ : Vec (ZMod L);  T : Trials k e (Δ + t) v m Ψ Φ
    --> f : 1.2 * ↑L ≤ ‖∑ m, ⟪Φ m, (wv k (M0 m)) Ψ⟫‖;  a : ↑v.o ≤ 2e-27
    --> b : 2.6 * (1 + cos k) ≤ t ∧ t ≤ 6.4 * (1 + cos k) ∧ t ≤ 0.352 ∧ ↑v.w ≤ 18e-18 + 25e-7 * (1 + cos k) ∧ ↑m.w ≤ 2e-17 + 5e-2 * (1 + cos k)
    have d := mul_le_mul l a v.o.2 (by norm_num)
    --> d : ↑L * ↑v.o ≤ 2 ^ 27 * 34 * 2e-27
    obtain ⟨E₁, h1, h2, h3⟩ := G.level T h (fun h => by norm_num [← cis_re, h] at x) f (by linarith) (by linarith) (by linarith) (by linarith)
    --> E₁ : ℝ;  h1 : |E₁ - (↑L * e + (Δ + t))| ≤ 2e-2;  h2 : Lone L k E₁ (↑L * e + 0.9548)
    --> h3 : 1e-2 * ↑L ≤ ‖(Pr (HL L) E₁) (wave L k φ)‖ ^ 2
    have this (g u a b) := G.enclose T h1 h2 g u a b (by linarith) (by linarith)
    --> this : ∀ (g u : ℝ), 25e-3 ≤ g ∧ g⁻¹ ≤ u → ↑L * e + (Δ + t) + g + 2e-3 ≤ ↑L * e + 0.9548 → Δ + t - ↑m.w * 1.013 - (↑L * ↑v.o + ↑v.w * 1.013) * u ≤ E₁ - e₀ ∧ E₁ - e₀ ≤ Δ + t + ↑m.w * 1.013 + ↑L * ↑v.o * 2.43
    refine ⟨E₁, h2, h3, ?_⟩
    --> ⊢ Δ + 2.5 * (1 + cos k) - 12e-17 ≤ E₁ - e₀ ∧ E₁ - e₀ ≤ Δ + 6.5 * (1 + cos k) + 7e-17
    rcases le_total (1 + cos k) 0.01 with y | y <;> [replace this := this 0.3 3.34; replace this := this 0.025 40] <;>
      constructor <;> linarith only [this (by norm_num) (by linarith only [b, y, he]), d, b, y, Real.neg_one_le_cos k]
  obtain ⟨E₁, a1, a2, a3⟩ := key pi p (by norm_num)
  --> E₁ : ℝ;  a1 : Lone L Real.pi E₁ (↑L * e + 0.9548)
  --> a2 : 1e-2 * ↑L ≤ ‖(Pr (HL L) E₁) (wave L Real.pi φ)‖ ^ 2
  --> a3 : Δ + 2.5 * (1 + cos Real.pi) - 12e-17 ≤ E₁ - e₀ ∧ E₁ - e₀ ≤ Δ + 6.5 * (1 + cos Real.pi) + 7e-17
  rw [Real.cos_pi] at a3
  --> a3 : Δ + 2.5 * (1 + -1) - 12e-17 ≤ E₁ - e₀ ∧ E₁ - e₀ ≤ Δ + 6.5 * (1 + -1) + 7e-17
  refine ⟨e₀, φ, E₁ - e₀, ⟨G.gap fun {k ω χ} a b c d => ?_, G.mom, by constructor <;> linarith, fun {k E χ} a b c x => ?_, fun {k} h x => ?_⟩, G.near⟩
  --> k ω : ℝ;  χ : Vec (ZMod L);  a : χ ≠ 0;  b : Mom (cis k) χ;  c : Eig (HL L) ω χ;  d : ⟪φ, χ⟫ = 0
  --> ⊢ e₀ + 0.575 ≤ ω
  · rcases le_total 0.105 (1 + cos k) with x | x
    --> x : 0.105 ≤ 1 + cos k
    · linarith [(G.low a b c d).2 x]
    --> x : 1 + cos k ≤ 0.105
    obtain ⟨E, h, -, h'⟩ := key k (b.root a) x
    --> E : ℝ;  h : Lone L k E (↑L * e + 0.9548)
    --> h' : Δ + 2.5 * (1 + cos k) - 12e-17 ≤ E - e₀ ∧ E - e₀ ≤ Δ + 6.5 * (1 + cos k) + 7e-17
    rcases h a b c with h | h <;> linarith [Real.neg_one_le_cos k]
  --> k E : ℝ;  χ : Vec (ZMod L);  a : χ ≠ 0;  b : Mom (cis k) χ;  c : Eig (HL L) (e₀ + E) χ
  --> x : 0.105 ≤ 1 + cos k  ⊢ E = 0 ∨ 0.5762 ≤ E
  · exact (eq_or_ne E 0).imp id fun h => by linarith [(G.low a b c (G.eig.orth G.sa c (by simpa))).2 x]
  --> k : ℝ;  h : cis k ^ L = 1;  x : 1 + cos k ≤ 0.105
  --> ⊢ ∃ t, (cos k = -1 → t = 0) ∧ |t - 4.5 * (1 + cos k)| ≤ 2 * (1 + cos k) + 2e-16 ∧ (∀ {E : ℝ} {χ : Vec (ZMod L)}, χ ≠ 0 → Mom (cis k) χ → Eig (HL L) (e₀ + E) χ → E = E₁ - e₀ + t ∨ 0.95 ≤ E) ∧ 1e-2 * ↑L ≤ ‖(Pr (HL L) (e₀ + (E₁ - e₀ + t))) (wave L k φ)‖ ^ 2
  obtain ⟨E, b1, b2, b3⟩ := key k h x
  --> E : ℝ;  b1 : Lone L k E (↑L * e + 0.9548);  b2 : 1e-2 * ↑L ≤ ‖(Pr (HL L) E) (wave L k φ)‖ ^ 2
  --> b3 : Δ + 2.5 * (1 + cos k) - 12e-17 ≤ E - e₀ ∧ E - e₀ ≤ Δ + 6.5 * (1 + cos k) + 7e-17
  refine ⟨E - E₁, fun y => ?_, abs_le.2 (by constructor <;> linarith), fun a b c => (b1 a b c).imp (fun _ => by linarith) fun _ => by linarith, by simpa⟩
  --> y : cos k = -1  ⊢ E - E₁ = 0
  have : cis k = cis pi := by simp [Complex.ext_iff, y]; /-> ⊢ (cis k).im = 0 -/ simp [cis, Real.sin_eq_zero_iff_cos_eq, y]
  rcases a1 (χ := Pr (HL L) E (wave L k φ)) (fun h => by norm_num [h, ← not_lt, NeZero.pos] at b2) (this ▸ (G.mom.wave h).pr E) (Pr_eig ..)
    with h | h <;> linarith

lemma BandC.tw : Tw := fun G hi P P' D a b _ c d => by
  --> ⊢ ∃ k ≤ 2076000000, ∃ U, PW2 p✝ p'✝ k (k + 230) ↑U ∧ Small ((adU U) (Ham (⇑(Equiv.swap (p✝ (k + 230)) (p'✝ (k + 230))) ∘ nx✝)) - Ham nx✝) φ✝ x✝
  refine C.twist_small rfl ?_ G hi P P' D a b c d
  --> ⊢ C.Trial (2 ^ 31)
  obtain ⟨Z, hZ⟩ : ∃ Z, 2 ^ 31 = Z := ⟨_, rfl⟩
  rw [hZ]
  --> ⊢ C.Trial Z
  have : NeZero Z := ⟨by omega⟩
  obtain ⟨e₀, φ, _, B, h⟩ := H.big (L := Z) C he (by omega)
  --> C : Coarse B✝;  e₀ : ℝ;  φ : Vec (ZMod Z);  B : Band Z e₀ φ w✝;  h : |e₀ - ↑Z * e| ≤ 2e-6
  refine ⟨relabel (.ofBijective _ ((Fintype.bijective_iff_injective_and_card _).2 ⟨put_inj (L := Z) le_rfl 0, by simp⟩)) φ, by simp [B.gap.unit], ?_⟩
  --> ⊢ ev (Hopen Z) ((relabel (Equiv.ofBijective (fun i => ↑(0 + ↑↑i)) ⋯)) φ) ≤ ↑Z * C.e + 1.3
  rw [ev_relabel]; change ev (put Z 0 _) φ ≤ _
  --> ⊢ ev ((put Z 0) (Hopen Z)) φ ≤ ↑Z * C.e + 1.3
  have := B.gap.ev
  --> this : ev (HL Z) φ = e₀
  rw [HL_eq 0, Hs_range, show range Z = range (Z - 1 + 1) by congr 1; omega, sum_range_succ, ← Hs_range, ← put_Hopen le_rfl, ev_add] at this
  --> this : ev ((put Z 0) (Hopen Z)) φ + ev ((put Z (0 + ↑(Z - 1))) hb) φ = e₀
  have a := abs_le.1 (abs_ev_le (put_le hb_le (0 + (Z - 1 : ℕ))) φ)
  --> a : -(1.2 * ‖φ‖ ^ 2) ≤ ev ((put Z (0 + ↑(Z - 1))) hb) φ ∧ ev ((put Z (0 + ↑(Z - 1))) hb) φ ≤ 1.2 * ‖φ‖ ^ 2
  rw [B.gap.unit] at a; rw [show (Z : ℝ) = 2 ^ 31 from mod_cast hZ.symm] at h ⊢
  --> h : |e₀ - 2 ^ 31 * e| ≤ 2e-6
  --> a : -(1.2 * 1 ^ 2) ≤ ev ((put Z (0 + ↑(Z - 1))) hb) φ ∧ ev ((put Z (0 + ↑(Z - 1))) hb) φ ≤ 1.2 * 1 ^ 2
  --> ⊢ ev ((put Z 0) (Hopen Z)) φ ≤ 2 ^ 31 * C.e + 1.3
  linarith only [a, this, he, abs_le.1 h]
omit H he

lemma Gapped.Sf_lone (G : Gapped (HL L) e φ 0.35) (M : Mom 1 φ) (hL : 2 ^ 17 ≤ L ∧ L ≤ 2 ^ 33) (h : cis k ^ L = 1)
    (l : Lone L k (e + Δ) (e + 0.9)) (hw : 0.35 ≤ ω₀ ∧ ω₀ ≤ 0.6) : |Sf φ e ω₀ k - gs ω₀ Δ * (‖Pr (HL L) (e + Δ) (wave L k φ)‖ ^ 2 / L)| ≤ 1e-200 := by
  have a := G.ring_wave hw.1 hL.1 h
  --> a : |(mu (HL L) (wave L k φ) fun ω => gs ω₀ (ω - e)) / ↑L - Sf φ e ω₀ k| ≤ ↑L * 20e-290
  have b := mu_mono (H := HL L) (ψ := wave L k φ) (g := fun ω => gs ω₀ (ω - e))
    (g' := fun ω => (if ω = e + Δ then gs ω₀ Δ else 0) + 1e-210) fun ω h0 => by
      --> ω : ℝ;  h0 : (Pr (HL L) ω) (wave L k φ) ≠ 0
      --> ⊢ gs ω₀ (ω - e) ≤ (if ω = e + Δ then gs ω₀ Δ else 0) + 1e-210
      split_ifs with e'
      --> e' : ω = e + Δ  ⊢ gs ω₀ (ω - e) ≤ gs ω₀ Δ + 1e-210
      · norm_num [e']
      --> e' : ¬ω = e + Δ  ⊢ gs ω₀ (ω - e) ≤ 0 + 1e-210
      have := (l h0 ((M.wave h).pr ω) (Pr_eig ..)).resolve_left e'
      --> this : e + 0.9 ≤ ω
      exact le_trans (Real.exp_monotone (by push_cast; nlinarith only [this, hw])) ((exp_small 500).trans (by norm_num))
  --> b : (mu (HL L) (wave L k φ) fun ω => gs ω₀ (ω - e)) ≤ mu (HL L) (wave L k φ) fun ω => (if ω = e + Δ then gs ω₀ Δ else 0) + 1e-210
  have c := mu_single (HL_sa L) (ψ := wave L k φ) (g := fun ω => gs ω₀ (ω - e)) (fun ω _ => gauss_pos.le) (e + Δ)
  --> c : gs ω₀ (e + Δ - e) * ‖(Pr (HL L) (e + Δ)) (wave L k φ)‖ ^ 2 ≤ mu (HL L) (wave L k φ) fun ω => gs ω₀ (ω - e)
  rw [mu_add, mu_const (HL_sa L), mu.eq_1 _ _ fun _ => ite ..] at b
  --> b : … ≤ ∑ ω ∈ spec (HL L), (if ω = e + Δ then gs ω₀ Δ else 0) * ‖(Pr (HL L) ω) (wave L k φ)‖ ^ 2 + 1e-210 * ‖wave L k φ‖ ^ 2
  simp only [ite_zero_mul, sum_ite_eq', add_sub_cancel_left] at b c
  --> b : … ≤ (if e + Δ ∈ spec (HL L) then gs ω₀ Δ * ‖(Pr (HL L) (e + Δ)) (wave L k φ)‖ ^ 2 else 0) + 1e-210 * ‖wave L k φ‖ ^ 2
  --> c : gs ω₀ Δ * ‖(Pr (HL L) (e + Δ)) (wave L k φ)‖ ^ 2 ≤ mu (HL L) (wave L k φ) fun ω => gs ω₀ (ω - e)
  grw [ite_le_sup, max_eq_left (mul_nonneg gauss_pos.le (sq_nonneg _))] at b
  --> b : … ≤ gauss (700 / 0.35 ^ 2) ω₀ Δ * … + 1e-210 * ‖wave L k φ‖ ^ 2
  rw [abs_sub_comm] at a
  --> a : |Sf φ e ω₀ k - (mu (HL L) (wave L k φ) fun ω => gs ω₀ (ω - e)) / ↑L| ≤ ↑L * 20e-290
  grw [abs_sub_le, a, ← mul_div_assoc, ← sub_div, abs_of_nonneg (div_nonneg (sub_nonneg.2 c) L.cast_nonneg),
    div_le_of_le_mul₀ (c := 1e-205) L.cast_nonneg (by norm_num) (by unfold gs at b ⊢; linarith only [b, G.wave_le' (by norm_num) h, L.cast_nonneg (α := ℝ)]), hL.2]
  --> ⊢ ↑(2 ^ 33) * 20e-290 + 1e-205 ≤ 1e-200
  norm_num

include H he
theorem BandC.final (hL : L = 225000) (T : Trials pi e Δ v m Ψ Φ) (h0 : (v.o : ℝ) ≤ 1e-20) (h1 : (v.w : ℝ) ≤ 3e-7) :
    Δ - m.w * 1.013 - (225000 * v.o + v.w * 1.013) * 3.031 - 2e-49 ≤ value ∧ value ≤ Δ + m.w * 1.013 + 225000 * v.o * 2.43 + 2e-49 := by
  obtain ⟨N, hN⟩ : ∃ N, N = 2 ^ 27 * 34 := ⟨_, rfl⟩
  have : NeZero N := ⟨by omega⟩
  have : NeZero (N - L) := ⟨by omega⟩
  have l : (L : ℝ) = 225000 := mod_cast hL
  have p (L) (h : L % 2 = 0) : cis pi ^ L = 1 := by rw [cis_pi, Even.neg_one_pow ⟨L / 2, by omega⟩]
  have gp (L) [NeZero L] (h) : Gap L 0.575 := have ⟨_, _, _, B, _⟩ := H.big (L := L) C he h; B.gap.all
  obtain ⟨e₁, φ₁, Δ₁, B, n1⟩ := H.big (L := N) C he (by omega)
  --> C : Coarse B✝;  e₁ : ℝ;  φ₁ : Vec (ZMod N);  Δ₁ : ℝ;  B : Band N e₁ φ₁ Δ₁;  n1 : |e₁ - ↑N * e| ≤ 2e-6
  obtain ⟨e₂, φ₂, _, B₂, n2⟩ := H.big (L := N - L) C he (by omega)
  --> e₂ : ℝ;  φ₂ : Vec (ZMod (N - L));  B₂ : Band (N - L) e₂ φ₂ w✝;  n2 : |e₂ - ↑(N - L) * e| ≤ 2e-6
  obtain ⟨t, v', m', Φ', Ψ', T', f, a, b⟩ := H L pi (by omega) (p L (by omega)) (by norm_num)
  --> t : ℝ;  v' m' : Maj;  Φ' : S → Vec (ZMod L);  Ψ' : Vec (ZMod L)
  --> T' : Trials Real.pi e (Δ + t) v' m' Ψ' Φ';  f : 1.2 * ↑L ≤ ‖∑ m, ⟪Φ' m, (wv Real.pi (M0 m)) Ψ'⟫‖
  --> a : ↑v'.o ≤ 2e-27
  --> b : 2.6 * (1 + cos Real.pi) ≤ t ∧ t ≤ 6.4 * (1 + cos Real.pi) ∧ t ≤ 0.352 ∧ ↑v'.w ≤ 18e-18 + 25e-7 * (1 + cos Real.pi) ∧ ↑m'.w ≤ 2e-17 + 5e-2 * (1 + cos Real.pi)
  rw [Real.cos_pi] at b
  --> b : 2.6 * (1 + -1) ≤ t ∧ t ≤ 6.4 * (1 + -1) ∧ t ≤ 0.352 ∧ ↑v'.w ≤ 18e-18 + 25e-7 * (1 + -1) ∧ ↑m'.w ≤ 2e-17 + 5e-2 * (1 + -1)
  obtain rfl : t = 0 := by linarith
  obtain ⟨e₀, φ, G⟩ := (C.count (L := L) (a := L * e + 0.4146) (c := L * e + 0.9079) 324 0.0067 (by omega) (by norm_num) (by norm_num)
    (by rw [l]; linarith) (.inl le_rfl) (by rw [l]; linarith)).vac le_rfl T (by rw [l]; /-> ⊢ 225000 * ↑v.o ≤ 1e-12 -/ linarith)
  --> e₀ : ℝ;  φ : Vec (ZMod L);  G : Vac e (↑L * e + 0.4146) (↑L * e + 0.4146) (↑L * e + 0.9079) e₀ φ
  obtain ⟨E, c1, c2, c3⟩ := G.level T' (p L (by omega)) (by norm_num) f (by linarith) (by linarith) (by linarith) (by linarith)
  --> E : ℝ;  c1 : |E - (↑L * e + (Δ + 0))| ≤ 2e-2;  c2 : Lone L Real.pi E (↑L * e + 0.9079)
  --> c3 : 1e-2 * ↑L ≤ ‖(Pr (HL L) E) (wave L Real.pi φ)‖ ^ 2
  rw [add_zero] at c1
  --> c1 : |E - (↑L * e + Δ)| ≤ 2e-2
  have d := G.enclose T c1 c2 0.33 3.031 (by norm_num) (by linarith) (by rw [l]; linarith) h1
  --> d : Δ - ↑m.w * 1.013 - (↑L * ↑v.o + ↑v.w * 1.013) * 3.031 ≤ E - e₀ ∧ E - e₀ ≤ Δ + ↑m.w * 1.013 + ↑L * ↑v.o * 2.43
  have d' := G.enclose T' (by simpa) c2 0.33 3.031 (by norm_num) (by linarith) (by rw [l]; linarith) (by linarith)
  --> d' : Δ + 0 - ↑m'.w * 1.013 - (↑L * ↑v'.o + ↑v'.w * 1.013) * 3.031 ≤ E - e₀ ∧ E - e₀ ≤ Δ + 0 + ↑m'.w * 1.013 + ↑L * ↑v'.o * 2.43
  rw [l] at d d'
  --> d : Δ - ↑m.w * 1.013 - (225000 * ↑v.o + ↑v.w * 1.013) * 3.031 ≤ E - e₀ ∧ E - e₀ ≤ Δ + ↑m.w * 1.013 + 225000 * ↑v.o * 2.43
  --> d' : Δ + 0 - ↑m'.w * 1.013 - (225000 * ↑v'.o + ↑v'.w * 1.013) * 3.031 ≤ E - e₀ ∧ E - e₀ ≤ Δ + 0 + ↑m'.w * 1.013 + 225000 * ↑v'.o * 2.43
  suffices E - e₀ ≤ Δ₁ + 1e-49 ∧ Δ₁ ≤ E - e₀ + 1e-49 by
    --> this : E - e₀ ≤ Δ₁ + 1e-49 ∧ Δ₁ ≤ E - e₀ + 1e-49
    have a := B.limit hN (H.tw C he) (gp _ (by omega)) (gp _ (by omega)); /-> a : Δ₁ - 1e-49 ≤ value ∧ value ≤ Δ₁ + 1e-49 -/ constructor <;> linarith only [a, d, this]
  have n0 := abs_le.1 G.near
  --> n0 : -2e-6 ≤ e₀ - ↑L * e ∧ e₀ - ↑L * e ≤ 2e-6
  have r := B.range
  --> r : 0.575 ≤ Δ₁ ∧ Δ₁ ≤ 0.5752
  obtain ⟨s, s1, ⟨j, -, s2⟩, -⟩ := Tw.fwd' (H.tw C he) L (N - L) B.gap.1 B.gap.unit (by simp [B.gap.ev]) 0
  --> s : Split (ZMod N) (ZMod L) (ZMod (N - L));  s1 : Small (s.j (HL L) + s.k (HL (N - L)) - HL N) φ₁ φ₁
  --> j : ℕ
  --> s2 : ∀ {n : ℕ} (O : Op (Fin n)) (x : ℤ), 0 + ↑j + 230 ≤ x ∧ x + ↑n ≤ 0 + ↑j + ↑L → s.j ((put L x) O) = (put N x) O
  have tr {L} [NeZero L] {φ : Vec (ZMod L)} (M : Mom 1 φ) {l} (O : Op (Fin l)) (x) : ⟪φ, put L x O φ⟫ = ⟪φ, put L (j + 56230) O φ⟫ := by
    have := RM.inner (k := 0) (φ := φ) (χ := φ) ⟨0, by simpa⟩ O; simp at this; /-> this : ∀ (x : ℤ), ⟪φ, ((put L x) O) φ⟫ = ⟪φ, ((put L 0) O) φ⟫ -/ rw [this, this (_ + _)]
  have key (ω₀) (hw : 0.35 ≤ ω₀ ∧ ω₀ ≤ 0.6) : |gs ω₀ Δ₁ * (‖Pr (HL N) (e₁ + Δ₁) (wave N pi φ₁)‖ ^ 2 / N) -
      gs ω₀ (E - e₀) * (‖Pr (HL L) E (wave L pi φ)‖ ^ 2 / L)| ≤ 1e-100 := by
    have x := B.gap.weak.Sf_lone (Δ := Δ₁) B.mom (by omega) (p N (by omega)) (fun {ω χ} a b c => by
      --> ω : ℝ;  χ : Vec (ZMod N);  a : χ ≠ 0;  b : Mom (cis Real.pi) χ;  c : Eig (HL N) ω χ
      --> ⊢ ω = e₁ + Δ₁ ∨ e₁ + 0.9 ≤ ω
      obtain ⟨t, t0, -, h, -⟩ := B.near (p N (by omega)) (by norm_num)
      --> t0 : cos Real.pi = -1 → t = 0
      --> h : ∀ {E : ℝ} {χ : Vec (ZMod N)}, χ ≠ 0 → Mom (cis Real.pi) χ → Eig (HL N) (e₁ + E) χ → E = Δ₁ + t ∨ 0.95 ≤ E
      exact (h (E := ω - e₁) a b (by simpa)).imp (fun h => by linarith only [h, t0 Real.cos_pi]) fun h => by linarith only [h]) hw
    --> x : |Sf φ₁ e₁ ω₀ Real.pi - gs ω₀ Δ₁ * (‖(Pr (HL N) (e₁ + Δ₁)) (wave N Real.pi φ₁)‖ ^ 2 / ↑N)| ≤ 1e-200
    have y := G.crude.Sf_lone (Δ := E - e₀) G.mom (by omega) (p L (by omega))
      (fun a b c => (c2 a b c).imp (by simp) fun h => by linarith only [h, n0]) hw
    --> y : |Sf φ e₀ ω₀ Real.pi - gs ω₀ (E - e₀) * (‖(Pr (HL L) (e₀ + (E - e₀))) (wave L Real.pi φ)‖ ^ 2 / ↑L)| ≤ 1e-200
    have z : |Sf φ₁ e₁ ω₀ pi - Sf φ e₀ ω₀ pi| ≤ #win • (20 * 1e-290) := by
      grw [Sf, Sf, ← sum_sub_distrib, abs_sum_le_sum_abs]
      --> ⊢ ∑ i ∈ win, |cc φ₁ (fun ω => gs ω₀ (ω - e₁)) ↑i * cos (↑i * Real.pi) - cc φ (fun ω => gs ω₀ (ω - e₀)) ↑i * cos (↑i * Real.pi)| ≤ #win • (20 * 1e-290)
      refine sum_le_card_nsmul _ _ _ fun d hd => ?_
      --> d : ℤ;  hd : d ∈ win
      --> ⊢ |cc φ₁ (fun ω => gs ω₀ (ω - e₁)) ↑d * cos (↑d * Real.pi) - cc φ (fun ω => gs ω₀ (ω - e₀)) ↑d * cos (↑d * Real.pi)| ≤ 20 * 1e-290
      grw [← sub_mul, abs_mul, Real.abs_cos_le_one, mul_one, ← eps0]
      --> ⊢ |cc φ₁ (fun ω => gs ω₀ (ω - e₁)) ↑d - cc φ (fun ω => gs ω₀ (ω - e₀)) ↑d| ≤ 20 * Real.exp (-700)
      refine B.gap.cc_li G.1 F0 d (fun O hO x => ?_) (by omega) (mem_win.1 hd)
      --> O : Op (Fin (1 + 2 * 56000));  hO : ‖O‖ ≤ 1;  x : ℤ
      --> ⊢ ‖⟪φ₁, ((put N x) O) φ₁⟫ - ⟪φ, ((put L x) O) φ⟫‖ ≤ 12 * Real.exp (-700)
      rw [tr B.mom, tr G.mom]; rw [Nat.cast_sub (by omega)] at n2
      --> n2 : |e₂ - (↑N - ↑L) * e| ≤ 2e-6
      --> ⊢ ‖⟪φ₁, ((put N (↑j + 56230)) O) φ₁⟫ - ⟪φ, ((put L (↑j + 56230)) O) φ⟫‖ ≤ 12 * Real.exp (-700)
      exact s.li s1 B.gap.weak G.crude B₂.gap.1 (by linarith only [n0, abs_le.1 n1, abs_le.1 n2]) (by norm_num) F0 le_rfl hO _ fun O => s2 O _ (by omega)
    rw [add_sub_cancel] at y; rw [card_win, nsmul_eq_mul] at z; push_cast at z
    --> y : |Sf φ e₀ ω₀ Real.pi - gs ω₀ (E - e₀) * (‖(Pr (HL L) E) (wave L Real.pi φ)‖ ^ 2 / ↑L)| ≤ 1e-200
    --> z : |Sf φ₁ e₁ ω₀ Real.pi - Sf φ e₀ ω₀ Real.pi| ≤ 112001 * (20 * 1e-290)
    rw [abs_le] at x y z ⊢; constructor <;> linarith only [x, y, z]
  have x := abs_le.1 (key (Δ₁ - 4.375e-5) (by constructor <;> linarith))
  --> x : -1e-100 ≤ gs (Δ₁ - 4375e-8) Δ₁ * (‖(Pr (HL N) (e₁ + Δ₁)) (wave N Real.pi φ₁)‖ ^ 2 / ↑N) - gs (Δ₁ - 4375e-8) (E - e₀) * (‖(Pr (HL L) E) (wave L Real.pi φ)‖ ^ 2 / ↑L) ∧ gs (Δ₁ - 4375e-8) Δ₁ * (‖(Pr (HL N) (e₁ + Δ₁)) (wave N Real.pi φ₁)‖ ^ 2 / ↑N) - gs (Δ₁ - 4375e-8) (E - e₀) * (‖(Pr (HL L) E) (wave L Real.pi φ)‖ ^ 2 / ↑L) ≤ 1e-100
  have y := abs_le.1 (key (Δ₁ + 4.375e-5) (by constructor <;> linarith))
  --> y : -1e-100 ≤ gs (Δ₁ + 4375e-8) Δ₁ * (‖(Pr (HL N) (e₁ + Δ₁)) (wave N Real.pi φ₁)‖ ^ 2 / ↑N) - gs (Δ₁ + 4375e-8) (E - e₀) * (‖(Pr (HL L) E) (wave L Real.pi φ)‖ ^ 2 / ↑L) ∧ gs (Δ₁ + 4375e-8) Δ₁ * (‖(Pr (HL N) (e₁ + Δ₁)) (wave N Real.pi φ₁)‖ ^ 2 / ↑N) - gs (Δ₁ + 4375e-8) (E - e₀) * (‖(Pr (HL L) E) (wave L Real.pi φ)‖ ^ 2 / ↑L) ≤ 1e-100
  have z := gs_ratio Δ₁ Δ₁; simp only [sub_self, zero_add, mul_one, ← le_antisymm_iff] at z
  --> z : gs (Δ₁ - 4375e-8) Δ₁ = gs (Δ₁ + 4375e-8) Δ₁
  rw [z] at x; rw [← le_div_iff₀ (by linarith)] at c3
  --> c3 : 1e-2 ≤ ‖(Pr (HL L) E) (wave L Real.pi φ)‖ ^ 2 / ↑L
  --> x : -1e-100 ≤ gs (Δ₁ + 4375e-8) Δ₁ * … - … ∧ gs (Δ₁ + 4375e-8) Δ₁ * … - … ≤ 1e-100
  have this (p q Z d : ℝ) (a : p * (d + 1) ≤ q) (b : 0.5 ≤ p) (c : 0.01 ≤ Z) (e : q * Z ≤ p * Z + 2e-100) : d ≤ 1e-49 := by
    by_contra! h; grw [← h] at a; /-> a : p * (1e-49 + 1) < q;  h : 1e-49 < d  ⊢ False -/ nlinarith only [a, b, c, e]
  have g1 := this _ _ _ _ (gs_ratio Δ₁ (E - e₀)).1 (gs_ge (by linarith) (by linarith)) c3 (by linarith only [x, y])
  --> g1 : E - e₀ - Δ₁ ≤ 1e-49
  have g2 := this _ _ _ _ (gs_ratio Δ₁ (E - e₀)).2 (gs_ge (by linarith) (by linarith)) c3 (by linarith only [x, y])
  --> g2 : Δ₁ - (E - e₀) ≤ 1e-49
  constructor <;> linarith only [g1, g2]

end Sg
end
end

section -- G.Final



set_option maxHeartbeats 400000
set_option synthInstance.maxHeartbeats 200000
set_option autoImplicit false
set_option maxSynthPendingDepth 3
set_option exponentiation.threshold 10000
noncomputable section
namespace Sg
open Finset Function
open scoped ComplexInnerProductSpace ComplexConjugate

open scoped NNReal
variable {x z : ℕ → ℝ≥0} {O Z : Maj} {n m l : ℕ}
@[gcongr] lemma XV_mono (h : x ≤ z) : XV x n ≤ XV z n := ⟨h _, h _, h _, h _⟩
lemma sq_mono (h : x ≤ z) : (⟨x n ^ 2, 0, 0, x m ^ 2⟩ : Maj) ≤ ⟨z n ^ 2, 0, 0, z m ^ 2⟩ := ⟨pow_le_pow_left' (h _) _, le_rfl, le_rfl, pow_le_pow_left' (h _) _⟩
@[gcongr] lemma oX_mono (h : x ≤ z) : oX x n ≤ oX z n := by unfold oX oo; /-> ⊢ mO * (mN * (mC * XV x 16 + (mC * XV x 16).sw + XV x 20 + mM * XV x 16 * XV x 24)) * XV x n ≤ mO * (mN * (mC * XV z 16 + (mC * XV z 16).sw + XV z 20 + mM * XV z 16 * XV z 24)) * XV z n -/ gcongr
@[gcongr] lemma muX_mono (h : x ≤ z) : muX x n m l ≤ muX z n m l := by unfold muX muB rX; gcongr; /-> ⊢ { o := x l ^ 2, p := 0, q := 0, w := x (l + 1) ^ 2 } ≤ { o := z l ^ 2, p := 0, q := 0, w := z (l + 1) ^ 2 } -/ exact sq_mono h
lemma Good.mono (G : Good z) (h : x ≤ z) : Good x :=
  have a {n c} (l : z n ≤ c) := (h n).trans l; have b {n c} (l : XV z n ≤ c) := (XV_mono h).trans l
  ⟨G.1.imp b (.imp b (.imp a a)), a G.2, a G.3, a G.4, a G.5, a G.6, a G.7, b G.8, (sq_mono h).trans G.9, b G.10, (Maj.size_mono (b le_rfl)).trans G.11⟩
def muO (x : ℕ → ℝ≥0) (O) := muB (XV x 16) (XV x 8 + O) ⟨x 50 ^ 2, 0, 0, x 51 ^ 2⟩
lemma vX_le (h : x ≤ z) (a : mA.sw * (mA.sw * oX z 12) ≤ O) (b : muO z O ≤ Z) (L) :
    vX x L ≤ varB L (XV x 0 + O) (XV x 4 + O) (XV x 8 + O) Z ∧ mX x ≤ mV * (muO x O + tiny) := by
  grw [← h] at a; grw [muO, muB, ← sq_mono h, ← h] at b
  --> a : mA.sw * (mA.sw * oX x 12) ≤ O
  --> b : { o := x 50 ^ 2, p := 0, q := 0, w := x 51 ^ 2 } + (XV x 8 + O) * (mD * XV x 16).sw + (XV x 8 + O) * (mD * XV x 16).sw ≤ Z
  have c {m} (h : mA.sw * m ≤ O) : m ≤ O := (le_mul_of_one_le_left' (by maj)).trans h
  have d : muX x 8 12 50 ≤ muO x O := by unfold muX muO muB rX; /-> ⊢ { o := x 50 ^ 2, p := 0, q := 0, w := x (50 + 1) ^ 2 } + (XV x 8 + mA.sw * (mA.sw * oX x 12)) * (mD * XV x 16).sw + (XV x 8 + mA.sw * (mA.sw * oX x 12)) * (mD * XV x 16).sw ≤ { o := x 50 ^ 2, p := 0, q := 0, w := x 51 ^ 2 } + (XV x 8 + O) * (mD * XV x 16).sw + (XV x 8 + O) * (mD * XV x 16).sw -/ gcongr
  have := d.trans b; have := c a; have := c this
  --> this✝¹ : muX x 8 12 50 ≤ Z;  this✝ : mA.sw * oX x 12 ≤ O;  this : oX x 12 ≤ O
  unfold vX mX varB rX; constructor <;> gcongr
def BandOk : Prop := ∀ (x : ℕ → ℝ≥0) (y : ℝ≥0), (y : ℝ) ≤ 0.482 → (∀ n < 62, x n = ba 1 n + bb n * y) → Good x ∧ (XV x 52).size ≤ 1e4 ∧ muX x 56 52 60 ≤ ⟨1e-9, 1e-3, 1e-3, 3.4⟩ ∧
  ((vX x 4563402752).o : ℝ) ≤ 2e-27 ∧ ((vX x 4563402752).w : ℝ) ≤ 1.8e-17 + 7e-7 * y ^ 2 ∧ ((mX x).w : ℝ) ≤ 2e-17 + 0.014 * y ^ 2

lemma chart {c s : ℝ} (h : s ^ 2 + c ^ 2 = 1) (l : 1 + c ≤ 0.105) : ∃ y, |y| ≤ 0.482 ∧ (1 - c) * (3 / 8 * y) + s * (1 - y ^ 2) = 0 ∧
    (1 + c) * (1 - y ^ 2) + s * (3 / 8 * y) = 0 ∧ y ^ 2 ≤ 0.2324 ∧ 0.28 * y ^ 2 ≤ 1 + c ∧ 1 + c ≤ 0.46 * y ^ 2 := by
  have c0 : -1 ≤ c := by nlinarith only [h]
  have a := abs_le_of_sq_le_sq' (a := s) (b := 0.2354 * (1 - c)) (by nlinarith) (by linarith)
  --> a : -(0.2354 * (1 - c)) ≤ s ∧ s ≤ 0.2354 * (1 - c)
  obtain ⟨y, a, b⟩ := intermediate_value_Icc (f := fun y : ℝ => ((1 - c) * (3 / 8 * y) + s * (1 - y ^ 2) : ℝ)) (a := -0.482) (b := 0.482) (by norm_num) (by fun_prop)
    (show 0 ∈ _ by constructor <;> linarith)
  --> y : ℝ;  a : y ∈ Set.Icc (-0.482) 0.482;  b : (fun y => (1 - c) * (3 / 8 * y) + s * (1 - y ^ 2)) y = 0
  have d : y ^ 2 ≤ 0.2324 := by nlinarith only [a.1, a.2]
  have e : (1 + c) * (1 - y ^ 2) + s * (3 / 8 * y) = 0 := mul_left_cancel₀ (a := 1 - c) (by linarith) (by linear_combination s * b - (1 - y ^ 2) * h)
  have f : (1 + c) * (1 - 119 / 64 * y ^ 2 + (y ^ 2) ^ 2) = 9 / 32 * y ^ 2 := by linear_combination (1 - y ^ 2) * e - 3 / 8 * y * b
  refine ⟨y, abs_le.2 a, b, e, d, ?_⟩
  --> ⊢ 0.28 * y ^ 2 ≤ 1 + c ∧ 1 + c ≤ 0.46 * y ^ 2
  have g := sq_nonneg y; generalize y ^ 2 = x at d f g
  --> x : ℝ;  d : x ≤ 0.2324;  f : (1 + c) * (1 - 119 / 64 * x + x ^ 2) = 9 / 32 * x;  g : 0 ≤ x
  --> ⊢ 0.28 * x ≤ 1 + c ∧ 1 + c ≤ 0.46 * x
  have ⟨p, q⟩ : 0.62 ≤ 1 - 119 / 64 * x + x ^ 2 ∧ x ^ 2 ≤ x := by constructor <;> nlinarith only [d, g]
  constructor <;> nlinarith only [p, q, f, g, c0]

variable [Fact Facts]
instance : Par 0 := ⟨by simp⟩
instance : Par 1 := ⟨by simp⟩
lemma joint (w) [P : Par w] {y : ℝ} (hy : |y| ≤ 0.482) (h : w * y = y) (hn : n < nterm w) :
    ∑ m ∈ range (nterm w), wr w n m * xv w (y * .I) m ^ 2 ≤ wr w n n * (ba w n ^ 2 + bb n ^ 2 * y ^ 2) := by
  simpa [xv, tval] using claims (u := y * .I) P.lt (by simp) hy (by rw [← mul_assoc]; norm_cast; rw [h]) (by simp) _ (all_fit w P.lt) hn
lemma above (w) [P : Par w] {y : ℝ} (hy : |y| ≤ 0.482) (h : w * y = y) : ∃ z, xv w (y * .I) ≤ z ∧ ∀ n < nterm w, z n = ba w n + bb n * |y| := by
  suffices ∀ n, ∃ z, xv w (y * .I) n ≤ z ∧ (n < nterm w → z = ba w n + bb n * |y|) by choose z a b using this; /-> z : ℕ → ℝ≥0;  a : ∀ (n : ℕ), xv w (↑y * Complex.I) n ≤ z n;  b : ∀ n < nterm w, ↑(z n) = ba w n + bb n * |y| -/ exact ⟨z, a, b⟩
  refine fun n => if hn : n < nterm w then ?_ else ⟨_, le_rfl, (hn · |>.elim)⟩
  --> n : ℕ;  hn : n < nterm w
  obtain ⟨-, -, p, -, -, a, b, f⟩ := fact% 11 w P.lt n hn
  --> p : wr w n n > 0;  a : ba w n ≥ 0;  b : bb n ≥ 0
  --> f : ∀ m < nterm w, flat (wt w (grp w n) m) = 0 ∧ wr w n m ≥ 0 ∧ (m = n ∨ wr w n m = 0 ∨ Numerics.odd m = 0 ∧ Numerics.odd n = 0)
  have := le_of_mul_le_mul_left ((single_le_sum (f := fun m => wr w n m * _) (fun m hm => mul_nonneg (f m (mem_range.1 hm)).2.1 (sq_nonneg _))
    (mem_range.2 hn)).trans (joint w hy h hn)) p
  --> this : ↑(xv w (↑y * Complex.I) n) ^ 2 ≤ ba w n ^ 2 + bb n ^ 2 * y ^ 2
  have c := mul_nonneg b (abs_nonneg y)
  --> c : 0 ≤ bb n * |y|
  exact ⟨⟨_, add_nonneg a c⟩, NNReal.coe_le_coe.1 <| le_of_sq_le_sq (b := _ + _) (this.trans (by rw [← sq_abs y]; linarith only [mul_nonneg a c])) (add_nonneg a c), fun _ => rfl⟩
def disp (x : ℝ) := x * (39694 + 29291 * x + 27182 * x ^ 2 + x ^ 3 * (14188 - 7176 * x)) / 32000
lemma nu_t (y : ℝ) : nu (y * .I) 15 = -disp (y ^ 2) / 2 := by
  simp [nu_lit, poly, Numerics.polyR, apply_ite Complex.ofReal, ite_div, sum_if, disp]; /-> ⊢ 39694 / 64000 * (↑y * Complex.I) ^ 2 + (-29291 / 64000 * (↑y * Complex.I) ^ 4 + (27182 / 64000 * (↑y * Complex.I) ^ 6 + (-14188 / 64000 * (↑y * Complex.I) ^ 8 + -7176 / 64000 * (↑y * Complex.I) ^ 10))) = -(↑y ^ 2 * (39694 + 29291 * ↑y ^ 2 + 27182 * (↑y ^ 2) ^ 2 + (↑y ^ 2) ^ 3 * (14188 - 7176 * ↑y ^ 2)) / 32000) / 2 -/ grind [Complex.I_sq]

lemma BandOk.band (B : BandOk) : BandC e0 Δ0 := fun L _ k hL hk l => by
  --> ⊢ ∃ t v m Φ Ψ, Trials k e0 (Δ0 + t) v m Ψ Φ ∧ 1.2 * ↑L ≤ ‖∑ m, ⟪Φ m, (wv k (M0 m)) Ψ⟫‖ ∧ ↑v.o ≤ 2e-27 ∧ 2.6 * (1 + Real.cos k) ≤ t ∧ t ≤ 6.4 * (1 + Real.cos k) ∧ t ≤ 0.352 ∧ ↑v.w ≤ 18e-18 + 25e-7 * (1 + Real.cos k) ∧ ↑m.w ≤ 2e-17 + 5e-2 * (1 + Real.cos k)
  obtain ⟨y, hy, a, b, c⟩ := chart (Real.sin_sq_add_cos_sq k) l
  --> y : ℝ;  hy : |y| ≤ 0.482;  a : (1 - Real.cos k) * (3 / 8 * y) + Real.sin k * (1 - y ^ 2) = 0
  --> b : (1 + Real.cos k) * (1 - y ^ 2) + Real.sin k * (3 / 8 * y) = 0
  --> c : y ^ 2 ≤ 0.2324 ∧ 0.28 * y ^ 2 ≤ 1 + Real.cos k ∧ 1 + Real.cos k ≤ 0.46 * y ^ 2
  obtain ⟨z, h, e⟩ := above 1 hy (by simp)
  --> z : ℕ → ℝ≥0;  h : xv 1 (↑y * Complex.I) ≤ z;  e : ∀ n < nterm 1, ↑(z n) = ba 1 n + bb n * |y|
  obtain ⟨G, f1, f2, f⟩ := B z ‖y‖₊ hy e
  --> G : Good z;  f1 : (XV z 52).size ≤ 1e4
  --> f2 : muX z 56 52 60 ≤ { o := 1e-9, p := 1e-3, q := 1e-3, w := 3.4 }
  --> f : ↑(vX z 4563402752).o ≤ 2e-27 ∧ ↑(vX z 4563402752).w ≤ 18e-18 + 7e-7 * ↑‖y‖₊ ^ 2 ∧ ↑(mX z).w ≤ 2e-17 + 14e-3 * ↑‖y‖₊ ^ 2
  have H : Pos 1 (y * .I) k := ⟨G.mono h, by simp, by simp [nu_p, ← cis_conj, Complex.ext_iff, sq]; simp [cis]; /-> ⊢ Real.cos k * (y * y + -1) - Real.sin k * (3 / 8 * y) = 1 + -(y * y) ∧ -(Real.cos k * (3 / 8 * y)) + -(Real.sin k * (y * y + -1)) = -(3 / 8 * y) -/ constructor <;> linarith only [a, b]⟩
  obtain ⟨Φ, Ψ, T, F⟩ := H.trials L ⟨by simpa [cis, mul_assoc, Complex.exp_nat_mul] using hk, hL.1, fun h => by norm_num [← cis_re, h] at l⟩ (nu_t y)
  --> Φ : S → Vec (ZMod L);  Ψ : Vec (ZMod L)
  --> T : Trials k e0 (Δ0 + disp (y ^ 2)) (vX (xv 1 (↑y * Complex.I)) L) (mX (xv 1 (↑y * Complex.I))) Ψ Φ
  --> F : 1 = 1 → ‖nu (↑y * Complex.I) 8‖ ≤ 1 → (XV (xv 1 (↑y * Complex.I)) 52).size ≤ 1e4 → muX (xv 1 (↑y * Complex.I)) 56 52 60 ≤ { o := 1e-9, p := 1e-3, q := 1e-3, w := 3.4 } → 1.2 * ↑L ≤ ‖∑ m, ⟪Φ m, (wv k (M0 m)) Ψ⟫‖
  have y0 := sq_nonneg y
  --> y0 : 0 ≤ y ^ 2
  refine ⟨_, _, _, Φ, Ψ, T, F rfl ?_ (by grw [h, f1]) (by grw [h, f2]), ?_⟩
  --> ⊢ ‖nu (↑y * Complex.I) 8‖ ≤ 1
  · simp [nu_p, Complex.norm_eq_sqrt_sq_add_sq, sq]; /-> ⊢ (y * y + -1) * (y * y + -1) + 3 / 8 * y * (3 / 8 * y) ≤ 1 -/ nlinarith only [c.1, y0]
  --> ⊢ ↑(vX (xv 1 (↑y * Complex.I)) L).o ≤ 2e-27 ∧ 2.6 * (1 + Real.cos k) ≤ disp (y ^ 2) ∧ disp (y ^ 2) ≤ 6.4 * (1 + Real.cos k) ∧ disp (y ^ 2) ≤ 0.352 ∧ ↑(vX (xv 1 (↑y * Complex.I)) L).w ≤ 18e-18 + 25e-7 * (1 + Real.cos k) ∧ ↑(mX (xv 1 (↑y * Complex.I))).w ≤ 2e-17 + 5e-2 * (1 + Real.cos k)
  have v : vX (xv 1 (y * .I)) L ≤ vX z 4563402752 ∧ mX (xv 1 (y * .I)) ≤ mX z := by
    have : Maj.C L ≤ .C (4563402752 : ℕ) := ⟨Nat.cast_le.2 hL.2, le_rfl⟩
    unfold vX mX varB rX; constructor <;> gcongr
  simp only [Maj.le_def, coe_nnnorm, Real.norm_eq_abs, sq_abs] at v f
  --> v : (↑(vX (xv 1 (↑y * Complex.I)) L).o ≤ ↑(vX z 4563402752).o ∧ ↑(vX (xv 1 (↑y * Complex.I)) L).p ≤ ↑(vX z 4563402752).p ∧ ↑(vX (xv 1 (↑y * Complex.I)) L).q ≤ ↑(vX z 4563402752).q ∧ ↑(vX (xv 1 (↑y * Complex.I)) L).w ≤ ↑(vX z 4563402752).w) ∧ ↑(mX (xv 1 (↑y * Complex.I))).o ≤ ↑(mX z).o ∧ ↑(mX (xv 1 (↑y * Complex.I))).p ≤ ↑(mX z).p ∧ ↑(mX (xv 1 (↑y * Complex.I))).q ≤ ↑(mX z).q ∧ ↑(mX (xv 1 (↑y * Complex.I))).w ≤ ↑(mX z).w
  --> f : ↑(vX z 4563402752).o ≤ 2e-27 ∧ ↑(vX z 4563402752).w ≤ 18e-18 + 7e-7 * y ^ 2 ∧ ↑(mX z).w ≤ 2e-17 + 14e-3 * y ^ 2
  generalize y ^ 2 = x at c f y0
  --> x : ℝ;  c : x ≤ 0.2324 ∧ 0.28 * x ≤ 1 + Real.cos k ∧ 1 + Real.cos k ≤ 0.46 * x
  --> f : ↑(vX z 4563402752).o ≤ 2e-27 ∧ ↑(vX z 4563402752).w ≤ 18e-18 + 7e-7 * x ∧ ↑(mX z).w ≤ 2e-17 + 14e-3 * x
  --> y0 : 0 ≤ x
  --> ⊢ … ∧ 2.6 * (1 + Real.cos k) ≤ disp x ∧ disp x ≤ 6.4 * (1 + Real.cos k) ∧ disp x ≤ 0.352 ∧ …
  have p (n : ℕ) := And.intro (pow_nonneg y0 (n + 1)) (mul_le_mul_of_nonneg_left (pow_le_pow_left₀ y0 c.1 n) y0)
  --> p : ∀ (n : ℕ), 0 ≤ x ^ (n + 1) ∧ x * x ^ n ≤ x * 0.2324 ^ n
  replace p := And.intro (And.intro (p 1) (p 2)) (And.intro (p 3) (p 4)); norm_num only at p
  --> p : ((0 ≤ x ^ 2 ∧ x * x ^ 1 ≤ x * (581 / 2500)) ∧ 0 ≤ x ^ 3 ∧ x * x ^ 2 ≤ x * (337561 / 6250000)) ∧ (0 ≤ x ^ 4 ∧ x * x ^ 3 ≤ x * (196122941 / 15625000000)) ∧ 0 ≤ x ^ 5 ∧ x * x ^ 4 ≤ x * (113947428721 / 39062500000000)
  unfold disp; /-> ⊢ … ∧ 2.6 * (1 + Real.cos k) ≤ x * (39694 + 29291 * x + 27182 * x ^ 2 + x ^ 3 * (14188 - 7176 * x)) / 32000 ∧ x * (39694 + 29291 * x + 27182 * x ^ 2 + x ^ 3 * (14188 - 7176 * x)) / 32000 ≤ 6.4 * (1 + Real.cos k) ∧ x * (39694 + 29291 * x + 27182 * x ^ 2 + x ^ 3 * (14188 - 7176 * x)) / 32000 ≤ 0.352 ∧ … -/ and_intros <;> linarith only [c, f, v, y0, p]

theorem reduction (B : BandOk) : ∃ x z : ℕ → ℝ≥0, x ≤ z ∧ (∀ n < 52, z n = ba 0 n) ∧ ∑ m ∈ range 20, (if m / 2 = 6 then 0 else x m ^ 2 / ba 0 m ^ 2) ≤ 1 ∧
    (Good x → ∀ v m V, vX x 225000 ≤ v → mX x ≤ m → vX z 225000 ≤ V → (V.o * 3e13 + V.w : ℝ) ≤ 3e-7 →
    Numerics.gapR - m.w * 1.013 - (225000 * v.o + v.w * 1.013) * 3.031 - 3e-49 ≤ value ∧ value ≤ Numerics.gapR + m.w * 1.013 + 225000 * v.o * 2.43 + 3e-49) := by
  obtain ⟨z, h, e⟩ := above 0 (y := 0) (by norm_num) (by simp)
  --> z : ℕ → ℝ≥0;  h : xv 0 (↑0 * Complex.I) ≤ z;  e : ∀ n < nterm 0, ↑(z n) = ba 0 n + bb n * |0|
  refine ⟨_, z, h, by simpa [nterm] using e, ?_, fun G v m V a b l c => ?_⟩
  --> ⊢ (∑ m ∈ range 20, if m / 2 = 6 then 0 else ↑(xv 0 (↑0 * Complex.I) m) ^ 2 / ba 0 m ^ 2) ≤ 1
  · obtain ⟨-, -, p, -, -, -, -, f⟩ := fact% 11 0 (by simp) 0 (by decide)
    --> p : wr 0 0 0 > 0
    --> f : ∀ m < nterm 0, flat (wt 0 (grp 0 0) m) = 0 ∧ wr 0 0 m ≥ 0 ∧ (m = 0 ∨ wr 0 0 m = 0 ∨ Numerics.odd m = 0 ∧ Numerics.odd 0 = 0)
    have q : 0 < ba 0 0 := by norm_num [ba]
    refine le_of_mul_le_mul_left (le_trans ?_ ((joint 0 (y := 0) (n := 0) (by norm_num) (by simp) (by decide)).trans (by simp))) (mul_pos p (pow_pos q 2))
    --> ⊢ (wr 0 0 0 * ba 0 0 ^ 2 * ∑ m ∈ range 20, …) ≤ ∑ m ∈ range (nterm 0), wr 0 0 m * ↑(xv 0 (↑0 * Complex.I) m) ^ 2
    grw [mul_sum, ← sum_le_sum_of_subset_of_nonneg (range_mono (show 20 ≤ nterm 0 by decide)) fun m h _ => mul_nonneg (f m (mem_range.1 h)).2.1 (sq_nonneg _)]
    --> ⊢ (∑ i ∈ range 20, wr 0 0 0 * ba 0 0 ^ 2 * if i / 2 = 6 then 0 else ↑(xv 0 (↑0 * Complex.I) i) ^ 2 / ba 0 i ^ 2) ≤ ∑ i ∈ range 20, wr 0 0 i * ↑(xv 0 (↑0 * Complex.I) i) ^ 2
    refine sum_le_sum fun m h => ?_
    --> m : ℕ;  h : m ∈ range 20
    --> ⊢ (wr 0 0 0 * ba 0 0 ^ 2 * if m / 2 = 6 then 0 else ↑(xv 0 (↑0 * Complex.I) m) ^ 2 / ba 0 m ^ 2) ≤ wr 0 0 m * ↑(xv 0 (↑0 * Complex.I) m) ^ 2
    have g := mul_nonneg (f m ((mem_range.1 h).trans (by decide))).2.1 (sq_nonneg (xv 0 ((0 : ℝ) * .I) m : ℝ))
    --> g : 0 ≤ wr 0 0 m * ↑(xv 0 (↑0 * Complex.I) m) ^ 2
    obtain rfl | h | h := (fact% 13).2.2.2.2 m (mem_range.1 h)
    --> h : 0 ∈ range 20;  g : 0 ≤ wr 0 0 0 * ↑(xv 0 (↑0 * Complex.I) 0) ^ 2
    --> ⊢ (wr 0 0 0 * ba 0 0 ^ 2 * if 0 / 2 = 6 then 0 else ↑(xv 0 (↑0 * Complex.I) 0) ^ 2 / ba 0 0 ^ 2) ≤ wr 0 0 0 * ↑(xv 0 (↑0 * Complex.I) 0) ^ 2
    · rw [if_neg (by simp)]; apply le_of_eq; /-> ⊢ wr 0 0 0 * ba 0 0 ^ 2 * (↑(xv 0 (↑0 * Complex.I) 0) ^ 2 / ba 0 0 ^ 2) = … -/ field_simp
    --> h : m / 2 = 6
    · rw [if_pos h, mul_zero]; /-> ⊢ 0 ≤ wr 0 0 m * ↑(xv 0 (↑0 * Complex.I) m) ^ 2 -/ exact g
    --> h : wr 0 0 0 * ba 0 0 ^ 2 / ba 0 m ^ 2 ≤ wr 0 0 m
    · split_ifs; rwa [mul_zero]; grw [← h]; apply le_of_eq; /-> h✝ : ¬m / 2 = 6  ⊢ wr 0 0 0 * ba 0 0 ^ 2 * (↑(xv 0 (↑0 * Complex.I) m) ^ 2 / ba 0 m ^ 2) = wr 0 0 0 * ba 0 0 ^ 2 / ba 0 m ^ 2 * ↑(xv 0 (↑0 * Complex.I) m) ^ 2 -/ ring
  --> G : Good (xv 0 (↑0 * Complex.I));  v m V : Maj;  a : vX (xv 0 (↑0 * Complex.I)) 225000 ≤ v
  --> b : mX (xv 0 (↑0 * Complex.I)) ≤ m;  l : vX z 225000 ≤ V;  c : ↑V.o * 3e13 + ↑V.w ≤ 3e-7
  --> ⊢ Numerics.gapR - ↑m.w * 1.013 - (225000 * ↑v.o + ↑v.w * 1.013) * 3.031 - 3e-49 ≤ value ∧ value ≤ Numerics.gapR + ↑m.w * 1.013 + 225000 * ↑v.o * 2.43 + 3e-49
  obtain ⟨C, d⟩ := Cert.coarse
  --> C : Coarse Cert.B;  d : C.e = Numerics.ec
  replace l := Maj.le_def.1 (le_trans (show vX (xv 0 ((0 : ℝ) * .I)) 225000 ≤ _ by unfold vX varB rX; gcongr) l)
  --> l : ↑(vX (xv 0 (↑0 * Complex.I)) 225000).o ≤ ↑V.o ∧ ↑(vX (xv 0 (↑0 * Complex.I)) 225000).p ≤ ↑V.p ∧ ↑(vX (xv 0 (↑0 * Complex.I)) 225000).q ≤ ↑V.q ∧ ↑(vX (xv 0 (↑0 * Complex.I)) 225000).w ≤ ↑V.w
  have ⟨f, g⟩ := fact% 18; rw [abs_le] at g
  --> f : 1 / 5 - cof 16 0 / big 0 - 44e-13 ≤ Numerics.ec
  --> g : -1e-49 ≤ 2 * (cof 17 0 / big 0) + Numerics.gapR ∧ 2 * (cof 17 0 / big 0) + Numerics.gapR ≤ 1e-49
  obtain ⟨L, hL⟩ : ∃ L, L = 225000 := ⟨_, rfl⟩
  have : NeZero L := ⟨by omega⟩
  obtain ⟨Φ, Ψ, T, -⟩ := Pos.trials (k := .pi) ⟨G, by simp, by simp [nu_p, ← cis_conj]⟩ L
    ⟨by simp [cis, mul_assoc, Complex.exp_nat_mul, show Even L from ⟨112500, hL⟩], by omega, by norm_num⟩ (nu_t 0)
  --> Φ : S → Vec (ZMod L);  Ψ : Vec (ZMod L)
  --> T : Trials Real.pi e0 (Δ0 + disp (0 ^ 2)) (vX (xv 0 (↑0 * Complex.I)) L) (mX (xv 0 (↑0 * Complex.I))) Ψ Φ
  rw [show disp (0 ^ 2) = 0 by simp [disp], add_zero, congrArg (vX _) hL] at T; rw [Maj.le_def] at a b
  --> a : ↑(vX (xv 0 (↑0 * Complex.I)) 225000).o ≤ ↑v.o ∧ ↑(vX (xv 0 (↑0 * Complex.I)) 225000).p ≤ ↑v.p ∧ ↑(vX (xv 0 (↑0 * Complex.I)) 225000).q ≤ ↑v.q ∧ ↑(vX (xv 0 (↑0 * Complex.I)) 225000).w ≤ ↑v.w
  --> b : ↑(mX (xv 0 (↑0 * Complex.I))).o ≤ ↑m.o ∧ ↑(mX (xv 0 (↑0 * Complex.I))).p ≤ ↑m.p ∧ ↑(mX (xv 0 (↑0 * Complex.I))).q ≤ ↑m.q ∧ ↑(mX (xv 0 (↑0 * Complex.I))).w ≤ ↑m.w
  --> T : Trials Real.pi e0 Δ0 (vX (xv 0 (↑0 * Complex.I)) 225000) (mX (xv 0 (↑0 * Complex.I))) Ψ Φ
  have := B.band.final C ⟨d ▸ f, by rw [Numerics.gapR] at g; rw [Δ0]; constructor <;> linarith only [g]⟩ hL T
    (by linarith only [l, c, V.w.coe_nonneg]) (by linarith only [l, c, V.o.coe_nonneg])
  --> this : Δ0 - ↑(mX (xv 0 (↑0 * Complex.I))).w * 1.013 - (225000 * ↑(vX (xv 0 (↑0 * Complex.I)) 225000).o + ↑(vX (xv 0 (↑0 * Complex.I)) 225000).w * 1.013) * 3.031 - 2e-49 ≤ value ∧ value ≤ Δ0 + ↑(mX (xv 0 (↑0 * Complex.I))).w * 1.013 + 225000 * ↑(vX (xv 0 (↑0 * Complex.I)) 225000).o * 2.43 + 2e-49
  rw [Δ0] at this; /-> this : -2 * (cof 17 0 / big 0) - … - … - 2e-49 ≤ value ∧ value ≤ -2 * (cof 17 0 / big 0) + … + … + 2e-49 -/ constructor <;> linarith only [a, b, g, this]

end Sg
end
end

section -- G.Main

set_option maxHeartbeats 400000
set_option synthInstance.maxHeartbeats 200000
set_option autoImplicit false
set_option maxSynthPendingDepth 3
set_option exponentiation.threshold 10000
noncomputable section
namespace Sg
open Finset Function
open scoped ComplexInnerProductSpace ComplexConjugate

@[simp] lemma val0_0 : ba 0 0 = 0.000000000000000000000008053 := (rfl)

-- Left out here: 113 repetitive declarations (val0_1, val0_2, val0_3, …, val1_61).
@[simp] lemma val2_0 : bb 0 = 0.0 := (rfl)

-- Left out here: 61 repetitive declarations (val2_1, val2_2, val2_3, …, val2_61).

@[simp] lemma val_zero : (0.0 : ℝ) = 0 := by norm_num
set_option maxHeartbeats 4000000
lemma band_ok : BandOk := fun x y hy e => by
  --> ⊢ Good x ∧ (XV x 52).size ≤ 1e4 ∧ muX x 56 52 60 ≤ { o := 1e-9, p := 1e-3, q := 1e-3, w := 3.4 } ∧ ↑(vX x 4563402752).o ≤ 2e-27 ∧ ↑(vX x 4563402752).w ≤ 18e-18 + 7e-7 * ↑y ^ 2 ∧ ↑(mX x).w ≤ 2e-17 + 14e-3 * ↑y ^ 2
  have q := mul_le_mul_of_nonneg_left hy y.coe_nonneg
  --> q : ↑y * ↑y ≤ ↑y * 0.482
  have ⟨a, b⟩ := vX_le (x := x) (O := ⟨8.759e-16, 1.157e-10, 4.910e-11, 3.743e-06⟩ + .C y * ⟨0.000e+00, 1.959e-06, 6.212e-15, 1.099e-01⟩) (Z := ⟨1.081e-28, 4.288e-19, 3.689e-19, 4.115e-06⟩) le_rfl
    (by evalX e; and_intros <;> linarith only [q, y.coe_nonneg]) (by evalX e; and_intros <;> linarith only [q, hy]) 4563402752
  --> b : mX x ≤ mV * (muO x ({ o := 8759e-19, p := 1157e-13, q := 4910e-14, w := 3743e-9 } + Maj.C y * { o := 0e-3, p := 1959e-9, q := 6212e-18, w := 0.1099 }) + tiny)
  refine ⟨by constructor <;> evalX e <;> and_intros <;> linarith only [hy], ?_⟩
  --> ⊢ (XV x 52).size ≤ 1e4 ∧ muX x 56 52 60 ≤ { o := 1e-9, p := 1e-3, q := 1e-3, w := 3.4 } ∧ ↑(vX x 4563402752).o ≤ 2e-27 ∧ ↑(vX x 4563402752).w ≤ 18e-18 + 7e-7 * ↑y ^ 2 ∧ ↑(mX x).w ≤ 2e-17 + 14e-3 * ↑y ^ 2
  grw [(Maj.le_def.1 a).1, (Maj.le_def.1 a).2.2.2, (Maj.le_def.1 b).2.2.2]
  evalX e; and_intros <;> linarith only [q, hy, sq_nonneg (y : ℝ), sq_nonneg (y - 4e-6 : ℝ), sq_nonneg (y - 3e-8 : ℝ)]
lemma fine_num (x : ℕ → NNReal) (e : ∀ n < 52, x n = ba 0 n) : Good x ∧ mA.sw * (mA.sw * oX x 12) ≤ ⟨6.560e-27, 4.426e-23, 4.304e-23, 8.435e-20⟩ ∧ muO x ⟨6.560e-27, 4.426e-23, 4.304e-23, 8.435e-20⟩ ≤ ⟨8.623e-48, 1.713e-44, 2.075e-44, 1.192e-40⟩ :=
  ⟨by constructor <;> evalX e, by evalX e⟩
theorem result [Fact Facts] : Lower (0.57515671511417412058777458135613904112523427396449438133) := by
  obtain ⟨x, z, l, e, j, h⟩ := reduction band_ok
  have ⟨g, o, m⟩ := fine_num z e
  have ⟨a, b⟩ := vX_le l o m 225000
  replace h := h (g.mono l) _ _ _ a b (vX_le le_rfl o m _).1 (by evalX e)
  have p (n h) := pow_le_pow_left₀ (x n).coe_nonneg ((NNReal.coe_le_coe.2 (l n)).trans (e n h).le) 2
  have q := p 50 (by simp); have r := p 51 (by simp)
  have s (a b : ℝ) := sq_nonneg (a - b)
  simp … (the rest is mostly numbers)
end Sg
theorem main : Facts → Lower (0.57515671511417412058777458135613904112523427396449438133) :=
  fun h => @Sg.result ⟨h⟩

end
end
```

## Numerical facts for the upper bound

The proof assumes some finite numerical facts, as the proposition `Facts`, with their definitions in the namespace `Numerics`. They were checked in ball arithmetic by a generated program, which isn't shown.

Some assertions are random. `Passes d` says that those hold for a draw `d` of independent uniform numbers, whose law is `Chance.law`. Of them, `Facts` says only that they hold with probability above 10⁻⁹.

## Proof for the upper bound

What is the same as in the lower bound's proof, or nearly so, is left out.

```lean
-- Left out here: 1355 repetitive declarations («_aux_Proof___macroRules_termFact%__1», tacticNn, termCd!, …, reduction).
section
noncomputable section
namespace Sg
open Finset Function
open scoped ComplexInnerProductSpace ComplexConjugate

@[simp] lemma val0_0 : ba 0 0 = 0.000000000000000000000006569 := (rfl)
@[simp] lemma val0_1 : ba 0 1 = 0.0000000000000000004205 := (rfl)
@[simp] lemma val0_2 : ba 0 2 = 0.00000000000000000001625 := (rfl)
@[simp] lemma val0_3 : ba 0 3 = 0.000000000000000002574 := (rfl)
@[simp] lemma val0_4 : ba 0 4 = 0.000000000000000000000004627 := (rfl)
@[simp] lemma val0_5 : ba 0 5 = 0.0000000000000000001844 := (rfl)
@[simp] lemma val0_6 : ba 0 6 = 0.000000000000000000009256 := (rfl)
@[simp] lemma val0_7 : ba 0 7 = 0.000000000000000001489 := (rfl)
@[simp] lemma val0_8 : ba 0 8 = 0.0000000000000000000000002384 := (rfl)
@[simp] lemma val0_9 : ba 0 9 = 0.0000000000000000000008512 := (rfl)
@[simp] lemma val0_10 : ba 0 10 = 0.0000000000000000000006922 := (rfl)
@[simp] lemma val0_11 : ba 0 11 = 0.0000000000000000004096 := (rfl)
@[simp] lemma val0_12 : ba 0 12 = 0.00000000000000000001549 := (rfl)
@[simp] lemma val0_13 : ba 0 13 = 0.000000000000000007532 := (rfl)
@[simp] lemma val0_14 : ba 0 14 = 0.0000000000000000000000000003089 := (rfl)
@[simp] lemma val0_15 : ba 0 15 = 0.0000000000000000000000000003089 := (rfl)
@[simp] lemma val0_16 : ba 0 16 = 0.0000000000000000000000001855 := (rfl)
@[simp] lemma val0_17 : ba 0 17 = 0.0000000000000000000007858 := (rfl)
@[simp] lemma val0_18 : ba 0 18 = 0.0000000000000000000004602 := (rfl)
@[simp] lemma val0_19 : ba 0 19 = 0.000000000000000003265 := (rfl)
@[simp] lemma val0_20 : ba 0 20 = 0.00000005366 := (rfl)
@[simp] lemma val0_21 : ba 0 21 = 0.0004213 := (rfl)
@[simp] lemma val0_22 : ba 0 22 = 0.0004213 := (rfl)
@[simp] lemma val0_23 : ba 0 23 = 0.6689 := (rfl)
@[simp] lemma val0_24 : ba 0 24 = 13.98 := (rfl)
@[simp] lemma val0_25 : ba 0 25 = 38.52 := (rfl)
@[simp] lemma val0_26 : ba 0 26 = 38.52 := (rfl)
@[simp] lemma val0_27 : ba 0 27 = 74.64 := (rfl)
@[simp] lemma val0_28 : ba 0 28 = 0.07731 := (rfl)
@[simp] lemma val0_29 : ba 0 29 = 3.796 := (rfl)
@[simp] lemma val0_30 : ba 0 30 = 3.796 := (rfl)
@[simp] lemma val0_31 : ba 0 31 = 12.03 := (rfl)
@[simp] lemma val0_32 : ba 0 32 = 0.0 := (rfl)
@[simp] lemma val0_33 : ba 0 33 = 0.0 := (rfl)
@[simp] lemma val0_34 : ba 0 34 = 0.0 := (rfl)
@[simp] lemma val0_35 : ba 0 35 = 0.0 := (rfl)
@[simp] lemma val0_36 : ba 0 36 = 0.0 := (rfl)
@[simp] lemma val0_37 : ba 0 37 = 0.0 := (rfl)
@[simp] lemma val0_38 : ba 0 38 = 0.0 := (rfl)
@[simp] lemma val0_39 : ba 0 39 = 0.0 := (rfl)
@[simp] lemma val0_40 : ba 0 40 = 0.0 := (rfl)
@[simp] lemma val0_41 : ba 0 41 = 0.0 := (rfl)
@[simp] lemma val0_42 : ba 0 42 = 5.0 := (rfl)
@[simp] lemma val0_43 : ba 0 43 = 2592000000000000000000000 := (rfl)
@[simp] lemma val0_44 : ba 0 44 = 0.002652 := (rfl)
@[simp] lemma val0_45 : ba 0 45 = 0.1169 := (rfl)
@[simp] lemma val0_46 : ba 0 46 = 0.001981 := (rfl)
@[simp] lemma val0_47 : ba 0 47 = 5.935 := (rfl)

-- Left out here: 130 repetitive declarations (val0_48, val0_49, val0_50, …, band_ok).
lemma fine_num (x : ℕ → NNReal) (e : ∀ n < 52, x n = ba 0 n) : Good x ∧ mA.sw * (mA.sw * oX x 12) ≤ ⟨5.393e-27, 4.539e-23, 4.291e-23, 9.600e-20⟩ ∧ muO x ⟨5.393e-27, 4.539e-23, 4.291e-23, 9.600e-20⟩ ≤ ⟨7.381e-48, 1.620e-44, 1.888e-44, 1.208e-40⟩ :=
  ⟨by constructor <;> evalX e, by evalX e⟩
theorem result [Fact Facts] : Upper (0.57515671511417412058777458135613904112531743453579374424) := …  -- left out, as it's much like another proof
end Sg
theorem main : Facts → Upper (0.57515671511417412058777458135613904112531743453579374424) :=
  fun h => @Sg.result ⟨h⟩

end
end
```
